# The metastable helium anion: bounds proved in Lean

## Problem

I want a rigorous lower bound on the lowest energy of three electrons with parallel spins around a helium nucleus. Helium's ground state binds no third electron, but its triplet state, at -2.175229 hartree, does so weakly. The result, 1s2s2p ⁴P, is the long-lived ion He⁻ that is fed into tandem accelerators. The Hamiltonian is the nonrelativistic Coulomb one, with a fixed point nucleus. The known value, from my own variational calculation with correlated Gaussians, is -2.17808 hartree.

## Result

The exact value is between -2.178078049727 and -2.178078042981. The bounds differ by 3.1e-9 of the size of the lower one. The known value quoted above is only approximate.

## The claim in Lean 4

```lean
import Mathlib

open MeasureTheory

abbrev Space := EuclideanSpace ℝ (Fin 3)

/-- The Coulomb energy of electrons at `x`, among nuclei given as (charge, position). -/
noncomputable def potential {N : ℕ} (nuclei : List (ℝ × Space)) (x : Fin N → Space) : ℝ :=
  ∑ i, ((∑ j ∈ Finset.Iio i, 1 / ‖x i - x j‖) - (nuclei.map fun n => n.1 / ‖x i - n.2‖).sum)

noncomputable def kinetic {N : ℕ} (ψ : (Fin N → Space) → ℝ) (x : Fin N → Space) : ℝ :=
  ∑ i, ∑ k, fderiv ℝ ψ x (Pi.single i (EuclideanSpace.single k 1)) ^ 2 / 2

/-- Every state of `N` electrons, of which the first `up` have spin up, has energy at least `E`. -/
def EnergyAtLeast (N up : ℕ) (nuclei : List (ℝ × Space)) (E : ℝ) : Prop :=
  ∀ ψ : (Fin N → Space) → ℝ, ContDiff ℝ (⊤ : ℕ∞) ψ → HasCompactSupport ψ →
    (∀ i j : Fin N, i ≠ j → (i.val < up ↔ j.val < up) → ∀ x, ψ (x ∘ Equiv.swap i j) = -ψ x) →
    E * ∫ x, ψ x ^ 2 ≤ ∫ x, (kinetic ψ x + potential nuclei x * ψ x ^ 2)

/-- The charge of the nucleus. -/
noncomputable def Z : ℝ := 2

/-- Every state of three electrons with spin up has energy at least `bound`. -/
def Claim (bound : ℝ) : Prop :=
  EnergyAtLeast 3 3 [(Z, !₂[0, 0, 0])] bound
```

## Numerical facts

These assertions were checked in ball arithmetic. The proof assumes them, as the proposition `Facts` about exact real numbers, with their definitions in the namespace `Numerics`. A body of `...` stands for an array in the certificate.

```python
# The finite facts behind the bounds. See solver/README.md for the argument.
bits = 128
charge = 2 / 1
Elo = -2.178078049727
Eup = -2.178078042981

# ---------------------------------------------------------------- sizes
def par(i: Nat) -> Nat: ...
def eps() -> Real: ...
Lm = par(0)  # Partial waves l < Lm have orbitals.
NO = par(1)  # No partial wave has more orbitals.
mb = par(2)
mg = par(3)
mq = par(4)
nvec = par(5)
nchan = par(6)
ngroup = par(7)
mt = par(8)
npiece = par(9)
c0 = -Elo - 3 * eps()

# ---------------------------------------------------------------- radial functions
# The set z = 0 serves the lower bound, and z = 1 the upper. The radius is rr(z, s), with 0 <= s <= 1.
def rad(z: Nat) -> Real: ...
def bend(z: Nat) -> Real: ...
def delta(z: Nat) -> Nat: ...
def beta(z: Nat) -> Nat: ...
def nb(z: Nat) -> Nat: ...
def ng(z: Nat) -> Nat: ...
def nq(h: Nat) -> Nat: ...
def node(z: Nat, p: Nat) -> Real: ...
def leja(z: Nat, i: Nat) -> Real: ...
def nr(z: Nat, l: Nat) -> Nat: ...
def nn(l: Nat) -> Nat: ...
def nneg(l: Nat) -> Nat: ...
def cfs(z: Nat, l: Nat, n: Nat, i: Nat) -> Real: ...
def cfl(z: Nat, l: Nat, n: Nat, i: Nat) -> Real: ...
def expo(z: Nat, i: Nat) -> Nat: ...
def en(l: Nat, n: Nat) -> Real: ...

assert all(0 < rad(z) and 0 < bend(z) and bend(z) < 1 and 0 < delta(z) and 0 < nb(z) and delta(z) * (2 * Lm + 2) + 1 <= 2 * beta(z) and 2 * nb(z) + 9 + (4 - 2 * z) * delta(z) <= ng(z) and 4 * beta(z) + 2 * ng(z) + 2 <= nq(2 * z) and 2 * beta(z) + ng(z) <= nq(2 * z + 1) for z in range(2))
assert all(0 < node(z, p) and node(z, p) < 1 and all(node(z, q) < node(z, p) for q in range(p)) for z in range(2) for p in range(ng(z)))
assert all(leja(z, 0) == 1 and leja(z, 1) == 1 and leja(z, 2) == 1 and leja(z, 3) == 0 for z in range(2))

def tt(z: Nat, s: Real) -> Real:
    return 1 - bend(z) * s

def mm(z: Nat, s: Real) -> Real:
    return 1 + (real(delta(z)) - 1) * bend(z) * s

def rr(z: Nat, s: Real) -> Real:
    return rad(z) * s / tt(z, s) ** delta(z)

# This is tt^(2 beta) dr/ds.
def jac(z: Nat, s: Real) -> Real:
    return rad(z) * mm(z, s) * tt(z, s) ** (2 * beta(z) - (delta(z) + 1))

# Fejer's rule on [0, 1], which is exact for polynomials of degree below nq(h).
def angle(n: Nat, a: Nat) -> Real:
    return (2 * real(a) + 1) / (2 * real(n)) * pi

@table(4, mq)
def qx(h: Nat, a: Nat) -> Real:
    return (1 + cos(angle(nq(h), a))) / 2

@table(4, mq)
def qw(h: Nat, a: Nat) -> Real:
    return sum((1 if k == 0 else 2) * (1 / (1 - real(k) ** 2) if k % 2 == 0 else 0) * cos(k * angle(nq(h), a)) for k in range(nq(h))) / nq(h)

# A Newton basis of polynomials b at the nodes, with b', b'' and (b(s) - b(0)) / s.
@table(2, mg, mb)
def b0(z: Nat, p: Nat, i: Nat) -> Real:
    return 1 if i == 0 else b0(z, p, i - 1) * (node(z, p) - leja(z, i - 1))

@table(2, mg, mb)
def b1(z: Nat, p: Nat, i: Nat) -> Real:
    return 0 if i == 0 else b1(z, p, i - 1) * (node(z, p) - leja(z, i - 1)) + b0(z, p, i - 1)

@table(2, mg, mb)
def b2(z: Nat, p: Nat, i: Nat) -> Real:
    return 0 if i == 0 else b2(z, p, i - 1) * (node(z, p) - leja(z, i - 1)) + 2 * b1(z, p, i - 1)

@table(2, mg, mb)
def b3(z: Nat, p: Nat, i: Nat) -> Real:
    return 0 if i == 0 else b0(z, p, i - 1) - leja(z, i - 1) * b3(z, p, i - 1)

@table(2, mb)
def scale(z: Nat, i: Nat) -> Real:
    return 2.0 ** expo(z, i) / 2.0 ** 100

@table(2, Lm, NO, mb)
def cf(z: Nat, l: Nat, n: Nat, i: Nat) -> Real:
    return 0 if i < 3 + min(l, 1) else cfs(z, l, n, i - 3) * (1 + cfl(z, l, n, i - 3) / 2 ** 60) * scale(z, i - 3)

# A radial function is u = tt^(beta + delta) mm^4 q(s), with q a polynomial.
# ru and hu are r u and r (h + eps) u, without the factor tt^beta.
def terms(z: Nat, l: Nat, n: Nat) -> Nat:
    return nb(z) if n < nr(z, l) else 0

@table(2, Lm, NO, mg)
def q0(z: Nat, l: Nat, n: Nat, p: Nat) -> Real:
    return sum(cf(z, l, n, i) * b0(z, p, i) for i in range(terms(z, l, n)))

@table(2, Lm, NO, mg)
def ru(z: Nat, l: Nat, n: Nat, p: Nat) -> Real:
    return rad(z) * node(z, p) * mm(z, node(z, p)) ** 4 * q0(z, l, n, p)

@table(2, Lm, NO, mg)
def hu(z: Nat, l: Nat, n: Nat, p: Nat) -> Real:
    s = node(z, p)
    t = tt(z, s)
    m = mm(z, s)
    B = (real(beta(z)) + delta(z)) * bend(z)
    mu = (real(delta(z)) - 1) * bend(z)
    q = q0(z, l, n, p)
    q1 = sum(cf(z, l, n, i) * b1(z, p, i) for i in range(terms(z, l, n)))
    q2 = sum(cf(z, l, n, i) * b2(z, p, i) for i in range(terms(z, l, n)))
    q3 = sum(cf(z, l, n, i) * b3(z, p, i) for i in range(terms(z, l, n)))
    g1 = (4 * mu * t - B * m) * q + t * m * q1
    g2 = (2 * mu * t - (B + delta(z) * bend(z)) * m) * g1 + t * m * ((5 * mu * t - (B + bend(z)) * m) * q1 + t * m * q2 - (B + 4 * bend(z)) * mu * q)
    return 1 / (2 * rad(z)) * t ** (2 * delta(z)) * (real(l) * (real(l) + 1) * m ** 4 * q3 - s * g2 - 2 * m ** 2 * g1) + (eps() * rad(z) * s - charge * t ** delta(z)) * m ** 4 * q

@table(2, Lm, mg, NO)
def orb(z: Nat, l: Nat, p: Nat, n: Nat) -> Real:
    return hu(z, l, n, p) if z == 0 else ru(z, l, n, p)

# A product of two orbitals is exactly tt^(2 beta) times its Lagrange interpolant at the nodes.
@table(2, mg)
def dn(z: Nat, p: Nat) -> Real:
    return prod(1 if j == p else node(z, p) - node(z, j) for j in range(ng(z)))

def nodal(z: Nat, s: Real) -> Real:
    return prod(s - node(z, j) for j in range(ng(z)))

@table(2, mq)
def nod1(z: Nat, a: Nat) -> Real:
    return qw(2 * z, a) * jac(z, qx(2 * z, a)) * nodal(z, qx(2 * z, a))

@table(2, mq, mt)
def xx(z: Nat, a: Nat, b: Nat) -> Real:
    return qx(2 * z, a) * qx(2 * z + 1, b)

@table(2, mq, mt)
def nod2(z: Nat, a: Nat, b: Nat) -> Real:
    return qw(2 * z + 1, b) * qx(2 * z, a) * jac(z, xx(z, a, b)) * nodal(z, xx(z, a, b))

assert all(nod1(z, a) != 0 and all(nod2(z, a, b) != 0 for b in range(nq(2 * z + 1))) for z in range(2) for a in range(nq(2 * z)))
assert all(0 < qx(h, a) and qx(h, a) < 1 for h in range(4) for a in range(nq(h)))

@table(2, mg, mq)
def pole(z: Nat, p: Nat, a: Nat) -> Real:
    return nod1(z, a) / (qx(2 * z, a) - node(z, p))

@table(2, mg)
def wt(z: Nat, p: Nat) -> Real:
    return sum(pole(z, p, a) for a in range(nq(2 * z))) / dn(z, p)

@table(2, Lm, NO, NO)
def smat(z: Nat, l: Nat, m: Nat, n: Nat) -> Real:
    return sum(wt(z, p) * (orb(z, l, p, m) * orb(z, l, p, n)) for p in range(ng(z)))

def amat(z: Nat, l: Nat, m: Nat, n: Nat) -> Real:
    return sum(wt(z, p) * (hu(z, l, m, p) * ru(z, l, n, p)) for p in range(ng(z)))

# The one-electron inequality h + eps >= sum of en |orbital><orbital|, and Bessel's inequality.
assert 0 < charge and charge ** 2 <= 2 * eps() * (real(Lm) * (real(Lm) + 1))
assert all(nr(0, l) <= nn(l) and nneg(l) <= nr(0, l) and charge ** 2 <= 2 * eps() * (real(l) + nneg(l) + 1) ** 2 for l in range(Lm))
assert all((nneg(l) <= n or en(l, n) < 0) and (en(l, n) != 0 if n < nr(0, l) else en(l, n) == 0) and 0 <= c0 + en(l, n) and (l + n == 0 or 0 < c0 + 3 * en(l, n)) for l in range(Lm) for n in range(nn(l)))
assert 0 < Lm and nr(0, 0) < nn(0)
assert all(psd(nr(0, l), lambda m, n: (1.0 if m == n else 0) - smat(0, l, m, n)) for l in range(Lm))
assert all(psd(nr(0, l), lambda m, n: (1 / en(l, m) if m == n else 0) - amat(0, l, m, n)) for l in range(Lm))

# Multipoles of the kernels r12 (z = 0) and 1 / r12 (z = 1) between Lagrange functions.
# The double quadrature is done for one power k of the ratio of the radii. The others follow from two
# recurrences, which run in their stable directions. The source terms come from divided differences of rr.
md = max(delta(0), delta(1))

@table(2, mg)
def rn(z: Nat, p: Nat) -> Real:
    return rr(z, node(z, p))

@table(2, mq)
def rq(z: Nat, a: Nat) -> Real:
    return rr(z, qx(2 * z, a))

@table(2, mg, md)
def alf(z: Nat, p: Nat, j: Nat) -> Real:
    return rad(z) * (bend(z) * node(z, p) * tt(z, node(z, p)) ** j / tt(z, node(z, p)) ** delta(z) + (1 if j + 1 == delta(z) else 0))

@table(2, mq, mt)
def ratio(z: Nat, a: Nat, b: Nat) -> Real:
    return rr(z, xx(z, a, b)) / rq(z, a)

@table(2, mq, (2 * Lm + 1) // 25 + 11, mt)
def pw(z: Nat, a: Nat, i: Nat, b: Nat) -> Real:
    return ratio(z, a, b) ** (i if i < 5 else 5 * (i - 5) if i < 10 else 25 * (i - 10))

@table(2, mq, md, mt)
def iwj(z: Nat, a: Nat, j: Nat, b: Nat) -> Real:
    return nod2(z, a, b) / tt(z, xx(z, a, b)) ** (j + 1)

@table(2, mq, 2 * Lm + 2, md)
def bs(z: Nat, a: Nat, k: Nat, j: Nat) -> Real:
    return sum(iwj(z, a, j, b) * (pw(z, a, k % 5, b) * pw(z, a, 5 + k // 5 % 5, b) * pw(z, a, 10 + k // 25, b)) for b in range(nq(2 * z + 1))) if a < nq(2 * z) and j < delta(z) else 0

@table(2, mq, 2, mt)
def iwk(z: Nat, a: Nat, d: Nat, b: Nat) -> Real:
    return nod2(z, a, b) * ratio(z, a, b) ** (d * (2 * Lm + 1))

@table(2, mg, mq)
def way(z: Nat, p: Nat, a: Nat) -> Nat:
    return 0 if p < ng(z) and a < nq(2 * z) and node(z, p) < qx(2 * z, a) else 1

@table(2, mq, mg)
def first(z: Nat, a: Nat, p: Nat) -> Real:
    d = way(z, p, a)
    return sum(iwk(z, a, d, b) / (xx(z, a, b) - node(z, p)) for b in range(nq(2 * z + 1))) if p < ng(z) and a < nq(2 * z) else 0

def feed(z: Nat, p: Nat, a: Nat, k: Nat) -> Real:
    return sum(alf(z, p, j) * bs(z, a, k, j) for j in range(delta(z)))

@table(ng(0) + ng(1), mq, 2 * Lm + 2)
def irun(e: Nat, a: Nat, j: Nat) -> Real:
    z = 0 if e < ng(0) else 1
    p = e - z * ng(0)
    return first(z, a, p) if j == 0 else (rn(z, p) * irun(e, a, j - 1) + feed(z, p, a, j - 1)) / rq(z, a) if way(z, p, a) == 0 else (rq(z, a) * irun(e, a, j - 1) - feed(z, p, a, 2 * Lm + 1 - j)) / rn(z, p)

@table(2, mg, mq)
def outer(z: Nat, q: Nat, a: Nat) -> Real:
    return pole(z, q, a) * (rq(z, a) if z == 0 else 1 / rq(z, a))

@table(2, md, mq)
def owj(z: Nat, j: Nat, a: Nat) -> Real:
    return nod1(z, a) * (rq(z, a) if z == 0 else 1 / rq(z, a)) / tt(z, qx(2 * z, a)) ** (j + 1)

def within(z: Nat, p: Nat, a: Nat, k: Nat) -> Real:
    return irun(p + z * ng(0), a, k if way(z, p, a) == 0 else 2 * Lm + 1 - k) if p < ng(z) else 0

@table(2, mg, 2 * Lm + 2, md)
def am(z: Nat, p: Nat, k: Nat, j: Nat) -> Real:
    return sum(owj(z, j, a) * within(z, p, a, k) for a in range(nq(2 * z)))

@table(2, 2 * Lm + 2, mg, md)
def bm(z: Nat, k: Nat, q: Nat, j: Nat) -> Real:
    return sum(outer(z, q, a) * bs(z, a, k, j) for a in range(nq(2 * z)))

@table(2, mg, mg)
def start(z: Nat, p: Nat, q: Nat) -> Real:
    return sum(outer(z, q, a) * within(z, p, a, 0 if p <= q else 2 * Lm + 1) for a in range(nq(2 * z))) if p < ng(z) and q < ng(z) else 0

def source(z: Nat, p: Nat, q: Nat, k: Nat) -> Real:
    return sum(alf(z, p, j) * bm(z, k, q, j) - alf(z, q, j) * am(z, p, k + 1, j) for j in range(delta(z)))

@table(ng(0) + ng(1), mg, 2 * Lm + 2)
def run(e: Nat, q: Nat, j: Nat) -> Real:
    z = 0 if e < ng(0) else 1
    p = e - z * ng(0)
    return start(z, p, q) if j == 0 else (rn(z, p) * run(e, q, j - 1) + source(z, p, q, j - 1)) / rn(z, q) if p <= q else (rn(z, q) * run(e, q, j - 1) - source(z, p, q, 2 * Lm + 1 - j)) / rn(z, p)

def hm(z: Nat, p: Nat, q: Nat, k: Nat) -> Real:
    return run(p + z * ng(0), q, k if p <= q else 2 * Lm + 1 - k) / (dn(z, p) * dn(z, q))

def half(z: Nat, p: Nat, q: Nat, k: Nat) -> Real:
    return (hm(z, p, q, k + 2) / (2 * real(k) + 3) - hm(z, p, q, k) / (2 * real(k) - 1) if z == 0 else hm(z, p, q, k)) / (2 * real(k) + 1)

def ker(y: Nat, p: Nat, q: Nat, k: Nat) -> Real:
    return half(y, p, q, k) + half(y, q, p, k)

def zz(y: Nat) -> Nat:
    return min(y, 1)

# ---------------------------------------------------------------- angular functions
# The harmonic (l, j) has m = l - j.
@table(8 * Lm)
def fac(n: Nat) -> Real:
    return factorial(n)

@table(8 * Lm, 8 * Lm)
def sb(n: Nat, k: Nat) -> Real:
    return (-1) ** k * choose(n, k)

@table(2 * Lm, 4 * Lm)
def sig(l: Nat, j: Nat) -> Real:
    return sqrt(real(4) ** l * fac(l) ** 2 / fac(2 * l + 1) * choose(2 * l, j))

# The coefficient of t1^i t2^j in (t2 - t1)^a (t3 - t2)^b (t3 - t1)^c.
def tri(a: Nat, b: Nat, c: Nat, i: Nat, j: Nat) -> Real:
    return sum(sb(a, x) * sb(c, i - x) * sb(b, j + x - a) if x <= i and a <= j + x and i <= c + x and j + x <= a + b else 0 for x in range(a + 1))

@table(2 * Lm, 2 * Lm, 2 * Lm)
def kap(p: Nat, q: Nat, r: Nat) -> Real:
    return (-4) ** (p + q + r) * factorial(p + q + r) / factorial(2 * (p + q + r) + 1) * (fac(p + r) * fac(p + q) * fac(q + r) / (fac(p) * fac(q) * fac(r)))

def triple(a: Nat, b: Nat, c: Nat, i: Nat, j: Nat) -> Real:
    n = (a + b + c) // 2
    return kap(n - c, n - a, n - b) * tri(2 * (n - c), 2 * (n - a), 2 * (n - b), i, j) if (a + b + c) % 2 == 0 and a <= n and b <= n and c <= n else 0

def gaunt(a: Nat, i: Nat, b: Nat, j: Nat, k: Nat) -> Real:
    return (-1) ** (a + i) * triple(a, b, k, 2 * a - i, j) / (sig(a, i) * sig(b, j) * sig(k, k + i + b - (a + j))) if a + j <= k + i + b and i + b <= k + a + j else 0

# Matrix elements of the ladder operators, and the vector of highest weight l + k - a in the product of l and k.
@table(2 * Lm, 4 * Lm)
def jl(l: Nat, j: Nat) -> Real:
    return sqrt((j + 1) * (2 * l - j))

def raw(l: Nat, k: Nat, a: Nat, i: Nat) -> Real:
    return prod(-jl(k, a - (u + 1)) / jl(l, u) for u in range(i))

def length(l: Nat, k: Nat, a: Nat) -> Real:
    return sqrt(sum(raw(l, k, a, i) ** 2 for i in range(a + 1)))

def top(l: Nat, k: Nat, a: Nat, i: Nat) -> Real:
    return raw(l, k, a, i) / length(l, k, a)

# A coupling of three harmonics. The first two have the total angular momentum lam.
def bl(c: Nat, d: Nat) -> Nat: ...
def ba(c: Nat) -> Nat: ...
def bd(c: Nat) -> Nat: ...

assert all(bl(c, 0) < Lm and bl(c, 1) < Lm and bl(c, 2) < Lm and ba(c) <= 2 * bl(c, 0) and ba(c) <= 2 * bl(c, 1) for c in range(nchan))

def lam(c: Nat) -> Nat:
    return bl(c, 0) + bl(c, 1) - ba(c)

@table(nchan, 2 * Lm, 2 * Lm)
def low(c: Nat, i: Nat, j: Nat) -> Real:
    return 0 if i + j < ba(c) else top(bl(c, 0), bl(c, 1), ba(c), i) if i + j == ba(c) else ((0 if i == 0 else jl(bl(c, 0), i - 1) * low(c, i - 1, j)) + (0 if j == 0 else jl(bl(c, 1), j - 1) * low(c, i, j - 1))) / jl(lam(c), i + j - ba(c) - 1)

@table(nchan, 2 * Lm)
def ctop(c: Nat, k: Nat) -> Real:
    return top(lam(c), bl(c, 2), bd(c), bd(c) - k)

def base(c: Nat, i: Nat, j: Nat, k: Nat) -> Real:
    return ctop(c, k) * low(c, i, j) if i + j + k == ba(c) + bd(c) else 0

# The channel x is the coupling x // 3, with one of its three electrons put last.
def la(x: Nat) -> Nat:
    return bl(x // 3, 1 if x % 3 == 2 else 0)

def lb(x: Nat) -> Nat:
    return bl(x // 3, 1 if x % 3 == 0 else 2)

def lc(x: Nat) -> Nat:
    return bl(x // 3, 2 - x % 3)

def deg(x: Nat) -> Nat:
    return ba(x // 3) + bd(x // 3)

def ang(x: Nat, i: Nat, j: Nat, k: Nat) -> Real:
    return base(x // 3, i, j, k) if x % 3 == 0 else -base(x // 3, i, k, j) if x % 3 == 1 else base(x // 3, k, i, j)

# The direct and exchange angular factors of the multipole k.
def fulld(x: Nat, w: Nat, k: Nat) -> Real:
    @table(2 * la(x) + 1, 2 * la(w) + 1)
    def g1(i: Nat, j: Nat) -> Real:
        return gaunt(la(x), i, la(w), j, k)
    @table(2 * lb(x) + 1, 2 * lb(w) + 1)
    def g2(i: Nat, j: Nat) -> Real:
        return gaunt(lb(w), j, lb(x), i, k)
    return sum(ang(x, i, deg(x) - (i + m), m) * sum(ang(w, j, deg(w) - (j + m), m) * (g1(i, j) * g2(deg(x) - (i + m), deg(w) - (j + m))) if j + m <= deg(w) and deg(w) <= j + m + 2 * lb(w) else 0 for j in range(2 * la(w) + 1)) if i + m <= deg(x) and deg(x) <= i + m + 2 * lb(x) else 0 for m in range(2 * lc(x) + 1) for i in range(2 * la(x) + 1))

def fullx(x: Nat, w: Nat, k: Nat) -> Real:
    @table(2 * la(x) + 1, 2 * lb(w) + 1)
    def g1(i: Nat, j: Nat) -> Real:
        return gaunt(la(x), i, lb(w), j, k)
    @table(2 * lb(x) + 1, 2 * la(w) + 1)
    def g2(i: Nat, j: Nat) -> Real:
        return gaunt(la(w), j, lb(x), i, k)
    return sum(ang(x, i, deg(x) - (i + m), m) * sum(ang(w, deg(w) - (j + m), j, m) * (g1(i, j) * g2(deg(x) - (i + m), deg(w) - (j + m))) if j + m <= deg(w) and deg(w) <= j + m + 2 * la(w) else 0 for j in range(2 * lb(w) + 1)) if i + m <= deg(x) and deg(x) <= i + m + 2 * lb(x) else 0 for m in range(2 * lc(x) + 1) for i in range(2 * la(x) + 1))

# A multipole maps vectors of highest weight to such vectors, so for two electrons one component is enough.
@table(3 * nchan)
def along(x: Nat) -> Real:
    return sum(ang(x, i, deg(x) - i, 0) * raw(la(x), lb(x), deg(x), i) for i in range(deg(x) + 1)) if deg(x) <= 2 * min(la(x), lb(x)) else 0

def angd(x: Nat, w: Nat, k: Nat) -> Real:
    return along(x) * sum(ang(w, j, deg(w) - j, 0) * (gaunt(la(x), 0, la(w), j, k) * gaunt(lb(w), deg(w) - j, lb(x), deg(x), k)) if j <= deg(w) and deg(w) <= j + 2 * lb(w) else 0 for j in range(2 * la(w) + 1)) if lc(x) == 0 and deg(x) <= 2 * min(la(x), lb(x)) and w % 3 == 0 and bd(w // 3) == 0 and deg(w) <= 2 * la(w) else fulld(x, w, k)

def angx(x: Nat, w: Nat, k: Nat) -> Real:
    return along(x) * sum(ang(w, deg(w) - j, j, 0) * (gaunt(la(x), 0, lb(w), j, k) * gaunt(la(w), deg(w) - j, lb(x), deg(x), k)) if j <= deg(w) and deg(w) <= j + 2 * la(w) else 0 for j in range(2 * lb(w) + 1)) if lc(x) == 0 and deg(x) <= 2 * min(la(x), lb(x)) and w % 3 == 0 and bd(w // 3) == 0 and deg(w) <= 2 * la(w) else fullx(x, w, k)

# ---------------------------------------------------------------- pair functions
# A vector is a combination of the radial orbitals of one partial wave.
def flat(i: Nat) -> Real: ...
def flatHi(i: Nat) -> Nat: ...
def vz(v: Nat) -> Nat: ...
def vl(v: Nat) -> Nat: ...
def vlo(v: Nat) -> Nat: ...
def vhi(v: Nat) -> Nat: ...
def voff(v: Nat) -> Nat: ...
def vstep(v: Nat) -> Nat: ...
def vscale(v: Nat) -> Real: ...

def number(i: Nat) -> Real:
    return flat(i) + (128 * real(flatHi(i)) if flatHi(i) % 2 == 0 else -128 * real(flatHi(i) + 1))

@table(nvec, NO)
def coef(v: Nat, n: Nat) -> Real:
    return vscale(v) * number(voff(v) + (n - vlo(v)) * vstep(v)) if vlo(v) <= n and n < vhi(v) else 0

@table(nvec, mg)
def vec(v: Nat, p: Nat) -> Real:
    return sum(coef(v, n) * orb(vz(v), vl(v), p, n) for n in range(vhi(v))) if p < ng(vz(v)) else 0

# An array is a sum of products of two vectors.
def rank(f: Nat) -> Nat: ...
def fu(f: Nat) -> Nat: ...
def fv(f: Nat) -> Nat: ...

def fco(f: Nat, m: Nat, n: Nat) -> Real:
    return sum(coef(fu(f) + r, m) * coef(fv(f) + r, n) for r in range(rank(f)))

def grid(f: Nat, p: Nat, q: Nat) -> Real:
    u = fu(f)
    v = fv(f)
    return sum(vec(u + r, p) * vec(v + r, q) for r in range(rank(f)))

# Pairs of nodes are stored next to their mirror images.
def shell(e: Nat) -> Nat: ...
def hp(h: Nat) -> Nat: ...

def pos(p: Nat, q: Nat) -> Nat:
    return p * p + 2 * q if q <= p else q * q + 2 * p + 1

def ep(e: Nat) -> Nat:
    return shell(e) if (e + shell(e)) % 2 == 0 else (e - shell(e) * shell(e)) // 2

def eq(e: Nat) -> Nat:
    return shell(e) if (e + shell(e)) % 2 == 1 else (e - shell(e) * shell(e)) // 2

def eh(e: Nat) -> Nat:
    return (e + shell(e)) // 2

def hq(h: Nat) -> Nat:
    return h - hp(h) * (hp(h) + 1) // 2

@table(2, mg * (mg + 1) // 2, 2 * Lm)
def kerh(y: Nat, h: Nat, k: Nat) -> Real:
    return ker(y, hp(h), hq(h), k) if hp(h) < ng(zz(y)) else 0

assert all(pos(p, q) < ng(z) * ng(z) and ep(pos(p, q)) == p and eq(pos(p, q)) == q and hp(eh(pos(p, q))) == max(p, q) and hq(eh(pos(p, q))) == min(p, q) for z in range(2) for p in range(ng(z)) for q in range(ng(z)))
assert all(ep(e) < ng(z) and eq(e) < ng(z) and pos(ep(e), eq(e)) == e for z in range(2) for e in range(ng(z) * ng(z)))

# A group has one kernel gy, one total angular momentum gL, and one partial wave gl for the third electron.
# Each of its gni pair functions has an array in each of its gna channels.
def gy(g: Nat) -> Nat: ...
def gL(g: Nat) -> Nat: ...
def gl(g: Nat) -> Nat: ...
def gp(g: Nat) -> Nat: ...
def gna(g: Nat) -> Nat: ...
def gni(g: Nat) -> Nat: ...
def gnf(g: Nat) -> Nat: ...
def gf(g: Nat) -> Nat: ...
def gfirst(g: Nat) -> Nat: ...
def goff(g: Nat) -> Nat: ...
def chan(g: Nat, a: Nat) -> Nat: ...
def su(g: Nat, a: Nat) -> Nat: ...
def sr(g: Nat, a: Nat) -> Nat: ...
def locs(i: Nat, a: Nat) -> Nat: ...
def nzs(i: Nat) -> Nat: ...
def kinds(i: Nat) -> Nat: ...
def tols(i: Nat) -> Real: ...
def grams(i: Nat) -> Real: ...

def loc(g: Nat, i: Nat, a: Nat) -> Nat:
    return locs(gfirst(g) + i, a)

def arr(g: Nat, i: Nat, a: Nat) -> Nat:
    return gf(g) + loc(g, i, a)

def nz(g: Nat, i: Nat) -> Nat:
    return nzs(gfirst(g) + i)

# Functions of different nonzero kinds never meet in an integral.
def kind(g: Nat, i: Nat) -> Nat:
    return kinds(gfirst(g) + i) if gy(g) == 0 else i + 1

def tol(g: Nat, i: Nat) -> Real:
    return abs(tols(gfirst(g) + i))

def gram(g: Nat, a: Nat, i: Nat, j: Nat) -> Real:
    return grams(goff(g) + (a * gni(g) + i) * gni(g) + j)

assert all(gy(g) < 2 and all(chan(g, a) < 3 * nchan and lc(chan(g, a)) == gl(g) and la(chan(g, a)) + lb(chan(g, a)) + lc(chan(g, a)) == gL(g) + deg(chan(g, a)) for a in range(gna(g))) for g in range(ngroup))
assert all(nz(g, i) <= gna(g) and all(a < nz(g, i) and vz(fu(arr(g, i, a)) + r) == zz(gy(g)) and vl(fu(arr(g, i, a)) + r) == la(chan(g, a)) and vhi(fu(arr(g, i, a)) + r) <= nr(zz(gy(g)), la(chan(g, a))) and vz(fv(arr(g, i, a)) + r) == zz(gy(g)) and vl(fv(arr(g, i, a)) + r) == lb(chan(g, a)) and vhi(fv(arr(g, i, a)) + r) <= nr(zz(gy(g)), lb(chan(g, a))) for a in range(gna(g)) for r in range(rank(arr(g, i, a)))) for g in range(ngroup) for i in range(gni(g)))

# An integral h is compared with the data for the lower bound, and is added to the energy for the upper.
def use(g: Nat, a: Nat, i: Nat, j: Nat, h: Real) -> Real:
    return (0 if abs(h - gram(g, a, i, j)) <= tol(g, i) * tol(g, j) else 1.0) if gy(g) == 0 else 2 * h * sum(abs(smat(1, gl(g), i, n)) for n in range(gni(g)))

# This uses the integrals between the channel a of the pair function i, and the channels from a on of j.
def group(g: Nat) -> Real:
    y = gy(g)
    n = ng(zz(y))
    @table(gnf(g), n * n)
    def F(f: Nat, e: Nat) -> Real:
        return grid(gf(g) + f, ep(e), eq(e))
    def part(a: Nat) -> Real:
        x = chan(g, a)
        l = la(x)
        @table(gna(g) - a, l + 1)
        def cd(b: Nat, u: Nat) -> Real:
            return (0.5 if b == 0 else 1) * angd(x, chan(g, a + b), l + la(chan(g, a + b)) - 2 * u)
        @table(gna(g) - a, l + 1)
        def cx(b: Nat, u: Nat) -> Real:
            return (0.5 if b == 0 else 1) * angx(x, chan(g, a + b), l + lb(chan(g, a + b)) - 2 * u)
        @table(n * (n + 1) // 2, gna(g) - a)
        def kd(h: Nat, b: Nat) -> Real:
            k = la(chan(g, a + b))
            return sum(cd(b, u) * kerh(y, h, l + k - 2 * u) for u in range(min(l, k) + 1))
        @table(n * (n + 1) // 2, gna(g) - a)
        def kx(h: Nat, b: Nat) -> Real:
            k = lb(chan(g, a + b))
            return sum(cx(b, u) * kerh(y, h, l + k - 2 * u) for u in range(min(l, k) + 1))
        def column(j: Nat) -> Real:
            @table(nz(g, j) - a)
            def at(b: Nat) -> Nat:
                return loc(g, j, a + b)
            @table(n * n)
            def kf(e: Nat) -> Real:
                h = eh(e)
                t = pos(eq(e), ep(e))
                return sum(kd(h, b) * F(at(b), e) - kx(h, b) * F(at(b), t) for b in range(nz(g, j) - a))
            @table(sr(g, a), n)
            def back(r: Nat, q: Nat) -> Real:
                v = su(g, a) + r
                return sum(vec(v, p) * kf(pos(p, q)) for p in range(n))
            def integral(i: Nat) -> Real:
                f = arr(g, i, a)
                k = loc(g, i, a)
                return 0 if rank(f) == 0 else sum(vec(fv(f) + r, q) * back(fu(f) - su(g, a) + r, q) for r in range(rank(f)) for q in range(n)) if su(g, a) <= fu(f) and fu(f) + rank(f) <= su(g, a) + sr(g, a) else sum(F(k, e) * kf(e) for e in range(n * n))
            return sum(use(g, a, i, j, integral(i)) if kind(g, i) == 0 or kind(g, j) == 0 or kind(g, i) == kind(g, j) else 0 for i in range(gni(g)))
        return sum(column(j) if a < nz(g, j) else sum(use(g, a, i, j, 0) if kind(g, i) == 0 or kind(g, j) == 0 or kind(g, i) == kind(g, j) else 0 for i in range(gni(g))) for j in range(gni(g)))
    return sum(part(a) for a in range(gna(g)))

# A table that uses itself is filled by one core, which leaves all of them to the work within a group.
@table(ngroup + 1)
def total(g: Nat) -> Real:
    return 0 if g == 0 else total(g - 1) + group(g - 1)

# ---------------------------------------------------------------- the upper bound
# The groups below Lm hold the antisymmetrized sum of the couplings below nup, times these tensors.
nup = par(11)
def box(c: Nat, d: Nat) -> Nat: ...
def unit() -> Real: ...

def tensor(c: Nat, i: Nat, j: Nat, k: Nat) -> Real:
    return unit() * number(box(c, 3) + (i * box(c, 1) + j) * box(c, 2) + k) if i < box(c, 0) and j < box(c, 1) and k < box(c, 2) else 0

def ut(x: Nat, i: Nat, j: Nat, k: Nat) -> Real:
    return tensor(x // 3, i, j, k) if x % 3 == 0 else tensor(x // 3, i, k, j) if x % 3 == 1 else tensor(x // 3, k, i, j)

assert Lm <= ngroup and nup <= nchan and all(gy(g) == 1 and gl(g) == g and gni(g) == nr(1, g) for g in range(Lm))
assert all(sum(1 if chan(g, a) == x else 0 for a in range(gna(g))) == (1 if lc(x) == g else 0) for g in range(Lm) for x in range(3 * nup))
assert all(chan(g, a) < 3 * nup and all(fco(arr(g, k, a), i, j) == ut(chan(g, a), i, j, k) for k in range(gni(g)) for i in range(nr(1, la(chan(g, a)))) for j in range(nr(1, lb(chan(g, a))))) for g in range(Lm) for a in range(gna(g)))

# The matrix of h - Eup / 3, and its part of the energy from the channel w.
@table(Lm, par(10), par(10))
def third(l: Nat, i: Nat, j: Nat) -> Real:
    return amat(1, l, i, j) - (eps() + Eup / 3) * smat(1, l, i, j)

def single(w: Nat) -> Real:
    @table(nr(1, la(w)), nr(1, lb(w)), nr(1, lc(w)))
    def u0(i: Nat, j: Nat, k: Nat) -> Real:
        return ut(w, i, j, k)
    @table(nr(1, la(w)), nr(1, lb(w)), nr(1, lc(w)))
    def u1(i: Nat, j: Nat, k: Nat) -> Real:
        return sum(third(lc(w), k, n) * u0(i, j, n) for n in range(nr(1, lc(w))))
    @table(nr(1, la(w)), nr(1, lb(w)), nr(1, lc(w)))
    def u2(i: Nat, j: Nat, k: Nat) -> Real:
        return sum(smat(1, lb(w), j, n) * u1(i, n, k) for n in range(nr(1, lb(w))))
    @table(nr(1, la(w)), nr(1, lb(w)), nr(1, lc(w)))
    def u3(i: Nat, j: Nat, k: Nat) -> Real:
        return sum(smat(1, la(w), i, n) * u2(n, j, k) for n in range(nr(1, la(w))))
    def direct(x: Nat) -> Real:
        return sum(ang(x, i, j, k) * ang(w, i, j, k) for i in range(2 * la(x) + 1) for j in range(2 * lb(x) + 1) for k in range(2 * lc(x) + 1)) * sum(ut(x, i, j, k) * u3(i, j, k) for i in range(nr(1, la(x))) for j in range(nr(1, lb(x))) for k in range(nr(1, lc(x)))) if la(x) == la(w) and lb(x) == lb(w) and lc(x) == lc(w) else 0
    def exchange(x: Nat) -> Real:
        return sum(ang(x, i, j, k) * ang(w, j, i, k) for i in range(2 * la(x) + 1) for j in range(2 * lb(x) + 1) for k in range(2 * lc(x) + 1)) * sum(ut(x, i, j, k) * u3(j, i, k) for i in range(nr(1, la(x))) for j in range(nr(1, lb(x))) for k in range(nr(1, lc(x)))) if la(x) == lb(w) and lb(x) == la(w) and lc(x) == lc(w) else 0
    return sum(direct(x) - exchange(x) for x in range(3 * nup))

assert show(total(Lm) + sum(single(w) for w in range(3 * nup))) < 0

# ---------------------------------------------------------------- the lower bound
# The other groups hold two-electron functions, and all their integrals agree with the data.
assert show(total(ngroup) - total(Lm)) < 0.5
assert all(g < Lm or gy(g) == 0 and gl(g) == 0 and all(chan(g, a) % 3 == 0 and bd(chan(g, a) // 3) == 0 and (la(chan(g, a)) + lb(chan(g, a))) % 2 == gp(g) for a in range(gna(g))) and all(h < Lm or h == g or gL(h) != gL(g) or gp(h) != gp(g) for h in range(ngroup)) for g in range(ngroup))

# A piece is a sum of pn pair functions of the group pg, each times a vector for the third electron.
def pg(y: Nat) -> Nat: ...
def pl(y: Nat) -> Nat: ...
def pd(y: Nat) -> Nat: ...
def pf(y: Nat) -> Nat: ...
def pn(y: Nat) -> Nat: ...
def pv(y: Nat) -> Nat: ...
def pna(y: Nat) -> Nat: ...
def plo(y: Nat) -> Nat: ...
def phi(y: Nat) -> Nat: ...
def pk(y: Nat) -> Real: ...
def lims(i: Nat, a: Nat, d: Nat) -> Nat: ...

def lim(y: Nat, a: Nat, d: Nat) -> Nat:
    return lims(gfirst(pg(y)) + pf(y), a, d)

def pc(y: Nat, a: Nat) -> Nat:
    return chan(pg(y), a) // 3

def parr(y: Nat, i: Nat, a: Nat) -> Nat:
    return arr(pg(y), pf(y) + i, a)

assert all(Lm <= pg(y) and pg(y) < ngroup and pl(y) < Lm and pd(y) <= 2 * gL(pg(y)) and pd(y) <= 2 * pl(y) and pf(y) + pn(y) <= gni(pg(y)) and pna(y) <= gna(pg(y)) and phi(y) <= nn(pl(y)) and 0 < pk(y) and all(plo(y) <= vlo(pv(y) + i) and vhi(pv(y) + i) <= phi(y) for i in range(pn(y))) for y in range(npiece))
assert all(lim(y, a, 1) <= nn(bl(pc(y, a), 0)) and lim(y, a, 3) <= nn(bl(pc(y, a), 1)) and lim(y, a, 4) <= pn(y) and all(a < pna(y) and i < lim(y, a, 4) and lim(y, a, 0) <= vlo(fu(parr(y, i, a)) + r) and vhi(fu(parr(y, i, a)) + r) <= lim(y, a, 1) and lim(y, a, 2) <= vlo(fv(parr(y, i, a)) + r) and vhi(fv(parr(y, i, a)) + r) <= lim(y, a, 3) for i in range(pn(y)) for r in range(rank(parr(y, i, a)))) for y in range(npiece) for a in range(gna(pg(y))))
assert all(kind(pg(y), pf(y) + i) == 0 or kind(pg(y), pf(y) + i) + pd(y) == gL(pg(y)) + pl(y) + 1 for y in range(npiece) for i in range(pn(y)))

@table(npiece, 2 * Lm)
def ptop(y: Nat, k: Nat) -> Real:
    return top(gL(pg(y)), pl(y), pd(y), pd(y) - k) if k <= pd(y) else 0

def pang(y: Nat, a: Nat, i: Nat, j: Nat, k: Nat) -> Real:
    return ptop(y, k) * low(pc(y, a), i, j) if i + j + k == ba(pc(y, a)) + pd(y) else 0

@table(par(12), NO, NO)
def ft(f: Nat, m: Nat, n: Nat) -> Real:
    return fco(f, m, n)

def ten(y: Nat, a: Nat, i: Nat, j: Nat, k: Nat) -> Real:
    return ft(parr(y, 0, a), i, j) * coef(pv(y), k) if lim(y, a, 4) == 1 else sum(ft(parr(y, u, a), i, j) * coef(pv(y) + u, k) for u in range(lim(y, a, 4)))

# The matrix element of 1 / D between a channel of one piece, and each permutation of a channel of another.
def rad123(y: Nat, a: Nat, w: Nat, b: Nat) -> Real:
    s1 = max(lim(y, a, 0), lim(w, b, 0))
    n1 = min(lim(y, a, 1), lim(w, b, 1)) - s1
    s2 = max(lim(y, a, 2), lim(w, b, 2))
    n2 = min(lim(y, a, 3), lim(w, b, 3)) - s2
    s3 = max(plo(y), plo(w))
    n3 = min(phi(y), phi(w)) - s3
    def line(m1: Nat, m2: Nat) -> Real:
        d = c0 + en(bl(pc(y, a), 0), m1) + en(bl(pc(y, a), 1), m2)
        return sum(ten(y, a, m1, m2, s3 + k) * ten(w, b, m1, m2, s3 + k) / (d + en(pl(y), s3 + k)) for k in range(n3))
    return 0 if n3 == 0 else sum(pang(y, a, i, j, ba(pc(y, a)) + pd(y) - (i + j)) * pang(w, b, i, j, ba(pc(y, a)) + pd(y) - (i + j)) if i + j <= ba(pc(y, a)) + pd(y) and ba(pc(y, a)) + pd(y) <= i + j + 2 * pl(y) else 0 for i in range(2 * bl(pc(y, a), 0) + 1) for j in range(2 * bl(pc(y, a), 1) + 1)) * sum(line(s1 + i, s2 + j) for i in range(n1) for j in range(n2))

def res123(y: Nat, a: Nat, w: Nat, b: Nat) -> Real:
    return rad123(y, a, w, b) if bl(pc(y, a), 0) == bl(pc(w, b), 0) and bl(pc(y, a), 1) == bl(pc(w, b), 1) and pl(y) == pl(w) else 0

def rad132(y: Nat, a: Nat, w: Nat, b: Nat) -> Real:
    s1 = max(lim(y, a, 0), lim(w, b, 0))
    n1 = min(lim(y, a, 1), lim(w, b, 1)) - s1
    s2 = max(lim(y, a, 2), plo(w))
    n2 = min(lim(y, a, 3), phi(w)) - s2
    s3 = max(plo(y), lim(w, b, 2))
    n3 = min(phi(y), lim(w, b, 3)) - s3
    def line(m1: Nat, m2: Nat) -> Real:
        d = c0 + en(bl(pc(y, a), 0), m1) + en(bl(pc(y, a), 1), m2)
        return sum(ten(y, a, m1, m2, s3 + k) * ten(w, b, m1, s3 + k, m2) / (d + en(pl(y), s3 + k)) for k in range(n3))
    return 0 if n3 == 0 else sum(pang(y, a, i, j, ba(pc(y, a)) + pd(y) - (i + j)) * pang(w, b, i, ba(pc(y, a)) + pd(y) - (i + j), j) if i + j <= ba(pc(y, a)) + pd(y) and ba(pc(y, a)) + pd(y) <= i + j + 2 * pl(y) else 0 for i in range(2 * bl(pc(y, a), 0) + 1) for j in range(2 * bl(pc(y, a), 1) + 1)) * sum(line(s1 + i, s2 + j) for i in range(n1) for j in range(n2))

def res132(y: Nat, a: Nat, w: Nat, b: Nat) -> Real:
    return rad132(y, a, w, b) if bl(pc(y, a), 0) == bl(pc(w, b), 0) and bl(pc(y, a), 1) == pl(w) and pl(y) == bl(pc(w, b), 1) else 0

# Left out here: 60 repetitive lines, which define rad213, res213, rad231, res231, rad312, res312, rad321, res321.

def res(y: Nat, a: Nat, w: Nat, b: Nat) -> Real:
    return res123(y, a, w, b) - res213(y, a, w, b) + res231(y, a, w, b) - res132(y, a, w, b) + res312(y, a, w, b) - res321(y, a, w, b) if bl(pc(y, a), 0) + bl(pc(y, a), 1) + pl(y) == bl(pc(w, b), 0) + bl(pc(w, b), 1) + pl(w) else 0

@table(npiece)
def pnorm(y: Nat) -> Real:
    return sum(ptop(y, k) ** 2 for k in range(2 * pl(y) + 1))

def repulsion(y: Nat, w: Nat) -> Real:
    s = max(plo(y), plo(w))
    n = min(phi(y), phi(w)) - s
    return 0 if n == 0 else pnorm(y) * sum(sum(gram(pg(y), a, pf(y) + i, pf(w) + j) + gram(pg(y), a, pf(w) + j, pf(y) + i) for a in range(gna(pg(y)))) * sum(coef(pv(y) + i, s + k) * coef(pv(w) + j, s + k) for k in range(n)) for i in range(pn(y)) for j in range(pn(w)))

# This covers the difference between the data and the true integrals.
def slack(y: Nat) -> Real:
    return pk(y) * (2 * real(gna(pg(y))) * pnorm(y) * sum(sum(tol(pg(y), pf(y) + i) * abs(coef(pv(y) + i, k)) for i in range(pn(y))) ** 2 for k in range(nn(pl(y)))))

def entry(y: Nat, w: Nat) -> Real:
    return (repulsion(y, w) if pg(y) == pg(w) and pl(y) == pl(w) else 0) + sum(res(y, a, w, b) for a in range(pna(y)) for b in range(pna(w)))

# The total angular momentum L has nk(L) pieces from k0(L) on. Their matrix is stored in strips of 32 entries.
def k0(L: Nat) -> Nat: ...
def nk(L: Nat) -> Nat: ...
def row(y: Nat) -> Nat: ...
def owner(s: Nat) -> Nat: ...
def pL(y: Nat) -> Nat: ...

assert all(k0(L) + nk(L) <= npiece and sum(1 / pk(k0(L) + y) for y in range(nk(L))) <= 1 and all(pL(k0(L) + y) == L and gL(pg(k0(L) + y)) + pl(k0(L) + y) == L + pd(k0(L) + y) and all(owner(row(k0(L) + y) + s) == k0(L) + y for s in range(y // 32 + 1)) for y in range(nk(L))) for L in range(2 * Lm))

@table(32, par(13))
def strip(c: Nat, s: Nat) -> Real:
    y = owner(s)
    w = k0(pL(y)) + (32 * (s - row(y)) + c)
    return entry(y, w) if w <= y else 0

# A trial function is a sparse combination of pieces.
def t0(L: Nat) -> Nat: ...
def nt(L: Nat) -> Nat: ...
def tL(t: Nat) -> Nat: ...
def xo(t: Nat) -> Nat: ...
def xn(t: Nat) -> Nat: ...
def xi(e: Nat) -> Nat: ...
def xc(e: Nat) -> Real: ...

assert all(tL(t0(L) + t) == L and all(xi(xo(t0(L) + t) + e) < nk(L) for e in range(xn(t0(L) + t))) for L in range(2 * Lm) for t in range(nt(L)))

def matrix(L: Nat, y: Nat, w: Nat) -> Real:
    return strip(min(y, w) % 32, row(k0(L) + max(y, w)) + min(y, w) // 32) + (slack(k0(L) + y) if y == w else 0)

@table(par(14), par(15))
def mx(t: Nat, y: Nat) -> Real:
    return sum(xc(xo(t) + e) * matrix(tL(t), y, xi(xo(t) + e)) for e in range(xn(t))) if y < nk(tL(t)) else 0

# The number of states 1s (l, m) (k, n) of the bare nucleus that are not above the bound.
@table(Lm, Lm, 2)
def below(l: Nat, k: Nat, odd: Nat) -> Nat:
    return sum(1 if 0 < l + m and (l < k or m < n + odd) and c0 + en(0, 0) + en(l, m) + en(k, n) <= 0 else 0 for m in range(nn(l)) for n in range(nn(k)))

assert all(sum(below(l, k, L % 2) if l <= k and k <= L + l and L <= l + k else 0 for l in range(Lm) for k in range(Lm)) <= nt(L) for L in range(2 * Lm))
assert all(psd(nt(L), lambda s, t: -sum(xc(xo(t0(L) + s) + e) * mx(t0(L) + t, xi(xo(t0(L) + s) + e)) for e in range(xn(t0(L) + s))) - (1 / 10 ** 18 if s == t else 0)) for L in range(2 * Lm))
```

The certificate's arrays, by value or by size: flat: 3301359; bl: 453 × 3; ba: 453; bd: 453; vz: 129319; vl: 129319; vlo: 129319; vhi: 129319; voff: 129319; vstep: 129319; vscale: 129319; rank: 14197; fu: 14197; fv: 14197; locs: 2586 × 100; nzs: 2586; tols: 2586; kinds: 2586; lims: 2586 × 100 × 5; pg: 16830; tL: 5503; k0: 104; nk: 104; t0: 104; nt: 104; owner: 219218; pl: 16830; pd: 16830; pf: 16830; pn: 16830; pv: 16830; pna: 16830; plo: 16830; phi: 16830; pL: 16830; row: 16830; pk: 16830; xi: 95858; xo: 5503; xn: 5503; xc: 95858; box: 184 × 4; gy: 114; gL: 114; gl: 114; gp: 114; gna: 114; gni: 114; gnf: 114; gf: 114; gfirst: 114; goff: 114; chan: 114 × 100; su: 114 × 100; sr: 114 × 100; par = [52, 104, 189, 404, 1662, 129319, 453, 114, 830, 16830, 43, 184, 2738, 219218, 5503, 1431]; eps = 0.002763919791047664; unit = 1.862645149230957e-09; rad = [19.90216636657715, 23.973854064941406]; bend = [0.6484146118164062, 0.4595183730125427]; nq = [1662, 830, 922, 460]; nn: 52; nneg: 52; en: 52 × 104; cfs: 2 × 52 × 104 × 186; cfl: 2 × 52 × 104 × 186; grams: 2114615; flatHi: 3301359; shell: 163216; hp: 81810; delta = [4, 3]; beta = [213, 160]; nb = [189, 62]; ng = [404, 140]; node: 2 × 404; leja: 2 × 189; nr: 2 × 52; expo: 2 × 189.

The calls to `show` printed:

```text
[-1.322031512239792564990411e-12 +/- 2.64e-33]
[+/- 3.28e-33]
```

## Proof

Comments that start with `-->` or `/->` are Lean's own output: what is new in the first goal and its hypotheses before the next tactic, apart from very long entries. In them, … is a subterm that hasn't changed since that goal or hypothesis was last shown.

```lean
/-! # Bounds on the lowest quartet energy of a three-electron atom

The argument is described in `solver/README.md`. Only the last theorem depends on the data. -/

set_option autoImplicit false

namespace Numerics
noncomputable section

section

/-- The assertions of `numerics.py`, with names. -/
class Fx : Prop where
  sizes : (∀ z : ℕ, z < (2 : ℕ) → (((0 : ℝ) < (rad z)) ∧ (((0 : ℝ) < (bend z)) ∧ (((bend z) < (1 : ℝ)) ∧ (((0 : ℕ) < (delta z)) ∧ (((0 : ℕ) < (nb z)) ∧ (((((delta z) * (((2 : ℕ) * Lm) + (2 : ℕ))) + (1 : ℕ)) ≤ ((2 : ℕ) * (beta z))) ∧ ((((((2 : ℕ) * (nb z)) + (9 : ℕ)) + (((4 : ℕ) - ((2 : ℕ) * z)) * (delta z))) ≤ (ng z)) ∧ ((((((4 : ℕ) * (beta z)) + ((2 : ℕ) * (ng z))) + (2 : ℕ)) ≤ (nq ((2 : ℕ) * z))) ∧ ((((2 : ℕ) * (beta z)) + (ng z)) ≤ (nq (((2 : ℕ) * z) + (1 : ℕ)))))))))))))
  nodes : (∀ z : ℕ, z < (2 : ℕ) → (∀ p : ℕ, p < (ng z) → (((0 : ℝ) < (node z p)) ∧ (((node z p) < (1 : ℝ)) ∧ (∀ q : ℕ, q < p → ((node z q) < (node z p)))))))
  lejas : (∀ z : ℕ, z < (2 : ℕ) → (((leja z (0 : ℕ)) = (1 : ℝ)) ∧ (((leja z (1 : ℕ)) = (1 : ℝ)) ∧ (((leja z (2 : ℕ)) = (1 : ℝ)) ∧ ((leja z (3 : ℕ)) = (0 : ℝ))))))
  nodal_ne : (∀ z : ℕ, z < (2 : ℕ) → (∀ a : ℕ, a < (nq ((2 : ℕ) * z)) → (((nod1 z a) ≠ (0 : ℝ)) ∧ (∀ b : ℕ, b < (nq (((2 : ℕ) * z) + (1 : ℕ))) → ((nod2 z a b) ≠ (0 : ℝ))))))
  qx_in : (∀ h : ℕ, h < (4 : ℕ) → (∀ a : ℕ, a < (nq h) → (((0 : ℝ) < (qx h a)) ∧ ((qx h a) < (1 : ℝ)))))
  charge_ok : (((0 : ℝ) < charge) ∧ ((charge ^ (2 : ℕ)) ≤ (((2 : ℝ) * (eps)) * (((Nat.cast Lm : ℝ)) * (((Nat.cast Lm : ℝ)) + (1 : ℝ))))))
  counts : (∀ l : ℕ, l < Lm → (((nr (0 : ℕ) l) ≤ (nn l)) ∧ (((nneg l) ≤ (nr (0 : ℕ) l)) ∧ ((charge ^ (2 : ℕ)) ≤ (((2 : ℝ) * (eps)) * (((((Nat.cast l : ℝ)) + (Nat.cast (nneg l) : ℝ)) + (1 : ℝ)) ^ (2 : ℕ)))))))
  energies : (∀ l : ℕ, l < Lm → (∀ n : ℕ, n < (nn l) → ((((nneg l) ≤ n) ∨ ((en l n) < (0 : ℝ))) ∧ ((if (n < (nr (0 : ℕ) l)) then ((en l n) ≠ (0 : ℝ)) else ((en l n) = (0 : ℝ))) ∧ (((0 : ℝ) ≤ (c0 + (en l n))) ∧ (((l + n) = (0 : ℕ)) ∨ ((0 : ℝ) < (c0 + ((3 : ℝ) * (en l n))))))))))
  dummy : (((0 : ℕ) < Lm) ∧ ((nr (0 : ℕ) (0 : ℕ)) < (nn (0 : ℕ))))
  bessel : (∀ l : ℕ, l < Lm → (psd (nr (0 : ℕ) l) fun m n : ℕ => ((if (m = n) then (1.0 : ℝ) else (0 : ℝ)) - (smat (0 : ℕ) l m n))))
  lehmann : (∀ l : ℕ, l < Lm → (psd (nr (0 : ℕ) l) fun m n : ℕ => ((if (m = n) then ((1 : ℝ) / (en l m)) else (0 : ℝ)) - (amat (0 : ℕ) l m n))))
  chans : (∀ c : ℕ, c < nchan → (((bl c (0 : ℕ)) < Lm) ∧ (((bl c (1 : ℕ)) < Lm) ∧ (((bl c (2 : ℕ)) < Lm) ∧ (((ba c) ≤ ((2 : ℕ) * (bl c (0 : ℕ)))) ∧ ((ba c) ≤ ((2 : ℕ) * (bl c (1 : ℕ)))))))))
  pos_ok : (∀ z : ℕ, z < (2 : ℕ) → (∀ p : ℕ, p < (ng z) → (∀ q : ℕ, q < (ng z) → (((pos p q) < ((ng z) * (ng z))) ∧ (((ep (pos p q)) = p) ∧ (((eq (pos p q)) = q) ∧ (((hp (eh (pos p q))) = (max p q)) ∧ ((hq (eh (pos p q))) = (min p q)))))))))
  pos_inv : (∀ z : ℕ, z < (2 : ℕ) → (∀ e : ℕ, e < ((ng z) * (ng z)) → (((ep e) < (ng z)) ∧ (((eq e) < (ng z)) ∧ ((pos (ep e) (eq e)) = e)))))
  groups : (∀ g : ℕ, g < ngroup → (((gy g) < (2 : ℕ)) ∧ (∀ a : ℕ, a < (gna g) → (((chan g a) < ((3 : ℕ) * nchan)) ∧ (((lc (chan g a)) = (gl g)) ∧ ((((la (chan g a)) + (lb (chan g a))) + (lc (chan g a))) = ((gL g) + (deg (chan g a)))))))))
  arrays : (∀ g : ℕ, g < ngroup → (∀ i : ℕ, i < (gni g) → (((nz g i) ≤ (gna g)) ∧ (∀ a : ℕ, a < (gna g) → (∀ r : ℕ, r < (rank (arr g i a)) → ((a < (nz g i)) ∧ (((vz ((fu (arr g i a)) + r)) = (zz (gy g))) ∧ (((vl ((fu (arr g i a)) + r)) = (la (chan g a))) ∧ (((vhi ((fu (arr g i a)) + r)) ≤ (nr (zz (gy g)) (la (chan g a)))) ∧ (((vz ((fv (arr g i a)) + r)) = (zz (gy g))) ∧ (((vl ((fv (arr g i a)) + r)) = (lb (chan g a))) ∧ ((vhi ((fv (arr g i a)) + r)) ≤ (nr (zz (gy g)) (lb (chan g a)))))))))))))))
  up_groups : ((Lm ≤ ngroup) ∧ ((nup ≤ nchan) ∧ (∀ g : ℕ, g < Lm → (((gy g) = (1 : ℕ)) ∧ (((gl g) = g) ∧ ((gni g) = (nr (1 : ℕ) g)))))))
  up_chans : (∀ g : ℕ, g < Lm → (∀ x : ℕ, x < ((3 : ℕ) * nup) → ((∑ a ∈ Finset.range (gna g), (if ((chan g a) = x) then (1 : ℕ) else (0 : ℕ))) = (if ((lc x) = g) then (1 : ℕ) else (0 : ℕ)))))
  up_arrays : (∀ g : ℕ, g < Lm → (∀ a : ℕ, a < (gna g) → (((chan g a) < ((3 : ℕ) * nup)) ∧ (∀ k : ℕ, k < (gni g) → (∀ i : ℕ, i < (nr (1 : ℕ) (la (chan g a))) → (∀ j : ℕ, j < (nr (1 : ℕ) (lb (chan g a))) → ((fco (arr g k a) i j) = (ut (chan g a) i j k))))))))
  up_total : ((((total Lm) + (∑ w ∈ Finset.range ((3 : ℕ) * nup), (single w)))) < (0 : ℝ))
  low_total : ((((total ngroup) - (total Lm))) < (0.5 : ℝ))
  low_groups : (∀ g : ℕ, g < ngroup → ((g < Lm) ∨ (((gy g) = (0 : ℕ)) ∧ (((gl g) = (0 : ℕ)) ∧ ((∀ a : ℕ, a < (gna g) → ((((chan g a) % (3 : ℕ)) = (0 : ℕ)) ∧ (((bd ((chan g a) / (3 : ℕ))) = (0 : ℕ)) ∧ ((((la (chan g a)) + (lb (chan g a))) % (2 : ℕ)) = (gp g))))) ∧ (∀ h : ℕ, h < ngroup → ((h < Lm) ∨ ((h = g) ∨ (((gL h) ≠ (gL g)) ∨ ((gp h) ≠ (gp g)))))))))))
  pieces : (∀ y : ℕ, y < npiece → ((Lm ≤ (pg y)) ∧ (((pg y) < ngroup) ∧ (((pl y) < Lm) ∧ (((pd y) ≤ ((2 : ℕ) * (gL (pg y)))) ∧ (((pd y) ≤ ((2 : ℕ) * (pl y))) ∧ ((((pf y) + (pn y)) ≤ (gni (pg y))) ∧ (((pna y) ≤ (gna (pg y))) ∧ (((phi y) ≤ (nn (pl y))) ∧ (((0 : ℝ) < (pk y)) ∧ (∀ i : ℕ, i < (pn y) → (((plo y) ≤ (vlo ((pv y) + i))) ∧ ((vhi ((pv y) + i)) ≤ (phi y))))))))))))))
  limits : (∀ y : ℕ, y < npiece → (∀ a : ℕ, a < (gna (pg y)) → (((lim y a (1 : ℕ)) ≤ (nn (bl (pc y a) (0 : ℕ)))) ∧ (((lim y a (3 : ℕ)) ≤ (nn (bl (pc y a) (1 : ℕ)))) ∧ (((lim y a (4 : ℕ)) ≤ (pn y)) ∧ (∀ i : ℕ, i < (pn y) → (∀ r : ℕ, r < (rank (parr y i a)) → ((a < (pna y)) ∧ ((i < (lim y a (4 : ℕ))) ∧ (((lim y a (0 : ℕ)) ≤ (vlo ((fu (parr y i a)) + r))) ∧ (((vhi ((fu (parr y i a)) + r)) ≤ (lim y a (1 : ℕ))) ∧ (((lim y a (2 : ℕ)) ≤ (vlo ((fv (parr y i a)) + r))) ∧ ((vhi ((fv (parr y i a)) + r)) ≤ (lim y a (3 : ℕ)))))))))))))))
  kinds_ok : (∀ y : ℕ, y < npiece → (∀ i : ℕ, i < (pn y) → (((kind (pg y) ((pf y) + i)) = (0 : ℕ)) ∨ (((kind (pg y) ((pf y) + i)) + (pd y)) = (((gL (pg y)) + (pl y)) + (1 : ℕ))))))
  sectors : (∀ L : ℕ, L < ((2 : ℕ) * Lm) → ((((k0 L) + (nk L)) ≤ npiece) ∧ (((∑ y ∈ Finset.range (nk L), ((1 : ℝ) / (pk ((k0 L) + y)))) ≤ (1 : ℝ)) ∧ (∀ y : ℕ, y < (nk L) → (((pL ((k0 L) + y)) = L) ∧ ((((gL (pg ((k0 L) + y))) + (pl ((k0 L) + y))) = (L + (pd ((k0 L) + y)))) ∧ (∀ s : ℕ, s < ((y / (32 : ℕ)) + (1 : ℕ)) → ((owner ((row ((k0 L) + y)) + s)) = ((k0 L) + y)))))))))
  trials : (∀ L : ℕ, L < ((2 : ℕ) * Lm) → (∀ t : ℕ, t < (nt L) → (((tL ((t0 L) + t)) = L) ∧ (∀ e : ℕ, e < (xn ((t0 L) + t)) → ((xi ((xo ((t0 L) + t)) + e)) < (nk L))))))
  enough : (∀ L : ℕ, L < ((2 : ℕ) * Lm) → ((∑ l ∈ Finset.range Lm, (∑ k ∈ Finset.range Lm, (if ((l ≤ k) ∧ ((k ≤ (L + l)) ∧ (L ≤ (l + k)))) then (below l k (L % (2 : ℕ))) else (0 : ℕ)))) ≤ (nt L)))
  negative : (∀ L : ℕ, L < ((2 : ℕ) * Lm) → (psd (nt L) fun s t : ℕ => ((-(∑ e ∈ Finset.range (xn ((t0 L) + s)), ((xc ((xo ((t0 L) + s)) + e)) * (mx ((t0 L) + t) (xi ((xo ((t0 L) + s)) + e)))))) - (if (s = t) then ((1 : ℝ) / (Nat.cast ((10 : ℕ) ^ (18 : ℕ)) : ℝ)) else (0 : ℝ)))))

theorem Fx.of (h : Facts) : Fx := by
  obtain ⟨h0, h1, h2, h3, h4, h5, h6, h7, h8, h9, h10, h11, h12, h13, h14, h15, h16, h17, h18, h19, h20, h21, h22, h23, h24, h25, h26, h27, h28, -⟩ := h
  --> h0 : ∀ z < 2, 0 < rad z ∧ 0 < bend z ∧ bend z < 1 ∧ 0 < delta z ∧ 0 < nb z ∧ delta z * (2 * Lm + 2) + 1 ≤ 2 * beta z ∧ 2 * nb z + 9 + (4 - 2 * z) * delta z ≤ ng z ∧ 4 * beta z + 2 * ng z + 2 ≤ nq (2 * z) ∧ 2 * beta z + ng z ≤ nq (2 * z + 1)
  --> h1 : ∀ z < 2, ∀ p < ng z, 0 < node z p ∧ node z p < 1 ∧ ∀ q < p, node z q < node z p
  --> h2 : ∀ z < 2, leja z 0 = 1 ∧ leja z 1 = 1 ∧ leja z 2 = 1 ∧ leja z 3 = 0
  --> h3 : ∀ z < 2, ∀ a < nq (2 * z), nod1 z a ≠ 0 ∧ ∀ b < nq (2 * z + 1), nod2 z a b ≠ 0
  --> h4 : ∀ h < 4, ∀ a < nq h, 0 < qx h a ∧ qx h a < 1
  --> h5 : 0 < charge ∧ charge ^ 2 ≤ 2 * eps * (↑Lm * (↑Lm + 1))
  --> h6 : ∀ l < Lm, nr 0 l ≤ nn l ∧ nneg l ≤ nr 0 l ∧ charge ^ 2 ≤ 2 * eps * (↑l + ↑(nneg l) + 1) ^ 2
  --> h7 : ∀ l < Lm, ∀ n < nn l, (nneg l ≤ n ∨ en l n < 0) ∧ (if n < nr 0 l then en l n ≠ 0 else en l n = 0) ∧ 0 ≤ c0 + en l n ∧ (l + n = 0 ∨ 0 < c0 + 3 * en l n)
  --> h8 : 0 < Lm ∧ nr 0 0 < nn 0
  --> h9 : ∀ l < Lm, psd (nr 0 l) fun m n => (if m = n then 1.0 else 0) - smat 0 l m n
  --> h10 : ∀ l < Lm, psd (nr 0 l) fun m n => (if m = n then 1 / en l m else 0) - amat 0 l m n
  --> h11 : ∀ c < nchan, bl c 0 < Lm ∧ bl c 1 < Lm ∧ bl c 2 < Lm ∧ ba c ≤ 2 * bl c 0 ∧ ba c ≤ 2 * bl c 1
  --> h12 : ∀ z < 2, ∀ p < ng z, ∀ q < ng z, pos p q < ng z * ng z ∧ ep (pos p q) = p ∧ eq (pos p q) = q ∧ hp (eh (pos p q)) = max p q ∧ hq (eh (pos p q)) = min p q
  --> h13 : ∀ z < 2, ∀ e < ng z * ng z, ep e < ng z ∧ eq e < ng z ∧ pos (ep e) (eq e) = e
  --> h14 : ∀ g < ngroup, gy g < 2 ∧ ∀ a < gna g, chan g a < 3 * nchan ∧ lc (chan g a) = gl g ∧ la (chan g a) + lb (chan g a) + lc (chan g a) = gL g + deg (chan g a)
  --> h15 : ∀ g < ngroup, ∀ i < gni g, nz g i ≤ gna g ∧ ∀ a < gna g, ∀ r < rank (arr g i a), a < nz g i ∧ vz (fu (arr g i a) + r) = zz (gy g) ∧ vl (fu (arr g i a) + r) = la (chan g a) ∧ vhi (fu (arr g i a) + r) ≤ nr (zz (gy g)) (la (chan g a)) ∧ vz (fv (arr g i a) + r) = zz (gy g) ∧ vl (fv (arr g i a) + r) = lb (chan g a) ∧ vhi (fv (arr g i a) + r) ≤ nr (zz (gy g)) (lb (chan g a))
  --> h16 : Lm ≤ ngroup ∧ nup ≤ nchan ∧ ∀ g < Lm, gy g = 1 ∧ gl g = g ∧ gni g = nr 1 g
  --> h17 : ∀ g < Lm, ∀ x < 3 * nup, (∑ a ∈ Finset.range (gna g), if chan g a = x then 1 else 0) = if lc x = g then 1 else 0
  --> h18 : ∀ g < Lm, ∀ a < gna g, chan g a < 3 * nup ∧ ∀ k < gni g, ∀ i < nr 1 (la (chan g a)), ∀ j < nr 1 (lb (chan g a)), fco (arr g k a) i j = ut (chan g a) i j k
  --> h19 : total Lm + ∑ w ∈ Finset.range (3 * nup), single w < 0;  h20 : total ngroup - total Lm < 0.5
  --> h21 : ∀ g < ngroup, g < Lm ∨ gy g = 0 ∧ gl g = 0 ∧ (∀ a < gna g, chan g a % 3 = 0 ∧ bd (chan g a / 3) = 0 ∧ (la (chan g a) + lb (chan g a)) % 2 = gp g) ∧ ∀ h < ngroup, h < Lm ∨ h = g ∨ gL h ≠ gL g ∨ gp h ≠ gp g
  --> h22 : ∀ y < npiece, Lm ≤ pg y ∧ pg y < ngroup ∧ pl y < Lm ∧ pd y ≤ 2 * gL (pg y) ∧ pd y ≤ 2 * pl y ∧ pf y + pn y ≤ gni (pg y) ∧ pna y ≤ gna (pg y) ∧ phi y ≤ nn (pl y) ∧ 0 < pk y ∧ ∀ i < pn y, plo y ≤ vlo (pv y + i) ∧ vhi (pv y + i) ≤ phi y
  --> h23 : ∀ y < npiece, ∀ a < gna (pg y), lim y a 1 ≤ nn (bl (pc y a) 0) ∧ lim y a 3 ≤ nn (bl (pc y a) 1) ∧ lim y a 4 ≤ pn y ∧ ∀ i < pn y, ∀ r < rank (parr y i a), a < pna y ∧ i < lim y a 4 ∧ lim y a 0 ≤ vlo (fu (parr y i a) + r) ∧ vhi (fu (parr y i a) + r) ≤ lim y a 1 ∧ lim y a 2 ≤ vlo (fv (parr y i a) + r) ∧ vhi (fv (parr y i a) + r) ≤ lim y a 3
  --> h24 : ∀ y < npiece, ∀ i < pn y, kind (pg y) (pf y + i) = 0 ∨ kind (pg y) (pf y + i) + pd y = gL (pg y) + pl y + 1
  --> h25 : ∀ L < 2 * Lm, k0 L + nk L ≤ npiece ∧ ∑ y ∈ Finset.range (nk L), 1 / pk (k0 L + y) ≤ 1 ∧ ∀ y < nk L, pL (k0 L + y) = L ∧ gL (pg (k0 L + y)) + pl (k0 L + y) = L + pd (k0 L + y) ∧ ∀ s < y / 32 + 1, owner (row (k0 L + y) + s) = k0 L + y
  --> h26 : ∀ L < 2 * Lm, ∀ t < nt L, tL (t0 L + t) = L ∧ ∀ e < xn (t0 L + t), xi (xo (t0 L + t) + e) < nk L
  --> h27 : ∀ L < 2 * Lm, (∑ l ∈ Finset.range Lm, ∑ k ∈ Finset.range Lm, if l ≤ k ∧ k ≤ L + l ∧ L ≤ l + k then below l k (L % 2) else 0) ≤ nt L
  --> h28 : ∀ L < 2 * Lm, psd (nt L) fun s t => -∑ e ∈ Finset.range (xn (t0 L + s)), xc (xo (t0 L + s) + e) * mx (t0 L + t) (xi (xo (t0 L + s) + e)) - if s = t then 1 / ↑(10 ^ 18) else 0
  exact ⟨h0, h1, h2, h3, h4, h5, h6, h7, h8, h9, h10, h11, h12, h13, h14, h15, h16, h17, h18, h19, h20, h21, h22, h23, h24, h25, h26, h27, h28⟩

end

section
open MeasureTheory Finset ComplexConjugate

/-! ## Integrals of continuous functions, for finite measures of compact support -/

class Nice {X : Type*} [TopologicalSpace X] [MeasurableSpace X] (μ : Measure X) : Prop
    extends IsFiniteMeasure μ where
  out : ∃ K, IsCompact K ∧ μ.restrict K = μ

section nice
variable {X Y E : Type*} [MetricSpace X] [SecondCountableTopology X] [MeasurableSpace X] [BorelSpace X]
  [NormedAddCommGroup E] [NormedSpace ℝ E] {μ : Measure X} [Nice μ]

instance [TopologicalSpace Y] [MeasurableSpace Y] (ν : Measure Y) [Nice ν] : Nice (μ.prod ν) where
  out := by
    --> ⊢ ∃ K, IsCompact K ∧ (μ.prod ν).restrict K = μ.prod ν
    obtain ⟨K, hK, e⟩ := Nice.out (μ := μ)
    --> K : Set X;  hK : IsCompact K;  e : μ.restrict K = μ
    obtain ⟨L, hL, f⟩ := Nice.out (μ := ν)
    --> L : Set Y;  hL : IsCompact L;  f : ν.restrict L = ν
    exact ⟨K ×ˢ L, hK.prod hL, by rw [← Measure.prod_restrict, e, f]⟩

instance (a b : ℝ) : Nice (volume.restrict (Set.Ioc a b)) where
  out := ⟨Set.Icc a b, isCompact_Icc, by
    --> ⊢ (volume.restrict (Set.Ioc a b)).restrict (Set.Icc a b) = volume.restrict (Set.Ioc a b)
    rw [Measure.restrict_restrict measurableSet_Icc, Set.inter_eq_right.2 Set.Ioc_subset_Icc_self]⟩

lemma cint {f : X → E} (hf : Continuous f) : Integrable f μ := by
  obtain ⟨K, hK, e⟩ := Nice.out (μ := μ)
  --> K : Set X;  hK : IsCompact K;  e : μ.restrict K = μ
  rw [← e]; /-> ⊢ Integrable f (μ.restrict K) -/ exact hf.continuousOn.integrableOn_compact hK

lemma nice_bdd (μ : Measure X) [Nice μ] {f : X → E} (hf : Continuous f) : ∃ C, ∀ᵐ x ∂μ, ‖f x‖ ≤ C := by
  obtain ⟨K, hK, e⟩ := Nice.out (μ := μ)
  --> K : Set X;  hK : IsCompact K;  e : μ.restrict K = μ
  obtain ⟨C, h⟩ := hK.exists_bound_of_continuousOn hf.continuousOn
  --> C : ℝ;  h : ∀ x ∈ K, ‖f x‖ ≤ C
  exact ⟨C, e ▸ ae_restrict_of_forall_mem hK.measurableSet h⟩

lemma cint_mul {𝕜 : Type*} [RCLike 𝕜] {f g : X → 𝕜} (hf : Continuous f) (hg : Integrable g μ) :
    Integrable (fun x => f x * g x) μ := by
  obtain ⟨C, h⟩ := nice_bdd μ hf
  --> C : ℝ;  h : ∀ᵐ (x : X) ∂μ, ‖f x‖ ≤ C
  exact hg.bdd_mul hf.aestronglyMeasurable h

lemma cint_add {f g : X → E} (hf : Continuous f) (hg : Continuous g) :
    ∫ x, f x + g x ∂μ = ∫ x, f x ∂μ + ∫ x, g x ∂μ := integral_add (cint hf) (cint hg)

lemma cint_sub {f g : X → E} (hf : Continuous f) (hg : Continuous g) :
    ∫ x, f x - g x ∂μ = ∫ x, f x ∂μ - ∫ x, g x ∂μ := integral_sub (cint hf) (cint hg)

lemma cint_sum {ι : Type*} {s : Finset ι} {f : ι → X → E} (hf : ∀ i, Continuous (f i)) :
    ∫ x, ∑ i ∈ s, f i x ∂μ = ∑ i ∈ s, ∫ x, f i x ∂μ := integral_finsetSum _ fun i _ => cint (hf i)

lemma cint_re {f : X → ℂ} (hf : Continuous f) : ∫ x, (f x).re ∂μ = (∫ x, f x ∂μ).re := integral_re (cint hf)

lemma cint_mono {f g : X → ℝ} (hf : Continuous f) (hg : Continuous g) (h : ∀ x, f x ≤ g x) :
    ∫ x, f x ∂μ ≤ ∫ x, g x ∂μ := integral_mono (cint hf) (cint hg) h

@[fun_prop]
lemma cint_cont [TopologicalSpace Y] [FirstCountableTopology Y] [LocallyCompactSpace Y] {f : Y → X → E}
    (hf : Continuous fun p : Y × X => f p.1 p.2) : Continuous fun y => ∫ x, f y x ∂μ := by
  obtain ⟨K, hK, e⟩ := Nice.out (μ := μ)
  --> K : Set X;  hK : IsCompact K;  e : μ.restrict K = μ
  rw [← e]; /-> ⊢ Continuous fun y => ∫ (x : X) in K, f y x ∂μ -/ exact continuous_parametric_integral_of_continuous hf hK

end nice

/-- Linearity of the integral. -/
macro "ilin" loc:(Lean.Parser.Tactic.location)? : tactic =>
  `(tactic| simp (disch := intros; fun_prop) only [cint_add, cint_sub, cint_sum, integral_const_mul,
    integral_neg, cint_re] $[$loc]?)

/-- The squared modulus. -/
def ns (z : ℂ) : ℝ := z.re ^ 2 + z.im ^ 2

@[fun_prop] lemma ns_cont : Continuous ns := by unfold ns; fun_prop
lemma ns_nonneg (z) : 0 ≤ ns z := by unfold ns; positivity
lemma ns_eq (z) : ns z = (conj z * z).re := by simp [ns]; /-> ⊢ z.re ^ 2 + z.im ^ 2 = z.re * z.re + z.im * z.im -/ ring
lemma ns_coe (z) : (ns z : ℂ) = conj z * z := by
  rw [← Complex.normSq_eq_conj_mul_self, ns, Complex.normSq_apply]; congr 1; ring
lemma ns_sub (z w) : ns (z - w) = ns z - 2 * (conj w * z).re + ns w := by simp [ns]; /-> ⊢ (z.re - w.re) ^ 2 + (z.im - w.im) ^ 2 = z.re ^ 2 + z.im ^ 2 - 2 * (w.re * z.re + w.im * z.im) + (w.re ^ 2 + w.im ^ 2) -/ ring
lemma ns_real (r : ℝ) (z) : ns (r * z) = r ^ 2 * ns z := by simp [ns]; /-> ⊢ (r * z.re) ^ 2 + (r * z.im) ^ 2 = r ^ 2 * (z.re ^ 2 + z.im ^ 2) -/ ring
@[simp] lemma ns_neg (z) : ns (-z) = ns z := by simp [ns]
@[simp] lemma ns_zero : ns 0 = 0 := by simp [ns]
@[simp] lemma ns_ofReal (r : ℝ) : ns r = r ^ 2 := by simp [ns]
lemma ns_ge (z w) : 2 * (conj w * z).re - (conj w * w).re ≤ ns z := by
  linarith [ns_sub z w, ns_nonneg (z - w), ns_eq w]

lemma sum_rot {α β γ M : Type*} [AddCommMonoid M] (s : Finset α) (t : Finset β) (u : Finset γ) (f : α → β → γ → M) :
    ∑ a ∈ s, ∑ b ∈ t, ∑ c ∈ u, f a b c = ∑ c ∈ u, ∑ a ∈ s, ∑ b ∈ t, f a b c :=
  (sum_congr rfl fun _ _ => sum_comm).trans sum_comm

/-- Compares two sums term by term. -/
macro "under" x:term:max h:term:max : tactic => `(tactic| refine Finset.sum_congr rfl fun $x $h => ?_)

/-- Compares two integrands. -/
macro "inside" x:term:max : tactic => `(tactic| (refine congrArg (integral _) (funext fun $x => ?_); beta_reduce))

lemma sum_cut {M : Type*} [AddCommMonoid M] {m n : ℕ} (h : m ≤ n) {f : ℕ → M} (hf : ∀ i, m ≤ i → i < n → f i = 0) :
    ∑ i ∈ range n, f i = ∑ i ∈ range m, f i :=
  (sum_subset (range_mono h) fun i a b => hf i (by simpa using b) (by simpa using a)).symm

/-- Fewer equations than unknowns. -/
lemma exists_kernel {α : Type*} (s : Finset α) (n : ℕ) (h : s.card ≤ n) (u : α → ℝ) (v : ℕ → α → ℝ) :
    ∃ (c : ℝ) (x : ℕ → ℝ), (c ≠ 0 ∨ ∃ i < n, x i ≠ 0) ∧ ∀ a ∈ s, c * u a + ∑ i ∈ range n, x i * v i a = 0 := by
  have : ¬LinearIndependent ℝ fun (i : Option (Fin n)) (a : s) => i.elim (u a) (v · a) := fun hl => by
    --> hl : LinearIndependent ℝ fun i a => i.elim (u ↑a) fun x => v ↑x ↑a  ⊢ False
    have := hl.fintype_card_le_finrank
    --> this : Fintype.card (Option (Fin n)) ≤ Module.finrank ℝ (↥s → ℝ)
    simp at this; /-> this : n < #s -/ omega
  obtain ⟨g, e, i, hi⟩ := Fintype.not_linearIndependent_iff.1 this
  --> g : Option (Fin n) → ℝ;  e : (∑ i, g i • fun a => i.elim (u ↑a) fun x => v ↑x ↑a) = 0
  --> i : Option (Fin n);  hi : g i ≠ 0
  refine ⟨g none, fun i => if h : i < n then g (some ⟨i, h⟩) else 0, ?_, fun a ha => ?_⟩
  --> ⊢ g none ≠ 0 ∨ ∃ i < n, (fun i => if h : i < n then g (some ⟨i, h⟩) else 0) i ≠ 0
  · cases i with
    --> hi : g none ≠ 0
    | none => exact .inl hi
    --> i : Fin n;  hi : g (some i) ≠ 0
    | some i => exact .inr ⟨i, i.2, by simpa using hi⟩
  --> a : α;  ha : a ∈ s
  --> ⊢ g none * u a + ∑ i ∈ range n, (fun i => if h : i < n then g (some ⟨i, h⟩) else 0) i * v i a = 0
  · simpa [Fintype.sum_option, Finset.sum_range] using congrFun e ⟨a, ha⟩

/-! ## Ladder coefficients -/

def jm (l j : ℕ) : ℝ := if j = 0 then 0 else jl l (j - 1)

@[simp] lemma jm_zero (l) : jm l 0 = 0 := rfl
@[simp] lemma jm_succ (l j) : jm l (j + 1) = jl l j := by simp [jm]
lemma jl_zero {l j : ℕ} (h : 2 * l ≤ j) : jl l j = 0 := by simp [jl, Nat.sub_eq_zero_of_le h]
lemma jl_ne {l j : ℕ} (h : j < 2 * l) : jl l j ≠ 0 :=
  (Real.sqrt_pos.2 (Nat.cast_pos.2 (Nat.mul_pos (by omega) (by omega)))).ne'
lemma jl_sq {l j : ℕ} (h : j ≤ 2 * l) : jl l j ^ 2 = (j + 1) * (2 * l - j) := by
  rw [jl, Real.sq_sqrt (Nat.cast_nonneg _)]; push_cast [Nat.cast_sub h]; /-> ⊢ (↑j + 1) * (2 * ↑l - ↑j) = (↑j + 1) * (2 * ↑l - ↑j) -/ ring
lemma jm_sq {l j : ℕ} (h : j ≤ 2 * l) : jm l j ^ 2 = j * (2 * l + 1 - j) := by
  cases j with
  --> h : 0 ≤ 2 * l  ⊢ jm l 0 ^ 2 = ↑0 * (2 * ↑l + 1 - ↑0)
  | zero => simp
  --> h : j + 1 ≤ 2 * l  ⊢ jm l (j + 1) ^ 2 = ↑(j + 1) * (2 * ↑l + 1 - ↑(j + 1))
  | succ j => rw [jm_succ, jl_sq (by omega)]; push_cast; /-> ⊢ (↑j + 1) * (2 * ↑l - ↑j) = (↑j + 1) * (2 * ↑l + 1 - (↑j + 1)) -/ ring

end

section
open MeasureTheory Finset ComplexConjugate

/-! ## Integration by parts on the sphere -/

abbrev Sp := Metric.sphere (0 : Space) 1

def area : ℝ := (volume : Measure Space).toSphere.real Set.univ

instance : NeZero (volume : Measure Space).toSphere := ⟨Measure.toSphere_ne_zero _⟩

lemma area_pos : 0 < area := measureReal_univ_pos

def σ : Measure Sp := ((volume : Measure Space).toSphere Set.univ)⁻¹ • (volume : Measure Space).toSphere

instance : IsProbabilityMeasure σ := by unfold σ; infer_instance

instance : Nice σ where
  out := ⟨Set.univ, isCompact_univ, by simp⟩

def act (R : Space ≃ₗᵢ[ℝ] Space) (n : Sp) : Sp := ⟨R n, by simp⟩

@[fun_prop] lemma act_cont (R) : Continuous (act R) := by unfold act; fun_prop

open Pointwise in
lemma integral_act (R : Space ≃ₗᵢ[ℝ] Space) {f : Sp → ℂ} (hf : Continuous f) :
    ∫ n, f (act R n) ∂σ = ∫ n, f n ∂σ := by
  rw [← integral_map (act_cont R).aemeasurable hf.aestronglyMeasurable]
  --> ⊢ ∫ (y : ↑Sp), f y ∂Measure.map (act R) σ = ∫ (n : ↑Sp), f n ∂σ
  refine congrArg (integral · f) ?_
  --> ⊢ Measure.map (act R) σ = σ
  rw [σ, Measure.map_smul]
  --> ⊢ (volume.toSphere Set.univ)⁻¹ • Measure.map (act R) volume.toSphere = (volume.toSphere Set.univ)⁻¹ • volume.toSphere
  refine congrArg _ ?_
  --> ⊢ Measure.map (act R) volume.toSphere = volume.toSphere
  ext s hs
  --> s : Set ↑Sp;  hs : MeasurableSet s  ⊢ (Measure.map (act R) volume.toSphere) s = volume.toSphere s
  rw [Measure.map_apply (act_cont R).measurable hs, Measure.toSphere_apply' _ hs,
    Measure.toSphere_apply' _ ((act_cont R).measurable hs),
    ← R.measurePreserving.measure_preimage_emb R.toHomeomorph.measurableEmbedding (Set.Ioo (0 : ℝ) 1 • (Subtype.val '' s))]
  --> ⊢ ↑(Module.finrank ℝ Space) * volume (Set.Ioo 0 1 • Subtype.val '' act R ⁻¹' s) = ↑(Module.finrank ℝ Space) * volume (⇑R ⁻¹' (Set.Ioo 0 1 • Subtype.val '' s))
  refine congrArg _ (congrArg _ ?_)
  --> ⊢ Set.Ioo 0 1 • Subtype.val '' act R ⁻¹' s = ⇑R ⁻¹' (Set.Ioo 0 1 • Subtype.val '' s)
  ext x
  --> x : Space
  --> ⊢ x ∈ Set.Ioo 0 1 • Subtype.val '' act R ⁻¹' s ↔ x ∈ ⇑R ⁻¹' (Set.Ioo 0 1 • Subtype.val '' s)
  constructor
  --> ⊢ x ∈ Set.Ioo 0 1 • Subtype.val '' act R ⁻¹' s → x ∈ ⇑R ⁻¹' (Set.Ioo 0 1 • Subtype.val '' s)
  · rintro ⟨t, ht, _, ⟨n, hn, rfl⟩, rfl⟩
    --> t : ℝ;  ht : t ∈ Set.Ioo 0 1;  n : ↑(Metric.sphere 0 1);  hn : n ∈ act R ⁻¹' s
    --> ⊢ (fun x1 x2 => x1 • x2) t ↑n ∈ ⇑R ⁻¹' (Set.Ioo 0 1 • Subtype.val '' s)
    exact ⟨t, ht, _, ⟨_, hn, rfl⟩, by simp [act]⟩
  --> ⊢ x ∈ ⇑R ⁻¹' (Set.Ioo 0 1 • Subtype.val '' s) → x ∈ Set.Ioo 0 1 • Subtype.val '' act R ⁻¹' s
  · rintro ⟨t, ht, _, ⟨n, hn, rfl⟩, e⟩
    --> t : ℝ;  ht : t ∈ Set.Ioo 0 1;  n : { x // x ∈ Sp };  hn : n ∈ s
    --> e : (fun x1 x2 => x1 • x2) t ↑n = R x
    exact ⟨t, ht, _, ⟨act R.symm n, by simpa [act] using hn, rfl⟩, R.injective (by simpa [act] using e)⟩

def ee (i : Fin 3) : Space := EuclideanSpace.single i 1

lemma exists_rot (i : Fin 3) : ∃ R : ℝ → Space ≃ₗᵢ[ℝ] Space, (∀ x, R 0 x = x) ∧
    ∀ x t, HasDerivAt (fun t => R t x) (R t x (i + 1) • ee (i + 2) - R t x (i + 2) • ee (i + 1)) t := by
  let f (t : ℝ) (x : Space) : Space := x i • ee i + Real.cos t • (x (i + 1) • ee (i + 1) + x (i + 2) • ee (i + 2))
    + Real.sin t • (x (i + 1) • ee (i + 2) - x (i + 2) • ee (i + 1))
  let L (t : ℝ) : Space →ₗᵢ[ℝ] Space :=
    { toFun := f t
      map_add' := fun x y => by simp only [f, PiLp.add_apply]; /-> t : ℝ;  x y : Space  ⊢ (long) -/ module
      map_smul' := fun c x => by simp only [f, PiLp.smul_apply, smul_eq_mul, RingHom.id_apply]; /-> t c : ℝ;  x : Space  ⊢ (c * x.ofLp i) • ee i + Real.cos t • ((c * x.ofLp (i + 1)) • ee (i + 1) + (c * x.ofLp (i + 2)) • ee (i + 2)) + Real.sin t • ((c * x.ofLp (i + 1)) • ee (i + 2) - (c * x.ofLp (i + 2)) • ee (i + 1)) = c • (x.ofLp i • ee i + Real.cos t • (x.ofLp (i + 1) • ee (i + 1) + x.ofLp (i + 2) • ee (i + 2)) + Real.sin t • (x.ofLp (i + 1) • ee (i + 2) - x.ofLp (i + 2) • ee (i + 1))) -/ module
      norm_map' := fun x => by
        --> t : ℝ;  x : Space  ⊢ ‖{ toFun := f t, map_add' := ⋯, map_smul' := ⋯ } x‖ = ‖x‖
        simp only [EuclideanSpace.norm_eq, Real.norm_eq_abs, sq_abs]
        --> ⊢ √(∑ x_1, ({ toFun := f t, map_add' := ⋯, map_smul' := ⋯ } x).ofLp x_1 ^ 2) = √(∑ x_1, x.ofLp x_1 ^ 2)
        refine congrArg _ ?_
        --> ⊢ ∑ x_1, ({ toFun := f t, map_add' := ⋯, map_smul' := ⋯ } x).ofLp x_1 ^ 2 = ∑ x_1, x.ofLp x_1 ^ 2
        have := Real.sin_sq_add_cos_sq t
        --> this : Real.sin t ^ 2 + Real.cos t ^ 2 = 1
        fin_cases i <;> simp [f, ee, Fin.sum_univ_three] <;> ring_nf <;> simp only [Real.sin_sq] <;> ring }
  have up (L : Space →ₗᵢ[ℝ] Space) : ∃ R : Space ≃ₗᵢ[ℝ] Space, ∀ x, R x = L x :=
    ⟨L.toLinearIsometryEquiv rfl, L.toLinearIsometryEquiv_apply rfl⟩
  choose R e using up
  --> R : (Space →ₗᵢ[ℝ] Space) → Space ≃ₗᵢ[ℝ] Space
  --> e : ∀ (L : Space →ₗᵢ[ℝ] Space) (x : Space), (R L) x = L x
  refine ⟨fun t => R (L t), fun x => ?_, fun x t => ?_⟩ <;> simp only [e]
  --> x : Space  ⊢ (L 0) x = x
  · show f 0 x = x
    clear L; ext j; /-> j : Fin 3  ⊢ (f 0 x).ofLp j = x.ofLp j -/ fin_cases i <;> fin_cases j <;> simp [f, ee]
  --> x : Space;  t : ℝ
  --> ⊢ HasDerivAt (fun t => (L t) x) (((L t) x).ofLp (i + 1) • ee (i + 2) - ((L t) x).ofLp (i + 2) • ee (i + 1)) t
  · show HasDerivAt (fun t => f t x) (f t x (i + 1) • ee (i + 2) - f t x (i + 2) • ee (i + 1)) t
    refine ((((Real.hasDerivAt_cos t).smul_const _).const_add _).add ((Real.hasDerivAt_sin t).smul_const _)).congr_deriv ?_
    --> ⊢ -Real.sin t • (x.ofLp (i + 1) • ee (i + 1) + x.ofLp (i + 2) • ee (i + 2)) + Real.cos t • (x.ofLp (i + 1) • ee (i + 2) - x.ofLp (i + 2) • ee (i + 1)) = (f t x).ofLp (i + 1) • ee (i + 2) - (f t x).ofLp (i + 2) • ee (i + 1)
    clear L; ext j; /-> j : Fin 3  ⊢ (… + …).ofLp j = ((f t x).ofLp (i + 1) • ee (i + 2) - (f t x).ofLp (i + 2) • ee (i + 1)).ofLp j -/ fin_cases i <;> fin_cases j <;> simp [f, ee] <;> ring

abbrev C3 := Fin 3 → ℂ

def cv (n : Sp) : C3 := fun i => (n.1 i : ℝ)
def dot (a b : C3) : ℂ := a 0 * b 0 + a 1 * b 1 + a 2 * b 2
def cross (a b : C3) : C3 := fun i => a (i + 1) * b (i + 2) - a (i + 2) * b (i + 1)

@[fun_prop] lemma cv_cont : Continuous cv := by unfold cv; /-> ⊢ Continuous fun n i => ↑((↑n).ofLp i) -/ fun_prop
@[fun_prop] lemma cv_cont' (i) : Continuous fun n => cv n i := by unfold cv; /-> ⊢ Continuous fun n => ↑((↑n).ofLp i) -/ fun_prop
@[fun_prop] lemma dot_cont {X : Type*} [TopologicalSpace X] {f g : X → C3} (hf : Continuous f) (hg : Continuous g) :
    Continuous fun x => dot (f x) (g x) := by unfold dot; /-> ⊢ Continuous fun x => f x 0 * g x 0 + f x 1 * g x 1 + f x 2 * g x 2 -/ fun_prop
@[fun_prop] lemma cross_cont {X : Type*} [TopologicalSpace X] {f g : X → C3} (i) (hf : Continuous f) (hg : Continuous g) :
    Continuous fun x => cross (f x) (g x) i := by unfold cross; /-> ⊢ Continuous fun x => f x (i + 1) * g x (i + 2) - f x (i + 2) * g x (i + 1) -/ fun_prop

lemma sp_sq (n : Sp) : n.1 0 ^ 2 + n.1 1 ^ 2 + n.1 2 ^ 2 = 1 := by
  simpa [Fin.sum_univ_three] using (EuclideanSpace.norm_sq_eq n.1).symm

lemma cv_sq (n : Sp) : cv n 0 ^ 2 + cv n 1 ^ 2 + cv n 2 ^ 2 = 1 := by
  simpa [cv] using congrArg Complex.ofReal (sp_sq n)

/-- `g` is the gradient of an extension of `f`. -/
structure Grad (f : Sp → ℂ) (g : Sp → C3) : Prop where
  cf : Continuous f
  cg : Continuous g
  der : ∀ (γ : ℝ → Sp) (v : Space) t, HasDerivAt (fun t => (γ t).1) v t →
    HasDerivAt (fun t => f (γ t)) (dot (fun i => (v i : ℝ)) (g (γ t))) t

namespace Grad
variable {f f' : Sp → ℂ} {g g' : Sp → C3}

lemma const (c : ℂ) : Grad (fun _ => c) fun _ => 0 :=
  ⟨by fun_prop, by fun_prop, fun γ v t _ => by simpa [dot] using hasDerivAt_const t c⟩

lemma lin (b : C3) : Grad (fun n => dot b (cv n)) fun _ => b := by
  refine ⟨by fun_prop, by fun_prop, fun γ v t h => ?_⟩
  --> γ : ℝ → ↑Sp;  v : Space;  t : ℝ;  h : HasDerivAt (fun t => ↑(γ t)) v t
  --> ⊢ HasDerivAt (fun t => dot b (cv (γ t))) (dot (fun i => ↑(v.ofLp i)) b) t
  have k (i : Fin 3) : HasDerivAt (fun t => b i * cv (γ t) i) (b i * (v i : ℝ)) t :=
    ((EuclideanSpace.proj (𝕜 := ℝ) i).hasFDerivAt.comp_hasDerivAt t h).ofReal_comp.const_mul _
  exact (((k 0).add (k 1)).add (k 2)).congr_deriv (by simp only [dot]; /-> ⊢ b 0 * ↑(v.ofLp 0) + b 1 * ↑(v.ofLp 1) + b 2 * ↑(v.ofLp 2) = ↑(v.ofLp 0) * b 0 + ↑(v.ofLp 1) * b 1 + ↑(v.ofLp 2) * b 2 -/ ring)

lemma add (h : Grad f g) (k : Grad f' g') : Grad (fun n => f n + f' n) fun n => g n + g' n :=
  ⟨h.1.add k.1, h.2.add k.2, fun γ v t d => ((h.3 γ v t d).add (k.3 γ v t d)).congr_deriv (by simp [dot]; /-> ⊢ ↑(v.ofLp 0) * g (γ t) 0 + ↑(v.ofLp 1) * g (γ t) 1 + ↑(v.ofLp 2) * g (γ t) 2 + (↑(v.ofLp 0) * g' (γ t) 0 + ↑(v.ofLp 1) * g' (γ t) 1 + ↑(v.ofLp 2) * g' (γ t) 2) = ↑(v.ofLp 0) * (g (γ t) 0 + g' (γ t) 0) + ↑(v.ofLp 1) * (g (γ t) 1 + g' (γ t) 1) + ↑(v.ofLp 2) * (g (γ t) 2 + g' (γ t) 2) -/ ring)⟩

lemma mul (h : Grad f g) (k : Grad f' g') : Grad (fun n => f n * f' n) fun n => f' n • g n + f n • g' n :=
  ⟨h.1.mul k.1, (k.1.smul h.2).add (h.1.smul k.2),
    fun γ v t d => ((h.3 γ v t d).mul (k.3 γ v t d)).congr_deriv (by simp [dot]; /-> ⊢ (↑(v.ofLp 0) * g (γ t) 0 + ↑(v.ofLp 1) * g (γ t) 1 + ↑(v.ofLp 2) * g (γ t) 2) * f' (γ t) + f (γ t) * (↑(v.ofLp 0) * g' (γ t) 0 + ↑(v.ofLp 1) * g' (γ t) 1 + ↑(v.ofLp 2) * g' (γ t) 2) = ↑(v.ofLp 0) * (f' (γ t) * g (γ t) 0 + f (γ t) * g' (γ t) 0) + ↑(v.ofLp 1) * (f' (γ t) * g (γ t) 1 + f (γ t) * g' (γ t) 1) + ↑(v.ofLp 2) * (f' (γ t) * g (γ t) 2 + f (γ t) * g' (γ t) 2) -/ ring)⟩

lemma comp (h : Grad f g) {F : ℂ → ℂ} {d : Sp → ℂ} (k : ∀ n, HasDerivAt F (d n) (f n)) (c : Continuous d) :
    Grad (fun n => F (f n)) fun n => d n • g n :=
  ⟨continuous_iff_continuousAt.2 fun n => (k n).continuousAt.comp h.1.continuousAt, c.smul h.2,
    fun γ v t e => ((k (γ t)).comp t (h.3 γ v t e)).congr_deriv (by simp [dot]; /-> ⊢ d (γ t) * (↑(v.ofLp 0) * g (γ t) 0 + ↑(v.ofLp 1) * g (γ t) 1 + ↑(v.ofLp 2) * g (γ t) 2) = ↑(v.ofLp 0) * (d (γ t) * g (γ t) 0) + ↑(v.ofLp 1) * (d (γ t) * g (γ t) 1) + ↑(v.ofLp 2) * (d (γ t) * g (γ t) 2) -/ ring)⟩

lemma pow (h : Grad f g) (k : ℕ) : Grad (fun n => f n ^ k) fun n => (k * f n ^ (k - 1)) • g n :=
  h.comp (fun _ => hasDerivAt_pow k _) (by have := h.1; /-> this : Continuous f  ⊢ Continuous fun n => ↑k * f n ^ (k - 1) -/ fun_prop)

lemma smul (h : Grad f g) (c : ℂ) : Grad (fun n => c * f n) fun n => c • g n := by
  simpa using (const c).mul h

lemma star (h : Grad f g) : Grad (fun n => conj (f n)) fun n i => conj (g n i) :=
  ⟨h.1.star, h.2.star, fun γ v t d => (h.3 γ v t d).star.congr_deriv (by simp [dot])⟩

lemma rot (h : Grad f g) {i : Fin 3} {R : ℝ → Space ≃ₗᵢ[ℝ] Space}
    (d : ∀ x t, HasDerivAt (fun t => R t x) (R t x (i + 1) • ee (i + 2) - R t x (i + 2) • ee (i + 1)) t) (n t) :
    HasDerivAt (fun t => f (act (R t) n)) (cross (cv (act (R t) n)) (g (act (R t) n)) i) t := by
  refine (h.3 (fun t => act (R t) n) _ t (d n t)).congr_deriv ?_
  --> ⊢ dot (fun i_1 => ↑((((R t) ↑n).ofLp (i + 1) • ee (i + 2) - ((R t) ↑n).ofLp (i + 2) • ee (i + 1)).ofLp i_1)) (g (act (R t) n)) = cross (cv (act (R t) n)) (g (act (R t) n)) i
  generalize g (act (R t) n) = w
  --> w : C3  ⊢ dot … w = cross (cv (act (R t) n)) w i
  fin_cases i <;> simp [dot, cross, ee, cv, act] <;> ring

lemma unique (h : Grad f g) (k : Grad f g') (n i) : cross (cv n) (g n) i = cross (cv n) (g' n) i := by
  obtain ⟨R, z, d⟩ := exists_rot i
  --> R : ℝ → Space ≃ₗᵢ[ℝ] Space;  z : ∀ (x : Space), (R 0) x = x
  --> d : ∀ (x : Space) (t : ℝ), HasDerivAt (fun t => (R t) x) (((R t) x).ofLp (i + 1) • ee (i + 2) - ((R t) x).ofLp (i + 2) • ee (i + 1)) t
  have e : act (R 0) n = n := Subtype.ext (z n)
  simpa only [e] using (h.rot d n 0).unique (k.rot d n 0)

lemma int_cross (h : Grad f g) (i) : ∫ n, cross (cv n) (g n) i ∂σ = 0 := by
  obtain ⟨R, z, d⟩ := exists_rot i
  --> R : ℝ → Space ≃ₗᵢ[ℝ] Space;  z : ∀ (x : Space), (R 0) x = x
  --> d : ∀ (x : Space) (t : ℝ), HasDerivAt (fun t => (R t) x) (((R t) x).ofLp (i + 1) • ee (i + 2) - ((R t) x).ofLp (i + 2) • ee (i + 1)) t
  have ⟨c1, c2, _⟩ := h
  --> c1 : Continuous f;  c2 : Continuous g
  --> der✝ : ∀ (γ : ℝ → ↑Sp) (v : Space) (t : ℝ), HasDerivAt (fun t => ↑(γ t)) v t → HasDerivAt (fun t => f (γ t)) (dot (fun i => ↑(v.ofLp i)) (g (γ t))) t
  have c : Continuous fun n => cross (cv n) (g n) i := by fun_prop
  obtain ⟨C, hC⟩ := isCompact_univ.exists_bound_of_continuousOn c.continuousOn
  --> C : ℝ;  hC : ∀ x ∈ Set.univ, ‖cross (cv x) (g x) i‖ ≤ C
  have := (hasDerivAt_integral_of_dominated_loc_of_deriv_le (μ := σ) (x₀ := (0 : ℝ)) (F := fun t n => f (act (R t) n))
    (F' := fun t n => cross (cv (act (R t) n)) (g (act (R t) n)) i) (bound := fun _ => C) Filter.univ_mem
    (.of_forall fun t => (c1.comp (act_cont _)).aestronglyMeasurable) (cint (by fun_prop))
    (c.comp (act_cont _)).aestronglyMeasurable (.of_forall fun n t _ => hC _ trivial) (integrable_const _)
    (.of_forall fun n t _ => h.rot d n t)).2
  --> this : HasDerivAt (fun n => ∫ (a : ↑Sp), f (act (R n) a) ∂σ) (∫ (a : ↑Sp), cross (cv (act (R 0) a)) (g (act (R 0) a)) i ∂σ) 0
  simp only [integral_act _ c1, integral_act _ c] at this
  --> this : HasDerivAt (fun n => ∫ (n : ↑Sp), f n ∂σ) (∫ (n : ↑Sp), cross (cv n) (g n) i ∂σ) 0
  exact this.unique (hasDerivAt_const _ _)

/-- Invariance under rotations. -/
lemma turn (h : Grad f g) (a b : C3) (F : Sp → ℂ)
    (e : ∀ n, F n = dot a (cv n) * dot b (g n) - dot b (cv n) * dot a (g n)) : ∫ n, F n ∂σ = 0 := by
  have c := h.2
  --> c : Continuous g
  have this (n : Sp) : F n = ∑ i, cross a b i * cross (cv n) (g n) i := by
    simp [e, dot, cross, Fin.sum_univ_three]; /-> ⊢ (a 0 * cv n 0 + a 1 * cv n 1 + a 2 * cv n 2) * (b 0 * g n 0 + b 1 * g n 1 + b 2 * g n 2) - (b 0 * cv n 0 + b 1 * cv n 1 + b 2 * cv n 2) * (a 0 * g n 0 + a 1 * g n 1 + a 2 * g n 2) = (a 1 * b 2 - a 2 * b 1) * (cv n 1 * g n 2 - cv n 2 * g n 1) + (a 2 * b 0 - a 0 * b 2) * (cv n 2 * g n 0 - cv n 0 * g n 2) + (a 0 * b 1 - a 1 * b 0) * (cv n 0 * g n 1 - cv n 1 * g n 0) -/ ring
  simp only [this]; ilin; /-> ⊢ ∑ x, cross a b x * ∫ (a : ↑Sp), cross (cv a) (g a) x ∂σ = 0 -/ simp [h.int_cross]

/-- The divergence theorem. -/
lemma div (h : Grad f g) (b : C3) (F : Sp → ℂ)
    (e : ∀ n, F n = dot b (g n) - dot b (cv n) * (dot (cv n) (g n) + 2 * f n)) : ∫ n, F n ∂σ = 0 := by
  have ⟨c1, c2, _⟩ := h
  --> c1 : Continuous f;  c2 : Continuous g
  --> der✝ : ∀ (γ : ℝ → ↑Sp) (v : Space) (t : ℝ), HasDerivAt (fun t => ↑(γ t)) v t → HasDerivAt (fun t => f (γ t)) (dot (fun i => ↑(v.ofLp i)) (g (γ t))) t
  have k (i : Fin 3) := ((lin (Pi.single i 1)).mul h).turn (Pi.single i 1) b _ fun _ => rfl
  --> k : ∀ (i : Fin 3), ∫ (n : ↑Sp), dot (Pi.single i 1) (cv n) * dot b (f n • Pi.single i 1 + dot (Pi.single i 1) (cv n) • g n) - dot b (cv n) * dot (Pi.single i 1) (f n • Pi.single i 1 + dot (Pi.single i 1) (cv n) • g n) ∂σ = 0
  rw [← sum_eq_zero (s := univ) fun i _ => k i, ← cint_sum (by intro; /-> i✝ : Fin 3  ⊢ Continuous fun n => dot (Pi.single i✝ 1) (cv n) * dot b (f n • Pi.single i✝ 1 + dot (Pi.single i✝ 1) (cv n) • g n) - dot b (cv n) * dot (Pi.single i✝ 1) (f n • Pi.single i✝ 1 + dot (Pi.single i✝ 1) (cv n) • g n) -/ fun_prop)]
  --> ⊢ ∫ (n : ↑Sp), F n ∂σ = ∫ (x : ↑Sp), ∑ i, (dot (Pi.single i 1) (cv x) * dot b (f x • Pi.single i 1 + dot (Pi.single i 1) (cv x) • g x) - dot b (cv x) * dot (Pi.single i 1) (f x • Pi.single i 1 + dot (Pi.single i 1) (cv x) • g x)) ∂σ
  inside n
  --> n : ↑Sp
  --> ⊢ F n = ∑ i, (dot (Pi.single i 1) (cv n) * dot b (f n • Pi.single i 1 + dot (Pi.single i 1) (cv n) • g n) - dot b (cv n) * dot (Pi.single i 1) (f n • Pi.single i 1 + dot (Pi.single i 1) (cv n) • g n))
  simp [e, dot, Fin.sum_univ_three]
  linear_combination (-(b 0 * g n 0 + b 1 * g n 1 + b 2 * g n 2)) * cv_sq n

end Grad

lemma dot_comm (a b) : dot a b = dot b a := by simp only [dot]; /-> ⊢ a 0 * b 0 + a 1 * b 1 + a 2 * b 2 = b 0 * a 0 + b 1 * a 1 + b 2 * a 2 -/ ring
lemma dot_cv (n b) : dot (cv n) b = dot b (cv n) := dot_comm _ _
@[simp] lemma dot_add (a b c) : dot a (b + c) = dot a b + dot a c := by simp [dot]; /-> ⊢ a 0 * (b 0 + c 0) + a 1 * (b 1 + c 1) + a 2 * (b 2 + c 2) = a 0 * b 0 + a 1 * b 1 + a 2 * b 2 + (a 0 * c 0 + a 1 * c 1 + a 2 * c 2) -/ ring
@[simp] lemma dot_smul (a b) (c : ℂ) : dot a (c • b) = c * dot a b := by simp [dot]; /-> ⊢ a 0 * (c * b 0) + a 1 * (c * b 1) + a 2 * (c * b 2) = c * (a 0 * b 0 + a 1 * b 1 + a 2 * b 2) -/ ring
@[simp] lemma dot_zero (a) : dot a 0 = 0 := by simp [dot]

lemma pow_pred (k : ℕ) (w : ℂ) : k * w ^ (k - 1) * w = k * w ^ k := by
  cases k <;> simp [pow_succ, mul_assoc]

/-! ## The mean of a product of three powers of null vectors -/

def mom (α β γ : C3) (a b c : ℕ) : ℂ := ∫ n, dot α (cv n) ^ a * dot β (cv n) ^ b * dot γ (cv n) ^ c ∂σ

lemma mom_swap (α β γ a b c) : mom α β γ a b c = mom β α γ b a c := by unfold mom; inside n; /-> n : ↑Sp  ⊢ dot α (cv n) ^ a * dot β (cv n) ^ b * dot γ (cv n) ^ c = dot β (cv n) ^ b * dot α (cv n) ^ a * dot γ (cv n) ^ c -/ ring
lemma mom_swap' (α β γ a b c) : mom α β γ a b c = mom α γ β a c b := by unfold mom; inside n; /-> n : ↑Sp  ⊢ dot α (cv n) ^ a * dot β (cv n) ^ b * dot γ (cv n) ^ c = dot α (cv n) ^ a * dot γ (cv n) ^ c * dot β (cv n) ^ b -/ ring

lemma mom_succ {α : C3} (h : dot α α = 0) (β γ a b c) : mom α β γ (a + 1) b c =
    (b * dot α β * mom α β γ a (b - 1) c + c * dot α γ * mom α β γ a b (c - 1)) / (a + b + c + 2 : ℕ) := by
  have := ((((Grad.lin α).pow a).mul ((Grad.lin β).pow b)).mul ((Grad.lin γ).pow c)).div α
    (fun n => b * dot α β * (dot α (cv n) ^ a * dot β (cv n) ^ (b - 1) * dot γ (cv n) ^ c)
      + c * dot α γ * (dot α (cv n) ^ a * dot β (cv n) ^ b * dot γ (cv n) ^ (c - 1))
      - (a + b + c + 2 : ℕ) * (dot α (cv n) ^ (a + 1) * dot β (cv n) ^ b * dot γ (cv n) ^ c)) fun n => by
    --> n : ↑Sp  ⊢ (long)
    simp only [dot_add, dot_smul, h, dot_cv]
    generalize dot α (cv n) = A, dot β (cv n) = B, dot γ (cv n) = C
    --> A B C : ℂ  ⊢ (long)
    push_cast
    linear_combination A * B ^ b * C ^ c * pow_pred a A + A ^ (a + 1) * C ^ c * pow_pred b B + A ^ (a + 1) * B ^ b * pow_pred c C
  --> this : ∫ (n : ↑Sp), ↑b * dot α β * (dot α (cv n) ^ a * dot β (cv n) ^ (b - 1) * dot γ (cv n) ^ c) + ↑c * dot α γ * (dot α (cv n) ^ a * dot β (cv n) ^ b * dot γ (cv n) ^ (c - 1)) - ↑(a + b + c + 2) * (dot α (cv n) ^ (a + 1) * dot β (cv n) ^ b * dot γ (cv n) ^ c) ∂σ = 0
  ilin at this
  --> this : ↑b * dot α β * ∫ (a_1 : ↑Sp), dot α (cv a_1) ^ a * dot β (cv a_1) ^ (b - 1) * dot γ (cv a_1) ^ c ∂σ + ↑c * dot α γ * ∫ (a_1 : ↑Sp), dot α (cv a_1) ^ a * dot β (cv a_1) ^ b * dot γ (cv a_1) ^ (c - 1) ∂σ - ↑(a + b + c + 2) * ∫ (a_1 : ↑Sp), dot α (cv a_1) ^ (a + 1) * dot β (cv a_1) ^ b * dot γ (cv a_1) ^ c ∂σ = 0
  rw [eq_div_iff (Nat.cast_ne_zero.2 (by omega))]
  --> ⊢ mom α β γ (a + 1) b c * ↑(a + b + c + 2) = … + …
  unfold mom; /-> ⊢ (∫ (n : ↑Sp), dot α (cv n) ^ (a + 1) * dot β (cv n) ^ b * dot γ (cv n) ^ c ∂σ) * ↑(a + b + c + 2) = ↑b * dot α β * ∫ (n : ↑Sp), dot α (cv n) ^ a * dot β (cv n) ^ (b - 1) * dot γ (cv n) ^ c ∂σ + ↑c * dot α γ * ∫ (n : ↑Sp), dot α (cv n) ^ a * dot β (cv n) ^ b * dot γ (cv n) ^ (c - 1) ∂σ -/ linear_combination -this

variable {α β γ : C3} (hα : dot α α = 0) (hβ : dot β β = 0) (hγ : dot γ γ = 0)

include hα hβ hγ in
lemma mom_zero (a b c) (h : ¬((a + b + c) % 2 = 0 ∧ a ≤ b + c ∧ b ≤ a + c ∧ c ≤ a + b)) : mom α β γ a b c = 0 := by
  induction a generalizing b c with
  | zero =>
    --> h : ¬((0 + b + c) % 2 = 0 ∧ 0 ≤ b + c ∧ b ≤ 0 + c ∧ c ≤ 0 + b)  ⊢ mom α β γ 0 b c = 0
    rw [mom_swap]
    --> ⊢ mom β α γ b 0 c = 0
    induction b generalizing c with
    | zero =>
      --> h : ¬((0 + 0 + c) % 2 = 0 ∧ 0 ≤ 0 + c ∧ 0 ≤ 0 + c ∧ c ≤ 0 + 0)  ⊢ mom β α γ 0 0 c = 0
      obtain _ | c := c
      --> h : ¬((0 + 0 + 0) % 2 = 0 ∧ 0 ≤ 0 + 0 ∧ 0 ≤ 0 + 0 ∧ 0 ≤ 0 + 0)  ⊢ mom β α γ 0 0 0 = 0
      · omega
      --> h : ¬((0 + 0 + (c + 1)) % 2 = 0 ∧ 0 ≤ 0 + (c + 1) ∧ 0 ≤ 0 + (c + 1) ∧ c + 1 ≤ 0 + 0)
      --> ⊢ mom β α γ 0 0 (c + 1) = 0
      rw [mom_swap', mom_swap, mom_succ hγ]; /-> ⊢ (↑0 * dot γ β * mom γ β α c (0 - 1) 0 + ↑0 * dot γ α * mom γ β α c 0 (0 - 1)) / ↑(c + 0 + 0 + 2) = 0 -/ simp
    | succ b ih =>
      --> ih : ∀ (c : ℕ), ¬((0 + b + c) % 2 = 0 ∧ 0 ≤ b + c ∧ b ≤ 0 + c ∧ c ≤ 0 + b) → mom β α γ b 0 c = 0
      --> h : ¬((0 + (b + 1) + c) % 2 = 0 ∧ 0 ≤ b + 1 + c ∧ b + 1 ≤ 0 + c ∧ c ≤ 0 + (b + 1))
      --> ⊢ mom β α γ (b + 1) 0 c = 0
      rw [mom_succ hβ]
      --> ⊢ (↑0 * dot β α * mom β α γ b (0 - 1) c + ↑c * dot β γ * mom β α γ b 0 (c - 1)) / ↑(b + 0 + c + 2) = 0
      obtain _ | c := c
      --> h : ¬((0 + (b + 1) + 0) % 2 = 0 ∧ 0 ≤ b + 1 + 0 ∧ b + 1 ≤ 0 + 0 ∧ 0 ≤ 0 + (b + 1))
      --> ⊢ (↑0 * dot β α * mom β α γ b (0 - 1) 0 + ↑0 * dot β γ * mom β α γ b 0 (0 - 1)) / ↑(b + 0 + 0 + 2) = 0
      · simp
      --> h : ¬((0 + (b + 1) + (c + 1)) % 2 = 0 ∧ 0 ≤ b + 1 + (c + 1) ∧ b + 1 ≤ 0 + (c + 1) ∧ c + 1 ≤ 0 + (b + 1))
      --> ⊢ (↑0 * dot β α * mom β α γ b (0 - 1) (c + 1) + ↑(c + 1) * dot β γ * mom β α γ b 0 (c + 1 - 1)) / ↑(b + 0 + (c + 1) + 2) = 0
      simp [ih c (by omega)]
  | succ a ih =>
    --> ih : ∀ (b c : ℕ), ¬((a + b + c) % 2 = 0 ∧ a ≤ b + c ∧ b ≤ a + c ∧ c ≤ a + b) → mom α β γ a b c = 0
    --> h : ¬((a + 1 + b + c) % 2 = 0 ∧ a + 1 ≤ b + c ∧ b ≤ a + 1 + c ∧ c ≤ a + 1 + b)
    --> ⊢ mom α β γ (a + 1) b c = 0
    have h1 : b * dot α β * mom α β γ a (b - 1) c = 0 := by
      obtain _ | b := b
      --> h : ¬((a + 1 + 0 + c) % 2 = 0 ∧ a + 1 ≤ 0 + c ∧ 0 ≤ a + 1 + c ∧ c ≤ a + 1 + 0)
      --> ⊢ ↑0 * dot α β * mom α β γ a (0 - 1) c = 0
      · simp
      --> h : ¬((a + 1 + (b + 1) + c) % 2 = 0 ∧ a + 1 ≤ b + 1 + c ∧ b + 1 ≤ a + 1 + c ∧ c ≤ a + 1 + (b + 1))
      --> ⊢ ↑(b + 1) * dot α β * mom α β γ a (b + 1 - 1) c = 0
      simp [ih b c (by omega)]
    have h2 : c * dot α γ * mom α β γ a b (c - 1) = 0 := by
      obtain _ | c := c
      --> h : ¬((a + 1 + b + 0) % 2 = 0 ∧ a + 1 ≤ b + 0 ∧ b ≤ a + 1 + 0 ∧ 0 ≤ a + 1 + b)
      --> h1 : ↑b * dot α β * mom α β γ a (b - 1) 0 = 0  ⊢ ↑0 * dot α γ * mom α β γ a b (0 - 1) = 0
      · simp
      --> h : ¬((a + 1 + b + (c + 1)) % 2 = 0 ∧ a + 1 ≤ b + (c + 1) ∧ b ≤ a + 1 + (c + 1) ∧ c + 1 ≤ a + 1 + b)
      --> h1 : ↑b * dot α β * mom α β γ a (b - 1) (c + 1) = 0
      --> ⊢ ↑(c + 1) * dot α γ * mom α β γ a b (c + 1 - 1) = 0
      simp [ih b c (by omega)]
    rw [mom_succ hα, h1, h2]; /-> ⊢ (0 + 0) / ↑(a + b + c + 2) = 0 -/ simp

def dfac (n : ℕ) : ℂ := 2 ^ n * n.factorial / (2 * n + 1).factorial

lemma dfac_succ (n : ℕ) : dfac n = (2 * n + 3 : ℕ) * dfac (n + 1) := by
  have := Nat.cast_add_one_ne_zero (R := ℂ) (2 * n + 1)
  --> this : ↑(2 * n + 1) + 1 ≠ 0
  have := Nat.cast_add_one_ne_zero (R := ℂ) (2 * n + 1 + 1)
  --> this : ↑(2 * n + 1 + 1) + 1 ≠ 0
  rw [dfac, dfac, show 2 * (n + 1) + 1 = 2 * n + 1 + 1 + 1 by ring, Nat.factorial_succ (2 * n + 1 + 1),
    Nat.factorial_succ (2 * n + 1), Nat.factorial_succ n]
  --> ⊢ 2 ^ n * ↑n.factorial / ↑(2 * n + 1).factorial = ↑(2 * n + 3) * (2 ^ (n + 1) * ↑((n + 1) * n.factorial) / ↑((2 * n + 1 + 1 + 1) * ((2 * n + 1 + 1) * (2 * n + 1).factorial)))
  push_cast at *
  --> this✝ : 2 * ↑n + 1 + 1 ≠ 0;  this : 2 * ↑n + 1 + 1 + 1 ≠ 0
  --> ⊢ … = (2 * ↑n + 3) * (2 ^ (n + 1) * ((↑n + 1) * ↑n.factorial) / ((2 * ↑n + 1 + 1 + 1) * ((2 * ↑n + 1 + 1) * ↑(2 * n + 1).factorial)))
  field_simp; /-> ⊢ 2 ^ n * ↑n.factorial * (2 * ↑n + 1 + 1) * (2 * ↑n + 1 + 1 + 1) / ↑(2 * n + 1).factorial = ↑n.factorial * (2 * ↑n + 3) * 2 ^ (n + 1) * (↑n + 1) / ↑(2 * n + 1).factorial -/ ring

def momv (α β γ : C3) (p q r : ℕ) : ℂ := dfac (p + q + r) * ((p + r).factorial * (p + q).factorial * (q + r).factorial /
  (p.factorial * q.factorial * r.factorial)) * (dot α β ^ p * dot β γ ^ q * dot α γ ^ r)

lemma momv_succ (α β γ : C3) (p q r : ℕ) : (p + r + 1) * ((p + q + 1) * dot α β * momv α β γ p q r) =
    (p + 1) * (2 * (p + q + r) + 3) * momv α β γ (p + 1) q r := by
  have := mul_inv_cancel₀ (Nat.cast_add_one_ne_zero (R := ℂ) p)
  --> this : (↑p + 1) * (↑p + 1)⁻¹ = 1
  simp only [momv, dfac_succ (p + q + r), Nat.add_right_comm _ 1 q, Nat.add_right_comm _ 1 r, Nat.factorial_succ, pow_succ]
  push_cast
  simp only [div_eq_mul_inv, mul_inv]
  refine ((one_mul _).symm.trans (congrArg (· * _) this.symm)).trans ?_
  beta_reduce; generalize (p + 1 : ℂ)⁻¹ = w; /-> w : ℂ  ⊢ (long) -/ ring

lemma momv_swap (α β γ p q r) : momv α β γ p q r = momv β α γ p r q := by
  unfold momv; rw [dot_comm β α]; /-> ⊢ dfac (p + q + r) * (↑(p + r).factorial * ↑(p + q).factorial * ↑(q + r).factorial / (↑p.factorial * ↑q.factorial * ↑r.factorial)) * (dot α β ^ p * dot β γ ^ q * dot α γ ^ r) = dfac (p + r + q) * (↑(p + q).factorial * ↑(p + r).factorial * ↑(r + q).factorial / (↑p.factorial * ↑r.factorial * ↑q.factorial)) * (dot α β ^ p * dot α γ ^ r * dot β γ ^ q) -/ ring_nf

lemma momv_swap' (α β γ p q r) : momv α β γ p q r = momv α γ β r q p := by
  unfold momv; rw [dot_comm γ β]; /-> ⊢ dfac (p + q + r) * (↑(p + r).factorial * ↑(p + q).factorial * ↑(q + r).factorial / (↑p.factorial * ↑q.factorial * ↑r.factorial)) * (dot α β ^ p * dot β γ ^ q * dot α γ ^ r) = dfac (r + q + p) * (↑(r + p).factorial * ↑(r + q).factorial * ↑(q + p).factorial / (↑r.factorial * ↑q.factorial * ↑p.factorial)) * (dot α γ ^ r * dot β γ ^ q * dot α β ^ p) -/ ring_nf

include hα hβ hγ in
lemma mom_eq (p q r) : mom α β γ (p + r) (p + q) (q + r) = momv α β γ p q r := by
  generalize e : p + r = a
  --> a : ℕ;  e : p + r = a  ⊢ mom α β γ a (p + q) (q + r) = momv α β γ p q r
  induction a generalizing p r β γ with
  | zero =>
    --> e : p + r = 0  ⊢ mom α β γ 0 (p + q) (q + r) = momv α β γ p q r
    obtain ⟨rfl, rfl⟩ : p = 0 ∧ r = 0 := by omega
    --> ⊢ mom α β γ 0 (0 + q) (q + 0) = momv α β γ 0 q 0
    rw [mom_swap, momv_swap, momv_swap', zero_add, add_zero]
    --> ⊢ mom β α γ q 0 q = momv β γ α q 0 0
    induction q with
    --> ⊢ mom β α γ 0 0 0 = momv β γ α 0 0 0
    | zero => simp [mom, momv, dfac]
    | succ q ih =>
      --> ih : mom β α γ q 0 q = momv β γ α q 0 0  ⊢ mom β α γ (q + 1) 0 (q + 1) = momv β γ α (q + 1) 0 0
      rw [mom_succ hβ, div_eq_iff (Nat.cast_ne_zero.2 (by omega)), Nat.add_sub_cancel, ih]
      --> ⊢ ↑0 * dot β α * mom β α γ q (0 - 1) (q + 1) + ↑(q + 1) * dot β γ * momv β γ α q 0 0 = momv β γ α (q + 1) 0 0 * ↑(q + 0 + (q + 1) + 2)
      have := momv_succ β γ α q 0 0
      --> this : (↑q + ↑0 + 1) * ((↑q + ↑0 + 1) * dot β γ * momv β γ α q 0 0) = (↑q + 1) * (2 * (↑q + ↑0 + ↑0) + 3) * momv β γ α (q + 1) 0 0
      push_cast at *
      --> e : True
      --> this : (↑q + 0 + 1) * ((↑q + 0 + 1) * dot β γ * momv β γ α q 0 0) = (↑q + 1) * (2 * (↑q + 0 + 0) + 3) * momv β γ α (q + 1) 0 0
      --> ⊢ 0 * dot β α * mom β α γ q 0 (q + 1) + (↑q + 1) * dot β γ * momv β γ α q 0 0 = momv β γ α (q + 1) 0 0 * (↑q + 0 + (↑q + 1) + 2)
      apply mul_left_cancel₀ (Nat.cast_add_one_ne_zero q)
      --> ⊢ (↑q + 1) * (0 * dot β α * mom β α γ q 0 (q + 1) + …) = (↑q + 1) * (momv β γ α (q + 1) 0 0 * (↑q + 0 + (↑q + 1) + 2))
      linear_combination this
  | succ a ih =>
    --> ih : ∀ {β γ : C3}, dot β β = 0 → dot γ γ = 0 → ∀ (p r : ℕ), p + r = a → mom α β γ a (p + q) (q + r) = momv α β γ p q r
    --> e : p + r = a + 1  ⊢ mom α β γ (a + 1) (p + q) (q + r) = momv α β γ p q r
    have key {β γ : C3} (hβ : dot β β = 0) (hγ : dot γ γ = 0) (p r : ℕ) (e : p + r = a + 1) :
        (p + r) * ((p + q) * dot α β * mom α β γ a (p + q - 1) (q + r)) = p * (2 * (p + q + r) + 1) * momv α β γ p q r := by
      obtain _ | p := p
      --> e✝ : p + r✝ = a + 1;  e : 0 + r = a + 1
      --> ⊢ (↑0 + ↑r) * ((↑0 + ↑q) * dot α β * mom α β γ a (0 + q - 1) (q + r)) = ↑0 * (2 * (↑0 + ↑q + ↑r) + 1) * momv α β γ 0 q r
      · obtain _ | q := q
        --> ih : ∀ {β γ : C3}, dot β β = 0 → dot γ γ = 0 → ∀ (p r : ℕ), p + r = a → mom α β γ a (p + 0) (0 + r) = momv α β γ p 0 r
        --> ⊢ (↑0 + ↑r) * ((↑0 + ↑0) * dot α β * mom α β γ a (0 + 0 - 1) (0 + r)) = ↑0 * (2 * (↑0 + ↑0 + ↑r) + 1) * momv α β γ 0 0 r
        · simp
        --> ih : ∀ {β γ : C3}, dot β β = 0 → dot γ γ = 0 → ∀ (p r : ℕ), p + r = a → mom α β γ a (p + (q + 1)) (q + 1 + r) = momv α β γ p (q + 1) r
        --> ⊢ (↑0 + ↑r) * ((↑0 + ↑(q + 1)) * dot α β * mom α β γ a (0 + (q + 1) - 1) (q + 1 + r)) = ↑0 * (2 * (↑0 + ↑(q + 1) + ↑r) + 1) * momv α β γ 0 (q + 1) r
        rw [mom_zero hα hβ hγ _ _ _ (by omega)]; /-> ⊢ (↑0 + ↑r) * ((↑0 + ↑(q + 1)) * dot α β * 0) = ↑0 * (2 * (↑0 + ↑(q + 1) + ↑r) + 1) * momv α β γ 0 (q + 1) r -/ simp
      --> e : p + 1 + r = a + 1
      --> ⊢ (↑(p + 1) + ↑r) * ((↑(p + 1) + ↑q) * dot α β * mom α β γ a (p + 1 + q - 1) (q + r)) = ↑(p + 1) * (2 * (↑(p + 1) + ↑q + ↑r) + 1) * momv α β γ (p + 1) q r
      rw [show p + 1 + q - 1 = p + q by omega, ih hβ hγ p r (by omega)]
      --> ⊢ (↑(p + 1) + ↑r) * ((↑(p + 1) + ↑q) * dot α β * momv α β γ p q r) = …
      push_cast; /-> ⊢ (↑p + 1 + ↑r) * ((↑p + 1 + ↑q) * dot α β * momv α β γ p q r) = (↑p + 1) * (2 * (↑p + 1 + ↑q + ↑r) + 1) * momv α β γ (p + 1) q r -/ linear_combination momv_succ α β γ p q r
    have k1 := key hβ hγ p r e
    --> k1 : (↑p + ↑r) * ((↑p + ↑q) * dot α β * mom α β γ a (p + q - 1) (q + r)) = ↑p * (2 * (↑p + ↑q + ↑r) + 1) * momv α β γ p q r
    have k2 := key hγ hβ r p (by omega)
    --> k2 : (↑r + ↑p) * ((↑r + ↑q) * dot α γ * mom α γ β a (r + q - 1) (q + p)) = ↑r * (2 * (↑r + ↑q + ↑p) + 1) * momv α γ β r q p
    rw [← mom_swap', ← momv_swap', add_comm r q, add_comm q p] at k2
    --> k2 : (↑r + ↑p) * ((↑r + ↑q) * dot α γ * mom α β γ a (p + q) (q + r - 1)) = ↑r * (2 * (↑r + ↑q + ↑p) + 1) * momv α β γ p q r
    rw [mom_succ hα, div_eq_iff (Nat.cast_ne_zero.2 (by omega)), show a + (p + q) + (q + r) + 2 = 2 * (p + q + r) + 1 by omega]
    --> ⊢ ↑(p + q) * dot α β * mom α β γ a (p + q - 1) (q + r) + ↑(q + r) * dot α γ * mom α β γ a (p + q) (q + r - 1) = momv α β γ p q r * ↑(2 * (p + q + r) + 1)
    apply mul_left_cancel₀ (Nat.cast_ne_zero.2 (by omega : p + r ≠ 0))
    --> ⊢ ↑(p + r) * (… + …) = ↑(p + r) * (momv α β γ p q r * ↑(2 * (p + q + r) + 1))
    push_cast; /-> ⊢ (↑p + ↑r) * ((↑p + ↑q) * dot α β * mom α β γ a (p + q - 1) (q + r) + (↑q + ↑r) * dot α γ * mom α β γ a (p + q) (q + r - 1)) = (↑p + ↑r) * (momv α β γ p q r * (2 * (↑p + ↑q + ↑r) + 1)) -/ linear_combination k1 + k2

/-! ## The multipole expansions of the distance and its inverse -/

include hα in
lemma funk_null (a : Sp) {t : ℝ} (t0 : 0 < t) (t1 : t < 1) (k : ℕ) :
    (∫ n, dot α (cv n) ^ k / ‖t • a.1 - n.1‖ ∂σ) = (t * dot α (cv a)) ^ k / (2 * k + 1) ∧
    (∫ n, dot α (cv n) ^ k * ‖t • a.1 - n.1‖ ∂σ) =
      (t * dot α (cv a)) ^ k / (2 * k + 1) * (t ^ 2 / (2 * k + 3) - 1 / (2 * k - 1)) := by
  have big (n : Sp) : 0 < ‖t • a.1 - n.1‖ := norm_pos_iff.2 fun h => by
    --> n : ↑Sp;  h : t • ↑a - ↑n = 0  ⊢ False
    have := congrArg norm (sub_eq_zero.1 h)
    --> this : ‖t • ↑a‖ = ‖↑n‖
    simp [norm_smul, abs_of_pos t0] at this; /-> this : t = 1 -/ linarith
  have sq (n : Sp) : ((‖t • a.1 - n.1‖ : ℝ) : ℂ) ^ 2 = 1 + t ^ 2 + -2 * t * dot (cv a) (cv n) := by
    have := EuclideanSpace.norm_sq_eq (t • a.1 - n.1)
    --> this : ‖t • ↑a - ↑n‖ ^ 2 = ∑ i, ‖(t • ↑a - ↑n).ofLp i‖ ^ 2
    simp only [dot, cv]; norm_cast
    --> ⊢ ‖t • ↑a - ↑n‖ ^ 2 = 1 + t ^ 2 + ↑(Int.negSucc 1) * t * ((↑a).ofLp 0 * (↑n).ofLp 0 + (↑a).ofLp 1 * (↑n).ofLp 1 + (↑a).ofLp 2 * (↑n).ofLp 2)
    simp [Fin.sum_univ_three] at this
    --> this : ‖t • ↑a - ↑n‖ ^ 2 = (t * (↑a).ofLp 0 - (↑n).ofLp 0) ^ 2 + (t * (↑a).ofLp 1 - (↑n).ofLp 1) ^ 2 + (t * (↑a).ofLp 2 - (↑n).ofLp 2) ^ 2
    push_cast
    --> ⊢ ‖t • ↑a - ↑n‖ ^ 2 = 1 + t ^ 2 + -2 * t * …
    linear_combination this + t ^ 2 * sp_sq a + sp_sq n
  have s0 (n : Sp) : ((‖t • a.1 - n.1‖ : ℝ) : ℂ) ≠ 0 := by exact_mod_cast (big n).ne'
  have s1 (n : Sp) : (((‖t • a.1 - n.1‖ : ℝ) : ℂ) + 1) ^ 2 - t ^ 2 ≠ 0 := by
    norm_cast; /-> ⊢ ¬(‖t • ↑a - ↑n‖ + 1) ^ 2 - t ^ 2 = 0 -/ nlinarith [big n]
  have G : Grad (fun n => (‖t • a.1 - n.1‖ : ℝ)) fun n => (-t / (‖t • a.1 - n.1‖ : ℝ) : ℂ) • cv a := by
    refine ⟨by fun_prop, (continuous_const.div (by fun_prop) s0).smul continuous_const, fun c v u h => ?_⟩
    --> c : ℝ → ↑Sp;  v : Space;  u : ℝ;  h : HasDerivAt (fun t => ↑(c t)) v u
    --> ⊢ HasDerivAt (fun t_1 => ↑‖t • ↑a - ↑(c t_1)‖) (dot (fun i => ↑(v.ofLp i)) ((-↑t / ↑‖t • ↑a - ↑(c u)‖) • cv a)) u
    have d := ((h.const_sub (t • a.1)).differentiableAt.norm ℝ (norm_pos_iff.1 (big _))).hasDerivAt.ofReal_comp
    --> d : HasDerivAt (fun y => ↑‖t • ↑a - ↑(c y)‖) (↑(deriv (fun y => ‖t • ↑a - ↑(c y)‖) u)) u
    have e := ((Grad.const (1 + t ^ 2)).add ((Grad.lin (cv a)).smul (-2 * t))).3 c v u h
    --> e : HasDerivAt (fun t_1 => 1 + ↑t ^ 2 + -2 * ↑t * dot (cv a) (cv (c t_1))) (dot (fun i => ↑(v.ofLp i)) (0 + (-2 * ↑t) • cv a)) u
    simp only [← sq] at e
    --> e : HasDerivAt (fun t_1 => ↑‖t • ↑a - ↑(c t_1)‖ ^ 2) (dot (fun i => ↑(v.ofLp i)) (0 + (-2 * ↑t) • cv a)) u
    have := (d.fun_pow 2).unique e
    --> this : ↑2 * ↑‖t • ↑a - ↑(c u)‖ ^ (2 - 1) * ↑(deriv (fun y => ‖t • ↑a - ↑(c y)‖) u) = dot (fun i => ↑(v.ofLp i)) (0 + (-2 * ↑t) • cv a)
    refine d.congr_deriv ?_
    --> ⊢ ↑(deriv (fun y => ‖t • ↑a - ↑(c y)‖) u) = dot (fun i => ↑(v.ofLp i)) ((-↑t / ↑‖t • ↑a - ↑(c u)‖) • cv a)
    simp only [dot_smul, zero_add] at this ⊢
    --> this : … = -2 * ↑t * dot (fun i => ↑(v.ofLp i)) (cv a)
    --> ⊢ ↑(deriv (fun y => ‖t • ↑a - ↑(c y)‖) u) = -↑t / ↑‖t • ↑a - ↑(c u)‖ * dot (fun i => ↑(v.ofLp i)) (cv a)
    rw [div_mul_eq_mul_div, eq_div_iff (s0 _)]
    --> ⊢ ↑(deriv (fun y => ‖t • ↑a - ↑(c y)‖) u) * ↑‖t • ↑a - ↑(c u)‖ = -↑t * dot (fun i => ↑(v.ofLp i)) (cv a)
    push_cast at this
    --> this : 2 * ↑‖t • ↑a - ↑(c u)‖ ^ 1 * … = …
    linear_combination this / 2
  obtain ⟨s, hs⟩ : ∃ s : Sp → ℂ, ∀ n, ((‖t • a.1 - n.1‖ : ℝ) : ℂ) = s n := ⟨_, fun _ => rfl⟩
  simp only [hs] at *
  --> sq : ∀ (n : ↑Sp), s n ^ 2 = 1 + ↑t ^ 2 + -2 * ↑t * dot (cv a) (cv n);  s0 : ∀ (n : ↑Sp), s n ≠ 0
  --> s1 : ∀ (n : ↑Sp), (s n + 1) ^ 2 - ↑t ^ 2 ≠ 0;  G : Grad (fun n => s n) fun n => (-↑t / s n) • cv a
  --> hs : ∀ (n : ↑Sp), True
  --> ⊢ ∫ (n : ↑Sp), dot α (cv n) ^ k / s n ∂σ = … ∧ ∫ (n : ↑Sp), dot α (cv n) ^ k * s n ∂σ = …
  have T0 : (t : ℂ) ≠ 0 := by exact_mod_cast t0.ne'
  have T1 : (1 - t ^ 2 : ℂ) ≠ 0 := by norm_cast; /-> ⊢ ¬1 - t ^ 2 = 0 -/ nlinarith
  clear hs big t0 t1
  generalize (t : ℂ) = t at *
  --> t : ℂ;  sq : ∀ (n : ↑Sp), s n ^ 2 = 1 + t ^ 2 + -2 * t * dot (cv a) (cv n)
  --> s1 : ∀ (n : ↑Sp), (s n + 1) ^ 2 - t ^ 2 ≠ 0;  G : Grad (fun n => s n) fun n => (-t / s n) • cv a
  --> T0 : t ≠ 0;  T1 : 1 - t ^ 2 ≠ 0
  --> ⊢ … = (t * dot α (cv a)) ^ k / (2 * ↑k + 1) ∧ … = (t * dot α (cv a)) ^ k / (2 * ↑k + 1) * (t ^ 2 / (2 * ↑k + 3) - 1 / (2 * ↑k - 1))
  have cs := G.1
  --> cs : Continuous fun n => s n
  have hc (n) : dot (cv a) (cv n) = (1 + t ^ 2 - s n ^ 2) / (2 * t) := by rw [sq]; field_simp; /-> ⊢ dot (cv a) (cv n) * t * 2 = 1 + t ^ 2 - (1 + t ^ 2 + -(dot (cv a) (cv n) * t * 2)) -/ ring
  have hc' (n) := (dot_comm _ _).trans (hc n)
  --> hc' : ∀ (n : ↑Sp), dot (cv n) (cv a) = (1 + t ^ 2 - s n ^ 2) / (2 * t)
  have aa : dot (cv a) (cv a) = 1 := by rw [dot]; /-> ⊢ cv a 0 * cv a 0 + cv a 1 * cv a 1 + cv a 2 * cv a 2 = 1 -/ linear_combination cv_sq a
  generalize cv a = b at *
  --> b : C3;  sq : ∀ (n : ↑Sp), s n ^ 2 = 1 + t ^ 2 + -2 * t * dot b (cv n)
  --> G : Grad (fun n => s n) fun n => (-t / s n) • b
  --> hc : ∀ (n : ↑Sp), dot b (cv n) = (1 + t ^ 2 - s n ^ 2) / (2 * t)
  --> hc' : ∀ (n : ↑Sp), dot (cv n) b = (1 + t ^ 2 - s n ^ 2) / (2 * t);  aa : dot b b = 1
  --> ⊢ … = (t * dot α b) ^ k / (2 * ↑k + 1) ∧ … = (t * dot α b) ^ k / (2 * ↑k + 1) * …
  have cA (k : ℕ) : Continuous fun n => dot α (cv n) ^ k / s n := by fun_prop (disch := exact s0)
  have cU (k : ℕ) : Continuous fun n => dot α (cv n) ^ k / s n ^ 3 := by fun_prop (disch := simp [s0])
  have G1 := G.comp (fun n => hasDerivAt_inv (s0 n)) (by fun_prop (disch := simp [s0]))
  --> G1 : Grad (fun n => (s n)⁻¹) fun n => -(s n ^ 2)⁻¹ • (-t / s n) • b
  have G2 := (((G.add (Grad.const 1)).pow 2).add (Grad.const (-t ^ 2))).comp
    (fun n => hasDerivAt_inv (s1 n)) (by fun_prop (disch := simp [← sub_eq_add_neg, s1]))
  --> G2 : Grad (fun n => ((s n + 1) ^ 2 + -t ^ 2)⁻¹) fun n => -(((s n + 1) ^ 2 + -t ^ 2) ^ 2)⁻¹ • ((↑2 * (s n + 1) ^ (2 - 1)) • ((-t / s n) • b + 0) + 0)
  simp only [← sub_eq_add_neg] at G2
  --> G2 : Grad (fun n => ((s n + 1) ^ 2 - t ^ 2)⁻¹) fun n => -(((s n + 1) ^ 2 - t ^ 2) ^ 2)⁻¹ • …
  let A (k : ℕ) := ∫ n, dot α (cv n) ^ k / s n ∂σ
  let U (k : ℕ) := ∫ n, dot α (cv n) ^ k / s n ^ 3 ∂σ
  let B (k : ℕ) := ∫ n, dot α (cv n) ^ k * s n ∂σ
  let F (k : ℕ) (x y z : ℂ) (n) := x * (dot α (cv n) ^ k / s n ^ 3) + y * (dot α (cv n) ^ k / s n) + z * (dot α (cv n) ^ k * s n)
  have cF (k x y z) : Continuous (F k x y z) := (((cU k).const_mul x).add ((cA k).const_mul y)).add (by fun_prop)
  have iF (k x y z) : ∫ n, F k x y z n ∂σ = x * U k + y * A k + z * B k := by
    rw [cint_add (by exact ((cU k).const_mul x).add ((cA k).const_mul y)) (by fun_prop),
      cint_add ((cU k).const_mul x) ((cA k).const_mul y)]
    --> ⊢ ∫ (x_1 : ↑Sp), x * (dot α (cv x_1) ^ k / s x_1 ^ 3) ∂σ + ∫ (x : ↑Sp), y * (dot α (cv x) ^ k / s x) ∂σ + ∫ (x : ↑Sp), z * (dot α (cv x) ^ k * s x) ∂σ = x * U k + y * A k + z * B k
    simp only [integral_const_mul, A, U, B]
  have e1 := (G2.smul (2 * t)).div b (fun n => 1 + F 0 0 (-1) 0 n) fun n => by
    --> n : ↑Sp
    --> ⊢ 1 + F 0 0 (-1) 0 n = dot b ((2 * t) • -(((s n + 1) ^ 2 - t ^ 2) ^ 2)⁻¹ • ((↑2 * (s n + 1) ^ (2 - 1)) • ((-t / s n) • b + 0) + 0)) - dot b (cv n) * (dot (cv n) ((2 * t) • -(((s n + 1) ^ 2 - t ^ 2) ^ 2)⁻¹ • ((↑2 * (s n + 1) ^ (2 - 1)) • ((-t / s n) • b + 0) + 0)) + 2 * (2 * t * ((s n + 1) ^ 2 - t ^ 2)⁻¹))
    simp only [F, dot_add, dot_smul, dot_zero, hc, hc', aa]
    --> ⊢ 1 + (0 * (dot α (cv n) ^ 0 / s n ^ 3) + -1 * (dot α (cv n) ^ 0 / s n) + 0 * (dot α (cv n) ^ 0 * s n)) = 2 * t * (-(((s n + 1) ^ 2 - t ^ 2) ^ 2)⁻¹ * (↑2 * (s n + 1) ^ (2 - 1) * (-t / s n * 1 + 0) + 0)) - (1 + t ^ 2 - s n ^ 2) / (2 * t) * (2 * t * (-(((s n + 1) ^ 2 - t ^ 2) ^ 2)⁻¹ * (↑2 * (s n + 1) ^ (2 - 1) * (-t / s n * ((1 + t ^ 2 - s n ^ 2) / (2 * t)) + 0) + 0)) + …)
    have := s0 n; have := s1 n; push_cast; field_simp; /-> this✝ : s n ≠ 0;  this : (s n + 1) ^ 2 - t ^ 2 ≠ 0  ⊢ (s n ^ 3 + (0 + -s n ^ 2 + 0 * s n ^ 4)) * ((s n + 1) ^ 2 - t ^ 2) ^ 2 = s n ^ 2 * (-(2 * t * (2 * (s n + 1) * (-t + 0 * s n) + 0 * s n)) - (1 + t ^ 2 - s n ^ 2) * (-((s n + 1) * (-(1 + t ^ 2 - s n ^ 2) + 0 * s n * 2) + 0 * s n) + s n * 2 * ((s n + 1) ^ 2 - t ^ 2))) -/ ring
  --> e1 : ∫ (n : ↑Sp), 1 + F 0 0 (-1) 0 n ∂σ = 0
  have e2 := ((G2.mul G1).smul (4 * t)).div b (F 0 (t ^ 2 - 1) 1 0) fun n => by
    --> n : ↑Sp  ⊢ (long)
    simp only [F, dot_add, dot_smul, dot_zero, hc, hc', aa]
    have := s0 n; have := s1 n; push_cast; field_simp; ring
  --> e2 : ∫ (n : ↑Sp), F 0 (t ^ 2 - 1) 1 0 n ∂σ = 0
  have e3 := (G1.smul (4 * t)).div b (F 0 (-(1 - t ^ 2) ^ 2) (-2 * (1 + t ^ 2)) 3) fun n => by
    --> n : ↑Sp
    --> ⊢ F 0 (-(1 - t ^ 2) ^ 2) (-2 * (1 + t ^ 2)) 3 n = dot b ((4 * t) • -(s n ^ 2)⁻¹ • (-t / s n) • b) - dot b (cv n) * (dot (cv n) ((4 * t) • -(s n ^ 2)⁻¹ • (-t / s n) • b) + 2 * (4 * t * (s n)⁻¹))
    simp only [F, dot_add, dot_smul, dot_zero, hc, hc', aa]
    --> ⊢ -(1 - t ^ 2) ^ 2 * (dot α (cv n) ^ 0 / s n ^ 3) + -2 * (1 + t ^ 2) * (dot α (cv n) ^ 0 / s n) + 3 * (dot α (cv n) ^ 0 * s n) = 4 * t * (-(s n ^ 2)⁻¹ * (-t / s n * 1)) - (1 + t ^ 2 - s n ^ 2) / (2 * t) * (4 * t * (-(s n ^ 2)⁻¹ * (-t / s n * ((1 + t ^ 2 - s n ^ 2) / (2 * t)))) + 2 * (4 * t * (s n)⁻¹))
    have := s0 n; field_simp; /-> this : s n ≠ 0  ⊢ 2 ^ 2 * (-(1 - t ^ 2) ^ 2 + -(s n ^ 2 * 2 * (1 + t ^ 2)) + s n ^ 4 * 3) = 4 * (t ^ 2 * 2 ^ 2 - (1 + t ^ 2 - s n ^ 2) * (1 + t ^ 2 - s n ^ 2 + s n ^ 2 * 2 ^ 2)) -/ ring
  --> e3 : ∫ (n : ↑Sp), F 0 (-(1 - t ^ 2) ^ 2) (-2 * (1 + t ^ 2)) 3 n ∂σ = 0
  have e4 (k : ℕ) := ((G1.mul ((Grad.lin α).pow k)).smul 2).div α
      (fun n => F k (2 * t * dot α b) 0 0 n + F (k + 1) (-(1 + t ^ 2)) (-(2 * k + 3)) 0 n) fun n => by
    --> n : ↑Sp
    --> ⊢ F k (2 * t * dot α b) 0 0 n + F (k + 1) (-(1 + t ^ 2)) (-(2 * ↑k + 3)) 0 n = dot α (2 • (dot α (cv n) ^ k • -(s n ^ 2)⁻¹ • (-t / s n) • b + (s n)⁻¹ • (↑k * dot α (cv n) ^ (k - 1)) • α)) - dot α (cv n) * (dot (cv n) (2 • (dot α (cv n) ^ k • -(s n ^ 2)⁻¹ • (-t / s n) • b + (s n)⁻¹ • (↑k * dot α (cv n) ^ (k - 1)) • α)) + 2 * (2 * ((s n)⁻¹ * dot α (cv n) ^ k)))
    simp only [F, dot_add, dot_smul, hα, hc', dot_cv n α]
    have := s0 n
    --> this : s n ≠ 0  ⊢ (long)
    cases k <;> push_cast [Nat.add_sub_cancel] <;> field_simp <;> ring
  --> e4 : ∀ (k : ℕ), ∫ (n : ↑Sp), F k (2 * t * dot α b) 0 0 n + F (k + 1) (-(1 + t ^ 2)) (-(2 * ↑k + 3)) 0 n ∂σ = 0
  have e5 (k : ℕ) := ((G1.mul ((Grad.lin α).pow k)).smul 2).turn α b
      (fun n => F k (-(1 + t ^ 2) * dot α b) ((2 * k + 1) * dot α b) 0 n + F (k + 1) (2 * t) 0 0 n) fun n => by
    --> n : ↑Sp
    --> ⊢ F k (-(1 + t ^ 2) * dot α b) ((2 * ↑k + 1) * dot α b) 0 n + F (k + 1) (2 * t) 0 0 n = dot α (cv n) * dot b (2 • (dot α (cv n) ^ k • -(s n ^ 2)⁻¹ • (-t / s n) • b + (s n)⁻¹ • (↑k * dot α (cv n) ^ (k - 1)) • α)) - dot b (cv n) * dot α (2 • (dot α (cv n) ^ k • -(s n ^ 2)⁻¹ • (-t / s n) • b + (s n)⁻¹ • (↑k * dot α (cv n) ^ (k - 1)) • α))
    simp only [F, dot_add, dot_smul, hα, hc, aa, dot_comm b α]
    have := s0 n
    --> this : s n ≠ 0  ⊢ (long)
    cases k <;> push_cast [Nat.add_sub_cancel] <;> field_simp <;> ring
  --> e5 : ∀ (k : ℕ), ∫ (n : ↑Sp), F k (-(1 + t ^ 2) * dot α b) ((2 * ↑k + 1) * dot α b) 0 n + F (k + 1) (2 * t) 0 0 n ∂σ = 0
  have e6 (k : ℕ) := ((G.mul ((Grad.lin α).pow k)).smul 2).div α
      (fun n => F k 0 (-2 * t * dot α b) 0 n + F (k + 1) 0 (1 + t ^ 2) (-(2 * k + 5)) n) fun n => by
    --> n : ↑Sp
    --> ⊢ F k 0 (-2 * t * dot α b) 0 n + F (k + 1) 0 (1 + t ^ 2) (-(2 * ↑k + 5)) n = dot α (2 • (dot α (cv n) ^ k • (-t / s n) • b + s n • (↑k * dot α (cv n) ^ (k - 1)) • α)) - dot α (cv n) * (dot (cv n) (2 • (dot α (cv n) ^ k • (-t / s n) • b + s n • (↑k * dot α (cv n) ^ (k - 1)) • α)) + 2 * (2 * (s n * dot α (cv n) ^ k)))
    simp only [F, dot_add, dot_smul, hα, hc', dot_cv n α]
    have := s0 n
    --> this : s n ≠ 0  ⊢ (long)
    cases k <;> push_cast [Nat.add_sub_cancel] <;> field_simp <;> ring
  --> e6 : ∀ (k : ℕ), ∫ (n : ↑Sp), F k 0 (-2 * t * dot α b) 0 n + F (k + 1) 0 (1 + t ^ 2) (-(2 * ↑k + 5)) n ∂σ = 0
  rw [cint_add continuous_const (cF _ _ _ _), integral_const] at e1
  --> e1 : σ.real Set.univ • 1 + ∫ (x : ↑Sp), F 0 0 (-1) 0 x ∂σ = 0
  simp only [cint_add (cF _ _ _ _) (cF _ _ _ _), iF, probReal_univ, one_smul] at e1 e2 e3 e4 e5 e6
  --> e1 : 1 + (0 * U 0 + -1 * A 0 + 0 * B 0) = 0;  e2 : (t ^ 2 - 1) * U 0 + 1 * A 0 + 0 * B 0 = 0
  --> e3 : -(1 - t ^ 2) ^ 2 * U 0 + -2 * (1 + t ^ 2) * A 0 + 3 * B 0 = 0
  --> e4 : ∀ (k : ℕ), 2 * t * dot α b * U k + 0 * A k + 0 * B k + (-(1 + t ^ 2) * U (k + 1) + -(2 * ↑k + 3) * A (k + 1) + 0 * B (k + 1)) = 0
  --> e5 : ∀ (k : ℕ), -(1 + t ^ 2) * dot α b * U k + (2 * ↑k + 1) * dot α b * A k + 0 * B k + (2 * t * U (k + 1) + 0 * A (k + 1) + 0 * B (k + 1)) = 0
  --> e6 : ∀ (k : ℕ), 0 * U k + -2 * t * dot α b * A k + 0 * B k + (0 * U (k + 1) + (1 + t ^ 2) * A (k + 1) + -(2 * ↑k + 5) * B (k + 1)) = 0
  show A k = _ ∧ B k = _
  --> ⊢ A k = (t * dot α b) ^ k / (2 * ↑k + 1) ∧ B k = …
  clear_value A U B F
  generalize dot α b = w at *
  --> w : ℂ;  e4 : ∀ (k : ℕ), 2 * t * w * U k + 0 * A k + 0 * B k + … = 0
  --> e5 : ∀ (k : ℕ), -(1 + t ^ 2) * w * U k + (2 * ↑k + 1) * w * A k + 0 * B k + … = 0
  --> e6 : ∀ (k : ℕ), 0 * U k + -2 * t * w * A k + 0 * B k + … = 0
  --> ⊢ A k = (t * w) ^ k / (2 * ↑k + 1) ∧ B k = (t * w) ^ k / (2 * ↑k + 1) * …
  have main (k : ℕ) : (2 * k + 1) * A k = (t * w) ^ k ∧ (1 - t ^ 2) * U k = (t * w) ^ k := by
    induction k with
    --> ⊢ (2 * ↑0 + 1) * A 0 = (t * w) ^ 0 ∧ (1 - t ^ 2) * U 0 = (t * w) ^ 0
    | zero => push_cast; /-> ⊢ (2 * 0 + 1) * A 0 = (t * w) ^ 0 ∧ (1 - t ^ 2) * U 0 = (t * w) ^ 0 -/ exact ⟨by linear_combination -e1, by linear_combination -e1 - e2⟩
    | succ k ih =>
      --> ih : (2 * ↑k + 1) * A k = (t * w) ^ k ∧ (1 - t ^ 2) * U k = (t * w) ^ k
      --> ⊢ (2 * ↑(k + 1) + 1) * A (k + 1) = (t * w) ^ (k + 1) ∧ (1 - t ^ 2) * U (k + 1) = (t * w) ^ (k + 1)
      have u : (1 - t ^ 2) * U (k + 1) = (t * w) ^ (k + 1) := mul_left_cancel₀ (mul_ne_zero two_ne_zero T0) <| by
        --> ⊢ 2 * t * ((1 - t ^ 2) * U (k + 1)) = 2 * t * (t * w) ^ (k + 1)
        linear_combination (1 - t ^ 2) * e5 k + (1 + t ^ 2) * w * ih.2 - (1 - t ^ 2) * w * ih.1
      refine ⟨mul_left_cancel₀ T1 ?_, u⟩
      --> ⊢ (1 - t ^ 2) * ((2 * ↑(k + 1) + 1) * A (k + 1)) = (1 - t ^ 2) * (t * w) ^ (k + 1)
      push_cast; /-> ⊢ (1 - t ^ 2) * ((2 * (↑k + 1) + 1) * A (k + 1)) = (1 - t ^ 2) * (t * w) ^ (k + 1) -/ linear_combination (t ^ 2 - 1) * e4 k + 2 * t * w * ih.2 - (1 + t ^ 2) * u
  have hA (k : ℕ) : A k = (t * w) ^ k / (2 * k + 1) := by
    rw [eq_div_iff (by norm_cast), mul_comm, (main k).1]
  refine ⟨hA k, ?_⟩
  --> ⊢ B k = (t * w) ^ k / (2 * ↑k + 1) * (t ^ 2 / (2 * ↑k + 3) - 1 / (2 * ↑k - 1))
  obtain _ | k := k
  --> ⊢ B 0 = (t * w) ^ 0 / (2 * ↑0 + 1) * (t ^ 2 / (2 * ↑0 + 3) - 1 / (2 * ↑0 - 1))
  · push_cast; /-> ⊢ B 0 = (t * w) ^ 0 / (2 * 0 + 1) * (t ^ 2 / (2 * 0 + 3) - 1 / (2 * 0 - 1)) -/ linear_combination (e3 - (1 - t ^ 2) * e2 - (3 + t ^ 2) * e1) / 3
  --> ⊢ B (k + 1) = (t * w) ^ (k + 1) / (2 * ↑(k + 1) + 1) * (t ^ 2 / (2 * ↑(k + 1) + 3) - 1 / (2 * ↑(k + 1) - 1))
  have n5 : (2 * k + 5 : ℂ) ≠ 0 := by norm_cast
  have n3 : (2 * (k + 1) + 1 : ℂ) ≠ 0 := by norm_cast
  have n1 : (2 * k + 1 : ℂ) ≠ 0 := by norm_cast
  have : B (k + 1) = ((1 + t ^ 2) * A (k + 1) - 2 * t * w * A k) / (2 * k + 5) := by
    rw [eq_div_iff n5]; /-> ⊢ B (k + 1) * (2 * ↑k + 5) = (1 + t ^ 2) * A (k + 1) - 2 * t * w * A k -/ linear_combination -e6 k
  rw [this, hA, hA]; push_cast
  --> ⊢ ((1 + t ^ 2) * ((t * w) ^ (k + 1) / (2 * (↑k + 1) + 1)) - 2 * t * w * ((t * w) ^ k / (2 * ↑k + 1))) / (2 * ↑k + 5) = (t * w) ^ (k + 1) / (2 * (↑k + 1) + 1) * (t ^ 2 / (2 * (↑k + 1) + 3) - 1 / (2 * (↑k + 1) - 1))
  rw [show (2 * (k + 1) + 3 : ℂ) = 2 * k + 5 by ring, show (2 * (k + 1) - 1 : ℂ) = 2 * k + 1 by ring]
  --> ⊢ … = … * (t ^ 2 / (2 * ↑k + 5) - 1 / (2 * ↑k + 1))
  field_simp; /-> ⊢ (1 + t ^ 2) * (t * w) ^ (k + 1) * (2 * ↑k + 1) - t * w * 2 * (2 * (↑k + 1) + 1) * (t * w) ^ k = (t * w) ^ (k + 1) * (t ^ 2 * (2 * ↑k + 1) - (2 * ↑k + 5)) -/ ring

end

section
open MeasureTheory Finset ComplexConjugate

/-! ## Spherical harmonics, from a generating function -/

def null (t : ℂ) : C3 := ![1 - t ^ 2, Complex.I * (1 + t ^ 2), 2 * t]

lemma dot_null (t s) : dot (null t) (null s) = -2 * (s - t) ^ 2 := by
  simp [dot, null]; /-> ⊢ (1 - t ^ 2) * (1 - s ^ 2) + Complex.I * (1 + t ^ 2) * (Complex.I * (1 + s ^ 2)) + 2 * t * (2 * s) = -(2 * (s - t) ^ 2) -/ linear_combination (1 + t ^ 2) * (1 + s ^ 2) * Complex.I_sq

lemma null_null (t) : dot (null t) (null t) = 0 := by simp [dot_null]

def cu (n : Sp) : ℂ := cv n 0 + Complex.I * cv n 1
def cw (n : Sp) : ℂ := cv n 0 - Complex.I * cv n 1
def ch (n : Sp) : ℂ := cv n 2

open Polynomial in
def gen : (Sp → ℂ)[X] := C cu + 2 * C ch * X - C cw * X ^ 2

def yy (l j : ℕ) : Sp → ℂ := (gen ^ l).coeff j

lemma gen_deg (l) : (gen ^ l).natDegree ≤ 2 * l := by
  rw [mul_comm]; apply Polynomial.natDegree_pow_le_of_le; unfold gen; /-> ⊢ (Polynomial.C cu + 2 * Polynomial.C ch * Polynomial.X - Polynomial.C cw * Polynomial.X ^ 2).natDegree ≤ 2 -/ compute_degree

lemma yy_zero {l j} (h : 2 * l < j) : yy l j = 0 := Polynomial.coeff_eq_zero_of_natDegree_lt ((gen_deg l).trans_lt h)

lemma yy_sum (l t n) : dot (null t) (cv n) ^ l = ∑ j ∈ range (2 * l + 1), t ^ j * yy l j n := by
  have := congrFun (Polynomial.eval_eq_sum_range' (Nat.lt_succ_of_le (gen_deg l)) fun _ => t) n
  --> this : Polynomial.eval (fun x => t) (gen ^ l) n = (∑ i ∈ range (2 * l).succ, (gen ^ l).coeff i * (fun x => t) ^ i) n
  simp only [Finset.sum_apply, Pi.mul_apply, Pi.pow_apply, Polynomial.eval_pow] at this
  --> this : Polynomial.eval (fun x => t) gen n ^ l = ∑ x ∈ range (2 * l).succ, (gen ^ l).coeff x n * t ^ x
  simp only [yy, mul_comm (t ^ _), ← this]
  --> ⊢ dot (null t) (cv n) ^ l = Polynomial.eval (fun x => t) gen n ^ l
  congr 1; simp [gen, dot, null, cu, cw, ch]; /-> ⊢ (1 - t ^ 2) * cv n 0 + Complex.I * (1 + t ^ 2) * cv n 1 + 2 * t * cv n 2 = cv n 0 + Complex.I * cv n 1 + 2 * cv n 2 * t - (cv n 0 - Complex.I * cv n 1) * t ^ 2 -/ ring

lemma exists_co : ∃ co : ℕ → (ℂ → ℂ) →ₗ[ℂ] ℂ, ∀ j m c, co j (fun t => t ^ m * c) = if j = m then c else 0 := by
  obtain ⟨g, h⟩ := (LinearMap.pi fun t : ℂ => Polynomial.leval t).exists_leftInverse_of_injective
    (LinearMap.ker_eq_bot.2 fun p q h => Polynomial.funext fun t => congrFun h t)
  --> g : (ℂ → ℂ) →ₗ[ℂ] Polynomial ℂ;  h : (g ∘ₗ LinearMap.pi fun t => Polynomial.leval t) = LinearMap.id
  refine ⟨fun j => Polynomial.lcoeff ℂ j ∘ₗ g, fun j m c => ?_⟩
  --> j m : ℕ;  c : ℂ
  --> ⊢ (((fun j => Polynomial.lcoeff ℂ j ∘ₗ g) j) fun t => t ^ m * c) = if j = m then c else 0
  have : g (fun t => t ^ m * c) = Polynomial.monomial m c := by
    refine Eq.trans (congrArg g ?_) (LinearMap.congr_fun h (Polynomial.monomial m c))
    --> ⊢ (fun t => t ^ m * c) = (LinearMap.pi fun t => Polynomial.leval t) ((Polynomial.monomial m) c)
    ext; /-> ⊢ x✝ ^ m * c = (LinearMap.pi fun t => Polynomial.leval t) ((Polynomial.monomial m) c) x✝ -/ simp [mul_comm]
  simp [this, Polynomial.coeff_monomial, eq_comm]

def co (j : ℕ) (f : ℂ → ℂ) : ℂ := exists_co.choose j f

lemma co_mono (j m c) : co j (fun t => t ^ m * c) = if j = m then c else 0 := exists_co.choose_spec j m c
lemma co_zero (j) : co j (fun _ => 0) = 0 := map_zero (exists_co.choose j)
lemma co_sum {ι : Type*} (j) (s : Finset ι) (f : ι → ℂ → ℂ) : co j (fun t => ∑ i ∈ s, f i t) = ∑ i ∈ s, co j (f i) := by
  rw [← Finset.sum_fn]; /-> ⊢ co j (∑ c ∈ s, f c) = ∑ i ∈ s, co j (f i) -/ exact map_sum (exists_co.choose j) _ _

lemma coef_mem {W : Type*} [AddCommGroup W] [Module ℂ W] (M : Submodule ℂ W) (N : ℕ) (v : ℕ → W)
    (z : ∀ j, N < j → v j = 0) (h : ∀ t : ℂ, ∑ j ∈ range (N + 1), t ^ j • v j ∈ M) (j) : v j ∈ M := by
  by_cases hj : N < j
  --> hj : N < j
  · simp [z j hj]
  --> hj : ¬N < j
  by_contra k
  --> k : v j ∉ M  ⊢ False
  obtain ⟨f, a, b⟩ := M.exists_le_ker_of_notMem k
  --> f : W →ₗ[ℂ] ℂ;  a : f (v j) ≠ 0;  b : M ≤ f.ker
  have : (fun t : ℂ => ∑ j ∈ range (N + 1), t ^ j * f (v j)) = fun _ => 0 := by ext t; /-> t : ℂ  ⊢ ∑ j ∈ range (N + 1), t ^ j * f (v j) = 0 -/ simpa using b (h t)
  --> this : (fun t => ∑ j ∈ range (N + 1), t ^ j * f (v j)) = fun x => 0
  have := congrArg (co j) this
  --> this : (co j fun t => ∑ j ∈ range (N + 1), t ^ j * f (v j)) = co j fun x => 0
  simp only [co_sum, co_mono, co_zero, sum_ite_eq, mem_range] at this
  --> this : (if j < N + 1 then f (v j) else 0) = 0
  exact a (by rwa [if_pos (by omega)] at this)

lemma yy_mem (M : Submodule ℂ (Sp → ℂ)) (l) (h : ∀ t, (fun n => dot (null t) (cv n) ^ l) ∈ M) (j) : yy l j ∈ M :=
  coef_mem M (2 * l) _ (fun _ => yy_zero) (fun t => by convert h t; simp [yy_sum]) j

def Y (l j : ℕ) (n : Sp) : ℂ := (sig l j : ℂ)⁻¹ * yy l j n

lemma Y_mem (M : Submodule ℂ (Sp → ℂ)) (l) (h : ∀ t, (fun n => dot (null t) (cv n) ^ l) ∈ M) (j) : Y l j ∈ M :=
  M.smul_mem _ (yy_mem M l h j)

@[fun_prop] lemma yy_cont (l j) : Continuous (yy l j) :=
  yy_mem (continuousSubmodule Sp ℂ ℂ) l (fun t => (by fun_prop : Continuous fun n => dot (null t) (cv n) ^ l)) j

@[fun_prop] lemma Y_cont (l j) : Continuous (Y l j) := by unfold Y; /-> ⊢ Continuous fun n => (↑(sig l j))⁻¹ * yy l j n -/ fun_prop

lemma Y_zero {l j} (h : 2 * l < j) (n) : Y l j n = 0 := by simp [Y, yy_zero h]

lemma sig_sq (l j) : sig l j ^ 2 = 4 ^ l * l.factorial ^ 2 / (2 * l + 1).factorial * (2 * l).choose j := by
  unfold sig fac; /-> ⊢ √(… * ↑((2 * l).choose j)) ^ 2 = 4 ^ l * ↑l.factorial ^ 2 / ↑(2 * l + 1).factorial * ↑((2 * l).choose j) -/ exact Real.sq_sqrt (by positivity)

lemma sig_pos {l j} (h : j ≤ 2 * l) : 0 < sig l j := by
  have := Nat.choose_pos h
  --> this : 0 < (2 * l).choose j
  unfold sig fac; /-> ⊢ 0 < √(4 ^ l * ↑l.factorial ^ 2 / ↑(2 * l + 1).factorial * ↑((2 * l).choose j)) -/ positivity

lemma sig_symm {l j} (h : j ≤ 2 * l) : sig l (2 * l - j) = sig l j := by simp only [sig, Nat.choose_symm h]

lemma yy_conj {l j} (h : j ≤ 2 * l) (n) : conj (yy l j n) = (-1) ^ (l + j) * yy l (2 * l - j) n := by
  have : (fun t : ℂ => ∑ j ∈ range (2 * l + 1), t ^ j * conj (yy l j n)) =
      fun t => ∑ j ∈ range (2 * l + 1), t ^ j * ((-1) ^ (l + j) * yy l (2 * l - j) n) := by
    refine Continuous.ext_on (dense_compl_singleton 0) (by fun_prop) (by fun_prop) fun t (ht : t ≠ 0) => ?_
    --> t : ℂ;  ht : t ≠ 0
    --> ⊢ ∑ j ∈ range (2 * l + 1), t ^ j * (starRingEnd ℂ) (yy l j n) = ∑ j ∈ range (2 * l + 1), t ^ j * ((-1) ^ (l + j) * yy l (2 * l - j) n)
    have e : conj (dot (null (conj t)) (cv n)) = -t ^ 2 * dot (null (-t⁻¹)) (cv n) := by
      simp [dot, null, cv, map_ofNat]; field_simp; /-> ⊢ (1 - t ^ 2) * ↑((↑n).ofLp 0) + -(Complex.I * (1 + t ^ 2) * ↑((↑n).ofLp 1)) + t * 2 * ↑((↑n).ofLp 2) = -(↑((↑n).ofLp 0) * (t ^ 2 - 1) + Complex.I * ↑((↑n).ofLp 1) * (t ^ 2 + 1) + -(t * 2 * ↑((↑n).ofLp 2))) -/ ring
    have := congrArg (· ^ l) e
    --> this : (starRingEnd ℂ) (dot (null ((starRingEnd ℂ) t)) (cv n)) ^ l = (-t ^ 2 * dot (null (-t⁻¹)) (cv n)) ^ l
    simp only [← map_pow, mul_pow, yy_sum, mul_sum] at this
    --> this : (starRingEnd ℂ) (∑ x ∈ range (2 * l + 1), (starRingEnd ℂ) (t ^ x) * yy l x n) = ∑ i ∈ range (2 * l + 1), (-t ^ 2) ^ l * ((-t⁻¹) ^ i * yy l i n)
    simp only [map_sum, map_mul, map_pow, Complex.conj_conj] at this
    --> this : ∑ x ∈ range (2 * l + 1), t ^ x * (starRingEnd ℂ) (yy l x n) = …
    beta_reduce
    rw [this, ← sum_range_reflect]
    --> ⊢ ∑ j ∈ range (2 * l + 1), (-t ^ 2) ^ l * ((-t⁻¹) ^ (2 * l + 1 - 1 - j) * yy l (2 * l + 1 - 1 - j) n) = …
    under j hj
    --> h : j✝ ≤ 2 * l;  hj : j ∈ range (2 * l + 1)
    --> ⊢ (-t ^ 2) ^ l * ((-t⁻¹) ^ (2 * l + 1 - 1 - j) * yy l (2 * l + 1 - 1 - j) n) = t ^ j * ((-1) ^ (l + j) * yy l (2 * l - j) n)
    obtain ⟨k, hk⟩ := Nat.exists_eq_add_of_le (mem_range_succ_iff.1 hj)
    --> k : ℕ;  hk : 2 * l = j + k
    rw [Nat.add_sub_cancel, neg_pow, ← pow_mul, neg_pow t⁻¹, hk, Nat.add_sub_cancel_left, pow_add, pow_add, inv_pow,
      neg_one_pow_eq_pow_mod_two k, neg_one_pow_eq_pow_mod_two j, show k % 2 = j % 2 by omega]
    --> ⊢ (-1) ^ l * (t ^ j * t ^ k) * ((-1) ^ (j % 2) * (t ^ k)⁻¹ * yy l k n) = t ^ j * ((-1) ^ l * (-1) ^ (j % 2) * yy l k n)
    field_simp
  have := congrArg (co j) this
  --> this : (co j fun t => …) = co j …
  simpa only [co_sum, co_mono, sum_ite_eq, mem_range_succ_iff, if_pos h] using this

lemma Y_conj {l j} (h : j ≤ 2 * l) (n) : conj (Y l j n) = (-1) ^ (l + j) * Y l (2 * l - j) n := by
  simp [Y, yy_conj h, sig_symm h]; /-> ⊢ (↑(sig l j))⁻¹ * ((-1) ^ (l + j) * yy l (2 * l - j) n) = (-1) ^ (l + j) * ((↑(sig l j))⁻¹ * yy l (2 * l - j) n) -/ ring

def co3 (i j k : ℕ) (F : ℂ → ℂ → ℂ → ℂ) := co k fun w => co j fun s => co i fun t => F t s w

lemma co3_sum {ι : Type*} (i j k) (u : Finset ι) (F : ι → ℂ → ℂ → ℂ → ℂ) :
    co3 i j k (fun t s w => ∑ x ∈ u, F x t s w) = ∑ x ∈ u, co3 i j k (F x) := by simp only [co3, co_sum]

lemma co3_mono (i j k a b c x) : co3 i j k (fun t s w => t ^ a * (s ^ b * (w ^ c * x))) =
    if i = a then if j = b then if k = c then x else 0 else 0 else 0 := by
  split_ifs <;> simp only [co3, co_mono, *, if_true, if_false, co_zero]

lemma sum3_mul {R : Type*} [CommRing R] {α β γ : Type*} (s : Finset α) (t : Finset β) (u : Finset γ) (f : α → R) (g : β → R) (h : γ → R) :
    (∑ a ∈ s, f a : R) * (∑ b ∈ t, g b) * ∑ c ∈ u, h c = ∑ a ∈ s, ∑ b ∈ t, ∑ c ∈ u, f a * g b * h c := by
  rw [sum_mul_sum]; simp only [sum_mul]; /-> ⊢ ∑ x ∈ s, ∑ i ∈ t, f x * g i * ∑ c ∈ u, h c = ∑ a ∈ s, ∑ b ∈ t, ∑ c ∈ u, f a * g b * h c -/ simp only [mul_sum]

lemma yy_triple {a b c i j k} (hi : i ≤ 2 * a) (hj : j ≤ 2 * b) (hk : k ≤ 2 * c) :
    ∫ n, yy a i n * yy b j n * yy c k n ∂σ = if i + j + k = a + b + c then (triple a b c i j : ℂ) else 0 := by
  have e (t s w) : mom (null t) (null s) (null w) a b c = ∑ i ∈ range (2 * a + 1), ∑ j ∈ range (2 * b + 1),
      ∑ k ∈ range (2 * c + 1), t ^ i * (s ^ j * (w ^ k * ∫ n, yy a i n * yy b j n * yy c k n ∂σ)) := by
    have r (x y z u v w : ℂ) : x * u * (y * v) * (z * w) = x * (y * (z * (u * v * w))) := by ring
    simp only [mom, yy_sum, sum3_mul, r]; /-> ⊢ ∫ (n : ↑Sp), ∑ x ∈ range (2 * a + 1), ∑ x_1 ∈ range (2 * b + 1), ∑ x_2 ∈ range (2 * c + 1), t ^ x * (s ^ x_1 * (w ^ x_2 * (yy a x n * yy b x_1 n * yy c x_2 n))) ∂σ = … -/ ilin
  have : ∫ n, yy a i n * yy b j n * yy c k n ∂σ = co3 i j k fun t s w => mom (null t) (null s) (null w) a b c := by
    simp only [e, co3_sum, co3_mono]; /-> ⊢ … = ∑ x ∈ range (2 * a + 1), ∑ x_1 ∈ range (2 * b + 1), ∑ x_2 ∈ range (2 * c + 1), if i = x then if j = x_1 then if k = x_2 then ∫ (n : ↑Sp), yy a x n * yy b x_1 n * yy c x_2 n ∂σ else 0 else 0 else 0 -/ simp [Nat.lt_succ_iff, hi, hj, hk]
  rw [this, triple]; clear this e
  --> ⊢ (co3 i j k fun t s w => mom (null t) (null s) (null w) a b c) = if i + j + k = a + b + c then ↑(if (a + b + c) % 2 = 0 ∧ a ≤ (a + b + c) / 2 ∧ b ≤ (a + b + c) / 2 ∧ c ≤ (a + b + c) / 2 then kap ((a + b + c) / 2 - c) ((a + b + c) / 2 - a) ((a + b + c) / 2 - b) * tri (2 * ((a + b + c) / 2 - c)) (2 * ((a + b + c) / 2 - a)) (2 * ((a + b + c) / 2 - b)) i j else 0) else 0
  generalize hn : (a + b + c) / 2 = n
  --> n : ℕ;  hn : (a + b + c) / 2 = n
  --> ⊢ … = if i + j + k = a + b + c then ↑(if (a + b + c) % 2 = 0 ∧ a ≤ n ∧ b ≤ n ∧ c ≤ n then kap (n - c) (n - a) (n - b) * tri (2 * (n - c)) (2 * (n - a)) (2 * (n - b)) i j else 0) else 0
  by_cases h : (a + b + c) % 2 = 0 ∧ a ≤ n ∧ b ≤ n ∧ c ≤ n
  swap
  --> h : ¬((a + b + c) % 2 = 0 ∧ a ≤ n ∧ b ≤ n ∧ c ≤ n)
  · simp only [if_neg h, mom_zero (null_null _) (null_null _) (null_null _) a b c (by omega), co3, co_zero]; /-> ⊢ 0 = if i + j + k = a + b + c then ↑0 else 0 -/ simp
  --> h : (a + b + c) % 2 = 0 ∧ a ≤ n ∧ b ≤ n ∧ c ≤ n
  rw [if_pos h]
  --> ⊢ … = if i + j + k = a + b + c then ↑(kap (n - c) (n - a) (n - b) * …) else 0
  generalize hp : n - c = p, hq : n - a = q, hr : n - b = r
  --> p q r : ℕ;  hp : n - c = p;  hq : n - a = q;  hr : n - b = r
  --> ⊢ … = if i + j + k = a + b + c then ↑(kap p q r * tri (2 * p) (2 * q) (2 * r) i j) else 0
  obtain ⟨rfl, rfl, rfl⟩ : a = p + r ∧ b = p + q ∧ c = q + r := by omega
  --> ⊢ (co3 i j k fun t s w => mom (null t) (null s) (null w) (p + r) (p + q) (q + r)) = if i + j + k = p + r + (p + q) + (q + r) then … else 0
  clear h hn hp hq hr
  have bin (t s : ℂ) (m) : (s - t) ^ m = ∑ x ∈ range (m + 1), sb m x * t ^ x * s ^ (m - x) := by
    rw [sub_eq_neg_add, add_pow]; under x _; rw [neg_pow, sb]; push_cast; /-> x : ℕ;  x✝ : x ∈ range (m + 1)  ⊢ (-1) ^ x * t ^ x * s ^ (m - x) * ↑(m.choose x) = (-1) ^ x * ↑(m.choose x) * t ^ x * s ^ (m - x) -/ ring
  have e (t s w) : mom (null t) (null s) (null w) (p + r) (p + q) (q + r) = ∑ x ∈ range (2 * p + 1), ∑ y ∈ range (2 * q + 1),
      ∑ z ∈ range (2 * r + 1), t ^ (x + z) * (s ^ (2 * p - x + y) * (w ^ (2 * q - y + (2 * r - z)) *
        (kap p q r * (sb (2 * p) x * sb (2 * r) z * sb (2 * q) y) : ℂ))) := by
    trans kap p q r * ((s - t) ^ (2 * p) * (w - s) ^ (2 * q) * (w - t) ^ (2 * r))
    --> ⊢ … = ↑(kap p q r) * ((s - t) ^ (2 * p) * (w - s) ^ (2 * q) * (w - t) ^ (2 * r))
    · simp only [mom_eq (null_null _) (null_null _) (null_null _), momv, dot_null, kap, fac, dfac, pow_mul]
      push_cast
      rw [show (-4 : ℂ) = -2 * 2 by norm_num]
      simp only [mul_pow]
      generalize (-2 : ℂ) = m, s - t = x, w - s = y, w - t = z
      --> m x y z : ℂ  ⊢ (long)
      ring
    --> ⊢ ↑(kap p q r) * ((s - t) ^ (2 * p) * (w - s) ^ (2 * q) * (w - t) ^ (2 * r)) = …
    · simp only [bin, sum3_mul]; simp only [mul_sum]
      --> ⊢ ∑ x ∈ range (2 * p + 1), ∑ x_1 ∈ range (2 * q + 1), ∑ i ∈ range (2 * r + 1), ↑(kap p q r) * (↑(sb (2 * p) x) * t ^ x * s ^ (2 * p - x) * (↑(sb (2 * q) x_1) * s ^ x_1 * w ^ (2 * q - x_1)) * (↑(sb (2 * r) i) * t ^ i * w ^ (2 * r - i))) = …
      under x _; under y _; under z _; /-> x : ℕ;  x✝² : x ∈ range (2 * p + 1);  y : ℕ;  x✝¹ : y ∈ range (2 * q + 1);  z : ℕ;  x✝ : z ∈ range (2 * r + 1)  ⊢ ↑(kap p q r) * (… * (↑(sb (2 * q) y) * s ^ y * w ^ (2 * q - y)) * (↑(sb (2 * r) z) * t ^ z * w ^ (2 * r - z))) = … -/ ring
  simp only [e, co3_sum, co3_mono, ← ite_and]
  --> ⊢ (∑ x ∈ range (2 * p + 1), ∑ x_1 ∈ range (2 * q + 1), ∑ x_2 ∈ range (2 * r + 1), if i = x + x_2 ∧ j = 2 * p - x + x_1 ∧ k = 2 * q - x_1 + (2 * r - x_2) then ↑(kap p q r) * (↑(sb (2 * p) x) * ↑(sb (2 * r) x_2) * ↑(sb (2 * q) x_1)) else 0) = …
  split_ifs with h
  swap
  --> h : ¬i + j + k = p + r + (p + q) + (q + r)
  --> ⊢ (∑ x ∈ range (2 * p + 1), ∑ x_1 ∈ range (2 * q + 1), ∑ x_2 ∈ range (2 * r + 1), if i = x + x_2 ∧ j = 2 * p - x + x_1 ∧ k = 2 * q - x_1 + (2 * r - x_2) then ↑(kap p q r) * (↑(sb (2 * p) x) * ↑(sb (2 * r) x_2) * ↑(sb (2 * q) x_1)) else 0) = 0
  · exact sum_eq_zero fun x hx => sum_eq_zero fun y hy => sum_eq_zero fun z hz => if_neg (by simp only [mem_range] at *; /-> x y z : ℕ;  hx : x < 2 * p + 1;  hy : y < 2 * q + 1;  hz : z < 2 * r + 1  ⊢ ¬(i = x + z ∧ j = 2 * p - x + y ∧ k = 2 * q - y + (2 * r - z)) -/ omega)
  --> h : i + j + k = p + r + (p + q) + (q + r)
  --> ⊢ (∑ x ∈ range (2 * p + 1), ∑ x_1 ∈ range (2 * q + 1), ∑ x_2 ∈ range (2 * r + 1), if i = x + x_2 ∧ j = 2 * p - x + x_1 ∧ k = 2 * q - x_1 + (2 * r - x_2) then ↑(kap p q r) * (↑(sb (2 * p) x) * ↑(sb (2 * r) x_2) * ↑(sb (2 * q) x_1)) else 0) = ↑(kap p q r * tri (2 * p) (2 * q) (2 * r) i j)
  rw [tri, mul_sum, Complex.ofReal_sum]
  --> ⊢ … = ∑ i_1 ∈ range (2 * p + 1), ↑(kap p q r * if i_1 ≤ i ∧ 2 * p ≤ j + i_1 ∧ i ≤ 2 * r + i_1 ∧ j + i_1 ≤ 2 * p + 2 * q then sb (2 * p) i_1 * sb (2 * r) (i - i_1) * sb (2 * q) (j + i_1 - 2 * p) else 0)
  under x hx
  --> x : ℕ;  hx : x ∈ range (2 * p + 1)
  --> ⊢ (∑ x_1 ∈ range (2 * q + 1), …) = ↑(kap p q r * if x ≤ i ∧ 2 * p ≤ j + x ∧ i ≤ 2 * r + x ∧ j + x ≤ 2 * p + 2 * q then sb (2 * p) x * sb (2 * r) (i - x) * sb (2 * q) (j + x - 2 * p) else 0)
  rw [mem_range] at hx
  --> hx : x < 2 * p + 1
  split_ifs with g
  --> g : x ≤ i ∧ 2 * p ≤ j + x ∧ i ≤ 2 * r + x ∧ j + x ≤ 2 * p + 2 * q
  --> ⊢ … = ↑(kap p q r * (sb (2 * p) x * sb (2 * r) (i - x) * sb (2 * q) (j + x - 2 * p)))
  · rw [sum_eq_single_of_mem (j + x - 2 * p) (mem_range.2 (by omega)) fun y _ _ => sum_eq_zero fun z _ => if_neg (by omega),
      sum_eq_single_of_mem (i - x) (mem_range.2 (by omega)) fun z _ _ => if_neg (by omega), if_pos (by omega)]
    --> ⊢ ↑(kap p q r) * (↑(sb (2 * p) x) * ↑(sb (2 * r) (i - x)) * ↑(sb (2 * q) (j + x - 2 * p))) = …
    simp
  --> g : ¬(x ≤ i ∧ 2 * p ≤ j + x ∧ i ≤ 2 * r + x ∧ j + x ≤ 2 * p + 2 * q)  ⊢ … = ↑(kap p q r * 0)
  · rw [mul_zero]
    --> ⊢ (∑ x_1 ∈ range (2 * q + 1), ∑ x_2 ∈ range (2 * r + 1), if i = x + x_2 ∧ j = 2 * p - x + x_1 ∧ k = 2 * q - x_1 + (2 * r - x_2) then ↑(kap p q r) * (↑(sb (2 * p) x) * ↑(sb (2 * r) x_2) * ↑(sb (2 * q) x_1)) else 0) = ↑0
    exact sum_eq_zero fun y hy => sum_eq_zero fun z hz => if_neg (by simp only [mem_range] at *; /-> y z : ℕ;  hy : y < 2 * q + 1;  hz : z < 2 * r + 1  ⊢ ¬(i = x + z ∧ j = 2 * p - x + y ∧ k = 2 * q - y + (2 * r - z)) -/ omega)

lemma Y_triple {a b c i j k} (hi : i ≤ 2 * a) (hj : j ≤ 2 * b) (hk : k ≤ 2 * c) :
    ∫ n, conj (Y a i n) * Y b j n * Y c k n ∂σ = if a + j + k = c + i + b then (gaunt a i b j c : ℂ) else 0 := by
  have e (n) : conj (Y a i n) * Y b j n * Y c k n =
      (-1) ^ (a + i) / (sig a i * sig b j * sig c k) * (yy a (2 * a - i) n * yy b j n * yy c k n) := by
    rw [Y_conj hi]; simp only [Y, sig_symm hi]; /-> ⊢ (-1) ^ (a + i) * ((↑(sig a i))⁻¹ * yy a (2 * a - i) n) * ((↑(sig b j))⁻¹ * yy b j n) * ((↑(sig c k))⁻¹ * yy c k n) = … -/ ring
  simp only [e, integral_const_mul, yy_triple (Nat.sub_le _ _) hj hk]
  --> ⊢ ((-1) ^ (a + i) / (↑(sig a i) * ↑(sig b j) * ↑(sig c k)) * if 2 * a - i + j + k = a + b + c then ↑(triple a b c (2 * a - i) j) else 0) = …
  by_cases h : a + j + k = c + i + b
  --> h : a + j + k = c + i + b
  · rw [if_pos h, if_pos (by omega), gaunt, if_pos (by omega), show c + i + b - (a + j) = k by omega]
    --> ⊢ … * ↑(triple a b c (2 * a - i) j) = ↑((-1) ^ (a + i) * triple a b c (2 * a - i) j / (sig a i * sig b j * sig c k))
    push_cast; /-> ⊢ … = (-1) ^ (a + i) * ↑(triple a b c (2 * a - i) j) / (↑(sig a i) * ↑(sig b j) * ↑(sig c k)) -/ ring
  --> h : ¬a + j + k = c + i + b
  · rw [if_neg h, if_neg (by omega), mul_zero]

lemma gaunt_ne {a i b j k} (h : gaunt a i b j k ≠ 0) :
    (a + b + k) % 2 = 0 ∧ k ≤ a + b ∧ a ≤ b + k ∧ b ≤ a + k ∧ a + j ≤ k + i + b ∧ i + b ≤ k + a + j := by
  simp only [gaunt, triple] at h
  --> h : (if a + j ≤ k + i + b ∧ i + b ≤ k + a + j then ((-1) ^ (a + i) * if (a + b + k) % 2 = 0 ∧ a ≤ (a + b + k) / 2 ∧ b ≤ (a + b + k) / 2 ∧ k ≤ (a + b + k) / 2 then kap ((a + b + k) / 2 - k) ((a + b + k) / 2 - a) ((a + b + k) / 2 - b) * tri (2 * ((a + b + k) / 2 - k)) (2 * ((a + b + k) / 2 - a)) (2 * ((a + b + k) / 2 - b)) (2 * a - i) j else 0) / (sig a i * sig b j * sig k (k + i + b - (a + j))) else 0) ≠ 0
  split_ifs at h
  --> h✝¹ : a + j ≤ k + i + b ∧ i + b ≤ k + a + j
  --> h✝ : (a + b + k) % 2 = 0 ∧ a ≤ (a + b + k) / 2 ∧ b ≤ (a + b + k) / 2 ∧ k ≤ (a + b + k) / 2
  --> h : (-1) ^ (a + i) * (… * …) / … ≠ 0
  · omega
  --> h✝¹ : a + j ≤ k + i + b ∧ i + b ≤ k + a + j
  --> h✝ : ¬((a + b + k) % 2 = 0 ∧ a ≤ (a + b + k) / 2 ∧ b ≤ (a + b + k) / 2 ∧ k ≤ (a + b + k) / 2)
  --> h : (-1) ^ (a + i) * 0 / (sig a i * sig b j * sig k (k + i + b - (a + j))) ≠ 0
  all_goals simp at h

@[simp] lemma Y_one (n) : Y 0 0 n = 1 := by simp [Y, yy, sig, fac]

lemma Y_orth {a b i j} (hi : i ≤ 2 * a) (hj : j ≤ 2 * b) :
    ∫ n, conj (Y a i n) * Y b j n ∂σ = if a = b ∧ i = j then 1 else 0 := by
  have := Y_triple (c := 0) (k := 0) hi hj le_rfl
  --> this : ∫ (n : ↑Sp), (starRingEnd ℂ) (Y a i n) * Y b j n * Y 0 0 n ∂σ = if a + j + 0 = 0 + i + b then ↑(gaunt a i b j 0) else 0
  simp only [Y_one, mul_one] at this
  --> this : ∫ (n : ↑Sp), (starRingEnd ℂ) (Y a i n) * Y b j n ∂σ = if a + j + 0 = 0 + i + b then ↑(gaunt a i b j 0) else 0
  rw [this]
  --> ⊢ (if a + j + 0 = 0 + i + b then ↑(gaunt a i b j 0) else 0) = if a = b ∧ i = j then 1 else 0
  by_cases h : a = b ∧ i = j
  swap
  --> h : ¬(a = b ∧ i = j)
  · rw [if_neg h, ite_eq_right_iff, Complex.ofReal_eq_zero]
    --> ⊢ a + j + 0 = 0 + i + b → gaunt a i b j 0 = 0
    intro _; by_contra g; have := gaunt_ne g; /-> a✝ : a + j + 0 = 0 + i + b;  g : ¬gaunt a i b j 0 = 0;  this : (a + b + 0) % 2 = 0 ∧ 0 ≤ a + b ∧ a ≤ b + 0 ∧ b ≤ a + 0 ∧ a + j ≤ 0 + i + b ∧ i + b ≤ 0 + a + j  ⊢ False -/ omega
  --> h : a = b ∧ i = j
  obtain ⟨rfl, rfl⟩ := h
  --> hj : i ≤ 2 * a
  --> this : ∫ (n : ↑Sp), (starRingEnd ℂ) (Y a i n) * Y a i n ∂σ = if a + i + 0 = 0 + i + a then ↑(gaunt a i a i 0) else 0
  --> ⊢ (if a + i + 0 = 0 + i + a then ↑(gaunt a i a i 0) else 0) = if a = a ∧ i = i then 1 else 0
  have t : tri (2 * a) 0 0 (2 * a - i) i = (-1) ^ (2 * a - i) * (2 * a).choose i := by
    rw [tri, sum_eq_single_of_mem (2 * a - i) (mem_range.2 (by omega)) fun x _ _ => if_neg (by omega), if_pos (by omega)]
    --> ⊢ sb (2 * a) (2 * a - i) * sb 0 (2 * a - i - (2 * a - i)) * sb 0 (i + (2 * a - i) - 2 * a) = …
    simp [sb, Nat.choose_symm hi, Nat.add_sub_cancel' hi]
  have s : ((-1) ^ (a + i) * (-1) ^ a * (-1) ^ (2 * a - i) : ℝ) = 1 := by
    rw [← pow_add, ← pow_add]; /-> ⊢ (-1) ^ (a + i + a + (2 * a - i)) = 1 -/ exact Even.neg_one_pow ⟨2 * a, by omega⟩
  rw [if_pos (by omega), if_pos ⟨rfl, rfl⟩, gaunt, if_pos (by omega), triple, if_pos (by omega),
    show (a + a + 0) / 2 = a by omega, show 0 + i + a - (a + i) = 0 by omega, ← sq, sig_sq, Complex.ofReal_eq_one]
  --> ⊢ (-1) ^ (a + i) * (kap (a - 0) (a - a) (a - a) * tri (2 * (a - 0)) (2 * (a - a)) (2 * (a - a)) (2 * a - i) i) / (4 ^ a * ↑a.factorial ^ 2 / ↑(2 * a + 1).factorial * ↑((2 * a).choose i) * sig 0 0) = 1
  have := Nat.choose_pos hi
  --> this : 0 < (2 * a).choose i
  simp [t, kap, sig, fac, neg_pow (4 : ℝ)]
  --> ⊢ (-1) ^ (a + i) * ((-1) ^ a * 4 ^ a * ↑a.factorial / ↑(2 * a + 1).factorial * ↑a.factorial * ((-1) ^ (2 * a - i) * ↑((2 * a).choose i))) / (… * ↑((2 * a).choose i)) = 1
  field_simp
  --> ⊢ (-1) ^ (a + i) * (-1) ^ a * (-1) ^ (2 * a - i) = 1
  linear_combination s

/-! ## Completeness -/

def LM (K : ℕ) : Finset (ℕ × ℕ) := (range K ×ˢ range (2 * K)).filter fun a => a.2 ≤ 2 * a.1

@[simp] lemma mem_LM {K a} : a ∈ LM K ↔ a.1 < K ∧ a.2 ≤ 2 * a.1 := by simp [LM]; /-> ⊢ a.2 ≤ 2 * a.1 → a.1 < K → a.2 < 2 * K -/ omega

lemma sum_LM {M : Type*} [AddCommMonoid M] (K) (f : ℕ × ℕ → M) :
    ∑ a ∈ LM K, f a = ∑ l ∈ range K, ∑ j ∈ range (2 * l + 1), f (l, j) :=
  sum_finset_product _ _ _ (by simp [Nat.lt_succ_iff])

def Harm : Submodule ℂ (Sp → ℂ) := Submodule.span ℂ {f | ∃ l j, j ≤ 2 * l ∧ f = Y l j}

lemma yy_harm (l j) : yy l j ∈ Harm := by
  by_cases h : j ≤ 2 * l
  --> h : j ≤ 2 * l
  · exact (Harm.smul_mem_iff (inv_ne_zero (Complex.ofReal_ne_zero.2 (sig_pos h).ne'))).1 (Submodule.subset_span ⟨l, j, h, rfl⟩)
  --> h : ¬j ≤ 2 * l
  · simp [yy_zero (not_le.1 h)]

open Polynomial in
lemma cv_harm (i l j) : (fun n => cv n i) * yy l j ∈ Harm := by
  let G (P : (Sp → ℂ)[X]) := ∀ j, P.coeff j ∈ Harm
  have add {P Q} (a : G P) (b : G Q) : G (P + Q) := fun j => by simpa using add_mem (a j) (b j)
  have sub {P Q} (a : G P) (b : G Q) : G (P - Q) := fun j => by simpa using sub_mem (a j) (b j)
  have mulX {P} (a : G P) : G (X * P) := fun j => by cases j <;> simp [a _]
  have nat {P} (k : ℕ) (a : G P) : G (k • P) := fun j => by rw [coeff_smul]; /-> P : (↑Sp → ℂ)[X];  k : ℕ;  a : G P  ⊢ k • P.coeff j ∈ Harm -/ exact nsmul_mem (a j) k
  have der {P} (a : G P) : G (derivative P) := fun j => by
    --> P : (↑Sp → ℂ)[X];  a : G P  ⊢ (derivative P).coeff j ∈ Harm
    rw [coeff_derivative, mul_comm]; /-> ⊢ (↑j + 1) * P.coeff (j + 1) ∈ Harm -/ simpa using nsmul_mem (a (j + 1)) (j + 1)
  have can {P Q} (k : ℕ) (a : G P) (e : P = (k + 1) • Q) : G Q := fun j => by
    --> P Q : (↑Sp → ℂ)[X];  k : ℕ;  a : G P;  e : P = (k + 1) • Q  ⊢ Q.coeff j ∈ Harm
    have := a j
    --> this : P.coeff j ∈ Harm
    rwa [e, coeff_smul, ← Nat.cast_smul_eq_nsmul ℂ, Harm.smul_mem_iff (by norm_cast)] at this
  have d1 : derivative gen = 2 * C ch - 2 * C cw * X := by simp [gen, map_ofNat]; /-> ⊢ C cw * ((1 + 1) * X) = 2 * C cw * X -/ ring
  have one : C ch ^ 2 + C cu * C cw = (1 : (Sp → ℂ)[X]) := by
    rw [← C_pow, ← C_mul, ← C_add, ← C_1]; congr 1; ext n
    --> n : ↑Sp  ⊢ (ch ^ 2 + cu * cw) n = 1 n
    simp [cu, cw, ch]; /-> ⊢ cv n 2 ^ 2 + (cv n 0 + Complex.I * cv n 1) * (cv n 0 - Complex.I * cv n 1) = 1 -/ linear_combination cv_sq n - cv n 1 ^ 2 * Complex.I_sq
  have g1 : G (gen ^ l * (2 * C ch - 2 * C cw * X)) := can l (der (yy_harm (l + 1))) (by
    --> ⊢ derivative (gen ^ (l + 1)) = (l + 1) • (gen ^ l * (2 * C ch - 2 * C cw * X))
    rw [derivative_pow, d1]; simp; /-> ⊢ (↑l + 1) * gen ^ l * (2 * C ch - 2 * C cw * X) = (↑l + 1) * (gen ^ l * (2 * C ch - 2 * C cw * X)) -/ ring)
  have g2 : G (C cw * gen ^ l) := can (4 * l + 1) (sub (nat (4 * l) (yy_harm (l - 1))) (der g1)) (by
    --> ⊢ (4 * l) • gen ^ (l - 1) - derivative (gen ^ l * (2 * C ch - 2 * C cw * X)) = (4 * l + 1 + 1) • (C cw * gen ^ l)
    rw [derivative_mul, derivative_pow, d1]
    --> ⊢ (4 * l) • gen ^ (l - 1) - (C ↑l * gen ^ (l - 1) * (2 * C ch - 2 * C cw * X) * (2 * C ch - 2 * C cw * X) + gen ^ l * derivative (2 * C ch - 2 * C cw * X)) = (4 * l + 1 + 1) • (C cw * gen ^ l)
    obtain _ | l := l
    --> g1 : G (gen ^ 0 * (2 * C ch - 2 * C cw * X))
    --> ⊢ (4 * 0) • gen ^ (0 - 1) - (C ↑0 * gen ^ (0 - 1) * (2 * C ch - 2 * C cw * X) * (2 * C ch - 2 * C cw * X) + gen ^ 0 * …) = (4 * 0 + 1 + 1) • (C cw * gen ^ 0)
    · simp [map_ofNat]
    --> g1 : G (gen ^ (l + 1) * (2 * C ch - 2 * C cw * X))
    --> ⊢ (4 * (l + 1)) • gen ^ (l + 1 - 1) - (C ↑(l + 1) * gen ^ (l + 1 - 1) * (2 * C ch - 2 * C cw * X) * (2 * C ch - 2 * C cw * X) + gen ^ (l + 1) * …) = (4 * (l + 1) + 1 + 1) • (C cw * gen ^ (l + 1))
    have e : gen = C cu + 2 * C ch * X - C cw * X ^ 2 := rfl
    simp [map_ofNat]
    --> ⊢ 4 * (↑l + 1) * gen ^ l - ((↑l + 1) * gen ^ l * (2 * C ch - 2 * C cw * X) * (2 * C ch - 2 * C cw * X) + gen ^ (l + 1) * -(2 * C cw)) = (4 * (↑l + 1) + 1 + 1) * (C cw * gen ^ (l + 1))
    linear_combination (-4 * ((l : (Sp → ℂ)[X]) + 1) * gen ^ l) * (one + C cw * e))
  have g3 : G (C ch * gen ^ l) := can 1 (add g1 (nat 2 (mulX g2))) (by simp; /-> ⊢ gen ^ l * (2 * C ch - 2 * C cw * X) + 2 * (X * (C cw * gen ^ l)) = 2 * (C ch * gen ^ l) -/ ring)
  have g4 : G (C cu * gen ^ l) := can 0 (add (sub (yy_harm (l + 1)) (nat 2 (mulX g3))) (mulX (mulX g2))) (by
    --> ⊢ gen ^ (l + 1) - 2 • (X * (C ch * gen ^ l)) + X * (X * (C cw * gen ^ l)) = (0 + 1) • (C cu * gen ^ l)
    rw [pow_succ]; generalize gen ^ l = P; simp [gen]; /-> P : (↑Sp → ℂ)[X]  ⊢ P * (C cu + 2 * C ch * X - C cw * X ^ 2) - 2 * (X * (C ch * P)) + X * (X * (C cw * P)) = C cu * P -/ ring)
  simp only [G, coeff_C_mul] at g2 g3 g4
  --> g2 : ∀ (j : ℕ), cw * (gen ^ l).coeff j ∈ Harm;  g3 : ∀ (j : ℕ), ch * (gen ^ l).coeff j ∈ Harm
  --> g4 : ∀ (j : ℕ), cu * (gen ^ l).coeff j ∈ Harm
  fin_cases i
  --> ⊢ (fun n => cv n ((fun i => i) ⟨0, ⋯⟩)) * yy l j ∈ Harm
  · convert Harm.smul_mem (1 / 2) (add_mem (g4 j) (g2 j)) using 1
    --> ⊢ (fun n => cv n ((fun i => i) ⟨0, ⋯⟩)) * yy l j = (1 / 2) • (cu * (gen ^ l).coeff j + cw * (gen ^ l).coeff j)
    ext n; simp [cu, cw, yy]; /-> n : ↑Sp  ⊢ cv n 0 * (gen ^ l).coeff j n = 2⁻¹ * ((cv n 0 + Complex.I * cv n 1) * (gen ^ l).coeff j n + (cv n 0 - Complex.I * cv n 1) * (gen ^ l).coeff j n) -/ ring
  --> ⊢ (fun n => cv n ((fun i => i) ⟨1, ⋯⟩)) * yy l j ∈ Harm
  · convert Harm.smul_mem (-Complex.I / 2) (sub_mem (g4 j) (g2 j)) using 1
    --> ⊢ … = (-Complex.I / 2) • (cu * (gen ^ l).coeff j - cw * (gen ^ l).coeff j)
    ext n; simp [cu, cw, yy]; /-> n : ↑Sp  ⊢ cv n 1 * (gen ^ l).coeff j n = -Complex.I / 2 * ((cv n 0 + Complex.I * cv n 1) * (gen ^ l).coeff j n - (cv n 0 - Complex.I * cv n 1) * (gen ^ l).coeff j n) -/ linear_combination cv n 1 * (gen ^ l).coeff j n * Complex.I_sq
  --> ⊢ (fun n => cv n ((fun i => i) ⟨2, ⋯⟩)) * yy l j ∈ Harm
  · exact g3 j

lemma harm_mul {f g} (a : f ∈ Harm) (b : g ∈ Harm) : f * g ∈ Harm := by
  have c (i) : Harm ≤ Harm.comap (LinearMap.mulLeft ℂ fun n => cv n i) := Submodule.span_le.2 <| by
    --> i : Fin 3
    --> ⊢ {f | ∃ l, ∃ j ≤ 2 * l, f = Y l j} ⊆ ↑(Submodule.comap (LinearMap.mulLeft ℂ fun n => cv n i) Harm)
    rintro _ ⟨l, j, -, rfl⟩
    --> l j : ℕ  ⊢ Y l j ∈ ↑(Submodule.comap (LinearMap.mulLeft ℂ fun n => cv n i) Harm)
    exact Submodule.smul_mem (Harm.comap _) _ (cv_harm i l j)
  have : Harm ≤ Harm.comap (LinearMap.mulRight ℂ g) := Submodule.span_le.2 <| by
    --> ⊢ {f | ∃ l, ∃ j ≤ 2 * l, f = Y l j} ⊆ ↑(Submodule.comap (LinearMap.mulRight ℂ g) Harm)
    rintro _ ⟨l, j, -, rfl⟩
    --> l j : ℕ  ⊢ Y l j ∈ ↑(Submodule.comap (LinearMap.mulRight ℂ g) Harm)
    refine Y_mem _ l (fun t => ?_) j
    --> t : ℂ  ⊢ (fun n => dot (null t) (cv n) ^ l) ∈ Submodule.comap (LinearMap.mulRight ℂ g) Harm
    induction l with
    --> ⊢ (fun n => dot (null t) (cv n) ^ 0) ∈ Submodule.comap (LinearMap.mulRight ℂ g) Harm
    | zero => simpa [← Pi.one_def] using b
    | succ l ih =>
      --> ih : (fun n => dot (null t) (cv n) ^ l) ∈ Submodule.comap (LinearMap.mulRight ℂ g) Harm
      --> ⊢ (fun n => dot (null t) (cv n) ^ (l + 1)) ∈ Submodule.comap (LinearMap.mulRight ℂ g) Harm
      simp only [Submodule.mem_comap] at ih ⊢
      --> ih : ((LinearMap.mulRight ℂ g) fun n => dot (null t) (cv n) ^ l) ∈ Harm
      --> ⊢ ((LinearMap.mulRight ℂ g) fun n => dot (null t) (cv n) ^ (l + 1)) ∈ Harm
      convert Harm.sum_mem (t := univ) fun i _ => Harm.smul_mem (null t i) (c i ih) using 1
      --> ⊢ … = ∑ i, null t i • (LinearMap.mulLeft ℂ fun n => cv n i) ((LinearMap.mulRight ℂ g) fun n => dot (null t) (cv n) ^ l)
      ext n; simp [pow_succ, Fin.sum_univ_three]
      --> n : ↑Sp
      --> ⊢ dot (null t) (cv n) ^ l * dot (null t) (cv n) * g n = null t 0 * (cv n 0 * (dot (null t) (cv n) ^ l * g n)) + null t 1 * (cv n 1 * (dot (null t) (cv n) ^ l * g n)) + null t 2 * (cv n 2 * (dot (null t) (cv n) ^ l * g n))
      generalize dot (null t) (cv n) ^ l = p
      --> p : ℂ
      --> ⊢ p * dot (null t) (cv n) * g n = null t 0 * (cv n 0 * (p * g n)) + null t 1 * (cv n 1 * (p * g n)) + null t 2 * (cv n 2 * (p * g n))
      rw [dot]; /-> ⊢ p * (null t 0 * cv n 0 + null t 1 * cv n 1 + null t 2 * cv n 2) * g n = … -/ ring
  exact this a

lemma harm_one : 1 ∈ Harm := by simpa [yy] using yy_harm 0 0

lemma Y_harm (l j) : Y l j ∈ Harm := Harm.smul_mem _ (yy_harm l j)

def yc (f : Sp → ℂ) (a : ℕ × ℕ) : ℂ := ∫ n, conj (Y a.1 a.2 n) * f n ∂σ

lemma harm_expand {f} (h : f ∈ Harm) : Continuous f ∧ ∀ᶠ K in Filter.atTop, ∀ n, ∑ a ∈ LM K, yc f a * Y a.1 a.2 n = f n := by
  induction h using Submodule.span_induction with
  | mem f h =>
    --> h : f ∈ {f | ∃ l, ∃ j ≤ 2 * l, f = Y l j}
    obtain ⟨l, j, h, rfl⟩ := h
    --> l j : ℕ;  h : j ≤ 2 * l
    --> ⊢ Continuous (Y l j) ∧ ∀ᶠ (K : ℕ) in Filter.atTop, ∀ (n : ↑Sp), ∑ a ∈ LM K, yc (Y l j) a * Y a.1 a.2 n = Y l j n
    refine ⟨by fun_prop, (Filter.eventually_gt_atTop l).mono fun K hK n => ?_⟩
    --> K : ℕ;  hK : l < K;  n : ↑Sp
    rw [sum_eq_single_of_mem (l, j) (by simp [*])]
    --> ⊢ yc (Y l j) (l, j) * Y (l, j).1 (l, j).2 n = Y l j n
    · simp [yc, Y_orth h h]
    --> ⊢ ∀ b ∈ LM K, b ≠ (l, j) → yc (Y l j) b * Y b.1 b.2 n = 0
    · intro a ha ne; /-> a : ℕ × ℕ;  ha : a ∈ LM K;  ne : a ≠ (l, j)  ⊢ yc (Y l j) a * Y a.1 a.2 n = 0 -/ rw [yc, Y_orth (mem_LM.1 ha).2 h, if_neg (by simpa [Prod.ext_iff] using ne), zero_mul]
  --> ⊢ Continuous 0 ∧ ∀ᶠ (K : ℕ) in Filter.atTop, ∀ (n : ↑Sp), ∑ a ∈ LM K, yc 0 a * Y a.1 a.2 n = 0 n
  | zero => exact ⟨continuous_const, by simp [yc]⟩
  | add f g _ _ a b =>
    --> g : ↑Sp → ℂ;  hx✝ : f ∈ Submodule.span ℂ {f | ∃ l, ∃ j ≤ 2 * l, f = Y l j}
    --> hy✝ : g ∈ Submodule.span ℂ {f | ∃ l, ∃ j ≤ 2 * l, f = Y l j}
    --> a : Continuous f ∧ ∀ᶠ (K : ℕ) in Filter.atTop, ∀ (n : ↑Sp), ∑ a ∈ LM K, yc f a * Y a.1 a.2 n = f n
    --> b : Continuous g ∧ ∀ᶠ (K : ℕ) in Filter.atTop, ∀ (n : ↑Sp), ∑ a ∈ LM K, yc g a * Y a.1 a.2 n = g n
    --> ⊢ Continuous (f + g) ∧ ∀ᶠ (K : ℕ) in Filter.atTop, ∀ (n : ↑Sp), ∑ a ∈ LM K, yc (f + g) a * Y a.1 a.2 n = (f + g) n
    have := a.1; have := b.1
    --> this✝ : Continuous f;  this : Continuous g
    refine ⟨a.1.add b.1, (a.2.and b.2).mono fun K h n => ?_⟩
    --> K : ℕ
    --> h : (∀ (n : ↑Sp), ∑ a ∈ LM K, yc f a * Y a.1 a.2 n = f n) ∧ ∀ (n : ↑Sp), ∑ a ∈ LM K, yc g a * Y a.1 a.2 n = g n
    --> n : ↑Sp
    rw [Pi.add_apply, ← h.1, ← h.2]; simp only [yc, Pi.add_apply, mul_add]; ilin
    --> ⊢ ∑ x ∈ LM K, (∫ (x_1 : ↑Sp), (starRingEnd ℂ) (Y x.1 x.2 x_1) * f x_1 ∂σ + ∫ (x_1 : ↑Sp), (starRingEnd ℂ) (Y x.1 x.2 x_1) * g x_1 ∂σ) * Y x.1 x.2 n = ∑ a ∈ LM K, (∫ (n : ↑Sp), (starRingEnd ℂ) (Y a.1 a.2 n) * f n ∂σ) * Y a.1 a.2 n + ∑ a ∈ LM K, (∫ (n : ↑Sp), (starRingEnd ℂ) (Y a.1 a.2 n) * g n ∂σ) * Y a.1 a.2 n
    simp only [add_mul, sum_add_distrib]
  | smul c f _ a =>
    --> c : ℂ;  hx✝ : f ∈ Submodule.span ℂ {f | ∃ l, ∃ j ≤ 2 * l, f = Y l j}
    --> a : Continuous f ∧ ∀ᶠ (K : ℕ) in Filter.atTop, ∀ (n : ↑Sp), ∑ a ∈ LM K, yc f a * Y a.1 a.2 n = f n
    --> ⊢ Continuous (c • f) ∧ ∀ᶠ (K : ℕ) in Filter.atTop, ∀ (n : ↑Sp), ∑ a ∈ LM K, yc (c • f) a * Y a.1 a.2 n = (c • f) n
    refine ⟨a.1.const_smul c, a.2.mono fun K h n => ?_⟩
    --> K : ℕ;  h : ∀ (n : ↑Sp), ∑ a ∈ LM K, yc f a * Y a.1 a.2 n = f n;  n : ↑Sp
    rw [Pi.smul_apply, ← h]; /-> ⊢ ∑ a ∈ LM K, yc (c • f) a * Y a.1 a.2 n = c • ∑ a ∈ LM K, yc f a * Y a.1 a.2 n -/ simp [yc, mul_left_comm _ c, integral_const_mul, mul_sum, mul_assoc]

lemma harm_dense {f : Sp → ℝ} (c : Continuous f) {δ : ℝ} (h : 0 < δ) :
    ∃ g : Sp → ℝ, (fun n => (g n : ℂ)) ∈ Harm ∧ ∀ n, (f n - g n) ^ 2 ≤ δ := by
  let A : Subalgebra ℝ C(Sp, ℝ) :=
    { carrier := {g | (fun n => (g n : ℂ)) ∈ Harm}
      mul_mem' := fun a b => by simpa [Pi.mul_def] using harm_mul a b
      add_mem' := fun a b => by simpa [Pi.add_def] using Harm.add_mem a b
      algebraMap_mem' := fun r => by simpa [Pi.smul_def] using Harm.smul_mem (r : ℂ) harm_one }
  obtain ⟨g, hg⟩ := ContinuousMap.exists_mem_subalgebra_near_continuous_of_separatesPoints A (fun x y ne => by
    --> x y : ↑Sp;  ne : x ≠ y  ⊢ ∃ f ∈ (fun f => ⇑f) '' ↑A, f x ≠ f y
    obtain ⟨i, hi⟩ : ∃ i, x.1 i ≠ y.1 i := by contrapose! ne; ext i; /-> ne : ∀ (i : Fin 3), (↑x).ofLp i = (↑y).ofLp i;  i : Fin 3  ⊢ (↑x).ofLp i = (↑y).ofLp i -/ exact ne i
    refine ⟨_, ⟨⟨fun n : Sp => n.1 i, by fun_prop⟩, ?_, rfl⟩, hi⟩
    --> ⊢ { toFun := fun n => (↑n).ofLp i, continuous_toFun := ⋯ } ∈ ↑A
    show (fun n => cv n i) ∈ Harm
    simpa [yy] using cv_harm i 0 0) f c √δ (by positivity)
  --> g : ↥A;  hg : ∀ (x : ↑Sp), ‖↑g x - f x‖ < √δ
  exact ⟨g.1, g.2, fun n => (Real.sq_le h.le).2 (abs_le.1 (by rw [abs_sub_comm]; /-> n : ↑Sp  ⊢ |↑g n - f n| ≤ √δ -/ exact (hg n).le))⟩

lemma yc_sum (K) (d : ℕ × ℕ → ℂ) {b} (hb : b ∈ LM K) : yc (fun n => ∑ a ∈ LM K, d a * Y a.1 a.2 n) b = d b := by
  simp only [yc, mul_sum, mul_left_comm _ (d _)]; ilin
  --> ⊢ ∑ x ∈ LM K, d x * ∫ (a : ↑Sp), (starRingEnd ℂ) (Y b.1 b.2 a) * Y x.1 x.2 a ∂σ = d b
  rw [sum_eq_single_of_mem b hb]
  --> ⊢ d b * ∫ (a : ↑Sp), (starRingEnd ℂ) (Y b.1 b.2 a) * Y b.1 b.2 a ∂σ = d b
  · simp [Y_orth (mem_LM.1 hb).2 (mem_LM.1 hb).2]
  --> ⊢ ∀ b_1 ∈ LM K, b_1 ≠ b → d b_1 * ∫ (a : ↑Sp), (starRingEnd ℂ) (Y b.1 b.2 a) * Y b_1.1 b_1.2 a ∂σ = 0
  · intro a ha ne
    --> a : ℕ × ℕ;  ha : a ∈ LM K;  ne : a ≠ b
    --> ⊢ d a * ∫ (a_1 : ↑Sp), (starRingEnd ℂ) (Y b.1 b.2 a_1) * Y a.1 a.2 a_1 ∂σ = 0
    rw [Y_orth (mem_LM.1 hb).2 (mem_LM.1 ha).2, if_neg (by simpa [Prod.ext_iff] using ne.symm), mul_zero]

lemma pair_sum (K) (d : ℕ × ℕ → ℂ) {f : Sp → ℂ} (c : Continuous f) :
    ∫ n, conj (∑ a ∈ LM K, d a * Y a.1 a.2 n) * f n ∂σ = ∑ a ∈ LM K, conj (d a) * yc f a := by
  simp only [map_sum, map_mul, sum_mul, mul_assoc, yc]; /-> ⊢ ∫ (n : ↑Sp), ∑ x ∈ LM K, (starRingEnd ℂ) (d x) * ((starRingEnd ℂ) (Y x.1 x.2 n) * f n) ∂σ = ∑ a ∈ LM K, (starRingEnd ℂ) (d a) * ∫ (n : ↑Sp), (starRingEnd ℂ) (Y a.1 a.2 n) * f n ∂σ -/ ilin

lemma dist_sum (K) (d : ℕ × ℕ → ℂ) {f : Sp → ℂ} (c : Continuous f) :
    ∫ n, ns (f n - ∑ a ∈ LM K, d a * Y a.1 a.2 n) ∂σ =
      ∫ n, ns (f n) ∂σ - ∑ a ∈ LM K, ns (yc f a) + ∑ a ∈ LM K, ns (yc f a - d a) := by
  simp only [ns_sub, ns_eq (Finset.sum _ _), ns_eq (d _)]; ilin
  --> ⊢ ∫ (x : ↑Sp), ns (f x) ∂σ - 2 * (∫ (x : ↑Sp), (starRingEnd ℂ) (∑ a ∈ LM K, d a * Y a.1 a.2 x) * f x ∂σ).re + (∫ (x : ↑Sp), (starRingEnd ℂ) (∑ a ∈ LM K, d a * Y a.1 a.2 x) * ∑ a ∈ LM K, d a * Y a.1 a.2 x ∂σ).re = ∫ (x : ↑Sp), ns (f x) ∂σ - ∑ a ∈ LM K, ns (yc f a) + ∑ x ∈ LM K, (ns (yc f x) - 2 * ((starRingEnd ℂ) (d x) * yc f x).re + ((starRingEnd ℂ) (d x) * d x).re)
  rw [pair_sum K d c, pair_sum K d (by fun_prop), sum_congr rfl fun a ha => congrArg (conj (d a) * ·) (yc_sum K d ha)]
  --> ⊢ ∫ (x : ↑Sp), ns (f x) ∂σ - 2 * (∑ a ∈ LM K, (starRingEnd ℂ) (d a) * yc f a).re + (∑ a ∈ LM K, (starRingEnd ℂ) (d a) * d a).re = …
  simp only [sum_add_distrib, sum_sub_distrib, Complex.re_sum, ← mul_sum]; /-> ⊢ ∫ (x : ↑Sp), ns (f x) ∂σ - 2 * ∑ i ∈ LM K, ((starRingEnd ℂ) (d i) * yc f i).re + ∑ i ∈ LM K, ((starRingEnd ℂ) (d i) * d i).re = … + (∑ a ∈ LM K, ns (yc f a) - 2 * ∑ i ∈ LM K, ((starRingEnd ℂ) (d i) * yc f i).re + ∑ i ∈ LM K, ((starRingEnd ℂ) (d i) * d i).re) -/ ring

lemma Y_bessel (K) {f : Sp → ℂ} (c : Continuous f) : ∑ a ∈ LM K, ns (yc f a) ≤ ∫ n, ns (f n) ∂σ := by
  have := (integral_nonneg fun _ => ns_nonneg _).trans_eq (dist_sum K (yc f) c)
  --> this : 0 ≤ ∫ (n : ↑Sp), ns (f n) ∂σ - ∑ a ∈ LM K, ns (yc f a) + ∑ a ∈ LM K, ns (yc f a - yc f a)
  simpa using this

lemma Y_parseval {f : Sp → ℂ} (c : Continuous f) :
    Filter.Tendsto (fun K => ∑ a ∈ LM K, ns (yc f a)) Filter.atTop (nhds (∫ n, ns (f n) ∂σ)) := by
  refine Metric.tendsto_nhds.2 fun δ h => ?_
  --> δ : ℝ;  h : δ > 0
  --> ⊢ ∀ᶠ (x : ℕ) in Filter.atTop, dist (∑ a ∈ LM x, ns (yc f a)) (∫ (n : ↑Sp), ns (f n) ∂σ) < δ
  obtain ⟨u, hu, a⟩ := harm_dense (f := fun n => (f n).re) (by fun_prop) (by positivity : 0 < δ / 3)
  --> u : ↑Sp → ℝ;  hu : (fun n => ↑(u n)) ∈ Harm;  a : ∀ (n : ↑Sp), ((f n).re - u n) ^ 2 ≤ δ / 3
  obtain ⟨v, hv, b⟩ := harm_dense (f := fun n => (f n).im) (by fun_prop) (by positivity : 0 < δ / 3)
  --> v : ↑Sp → ℝ;  hv : (fun n => ↑(v n)) ∈ Harm;  b : ∀ (n : ↑Sp), ((f n).im - v n) ^ 2 ≤ δ / 3
  obtain ⟨p, hp, near⟩ : ∃ p ∈ Harm, ∀ n, ns (f n - p n) ≤ δ / 3 + δ / 3 :=
    ⟨_, add_mem hu (Harm.smul_mem Complex.I hv), fun n => by simpa [ns] using add_le_add (a n) (b n)⟩
  have ⟨cp, ev⟩ := harm_expand hp
  --> cp : Continuous p
  --> ev : ∀ᶠ (K : ℕ) in Filter.atTop, ∀ (n : ↑Sp), ∑ a ∈ LM K, yc p a * Y a.1 a.2 n = p n
  refine ev.mono fun K e => ?_
  --> K : ℕ;  e : ∀ (n : ↑Sp), ∑ a ∈ LM K, yc p a * Y a.1 a.2 n = p n
  --> ⊢ dist (∑ a ∈ LM K, ns (yc f a)) (∫ (n : ↑Sp), ns (f n) ∂σ) < δ
  have d := dist_sum K (yc p) c
  --> d : ∫ (n : ↑Sp), ns (f n - ∑ a ∈ LM K, yc p a * Y a.1 a.2 n) ∂σ = ∫ (n : ↑Sp), ns (f n) ∂σ - ∑ a ∈ LM K, ns (yc f a) + ∑ a ∈ LM K, ns (yc f a - yc p a)
  simp only [e] at d
  --> d : ∫ (n : ↑Sp), ns (f n - p n) ∂σ = …
  have := cint_mono (μ := σ) (by fun_prop) continuous_const near
  --> this : ∫ (x : ↑Sp), ns (f x - p x) ∂σ ≤ ∫ (x : ↑Sp), δ / 3 + δ / 3 ∂σ
  simp only [integral_const, probReal_univ, one_smul] at this
  --> this : ∫ (x : ↑Sp), ns (f x - p x) ∂σ ≤ δ / 3 + δ / 3
  rw [Real.dist_eq, abs_lt]
  --> ⊢ -δ < ∑ a ∈ LM K, ns (yc f a) - ∫ (n : ↑Sp), ns (f n) ∂σ ∧ ∑ a ∈ LM K, ns (yc f a) - ∫ (n : ↑Sp), ns (f n) ∂σ < δ
  constructor <;> linarith [Y_bessel K c, sum_nonneg (s := LM K) fun a _ => ns_nonneg (yc f a - yc p a)]

/-! ## The angular kinetic energy -/

def tang (n : Sp) (a b : C3) : ℂ := ∑ i, cross (cv n) a i * cross (cv n) b i

lemma tang_eq (n a b) : tang n a b = dot a b - dot a (cv n) * dot (cv n) b := by
  simp [tang, cross, dot, Fin.sum_univ_three]
  --> ⊢ (cv n 1 * a 2 - cv n 2 * a 1) * (cv n 1 * b 2 - cv n 2 * b 1) + (cv n 2 * a 0 - cv n 0 * a 2) * (cv n 2 * b 0 - cv n 0 * b 2) + (cv n 0 * a 1 - cv n 1 * a 0) * (cv n 0 * b 1 - cv n 1 * b 0) = a 0 * b 0 + a 1 * b 1 + a 2 * b 2 - (a 0 * cv n 0 + a 1 * cv n 1 + a 2 * cv n 2) * (cv n 0 * b 0 + cv n 1 * b 1 + cv n 2 * b 2)
  linear_combination (a 0 * b 0 + a 1 * b 1 + a 2 * b 2) * cv_sq n

/-- Pairs of a function and minus its Laplacian. -/
def Lap : Submodule ℂ ((Sp → ℂ) × (Sp → ℂ)) where
  carrier := {p | Continuous p.2 ∧ ∃ g, Grad p.1 g ∧ ∀ f k, Grad f k → ∫ n, tang n (g n) (k n) ∂σ = ∫ n, p.2 n * f n ∂σ}
  zero_mem' := ⟨continuous_const, _, Grad.const 0, by simp [tang, cross]⟩
  add_mem' := by
    rintro ⟨p, P⟩ ⟨q, Q⟩ ⟨c, g, G, e⟩ ⟨c', g', G', e'⟩
    --> p P q Q : ↑Sp → ℂ;  c : Continuous (p, P).2;  g : ↑Sp → C3;  G : Grad (p, P).1 g
    --> e : ∀ (f : ↑Sp → ℂ) (k : ↑Sp → C3), Grad f k → ∫ (n : ↑Sp), tang n (g n) (k n) ∂σ = ∫ (n : ↑Sp), (p, P).2 n * f n ∂σ
    --> c' : Continuous (q, Q).2;  g' : ↑Sp → C3;  G' : Grad (q, Q).1 g'
    --> e' : ∀ (f : ↑Sp → ℂ) (k : ↑Sp → C3), Grad f k → ∫ (n : ↑Sp), tang n (g' n) (k n) ∂σ = ∫ (n : ↑Sp), (q, Q).2 n * f n ∂σ
    --> ⊢ (p, P) + (q, Q) ∈ {p | Continuous p.2 ∧ ∃ g, Grad p.1 g ∧ ∀ (f : ↑Sp → ℂ) (k : ↑Sp → C3), Grad f k → ∫ (n : ↑Sp), tang n (g n) (k n) ∂σ = ∫ (n : ↑Sp), p.2 n * f n ∂σ}
    refine ⟨c.add c', _, G.add G', fun f k K => ?_⟩
    --> f : ↑Sp → ℂ;  k : ↑Sp → C3;  K : Grad f k
    --> ⊢ ∫ (n : ↑Sp), tang n (g n + g' n) (k n) ∂σ = ∫ (n : ↑Sp), ((p, P) + (q, Q)).2 n * f n ∂σ
    have := G.2; have := G'.2; have := K.1; have := K.2
    --> this✝² : Continuous g;  this✝¹ : Continuous g';  this✝ : Continuous f;  this : Continuous k
    dsimp only at c c' e e'
    --> c : Continuous P
    --> e : ∀ (f : ↑Sp → ℂ) (k : ↑Sp → C3), Grad f k → ∫ (n : ↑Sp), tang n (g n) (k n) ∂σ = ∫ (n : ↑Sp), P n * f n ∂σ
    --> c' : Continuous Q
    --> e' : ∀ (f : ↑Sp → ℂ) (k : ↑Sp → C3), Grad f k → ∫ (n : ↑Sp), tang n (g' n) (k n) ∂σ = ∫ (n : ↑Sp), Q n * f n ∂σ
    have r (n) : tang n (g n + g' n) (k n) = tang n (g n) (k n) + tang n (g' n) (k n) := by simp [tang_eq, dot]; ring
    simp only [r, Prod.snd_add, Pi.add_apply, add_mul]
    --> ⊢ ∫ (n : ↑Sp), tang n (g n) (k n) + tang n (g' n) (k n) ∂σ = ∫ (n : ↑Sp), P n * f n + Q n * f n ∂σ
    rw [cint_add (by unfold tang; fun_prop) (by unfold tang; fun_prop), e f k K, e' f k K]; /-> ⊢ ∫ (n : ↑Sp), P n * f n ∂σ + ∫ (n : ↑Sp), Q n * f n ∂σ = ∫ (n : ↑Sp), P n * f n + Q n * f n ∂σ -/ ilin
  smul_mem' := by
    --> ⊢ ∀ (c : ℂ) {x : (↑Sp → ℂ) × (↑Sp → ℂ)}, x ∈ {p | Continuous p.2 ∧ ∃ g, Grad p.1 g ∧ ∀ (f : ↑Sp → ℂ) (k : ↑Sp → C3), Grad f k → ∫ (n : ↑Sp), tang n (g n) (k n) ∂σ = ∫ (n : ↑Sp), p.2 n * f n ∂σ} → c • x ∈ {p | Continuous p.2 ∧ ∃ g, Grad p.1 g ∧ ∀ (f : ↑Sp → ℂ) (k : ↑Sp → C3), Grad f k → ∫ (n : ↑Sp), tang n (g n) (k n) ∂σ = ∫ (n : ↑Sp), p.2 n * f n ∂σ}
    rintro x p ⟨c, g, G, e⟩
    --> x : ℂ;  p : (↑Sp → ℂ) × (↑Sp → ℂ);  c : Continuous p.2;  g : ↑Sp → C3;  G : Grad p.1 g
    --> e : ∀ (f : ↑Sp → ℂ) (k : ↑Sp → C3), Grad f k → ∫ (n : ↑Sp), tang n (g n) (k n) ∂σ = ∫ (n : ↑Sp), p.2 n * f n ∂σ
    --> ⊢ x • p ∈ {p | Continuous p.2 ∧ ∃ g, Grad p.1 g ∧ ∀ (f : ↑Sp → ℂ) (k : ↑Sp → C3), Grad f k → ∫ (n : ↑Sp), tang n (g n) (k n) ∂σ = ∫ (n : ↑Sp), p.2 n * f n ∂σ}
    refine ⟨c.const_smul x, _, G.smul x, fun f k K => ?_⟩
    --> f : ↑Sp → ℂ;  k : ↑Sp → C3;  K : Grad f k
    --> ⊢ ∫ (n : ↑Sp), tang n (x • g n) (k n) ∂σ = ∫ (n : ↑Sp), (x • p).2 n * f n ∂σ
    have r (n) : tang n (x • g n) (k n) = x * tang n (g n) (k n) := by simp [tang_eq, dot]; /-> ⊢ x * g n 0 * k n 0 + x * g n 1 * k n 1 + x * g n 2 * k n 2 - (x * g n 0 * cv n 0 + x * g n 1 * cv n 1 + x * g n 2 * cv n 2) * (cv n 0 * k n 0 + cv n 1 * k n 1 + cv n 2 * k n 2) = x * (g n 0 * k n 0 + g n 1 * k n 1 + g n 2 * k n 2 - (g n 0 * cv n 0 + g n 1 * cv n 1 + g n 2 * cv n 2) * (cv n 0 * k n 0 + cv n 1 * k n 1 + cv n 2 * k n 2)) -/ ring
    simp [r, mul_assoc, integral_const_mul, e f k K]

lemma Y_lap (l j) : (Y l j, (l * (l + 1) : ℂ) • Y l j) ∈ Lap := by
  refine Y_mem (Lap.comap (LinearMap.id.prod ((l * (l + 1) : ℂ) • LinearMap.id))) l (fun t => ?_) j
  --> t : ℂ
  --> ⊢ (fun n => dot (null t) (cv n) ^ l) ∈ Submodule.comap (LinearMap.id.prod ((↑l * (↑l + 1)) • LinearMap.id)) Lap
  show ((fun n => dot (null t) (cv n) ^ l), fun n => (l * (l + 1) : ℂ) * dot (null t) (cv n) ^ l) ∈ Lap
  refine ⟨by dsimp only; fun_prop, _, (Grad.lin _).pow l, fun f k K => ?_⟩
  --> f : ↑Sp → ℂ;  k : ↑Sp → C3;  K : Grad f k
  --> ⊢ ∫ (n : ↑Sp), tang n ((↑l * dot (null t) (cv n) ^ (l - 1)) • null t) (k n) ∂σ = ∫ (n : ↑Sp), ….2 n * f n ∂σ
  have := K.1; have := K.2
  --> this✝ : Continuous f;  this : Continuous k
  dsimp only
  --> ⊢ … = ∫ (n : ↑Sp), … * f n ∂σ
  rw [← sub_eq_zero, ← cint_sub (by unfold tang; fun_prop) (by fun_prop)]
  --> ⊢ ∫ (x : ↑Sp), tang x ((↑l * dot (null t) (cv x) ^ (l - 1)) • null t) (k x) - ↑l * (↑l + 1) * dot (null t) (cv x) ^ l * f x ∂σ = 0
  refine ((((Grad.lin (null t)).pow (l - 1)).mul K).smul l).div (null t) _ fun n => ?_
  --> n : ↑Sp  ⊢ (long)
  rw [tang_eq, dot_comm (_ • _), dot_comm (_ • _)]
  simp only [dot_add, dot_smul, null_null, dot_cv n (null t), dot_comm (k n) (null t)]
  obtain _ | _ | l := l <;> push_cast [Nat.add_sub_cancel] <;> ring

lemma lap_weak {p h g f k} (L : (p, h) ∈ Lap) (G : Grad p g) (K : Grad f k) :
    ∫ n, ∑ i, conj (cross (cv n) (g n) i) * cross (cv n) (k n) i ∂σ = ∫ n, conj (h n) * f n ∂σ := by
  obtain ⟨-, g', G', e⟩ := L
  --> g' : ↑Sp → C3;  G' : Grad (p, h).1 g'
  --> e : ∀ (f : ↑Sp → ℂ) (k : ↑Sp → C3), Grad f k → ∫ (n : ↑Sp), tang n (g' n) (k n) ∂σ = ∫ (n : ↑Sp), (p, h).2 n * f n ∂σ
  have := congrArg conj (e _ _ K.star)
  --> this : (starRingEnd ℂ) (∫ (n : ↑Sp), tang n (g' n) fun i => (starRingEnd ℂ) (k n i) ∂σ) = (starRingEnd ℂ) (∫ (n : ↑Sp), (p, h).2 n * (starRingEnd ℂ) (f n) ∂σ)
  simp only [← integral_conj, tang, G'.unique G] at this
  --> this : ∫ (x : ↑Sp), (starRingEnd ℂ) (∑ x_1, cross (cv x) (g x) x_1 * cross (cv x) (fun i => (starRingEnd ℂ) (k x i)) x_1) ∂σ = ∫ (x : ↑Sp), (starRingEnd ℂ) (h x * (starRingEnd ℂ) (f x)) ∂σ
  simpa [cross, cv] using this

lemma angular_bessel {f g} (G : Grad f g) (K) :
    ∑ a ∈ LM K, a.1 * (a.1 + 1) * ns (yc f a) ≤ ∫ n, ∑ i, ns (cross (cv n) (g n) i) ∂σ := by
  have L : ((fun n => ∑ a ∈ LM K, yc f a * Y a.1 a.2 n), fun n => ∑ a ∈ LM K, (a.1 * (a.1 + 1) * yc f a) * Y a.1 a.2 n) ∈ Lap := by
    convert Lap.sum_mem (t := LM K) fun a _ => Lap.smul_mem (yc f a) (Y_lap a.1 a.2) using 1
    --> ⊢ … = ∑ i ∈ LM K, yc f i • (Y i.1 i.2, (↑i.1 * (↑i.1 + 1)) • Y i.1 i.2)
    ext n <;> simp only [Prod.fst_sum, Prod.snd_sum, Finset.sum_apply] <;> under a _ <;> simp
    --> n : ↑Sp;  a : ℕ × ℕ;  x✝ : a ∈ LM K
    --> ⊢ ↑a.1 * (↑a.1 + 1) * yc f a * Y a.1 a.2 n = yc f a * (↑a.1 * (↑a.1 + 1) * Y a.1 a.2 n)
    ring
  obtain ⟨k, P, -⟩ := L.2
  --> k : ↑Sp → C3
  --> P : Grad (fun n => ∑ a ∈ LM K, yc f a * Y a.1 a.2 n, fun n => ∑ a ∈ LM K, ↑a.1 * (↑a.1 + 1) * yc f a * Y a.1 a.2 n).1 k
  have ⟨c1, c2, _⟩ := G; have c3 := P.2
  --> c1 : Continuous f;  c2 : Continuous g
  --> der✝ : ∀ (γ : ℝ → ↑Sp) (v : Space) (t : ℝ), HasDerivAt (fun t => ↑(γ t)) v t → HasDerivAt (fun t => f (γ t)) (dot (fun i => ↑(v.ofLp i)) (g (γ t))) t
  --> c3 : Continuous k
  have e1 := lap_weak L P G
  --> e1 : ∫ (n : ↑Sp), ∑ i, (starRingEnd ℂ) (cross (cv n) (k n) i) * cross (cv n) (g n) i ∂σ = ∫ (n : ↑Sp), (starRingEnd ℂ) (∑ a ∈ LM K, ↑a.1 * (↑a.1 + 1) * yc f a * Y a.1 a.2 n) * f n ∂σ
  have e2 := lap_weak L P P
  --> e2 : ∫ (n : ↑Sp), ∑ i, (starRingEnd ℂ) (cross (cv n) (k n) i) * cross (cv n) (k n) i ∂σ = ∫ (n : ↑Sp), (starRingEnd ℂ) (∑ a ∈ LM K, ↑a.1 * (↑a.1 + 1) * yc f a * Y a.1 a.2 n) * (fun n => ∑ a ∈ LM K, yc f a * Y a.1 a.2 n, fun n => ∑ a ∈ LM K, ↑a.1 * (↑a.1 + 1) * yc f a * Y a.1 a.2 n).1 n ∂σ
  rw [pair_sum _ _ c1] at e1
  --> e1 : … = ∑ a ∈ LM K, (starRingEnd ℂ) (↑a.1 * (↑a.1 + 1) * yc f a) * yc f a
  rw [pair_sum _ _ P.1, sum_congr rfl fun a ha => congrArg (_ * ·) (yc_sum K (yc f) ha)] at e2
  --> e2 : … = ∑ a ∈ LM K, (starRingEnd ℂ) (↑a.1 * (↑a.1 + 1) * yc f a) * yc f a
  refine le_trans ?_ (cint_mono (f := fun n => 2 * (∑ i, conj (cross (cv n) (k n) i) * cross (cv n) (g n) i).re -
    (∑ i, conj (cross (cv n) (k n) i) * cross (cv n) (k n) i).re) (by fun_prop) (by fun_prop) fun n => ?_)
  --> ⊢ … ≤ ∫ (x : ↑Sp), 2 * (∑ i, (starRingEnd ℂ) (cross (cv x) (k x) i) * cross (cv x) (g x) i).re - (∑ i, (starRingEnd ℂ) (cross (cv x) (k x) i) * cross (cv x) (k x) i).re ∂σ
  · rw [cint_sub (by fun_prop) (by fun_prop), integral_const_mul, cint_re (by fun_prop), cint_re (by fun_prop), e1, e2,
      two_mul, add_sub_cancel_right, Complex.re_sum]
    --> ⊢ … ≤ ∑ i ∈ LM K, ((starRingEnd ℂ) (↑i.1 * (↑i.1 + 1) * yc f i) * yc f i).re
    refine sum_le_sum fun a _ => le_of_eq ?_
    --> a : ℕ × ℕ;  x✝ : a ∈ LM K
    --> ⊢ ↑a.1 * (↑a.1 + 1) * ns (yc f a) = ((starRingEnd ℂ) (↑a.1 * (↑a.1 + 1) * yc f a) * yc f a).re
    simp [ns]; /-> ⊢ ↑a.1 * (↑a.1 + 1) * ((yc f a).re ^ 2 + (yc f a).im ^ 2) = ↑a.1 * (↑a.1 + 1) * (yc f a).re * (yc f a).re + ↑a.1 * (↑a.1 + 1) * (yc f a).im * (yc f a).im -/ ring
  --> n : ↑Sp
  --> ⊢ 2 * (∑ i, (starRingEnd ℂ) (cross (cv n) (k n) i) * cross (cv n) (g n) i).re - (∑ i, (starRingEnd ℂ) (cross (cv n) (k n) i) * cross (cv n) (k n) i).re ≤ ∑ i, ns (cross (cv n) (g n) i)
  · simp only [Complex.re_sum, mul_sum, ← sum_sub_distrib]
    --> ⊢ ∑ x, (2 * ((starRingEnd ℂ) (cross (cv n) (k n) x) * cross (cv n) (g n) x).re - ((starRingEnd ℂ) (cross (cv n) (k n) x) * cross (cv n) (k n) x).re) ≤ ∑ i, ns (cross (cv n) (g n) i)
    exact sum_le_sum fun i _ => ns_ge _ _

/-- The partial waves from `L` on are dropped, where the centrifugal barrier outweighs `v`. -/
lemma poincare {f g} (G : Grad f g) (L : ℕ) (v : ℝ) (h : 0 ≤ L * (L + 1) + v) :
    ∑ a ∈ LM L, (a.1 * (a.1 + 1) + v) * ns (yc f a) ≤ ∫ n, ∑ i, ns (cross (cv n) (g n) i) ∂σ + v * ∫ n, ns (f n) ∂σ := by
  refine ge_of_tendsto (((Y_parseval G.1).const_mul v).const_add _) ((Filter.eventually_ge_atTop L).mono fun K hK => ?_)
  --> K : ℕ;  hK : L ≤ K  ⊢ … ≤ … + v * ∑ a ∈ LM K, ns (yc f a)
  refine le_trans ?_ (add_le_add (angular_bessel G K) le_rfl)
  --> ⊢ … ≤ ∑ a ∈ LM K, ↑a.1 * (↑a.1 + 1) * ns (yc f a) + v * ∑ a ∈ LM K, ns (yc f a)
  simp only [mul_sum, ← sum_add_distrib, ← add_mul]
  --> ⊢ ∑ a ∈ LM L, (↑a.1 * (↑a.1 + 1) + v) * ns (yc f a) ≤ ∑ x ∈ LM K, (↑x.1 * (↑x.1 + 1) + v) * ns (yc f x)
  refine sum_le_sum_of_subset_of_nonneg (fun a => by simp; omega) fun a h1 h2 => mul_nonneg (h.trans ?_) (ns_nonneg _)
  --> a : ℕ × ℕ;  h1 : a ∈ LM K;  h2 : a ∉ LM L  ⊢ ↑L * (↑L + 1) + v ≤ ↑a.1 * (↑a.1 + 1) + v
  have : L ≤ a.1 := by simp at h1 h2; /-> h1 : a.1 < K ∧ a.2 ≤ 2 * a.1;  h2 : a.1 < L → 2 * a.1 < a.2 -/ omega
  gcongr

end

section
open Finset

/-! ## Linear algebra for functions on a finite set -/

section generic
variable {α : Type*} (S : Finset α)

open Classical in
def ext0 : (S → ℝ) →ₗ[ℝ] α → ℝ where
  toFun v a := if h : a ∈ S then v ⟨a, h⟩ else 0
  map_add' v w := by ext a; simp only [Pi.add_apply]; /-> a : α  ⊢ (if h : a ∈ S then v ⟨a, ⋯⟩ + w ⟨a, ⋯⟩ else 0) = (if h : a ∈ S then v ⟨a, h⟩ else 0) + if h : a ∈ S then w ⟨a, h⟩ else 0 -/ split_ifs <;> simp
  map_smul' c v := by ext a; /-> a : α  ⊢ (if h : a ∈ S then (c • v) ⟨a, h⟩ else 0) = ((RingHom.id ℝ) c • fun a => if h : a ∈ S then v ⟨a, h⟩ else 0) a -/ simp

@[simp] lemma ext0_in (v) (a : S) : ext0 S v a = v a := by simp [ext0]
lemma ext0_out (v) {a} (h : a ∉ S) : ext0 S v a = 0 := by simp [ext0, h]

lemma exists_negative (T : (α → ℝ) →ₗ[ℝ] α → ℝ) (sym : ∀ f g, ∑ a ∈ S, f a * T g a = ∑ a ∈ S, g a * T f a)
    (f : α → ℝ) (z : ∀ a ∉ S, f a = 0) (neg : ∑ a ∈ S, f a * T f a < 0) :
    ∃ μ < (0 : ℝ), ∃ v : α → ℝ, v ≠ 0 ∧ (∀ a ∉ S, v a = 0) ∧ ∀ a ∈ S, T v a = μ * v a := by
  classical
  obtain ⟨H, e⟩ : ∃ H : Matrix S S ℝ, ∀ v (a : S), H.mulVec v a = T (ext0 S v) a :=
    ⟨LinearMap.toMatrix' (LinearMap.funLeft ℝ ℝ Subtype.val ∘ₗ T ∘ₗ ext0 S), fun v a => by rw [LinearMap.toMatrix'_mulVec]; /-> v : ↥S → ℝ;  a : ↥S  ⊢ (LinearMap.funLeft ℝ ℝ Subtype.val ∘ₗ T ∘ₗ ext0 S) v a = T ((ext0 S) v) ↑a -/ rfl⟩
  have h : H.IsHermitian := by
    ext a b
    --> a b : ↥S  ⊢ H.conjTranspose a b = H a b
    have := sym (ext0 S (Pi.single b 1)) (ext0 S (Pi.single a 1))
    --> this : ∑ a_1 ∈ S, (ext0 S) (Pi.single b 1) a_1 * T ((ext0 S) (Pi.single a 1)) a_1 = ∑ a_1 ∈ S, (ext0 S) (Pi.single a 1) a_1 * T ((ext0 S) (Pi.single b 1)) a_1
    simp only [← sum_coe_sort S, ← e, ext0_in] at this
    --> this : ∑ x, Pi.single b 1 x * H.mulVec (Pi.single a 1) x = ∑ x, Pi.single a 1 x * H.mulVec (Pi.single b 1) x
    simpa [Pi.single_apply, -univ_eq_attach] using this
  obtain ⟨i, hi⟩ : ∃ i, h.eigenvalues i < 0 := by
    by_contra! k
    --> k : ∀ (i : ↥S), 0 ≤ h.eigenvalues i  ⊢ False
    have := (h.posSemidef_iff_eigenvalues_nonneg.2 k).dotProduct_mulVec_nonneg fun a => f a
    --> this : 0 ≤ (star fun a => f ↑a) ⬝ᵥ H.mulVec fun a => f ↑a
    have ef : ext0 S (fun a => f a) = f := by ext a; /-> a : α  ⊢ (ext0 S) (fun a => f ↑a) a = f a -/ by_cases m : a ∈ S <;> simp [ext0, m, z]
    simp only [dotProduct, e, ef, star_trivial] at this
    --> this : 0 ≤ ∑ x, f ↑x * T f ↑x
    rw [← sum_coe_sort] at neg; /-> neg : ∑ i, f ↑i * T f ↑i < 0 -/ linarith
  refine ⟨_, hi, ext0 S (h.eigenvectorBasis i), fun k => h.eigenvectorBasis.orthonormal.ne_zero i ?_, fun a => ext0_out S _, fun a m => ?_⟩
  --> k : (ext0 S) (h.eigenvectorBasis i).ofLp = 0  ⊢ h.eigenvectorBasis i = 0
  · ext a; /-> a : ↥S  ⊢ (h.eigenvectorBasis i).ofLp a = WithLp.ofLp 0 a -/ simpa using congrFun k a
  --> a : α;  m : a ∈ S
  --> ⊢ T ((ext0 S) (h.eigenvectorBasis i).ofLp) a = h.eigenvalues i * (ext0 S) (h.eigenvectorBasis i).ofLp a
  · rw [← e _ ⟨a, m⟩, h.mulVec_eigenvectorBasis, ext0_in S _ ⟨a, m⟩]; /-> ⊢ (h.eigenvalues i • (h.eigenvectorBasis i).ofLp) ⟨a, m⟩ = h.eigenvalues i * (h.eigenvectorBasis i).ofLp ⟨a, m⟩ -/ rfl

lemma exists_inverse (G : α → α → ℝ) (pos : ∀ f : α → ℝ, 0 ≤ ∑ a ∈ S, f a * ∑ b ∈ S, G a b * f b) {δ : ℝ} (h : 0 < δ) :
    ∃ W : α → α → ℝ, (∀ a ∉ S, W a = 0) ∧ ∀ (f : α → ℝ), ∀ a ∈ S,
      ∑ b ∈ S, G a b * (∑ c ∈ S, W b c * f c) + δ * ∑ c ∈ S, W a c * f c = f a := by
  classical
  obtain ⟨H, e⟩ : ∃ H : Matrix S S ℝ, ∀ v (a : S), H.mulVec v a = ∑ b : S, G a b * v b + δ * v a :=
    ⟨Matrix.of (fun a b : S => G a b) + δ • 1, fun v a => by rw [Matrix.add_mulVec, Matrix.smul_mulVec, Matrix.one_mulVec]; /-> v : ↥S → ℝ;  a : ↥S  ⊢ ((Matrix.of fun a b => G ↑a ↑b).mulVec v + δ • v) a = ∑ b, G ↑a ↑b * v b + δ * v a -/ rfl⟩
  have u : IsUnit H.det := isUnit_iff_ne_zero.2 fun k => by
    --> k : H.det = 0  ⊢ False
    obtain ⟨v, ne, z⟩ := Matrix.exists_mulVec_eq_zero_iff.2 k
    --> v : ↥S → ℝ;  ne : v ≠ 0;  z : H.mulVec v = 0
    have p := pos (ext0 S v)
    --> p : 0 ≤ ∑ a ∈ S, (ext0 S) v a * ∑ b ∈ S, G a b * (ext0 S) v b
    have z (a : S) : ∑ b : S, G a b * v b = -δ * v a := by have := e v a; rw [z, Pi.zero_apply] at this; /-> this : 0 = ∑ b, G ↑a ↑b * v b + δ * v a -/ linarith
    simp only [← sum_coe_sort S, ext0_in, z] at p
    --> p : 0 ≤ ∑ x, v x * (-δ * v x)
    obtain ⟨a, k⟩ := Function.ne_iff.1 ne
    --> a : ↥S;  k : v a ≠ 0 a
    exact p.not_gt (sum_neg' (fun a _ => by nlinarith [mul_self_nonneg (v a)]) ⟨a, mem_univ _, by nlinarith [mul_self_pos.2 k]⟩)
  refine ⟨fun a c => ext0 S (fun a => ext0 S (H⁻¹ a) c) a, fun a m => funext fun _ => ext0_out S _ m, fun f a m => ?_⟩
  --> f : α → ℝ;  a : α;  m : a ∈ S
  --> ⊢ ∑ b ∈ S, G a b * ∑ c ∈ S, (fun a c => (ext0 S) (fun a => (ext0 S) (H⁻¹ a) c) a) b c * f c + δ * ∑ c ∈ S, (fun a c => (ext0 S) (fun a => (ext0 S) (H⁻¹ a) c) a) a c * f c = f a
  lift a to S using m
  --> a : ↥S  ⊢ ∑ b ∈ S, G (↑a) b * … + δ * ∑ c ∈ S, … (↑a) c * f c = f ↑a
  have := e (H⁻¹.mulVec fun a => f a) a
  --> this : H.mulVec (H⁻¹.mulVec fun a => f ↑a) a = ∑ b, G ↑a ↑b * H⁻¹.mulVec (fun a => f ↑a) b + δ * H⁻¹.mulVec (fun a => f ↑a) a
  rw [Matrix.mulVec_mulVec, H.mul_nonsing_inv u, Matrix.one_mulVec] at this
  --> this : f ↑a = ∑ b, G ↑a ↑b * H⁻¹.mulVec (fun a => f ↑a) b + δ * H⁻¹.mulVec (fun a => f ↑a) a
  simp only [← sum_coe_sort S, ext0_in]
  --> ⊢ ∑ x, G ↑a ↑x * ∑ x_1, H⁻¹ x x_1 * f ↑x_1 + δ * ∑ x, H⁻¹ a x * f ↑x = f ↑a
  exact this.symm

end generic

/-! ## Coefficients of two and three electrons -/

/-- An orbital is `((l, j), n)`. -/
abbrev Orb := (ℕ × ℕ) × ℕ
abbrev V2 := Orb → Orb → ℝ
abbrev V3 := Orb → Orb → Orb → ℝ

irreducible_def OS (N : ℕ → ℕ) : Finset Orb :=
  (range Lm).biUnion fun l => ({l} ×ˢ range (2 * l + 1)) ×ˢ range (N l)

lemma mem_OS {N a} : a ∈ OS N ↔ a.1.1 < Lm ∧ a.1.2 ≤ 2 * a.1.1 ∧ a.2 < N a.1.1 := by
  obtain ⟨⟨l, j⟩, n⟩ := a
  --> n l j : ℕ
  --> ⊢ ((l, j), n) ∈ OS N ↔ ((l, j), n).1.1 < Lm ∧ ((l, j), n).1.2 ≤ 2 * ((l, j), n).1.1 ∧ ((l, j), n).2 < N ((l, j), n).1.1
  simp [OS_def, -singleton_product, and_assoc]

lemma sum_OS {M : Type*} [AddCommMonoid M] (N) (f : Orb → M) :
    ∑ a ∈ OS N, f a = ∑ l ∈ range Lm, ∑ j ∈ range (2 * l + 1), ∑ n ∈ range (N l), f ((l, j), n) := by
  rw [OS_def, sum_biUnion]
  --> ⊢ ∑ x ∈ range Lm, ∑ i ∈ ({x} ×ˢ range (2 * x + 1)) ×ˢ range (N x), f i = …
  · simp only [sum_product, sum_singleton]
  --> ⊢ (↑(range Lm)).PairwiseDisjoint fun l => ({l} ×ˢ range (2 * l + 1)) ×ˢ range (N l)
  · intro l _ k _ h
    --> l : ℕ;  a✝¹ : l ∈ ↑(range Lm);  k : ℕ;  a✝ : k ∈ ↑(range Lm);  h : l ≠ k
    --> ⊢ Function.onFun Disjoint (fun l => ({l} ×ˢ range (2 * l + 1)) ×ˢ range (N l)) l k
    refine disjoint_left.2 fun a x y => ?_
    --> a : (ℕ × ℕ) × ℕ;  x : a ∈ (fun l => ({l} ×ˢ range (2 * l + 1)) ×ˢ range (N l)) l
    --> y : a ∈ (fun l => ({l} ×ˢ range (2 * l + 1)) ×ˢ range (N l)) k  ⊢ False
    simp only [mem_product, mem_singleton] at x y; /-> x : (a.1.1 = l ∧ a.1.2 ∈ range (2 * l + 1)) ∧ a.2 ∈ range (N l);  y : (a.1.1 = k ∧ a.1.2 ∈ range (2 * k + 1)) ∧ a.2 ∈ range (N k) -/ omega

abbrev OR := OS (nr 0)
abbrev ON := OS nn

def next (a : Orb) : Orb := ((a.1.1, a.1.2 + 1), a.2)
def prev (a : Orb) : Orb := ((a.1.1, a.1.2 - 1), a.2)
def jp (a : Orb) : ℝ := jl a.1.1 a.1.2
def jq (a : Orb) : ℝ := jm a.1.1 a.1.2
def mz (a : Orb) : ℤ := a.1.1 - a.1.2
def eo (a : Orb) : ℝ := en a.1.1 a.2

@[simp] lemma eo_next (a) : eo (next a) = eo a := rfl
lemma mz_next (a) : mz (next a) = mz a - 1 := by simp [mz, next]; /-> ⊢ ↑a.1.1 - (↑a.1.2 + 1) = ↑a.1.1 - ↑a.1.2 - 1 -/ ring
lemma of_next {N a} (h : next a ∈ OS N) : a ∈ OS N := by simp only [mem_OS, next] at *; /-> h : a.1.1 < Lm ∧ a.1.2 + 1 ≤ 2 * a.1.1 ∧ a.2 < N a.1.1  ⊢ a.1.1 < Lm ∧ a.1.2 ≤ 2 * a.1.1 ∧ a.2 < N a.1.1 -/ omega

lemma jp_congr {N a} (h : a ∈ OS N) {x y : ℝ} (k : next a ∈ OS N → x = y) : jp a * x = jp a * y := by
  by_cases m : 2 * a.1.1 ≤ a.1.2
  --> m : 2 * a.1.1 ≤ a.1.2
  · simp [jp, jl_zero m]
  --> m : ¬2 * a.1.1 ≤ a.1.2
  · rw [k (by simp only [mem_OS, next] at *; /-> h : a.1.1 < Lm ∧ a.1.2 ≤ 2 * a.1.1 ∧ a.2 < N a.1.1;  k : a.1.1 < Lm ∧ a.1.2 + 1 ≤ 2 * a.1.1 ∧ a.2 < N a.1.1 → x = y  ⊢ a.1.1 < Lm ∧ a.1.2 + 1 ≤ 2 * a.1.1 ∧ a.2 < N a.1.1 -/ omega)]

lemma sum_ladder (N) (F : Orb → Orb → ℝ) : ∑ a ∈ OS N, jp a * F (next a) a = ∑ a ∈ OS N, jq a * F a (prev a) := by
  simp only [sum_OS]; under l _
  --> l : ℕ;  x✝ : l ∈ range Lm
  --> ⊢ ∑ j ∈ range (2 * l + 1), ∑ n ∈ range (N l), jp ((l, j), n) * F (next ((l, j), n)) ((l, j), n) = ∑ j ∈ range (2 * l + 1), ∑ n ∈ range (N l), jq ((l, j), n) * F ((l, j), n) (prev ((l, j), n))
  rw [sum_range_succ, sum_range_succ']; /-> ⊢ ∑ x ∈ range (2 * l), ∑ n ∈ range (N l), jp ((l, x), n) * F (next ((l, x), n)) ((l, x), n) + ∑ n ∈ range (N l), jp ((l, 2 * l), n) * F (next ((l, 2 * l), n)) ((l, 2 * l), n) = ∑ k ∈ range (2 * l), ∑ n ∈ range (N l), jq ((l, k + 1), n) * F ((l, k + 1), n) (prev ((l, k + 1), n)) + ∑ n ∈ range (N l), jq ((l, 0), n) * F ((l, 0), n) (prev ((l, 0), n)) -/ simp [jp, jq, next, prev, jl_zero]

def raise (f : V2) : V2 := fun a b => jp a * f (next a) b + jp b * f a (next b)
def lower (f : V2) : V2 := fun a b => jq a * f (prev a) b + jq b * f a (prev b)
def ip2 (z : ℕ) (f g : V2) : ℝ := ∑ a ∈ OS (nr z), ∑ b ∈ OS (nr z), f a b * g a b

lemma ip2_comm (z f g) : ip2 z f g = ip2 z g f := by simp only [ip2, mul_comm]

lemma ip2_raise (z f g) : ip2 z (raise f) g = ip2 z f (lower g) := by
  simp only [ip2, raise, lower, add_mul, mul_add, sum_add_distrib, mul_assoc, mul_left_comm _ (jq _), ← mul_sum]
  --> ⊢ ∑ x ∈ OS (nr z), jp x * ∑ i ∈ OS (nr z), f (next x) i * g x i + ∑ x ∈ OS (nr z), ∑ x_1 ∈ OS (nr z), jp x_1 * (f x (next x_1) * g x x_1) = ∑ x ∈ OS (nr z), jq x * ∑ i ∈ OS (nr z), f x i * g (prev x) i + ∑ x ∈ OS (nr z), ∑ x_1 ∈ OS (nr z), jq x_1 * (f x x_1 * g x (prev x_1))
  rw [sum_ladder _ fun x y => ∑ b ∈ OS (nr z), f x b * g y b]
  --> ⊢ ∑ a ∈ OS (nr z), jq a * ∑ b ∈ OS (nr z), f a b * g (prev a) b + … = …
  congr 1; under a _; /-> a : Orb;  x✝ : a ∈ OS (nr z)  ⊢ ∑ x ∈ OS (nr z), jp x * (f a (next x) * g a x) = ∑ x ∈ OS (nr z), jq x * (f a x * g a (prev x)) -/ exact sum_ladder _ fun x y => f a x * g a y

/-- A two-electron matrix, applied to coefficients. -/
def app (z : ℕ) (G : Orb → Orb → V2) (f : V2) : V2 := fun a b => ip2 z (G a b) f

lemma app_symm (z) {G : Orb → Orb → V2} (h : ∀ a b c d, G a b c d = G c d a b) (f g) : ip2 z f (app z G g) = ip2 z g (app z G f) := by
  simp only [ip2, app, mul_sum]
  --> ⊢ ∑ x ∈ OS (nr z), ∑ b ∈ OS (nr z), ∑ x_1 ∈ OS (nr z), ∑ i ∈ OS (nr z), f x b * (G x b x_1 i * g x_1 i) = ∑ x ∈ OS (nr z), ∑ b ∈ OS (nr z), ∑ x_1 ∈ OS (nr z), ∑ i ∈ OS (nr z), g x b * (G x b x_1 i * f x_1 i)
  rw [sum_rot]; under a _; rw [sum_rot]; under b _; under c _; under d _; rw [h]; /-> a : Orb;  x✝³ : a ∈ OS (nr z);  b : Orb;  x✝² : b ∈ OS (nr z);  c : Orb;  x✝¹ : c ∈ OS (nr z);  d : Orb;  x✝ : d ∈ OS (nr z)  ⊢ f c d * (G a b c d * g a b) = g a b * (G a b c d * f c d) -/ ring

lemma app_raise (z) {G : Orb → Orb → V2} (h : ∀ a b c d, lower (G a b) c d = raise (G · · c d) a b) (f) :
    app z G (raise f) = raise (app z G f) := by
  ext a b
  --> a b : Orb  ⊢ app z G (raise f) a b = raise (app z G f) a b
  rw [app, ip2_comm, ip2_raise]
  --> ⊢ ip2 z f (lower (G a b)) = raise (app z G f) a b
  simp only [ip2, h, raise, app, mul_sum, ← sum_add_distrib]; under c _; under d _; /-> c : Orb;  x✝¹ : c ∈ OS (nr z);  d : Orb;  x✝ : d ∈ OS (nr z)  ⊢ f c d * (jp a * G (next a) b c d + jp b * G a (next b) c d) = jp a * (G (next a) b c d * f c d) + jp b * (G a (next b) c d * f c d) -/ ring

def Anti {M : Type*} [Neg M] (f : Orb → Orb → Orb → M) : Prop := ∀ a b c, f b a c = -f a b c ∧ f a c b = -f a b c
def asum (f : V3) : V3 := fun a b c => f a b c - f b a c + f b c a - f a c b + f c a b - f c b a
def raise3 (f : V3) : V3 := fun a b c => jp a * f (next a) b c + jp b * f a (next b) c + jp c * f a b (next c)
def DD : V3 := fun a b c => c0 + eo a + eo b + eo c
def S3 (f : V3) : ℝ := ∑ a ∈ ON, ∑ b ∈ ON, ∑ c ∈ ON, f a b c

lemma asum_anti (f) : Anti (asum f) := fun a b c => by simp only [asum]; /-> ⊢ f b a c - f a b c + f a c b - f b c a + f c b a - f c a b = -(f a b c - f b a c + f b c a - f a c b + f c a b - f c b a) ∧ f a c b - f c a b + f c b a - f a b c + f b a c - f b c a = -(f a b c - f b a c + f b c a - f a c b + f c a b - f c b a) -/ constructor <;> ring

lemma Anti.asum {f : V3} (h : Anti f) (a b c) : asum f a b c = 6 * f a b c := by
  simp only [Numerics.asum]; /-> ⊢ f a b c - f b a c + f b c a - f a c b + f c a b - f c b a = 6 * f a b c -/ linarith [h a b c, h b a c, h a c b, h b c a]

lemma S3_swap (f : V3) : S3 (fun a b c => f b a c) = S3 f := sum_comm
lemma S3_swap' (f : V3) : S3 (fun a b c => f a c b) = S3 f := sum_congr rfl fun _ _ => sum_comm
lemma S3_add (f g : V3) : S3 (fun a b c => f a b c + g a b c) = S3 f + S3 g := by simp only [S3, sum_add_distrib]
lemma S3_sub (f g : V3) : S3 (fun a b c => f a b c - g a b c) = S3 f - S3 g := by simp only [S3, sum_sub_distrib]
lemma S3_mul (x) (f : V3) : S3 (fun a b c => x * f a b c) = x * S3 f := by simp only [S3, mul_sum]
lemma S3_congr {f g : V3} (h : ∀ a ∈ ON, ∀ b ∈ ON, ∀ c ∈ ON, f a b c = g a b c) : S3 f = S3 g := by
  under a x; under b y; under c z; /-> a : Orb;  x : a ∈ ON;  b : Orb;  y : b ∈ ON;  c : Orb;  z : c ∈ ON  ⊢ f a b c = g a b c -/ exact h a x b y c z

lemma S3_asum (f g : V3) : S3 (fun a b c => f a b c * asum g a b c) = S3 fun a b c => asum f a b c * g a b c := by
  simp only [asum, mul_add, mul_sub, add_mul, sub_mul, S3_add, S3_sub]
  linarith [S3_swap fun a b c => f a b c * g b a c, S3_swap' fun a b c => f a b c * g a c b,
    S3_swap fun a b c => f a b c * g b c a, S3_swap' fun a b c => f b a c * g a c b,
    S3_swap' fun a b c => f a b c * g c a b, S3_swap fun a b c => f a c b * g b a c,
    S3_swap fun a b c => f a b c * g c b a, S3_swap' fun a b c => f b a c * g c a b, S3_swap fun a b c => f c a b * g b a c]

/-! ## Reduction to vectors of highest weight -/

/-- What is needed of the matrix of `r₁₂`. -/
structure Invariant (G : Orb → Orb → V2) : Prop where
  symm : ∀ a b c d, G a b c d = G c d a b
  comm : ∀ a b c d, lower (G a b) c d = raise (G · · c d) a b
  weight : ∀ a b c d, G a b c d ≠ 0 → mz a + mz b = mz c + mz d
  pos : ∀ f, 0 ≤ ip2 0 f (app 0 G f)

def Solves (G : Orb → Orb → V2) (δ : ℝ) (f φ : V2) : Prop :=
  (∀ a b, ¬(a ∈ OR ∧ b ∈ OR) → φ a b = 0) ∧ ∀ a ∈ OR, ∀ b ∈ OR, app 0 G φ a b + δ * φ a b = f a b

def HW (L : ℤ) (f : V3) : Prop :=
  ∀ a ∈ ON, ∀ b ∈ ON, ∀ c ∈ ON, raise3 f a b c = 0 ∧ (mz a + mz b + mz c ≠ L → f a b c = 0)

structure Eigen (G : Orb → Orb → V2) (δ μ : ℝ) (χ φ : V3) : Prop where
  anti : Anti χ
  supp : ∀ a b c, ¬(a ∈ ON ∧ b ∈ ON ∧ c ∈ ON) → χ a b c = 0
  sol : ∀ c, Solves G δ (χ · · c) (φ · · c)
  eq : ∀ a b c, DD a b c * χ a b c + asum φ a b c / 2 = μ * χ a b c

variable {G : Orb → Orb → V2} {δ μ : ℝ}

lemma Solves.pair {f φ} (s : Solves G δ f φ) (g) : ip2 0 g f = ip2 0 g (app 0 G φ) + δ * ip2 0 g φ := by
  simp only [ip2, mul_sum, ← sum_add_distrib]; under a x; under b y; rw [← s.2 a x b y]; /-> a : Orb;  x : a ∈ OS (nr 0);  b : Orb;  y : b ∈ OS (nr 0)  ⊢ g a b * (app 0 G φ a b + δ * φ a b) = g a b * app 0 G φ a b + δ * (g a b * φ a b) -/ ring

lemma ip2_nonneg (z f) : 0 ≤ ip2 z f f := sum_nonneg fun _ _ => sum_nonneg fun _ _ => mul_self_nonneg _

lemma Solves.best (I : Invariant G) (h : 0 < δ) {f φ} (s : Solves G δ f φ) (g) :
    2 * ip2 0 g f - ip2 0 g (app 0 G g) - δ * ip2 0 g g ≤ ip2 0 φ f := by
  have l (a b c : V2) : ip2 0 (a - b) c = ip2 0 a c - ip2 0 b c := by simp [ip2, sub_mul]
  have r (a b c : V2) : ip2 0 c (a - b) = ip2 0 c a - ip2 0 c b := by simp [ip2, mul_sub]
  have e : app 0 G (g - φ) = app 0 G g - app 0 G φ := by ext; /-> x✝¹ x✝ : Orb  ⊢ app 0 G (g - φ) x✝¹ x✝ = (app 0 G g - app 0 G φ) x✝¹ x✝ -/ simp [app, r]
  have p := add_nonneg (I.pos (g - φ)) (mul_nonneg h.le (ip2_nonneg 0 (g - φ)))
  --> p : 0 ≤ ip2 0 (g - φ) (app 0 G (g - φ)) + δ * ip2 0 (g - φ) (g - φ)
  simp only [e, l, r, app_symm 0 I.symm φ g, ip2_comm 0 φ g] at p
  --> p : 0 ≤ ip2 0 g (app 0 G g) - ip2 0 g (app 0 G φ) - (ip2 0 g (app 0 G φ) - ip2 0 φ (app 0 G φ)) + δ * (ip2 0 g g - ip2 0 g φ - (ip2 0 g φ - ip2 0 φ φ))
  rw [s.pair g, s.pair φ]; /-> ⊢ 2 * (ip2 0 g (app 0 G φ) + δ * ip2 0 g φ) - ip2 0 g (app 0 G g) - δ * ip2 0 g g ≤ ip2 0 φ (app 0 G φ) + δ * ip2 0 φ φ -/ linarith

lemma Eigen.raise (I : Invariant G) {χ φ} (e : Eigen G δ μ χ φ) : Eigen G δ μ (raise3 χ) (raise3 φ) where
  anti a b c := by
    --> ⊢ raise3 χ b a c = -raise3 χ a b c ∧ raise3 χ a c b = -raise3 χ a b c
    have h1 := e.anti (next a) b c; have h2 := e.anti a (next b) c; have h3 := e.anti a b (next c)
    --> h1 : χ b (next a) c = -χ (next a) b c ∧ χ (next a) c b = -χ (next a) b c
    --> h2 : χ (next b) a c = -χ a (next b) c ∧ χ a c (next b) = -χ a (next b) c
    --> h3 : χ b a (next c) = -χ a b (next c) ∧ χ a (next c) b = -χ a b (next c)
    simp only [raise3]; constructor
    --> ⊢ jp b * χ (next b) a c + jp a * χ b (next a) c + jp c * χ b a (next c) = -(jp a * χ (next a) b c + jp b * χ a (next b) c + jp c * χ a b (next c))
    · rw [h1.1, h2.1, h3.1]; /-> ⊢ jp b * -χ a (next b) c + jp a * -χ (next a) b c + jp c * -χ a b (next c) = … -/ ring
    --> ⊢ jp a * χ (next a) c b + jp c * χ a (next c) b + jp b * χ a c (next b) = -(jp a * χ (next a) b c + jp b * χ a (next b) c + jp c * χ a b (next c))
    · rw [h1.2, h2.2, h3.2]; /-> ⊢ jp a * -χ (next a) b c + jp c * -χ a b (next c) + jp b * -χ a (next b) c = … -/ ring
  supp a b c h := by
    --> ⊢ raise3 χ a b c = 0
    rw [raise3, e.supp (next a), e.supp a (next b), e.supp a b (next c)]
    --> ⊢ jp a * 0 + jp b * 0 + jp c * 0 = 0
    · simp
    --> ⊢ ¬(a ∈ ON ∧ b ∈ ON ∧ next c ∈ ON)
    exacts [fun k => h ⟨k.1, k.2.1, of_next k.2.2⟩, fun k => h ⟨k.1, of_next k.2.1, k.2.2⟩, fun k => h ⟨of_next k.1, k.2⟩]
  sol c := by
    --> ⊢ Solves G δ (fun x1 x2 => raise3 χ x1 x2 c) fun x1 x2 => raise3 φ x1 x2 c
    refine ⟨fun a b h => ?_, fun a x b y => ?_⟩
    --> a b : Orb;  h : ¬(a ∈ OR ∧ b ∈ OR)  ⊢ (fun x1 x2 => raise3 φ x1 x2 c) a b = 0
    · have h1 := (e.sol c).1 (next a) b fun k => h ⟨of_next k.1, k.2⟩
      --> h1 : (fun x1 x2 => φ x1 x2 c) (next a) b = 0
      have h2 := (e.sol c).1 a (next b) fun k => h ⟨k.1, of_next k.2⟩
      --> h2 : (fun x1 x2 => φ x1 x2 c) a (next b) = 0
      have h3 := (e.sol (next c)).1 a b h
      --> h3 : (fun x1 x2 => φ x1 x2 (next c)) a b = 0
      beta_reduce at h1 h2 h3; /-> h1 : φ (next a) b c = 0;  h2 : φ a (next b) c = 0;  h3 : φ a b (next c) = 0 -/ simp [raise3, h1, h2, h3]
    --> a : Orb;  x : a ∈ OR;  b : Orb;  y : b ∈ OR
    --> ⊢ app 0 G (fun x1 x2 => raise3 φ x1 x2 c) a b + δ * (fun x1 x2 => raise3 φ x1 x2 c) a b = (fun x1 x2 => raise3 χ x1 x2 c) a b
    have : app 0 G (raise3 φ · · c) a b = app 0 G (Numerics.raise (φ · · c)) a b + jp c * app 0 G (φ · · (next c)) a b := by
      simp only [app, ip2, mul_sum, ← sum_add_distrib, raise3, Numerics.raise]; under u _; under v _; /-> u : Orb;  x✝¹ : u ∈ OS (nr 0);  v : Orb;  x✝ : v ∈ OS (nr 0)  ⊢ G a b u v * (jp u * φ (next u) v c + jp v * φ u (next v) c + jp c * φ u v (next c)) = G a b u v * (jp u * φ (next u) v c + jp v * φ u (next v) c) + jp c * (G a b u v * φ u v (next c)) -/ ring
    rw [this, app_raise 0 I.comm]
    --> ⊢ Numerics.raise (app 0 G fun x1 x2 => φ x1 x2 c) a b + jp c * app 0 G (fun x1 x2 => φ x1 x2 (next c)) a b + … = (fun x1 x2 => raise3 χ x1 x2 c) a b
    simp only [raise3, Numerics.raise]
    --> ⊢ jp a * app 0 G (fun x1 x2 => φ x1 x2 c) (next a) b + jp b * app 0 G (fun x1 x2 => φ x1 x2 c) a (next b) + … + δ * (jp a * φ (next a) b c + jp b * φ a (next b) c + jp c * φ a b (next c)) = jp a * χ (next a) b c + jp b * χ a (next b) c + jp c * χ a b (next c)
    linear_combination jp_congr x (fun x => (e.sol c).2 _ x b y) + jp_congr y ((e.sol c).2 a x _) + jp c * (e.sol (next c)).2 a x b y
  eq a b c := by
    --> ⊢ DD a b c * raise3 χ a b c + asum (raise3 φ) a b c / 2 = μ * raise3 χ a b c
    have := e.eq; simp only [DD, asum, raise3] at this ⊢
    --> this : ∀ (a b c : Orb), (c0 + eo a + eo b + eo c) * χ a b c + (φ a b c - φ b a c + φ b c a - φ a c b + φ c a b - φ c b a) / 2 = μ * χ a b c
    --> ⊢ (long)
    have h1 := this (next a) b c; have h2 := this a (next b) c; have h3 := this a b (next c)
    --> h1 : (c0 + eo (next a) + eo b + eo c) * χ (next a) b c + (φ (next a) b c - φ b (next a) c + φ b c (next a) - φ (next a) c b + φ c (next a) b - φ c b (next a)) / 2 = μ * χ (next a) b c
    --> h2 : (c0 + eo a + eo (next b) + eo c) * χ a (next b) c + (φ a (next b) c - φ (next b) a c + φ (next b) c a - φ a c (next b) + φ c a (next b) - φ c (next b) a) / 2 = μ * χ a (next b) c
    --> h3 : (c0 + eo a + eo b + eo (next c)) * χ a b (next c) + (φ a b (next c) - φ b a (next c) + φ b (next c) a - φ a (next c) b + φ (next c) a b - φ (next c) b a) / 2 = μ * χ a b (next c)
    --> ⊢ (long)
    rw [eo_next] at h1 h2 h3
    --> h1 : (c0 + eo a + eo b + eo c) * χ (next a) b c + … = μ * χ (next a) b c
    --> h2 : (c0 + eo a + eo b + eo c) * χ a (next b) c + … = μ * χ a (next b) c
    --> h3 : (c0 + eo a + eo b + eo c) * χ a b (next c) + … = μ * χ a b (next c)  ⊢ (long)
    linear_combination jp a * h1 + jp b * h2 + jp c * h3

def part (L : ℤ) (f : V3) : V3 := fun a b c => (if mz a + mz b + mz c = L then 1 else 0) * f a b c

lemma Eigen.part (I : Invariant G) {χ φ} (e : Eigen G δ μ χ φ) (L) : Eigen G δ μ (part L χ) (part L φ) where
  anti a b c := by simp only [Numerics.part, e.anti a b c, add_comm (mz b) (mz a), add_right_comm _ (mz c) (mz b), mul_neg, and_self]
  supp a b c h := by simp [Numerics.part, e.supp a b c h]
  sol c := by
    --> ⊢ Solves G δ (fun x1 x2 => Numerics.part L χ x1 x2 c) fun x1 x2 => Numerics.part L φ x1 x2 c
    refine ⟨fun a b h => mul_eq_zero_of_right _ ((e.sol c).1 a b h), fun a x b y => ?_⟩
    --> a : Orb;  x : a ∈ OR;  b : Orb;  y : b ∈ OR
    --> ⊢ app 0 G (fun x1 x2 => Numerics.part L φ x1 x2 c) a b + δ * (fun x1 x2 => Numerics.part L φ x1 x2 c) a b = … a b
    have := (e.sol c).2 a x b y
    --> this : app 0 G (fun x1 x2 => φ x1 x2 c) a b + δ * (fun x1 x2 => φ x1 x2 c) a b = (fun x1 x2 => χ x1 x2 c) a b
    simp only [Numerics.part] at this ⊢
    --> this : app 0 G (fun x1 x2 => φ x1 x2 c) a b + δ * φ a b c = χ a b c
    --> ⊢ app 0 G (fun x1 x2 => (if mz x1 + mz x2 + mz c = L then 1 else 0) * φ x1 x2 c) a b + δ * ((if mz a + mz b + mz c = L then 1 else 0) * φ a b c) = (if mz a + mz b + mz c = L then 1 else 0) * χ a b c
    rw [← this, mul_add, mul_left_comm δ]
    --> ⊢ … + … * (δ * φ a b c) = … * app 0 G (fun x1 x2 => φ x1 x2 c) a b + (if mz a + mz b + mz c = L then 1 else 0) * (δ * φ a b c)
    simp only [app, ip2, mul_sum]; congr 1; under u _; under v _
    --> u : Orb;  x✝¹ : u ∈ OS (nr 0);  v : Orb;  x✝ : v ∈ OS (nr 0)
    --> ⊢ G a b u v * ((if mz u + mz v + mz c = L then 1 else 0) * φ u v c) = … * (G a b u v * φ u v c)
    by_cases g : G a b u v = 0
    --> g : G a b u v = 0
    · simp [g]
    --> g : ¬G a b u v = 0
    · rw [I.weight _ _ _ _ g]; /-> ⊢ … = (if mz u + mz v + mz c = L then 1 else 0) * (G a b u v * φ u v c) -/ ring
  eq a b c := by
    --> ⊢ DD a b c * Numerics.part L χ a b c + asum (Numerics.part L φ) a b c / 2 = μ * Numerics.part L χ a b c
    have := e.eq a b c
    --> this : DD a b c * χ a b c + asum φ a b c / 2 = μ * χ a b c
    simp only [Numerics.part, asum, show mz b + mz a + mz c = mz a + mz b + mz c by ring, show mz b + mz c + mz a = mz a + mz b + mz c by ring,
      show mz a + mz c + mz b = mz a + mz b + mz c by ring, show mz c + mz a + mz b = mz a + mz b + mz c by ring,
      show mz c + mz b + mz a = mz a + mz b + mz c by ring] at this ⊢
    --> this : DD a b c * χ a b c + (φ a b c - φ b a c + φ b c a - φ a c b + φ c a b - φ c b a) / 2 = μ * χ a b c
    --> ⊢ (long)
    split_ifs <;> linarith

lemma Eigen.highest (I : Invariant G) (n : ℕ) {χ φ} (e : Eigen G δ μ χ φ) {a b c} (ne : χ a b c ≠ 0)
    (h : 3 * Lm ≤ mz a + mz b + mz c + n) : ∃ L χ φ, Eigen G δ μ χ φ ∧ HW L χ ∧ ∃ a b c, χ a b c ≠ 0 := by
  induction n generalizing χ φ a b c with
  --> h : 3 * ↑Lm ≤ mz a + mz b + mz c + ↑0
  | zero => exact (ne (e.supp a b c (by simp only [mem_OS, mz] at *; omega))).elim
  | succ n ih =>
    --> ih : ∀ {χ φ : V3}, Eigen G δ μ χ φ → ∀ {a b c : Orb}, χ a b c ≠ 0 → 3 * ↑Lm ≤ mz a + mz b + mz c + ↑n → ∃ L χ φ, Eigen G δ μ χ φ ∧ HW L χ ∧ ∃ a b c, χ a b c ≠ 0
    --> h : 3 * ↑Lm ≤ mz a + mz b + mz c + ↑(n + 1)
    have p := e.part I (mz a + mz b + mz c)
    --> p : Eigen G δ μ (Numerics.part (mz a + mz b + mz c) χ) (Numerics.part (mz a + mz b + mz c) φ)
    by_cases! z : ∀ u v w, raise3 (Numerics.part (mz a + mz b + mz c) χ) u v w = 0
    --> z : ∀ (u v w : Orb), raise3 (Numerics.part (mz a + mz b + mz c) χ) u v w = 0
    · exact ⟨mz a + mz b + mz c, _, _, p, fun u _ v _ w _ => ⟨z u v w, fun k => by simp [Numerics.part, k]⟩, a, b, c, by simpa [Numerics.part]⟩
    --> z : ∃ u v w, raise3 (Numerics.part (mz a + mz b + mz c) χ) u v w ≠ 0
    obtain ⟨u, v, w, k⟩ := z
    --> u v w : Orb;  k : raise3 (Numerics.part (mz a + mz b + mz c) χ) u v w ≠ 0
    refine ih (p.raise I) k (not_lt.1 fun lt => k ?_)
    --> lt : mz u + mz v + mz w + ↑n < 3 * ↑Lm  ⊢ raise3 (Numerics.part (mz a + mz b + mz c) χ) u v w = 0
    simp only [raise3, Numerics.part, mz_next]
    --> ⊢ jp u * ((if mz u - 1 + mz v + mz w = mz a + mz b + mz c then 1 else 0) * χ (next u) v w) + jp v * ((if mz u + (mz v - 1) + mz w = mz a + mz b + mz c then 1 else 0) * χ u (next v) w) + jp w * ((if mz u + mz v + (mz w - 1) = mz a + mz b + mz c then 1 else 0) * χ u v (next w)) = 0
    rw [if_neg (by omega), if_neg (by omega), if_neg (by omega)]; /-> ⊢ jp u * (0 * χ (next u) v w) + jp v * (0 * χ u (next v) w) + jp w * (0 * χ u v (next w)) = 0 -/ simp

variable [Fx]

lemma OR_sub : OR ⊆ ON := fun a h => by
  --> ⊢ a ∈ ON
  rw [mem_OS] at *; have := (Fx.counts _ h.1).1; /-> h : a.1.1 < Lm ∧ a.1.2 ≤ 2 * a.1.1 ∧ a.2 < nr 0 a.1.1;  this : nr 0 a.1.1 ≤ nn a.1.1  ⊢ a.1.1 < Lm ∧ a.1.2 ≤ 2 * a.1.1 ∧ a.2 < nn a.1.1 -/ omega

lemma S3_pairs {φ : V3} (z : ∀ c a b, ¬(a ∈ OR ∧ b ∈ OR) → φ a b c = 0) (χ : V3) :
    S3 (fun a b c => φ a b c * χ a b c) = ∑ c ∈ ON, ip2 0 (φ · · c) (χ · · c) := by
  rw [S3, sum_rot]; under c _
  --> c : Orb;  x✝ : c ∈ ON
  --> ⊢ ∑ a ∈ ON, ∑ b ∈ ON, φ a b c * χ a b c = ip2 0 (fun x1 x2 => φ x1 x2 c) fun x1 x2 => χ x1 x2 c
  rw [ip2, ← sum_product', ← sum_product']
  --> ⊢ ∑ x ∈ ON ×ˢ ON, φ x.1 x.2 c * χ x.1 x.2 c = ∑ x ∈ OS (nr 0) ×ˢ OS (nr 0), φ x.1 x.2 c * χ x.1 x.2 c
  exact (sum_subset (product_subset_product OR_sub OR_sub) fun p _ k => by simp [z c p.1 p.2 (by simpa using k)]).symm

lemma S3_anti {χ : V3} (h : Anti χ) (φ) : S3 (fun a b c => χ a b c * asum φ a b c) = 6 * S3 fun a b c => φ a b c * χ a b c := by
  rw [S3_asum, ← S3_mul]; /-> ⊢ (S3 fun a b c => asum χ a b c * φ a b c) = S3 fun a b c => 6 * (φ a b c * χ a b c) -/ exact S3_congr fun a _ b _ c _ => by rw [h.asum]; /-> a : Orb;  x✝² : a ∈ ON;  b : Orb;  x✝¹ : b ∈ ON;  c : Orb;  x✝ : c ∈ ON  ⊢ 6 * χ a b c * φ a b c = 6 * (φ a b c * χ a b c) -/ ring

/-- The repulsion `φ` shows that the energy of `χ` is not negative. -/
def Repels (G : Orb → Orb → V2) (δ : ℝ) (χ φ : V3) : Prop := (∀ c a b, ¬(a ∈ OR ∧ b ∈ OR) → φ a b c = 0) ∧
  0 ≤ S3 (fun a b c => DD a b c * χ a b c ^ 2) + 3 * (2 * S3 (fun a b c => φ a b c * χ a b c) -
    ∑ c ∈ ON, ip2 0 (φ · · c) (app 0 G (φ · · c)) - δ * S3 fun a b c => φ a b c * φ a b c)

theorem reduction (I : Invariant G) (h : 0 < δ) (H : ∀ L χ, Anti χ → HW L χ → ∃ φ, Repels G δ χ φ) :
    ∃ W, (∀ f, ip2 0 (app 0 W f) (app 0 G (app 0 W f)) ≤ ip2 0 (app 0 W f) f) ∧
      ∀ χ : V3, Anti χ → (∀ a b c, ¬(a ∈ ON ∧ b ∈ ON ∧ c ∈ ON) → χ a b c = 0) →
        0 ≤ S3 (fun a b c => DD a b c * χ a b c ^ 2) + 3 * ∑ c ∈ ON, ip2 0 (app 0 W (χ · · c)) (χ · · c) := by
  obtain ⟨W, s⟩ : ∃ W, ∀ f, Solves G δ f (app 0 W f) := by
    obtain ⟨W, z, e⟩ := exists_inverse (OR ×ˢ OR) (fun p q => G p.1 p.2 q.1 q.2)
      (fun f => by simpa only [sum_product, ip2, app] using I.pos fun a b => f (a, b)) h
    --> W : Orb × Orb → Orb × Orb → ℝ;  z : ∀ a ∉ OR ×ˢ OR, W a = 0
    --> e : ∀ (f : Orb × Orb → ℝ), ∀ a ∈ OR ×ˢ OR, ∑ b ∈ OR ×ˢ OR, G a.1 a.2 b.1 b.2 * ∑ c ∈ OR ×ˢ OR, W b c * f c + δ * ∑ c ∈ OR ×ˢ OR, W a c * f c = f a
    refine ⟨fun a b c d => W (a, b) (c, d), fun f => ⟨fun a b k => ?_, fun a x b y => ?_⟩⟩
    --> f : V2;  a b : Orb;  k : ¬(a ∈ OR ∧ b ∈ OR)  ⊢ app 0 (fun a b c d => W (a, b) (c, d)) f a b = 0
    · simp [app, ip2, z (a, b) (by rwa [mem_product])]
    --> f : V2;  a : Orb;  x : a ∈ OR;  b : Orb;  y : b ∈ OR
    --> ⊢ app 0 G (app 0 (fun a b c d => W (a, b) (c, d)) f) a b + δ * app 0 (fun a b c d => W (a, b) (c, d)) f a b = f a b
    · simpa only [sum_product, ip2, app] using e (fun p => f p.1 p.2) (a, b) (mem_product.2 ⟨x, y⟩)
  refine ⟨W, fun f => by rw [(s f).pair]; linarith [mul_nonneg h.le (ip2_nonneg 0 (app 0 W f))], fun χ anti supp => ?_⟩
  --> χ : V3;  anti : Anti χ;  supp : ∀ (a b c : Orb), ¬(a ∈ ON ∧ b ∈ ON ∧ c ∈ ON) → χ a b c = 0
  by_contra! neg
  --> neg : ((S3 fun a b c => DD a b c * χ a b c ^ 2) + 3 * ∑ c ∈ ON, ip2 0 (app 0 W fun x1 x2 => χ x1 x2 c) fun x1 x2 => χ x1 x2 c) < 0
  --> ⊢ False
  let m : V3 := fun a b c => (if a ∈ ON then 1 else 0) * (if b ∈ ON then 1 else 0) * (if c ∈ ON then 1 else 0)
  let K (f : V3) : V3 := fun a b c => DD a b c * f a b c + 3 * app 0 W (f · · c) a b
  have Ka (f g : V3) : K (f + g) = K f + K g := by
    ext a b c; simp only [K, app, ip2, Pi.add_apply, mul_add, sum_add_distrib]; /-> a b c : Orb  ⊢ DD a b c * f a b c + DD a b c * g a b c + (3 * ∑ x ∈ OS (nr 0), ∑ x_1 ∈ OS (nr 0), W a b x x_1 * f x x_1 c + 3 * ∑ x ∈ OS (nr 0), ∑ x_1 ∈ OS (nr 0), W a b x x_1 * g x x_1 c) = DD a b c * f a b c + 3 * ∑ x ∈ OS (nr 0), ∑ x_1 ∈ OS (nr 0), W a b x x_1 * f x x_1 c + (DD a b c * g a b c + 3 * ∑ x ∈ OS (nr 0), ∑ x_1 ∈ OS (nr 0), W a b x x_1 * g x x_1 c) -/ ring
  have Ks (x : ℝ) (f : V3) : K (x • f) = x • K f := by
    ext a b c; simp only [K, app, ip2, Pi.smul_apply, smul_eq_mul, mul_left_comm _ x, ← mul_sum]; /-> a b c : Orb  ⊢ x * (DD a b c * f a b c) + x * (3 * ∑ i ∈ OS (nr 0), ∑ i_1 ∈ OS (nr 0), W a b i i_1 * f i i_1 c) = x * (DD a b c * f a b c + 3 * ∑ x ∈ OS (nr 0), ∑ x_1 ∈ OS (nr 0), W a b x x_1 * f x x_1 c) -/ ring
  have Aa (f g : V3) : asum (f + g) = asum f + asum g := by ext; simp only [asum, Pi.add_apply]; /-> x✝² x✝¹ x✝ : Orb  ⊢ f x✝² x✝¹ x✝ + g x✝² x✝¹ x✝ - (f x✝¹ x✝² x✝ + g x✝¹ x✝² x✝) + (f x✝¹ x✝ x✝² + g x✝¹ x✝ x✝²) - (f x✝² x✝ x✝¹ + g x✝² x✝ x✝¹) + (f x✝ x✝² x✝¹ + g x✝ x✝² x✝¹) - (f x✝ x✝¹ x✝² + g x✝ x✝¹ x✝²) = f x✝² x✝¹ x✝ - f x✝¹ x✝² x✝ + f x✝¹ x✝ x✝² - f x✝² x✝ x✝¹ + f x✝ x✝² x✝¹ - f x✝ x✝¹ x✝² + (g x✝² x✝¹ x✝ - g x✝¹ x✝² x✝ + g x✝¹ x✝ x✝² - g x✝² x✝ x✝¹ + g x✝ x✝² x✝¹ - g x✝ x✝¹ x✝²) -/ ring
  have As (x : ℝ) (f : V3) : asum (x • f) = x • asum f := by ext; simp only [asum, Pi.smul_apply, smul_eq_mul]; /-> x✝² x✝¹ x✝ : Orb  ⊢ x * f x✝² x✝¹ x✝ - x * f x✝¹ x✝² x✝ + x * f x✝¹ x✝ x✝² - x * f x✝² x✝ x✝¹ + x * f x✝ x✝² x✝¹ - x * f x✝ x✝¹ x✝² = x * (f x✝² x✝¹ x✝ - f x✝¹ x✝² x✝ + f x✝¹ x✝ x✝² - f x✝² x✝ x✝¹ + f x✝ x✝² x✝¹ - f x✝ x✝¹ x✝²) -/ ring
  have KK (f g : V3) : S3 (fun a b c => f a b c * K g a b c) =
      S3 (fun a b c => DD a b c * (f a b c * g a b c)) + 3 * ∑ c ∈ ON, ip2 0 (app 0 W (g · · c)) (f · · c) := by
    rw [← S3_pairs (φ := fun a b c => app 0 W (g · · c) a b) (fun c => (s _).1), ← S3_mul, ← S3_add]
    --> ⊢ … = S3 fun a b c => DD a b c * (f a b c * g a b c) + 3 * (app 0 W (fun x1 x2 => g x1 x2 c) a b * f a b c)
    exact S3_congr fun a _ b _ c _ => by simp only [K]; /-> a : Orb;  x✝² : a ∈ ON;  b : Orb;  x✝¹ : b ∈ ON;  c : Orb;  x✝ : c ∈ ON  ⊢ f a b c * (DD a b c * g a b c + 3 * …) = DD a b c * (f a b c * g a b c) + 3 * (app 0 W (fun x1 x2 => g x1 x2 c) a b * f a b c) -/ ring
  let cur (v : Orb × Orb × Orb → ℝ) : V3 := fun a b c => v (a, b, c)
  let T : (Orb × Orb × Orb → ℝ) →ₗ[ℝ] Orb × Orb × Orb → ℝ :=
    { toFun := fun v p => asum (K (asum (cur v))) p.1 p.2.1 p.2.2
      map_add' := fun v w => by rw [show cur (v + w) = cur v + cur w from rfl, Aa, Ka, Aa]; /-> v w : Orb × Orb × Orb → ℝ  ⊢ (fun p => (asum (K (asum (cur v))) + asum (K (asum (cur w)))) p.1 p.2.1 p.2.2) = (fun p => asum (K (asum (cur v))) p.1 p.2.1 p.2.2) + fun p => asum (K (asum (cur w))) p.1 p.2.1 p.2.2 -/ rfl
      map_smul' := fun x v => by rw [show cur (x • v) = x • cur v from rfl, As, Ks, As]; rfl }
  have TT (v w) : ∑ p ∈ ON ×ˢ ON ×ˢ ON, v p * T w p = S3 fun a b c => asum (cur v) a b c * K (asum (cur w)) a b c := by
    rw [← S3_asum]; simp only [sum_product]; /-> ⊢ ∑ x ∈ ON, ∑ x_1 ∈ ON, ∑ y ∈ ON, v (x, x_1, y) * T w (x, x_1, y) = S3 fun a b c => cur v a b c * asum (K (asum (cur w))) a b c -/ rfl
  have six {f : V3} (k : Anti f) : asum f = (6 : ℝ) • f := by ext; /-> x✝² x✝¹ x✝ : Orb  ⊢ asum f x✝² x✝¹ x✝ = (6 • f) x✝² x✝¹ x✝ -/ exact k.asum _ _ _
  obtain ⟨μ, hμ, v, ne, z, e⟩ := exists_negative (ON ×ˢ ON ×ˢ ON) T (fun v w => by
      --> v w : Orb × Orb × Orb → ℝ  ⊢ ∑ a ∈ ON ×ˢ ON ×ˢ ON, v a * T w a = ∑ a ∈ ON ×ˢ ON ×ˢ ON, w a * T v a
      simp only [TT, KK, mul_comm (asum (cur v) _ _ _) (asum (cur w) _ _ _)]; congr 2; under c _
      --> c : Orb;  x✝ : c ∈ ON
      --> ⊢ (ip2 0 (app 0 W fun x1 x2 => asum (cur w) x1 x2 c) fun x1 x2 => asum (cur v) x1 x2 c) = ip2 0 (app 0 W fun x1 x2 => asum (cur v) x1 x2 c) fun x1 x2 => asum (cur w) x1 x2 c
      rw [(s (asum (cur v) · · c)).pair, (s (asum (cur w) · · c)).pair, app_symm 0 I.symm, ip2_comm 0 (app 0 W _) (app 0 W _)])
    (fun p => χ p.1 p.2.1 p.2.2) (fun p k => supp _ _ _ (by simpa only [mem_product] using k)) (by
      --> ⊢ ∑ a ∈ ON ×ˢ ON ×ˢ ON, χ a.1 a.2.1 a.2.2 * T (fun p => χ p.1 p.2.1 p.2.2) a < 0
      rw [TT, show cur (fun p => χ p.1 p.2.1 p.2.2) = χ from rfl, six anti, Ks]
      --> ⊢ (S3 fun a b c => (6 • χ) a b c * (6 • K χ) a b c) < 0
      simp only [Pi.smul_apply, smul_eq_mul, mul_mul_mul_comm (6 : ℝ) _ 6]
      --> ⊢ (S3 fun a b c => 6 * 6 * (χ a b c * K χ a b c)) < 0
      rw [S3_mul, KK]; simp only [← sq]; /-> ⊢ 6 ^ 2 * ((S3 fun a b c => DD a b c * χ a b c ^ 2) + 3 * ∑ c ∈ ON, ip2 0 (app 0 W fun x1 x2 => χ x1 x2 c) fun x1 x2 => χ x1 x2 c) < 0 -/ linarith)
  --> μ : ℝ;  hμ : μ < 0;  v : Orb × Orb × Orb → ℝ;  ne : v ≠ 0;  z : ∀ a ∉ ON ×ˢ ON ×ˢ ON, v a = 0
  --> e : ∀ a ∈ ON ×ˢ ON ×ˢ ON, T v a = μ * v a
  replace z (a b c) (k : ¬(a ∈ ON ∧ b ∈ ON ∧ c ∈ ON)) : cur v a b c = 0 := z _ (by simpa only [mem_product] using k)
  replace e (a b c) (k : a ∈ ON ∧ b ∈ ON ∧ c ∈ ON) : asum (K (asum (cur v))) a b c = μ * cur v a b c := e (a, b, c) (by simpa only [mem_product] using k)
  obtain ⟨⟨a, b, c⟩, ne⟩ := Function.ne_iff.1 ne
  --> a b c : Orb;  ne : v (a, b, c) ≠ 0 (a, b, c)
  change cur v a b c ≠ 0 at ne
  generalize cur v = f at z e ne
  --> f : V3;  z : ∀ (a b c : Orb), ¬(a ∈ ON ∧ b ∈ ON ∧ c ∈ ON) → f a b c = 0
  --> e : ∀ (a b c : Orb), a ∈ ON ∧ b ∈ ON ∧ c ∈ ON → asum (K (asum f)) a b c = μ * f a b c
  --> ne : f a b c ≠ 0
  have af : Anti f := fun a b c => by
    --> ne : f a✝ b✝ c✝ ≠ 0  ⊢ f b a c = -f a b c ∧ f a c b = -f a b c
    by_cases k : a ∈ ON ∧ b ∈ ON ∧ c ∈ ON
    --> k : a ∈ ON ∧ b ∈ ON ∧ c ∈ ON
    · constructor <;> apply mul_left_cancel₀ hμ.ne <;>
        linarith [e a b c k, e b a c ⟨k.2.1, k.1, k.2.2⟩, e a c b ⟨k.1, k.2.2, k.2.1⟩, (asum_anti (K (asum f)) a b c).1, (asum_anti (K (asum f)) a b c).2]
    --> k : ¬(a ∈ ON ∧ b ∈ ON ∧ c ∈ ON)
    · simp [z a b c k, z b a c (by rwa [and_left_comm]), z a c b (by rwa [and_comm (a := c ∈ ON)])]
  have E : Eigen G δ (μ / 36) f fun a b c => app 0 W (f · · c) a b := ⟨af, z, fun c => s _, fun a b c => by
    --> ne : f a✝ b✝ c✝ ≠ 0
    --> ⊢ DD a b c * f a b c + asum (fun a b c => app 0 W (fun x1 x2 => f x1 x2 c) a b) a b c / 2 = μ / 36 * f a b c
    by_cases k : a ∈ ON ∧ b ∈ ON ∧ c ∈ ON
    --> k : a ∈ ON ∧ b ∈ ON ∧ c ∈ ON
    · have := e a b c k
      --> this : asum (K (asum f)) a b c = μ * f a b c
      have d := af.asum a b c
      --> d : asum f a b c = 6 * f a b c
      rw [six af, Ks, As] at this
      --> this : (6 • asum (K f)) a b c = μ * f a b c
      simp only [Pi.smul_apply, smul_eq_mul, asum, K, DD] at this d ⊢
      --> d : f a b c - f b a c + f b c a - f a c b + f c a b - f c b a = 6 * f a b c
      --> ⊢ (c0 + eo a + eo b + eo c) * f a b c + (… - app 0 W (fun x1 x2 => f x1 x2 c) b a + app 0 W (fun x1 x2 => f x1 x2 a) b c - app 0 W (fun x1 x2 => f x1 x2 b) a c + app 0 W (fun x1 x2 => f x1 x2 b) c a - app 0 W (fun x1 x2 => f x1 x2 a) c b) / 2 = μ / 36 * f a b c
      linear_combination this / 36 - (c0 + eo a + eo b + eo c) / 6 * d
    --> k : ¬(a ∈ ON ∧ b ∈ ON ∧ c ∈ ON)
    have w (a b c) (k : ¬(a ∈ ON ∧ b ∈ ON ∧ c ∈ ON)) : app 0 W (f · · c) a b = 0 := by
      by_cases x : c ∈ ON
      --> x : c ∈ ON
      · exact (s _).1 a b fun m => k ⟨OR_sub m.1, OR_sub m.2, x⟩
      --> x : c ∉ ON
      · simp [app, ip2, z, x]
    simp only [not_and_or] at k
    --> k : a ∉ ON ∨ b ∉ ON ∨ c ∉ ON
    rcases k with k | k | k <;> simp [asum, w, k] <;> simp [z, k]⟩
  obtain ⟨L, g, φ, E, hw, a, b, c, ne⟩ := E.highest I (3 * Lm - (mz a + mz b + mz c)).toNat ne (by omega)
  --> ne✝ : f a✝ b✝ c✝ ≠ 0;  L : ℤ;  g φ : V3;  E : Eigen G δ (μ / 36) g φ;  hw : HW L g;  ne : g a b c ≠ 0
  obtain ⟨ψ, zψ, P⟩ := H L g E.anti hw
  --> ψ : V3;  zψ : ∀ (c a b : Orb), ¬(a ∈ OR ∧ b ∈ OR) → ψ a b c = 0
  --> P : 0 ≤ (S3 fun a b c => DD a b c * g a b c ^ 2) + 3 * ((2 * S3 fun a b c => ψ a b c * g a b c) - ∑ c ∈ ON, ip2 0 (fun x1 x2 => ψ x1 x2 c) (app 0 G fun x1 x2 => ψ x1 x2 c) - δ * S3 fun a b c => ψ a b c * ψ a b c)
  have b1 := sum_le_sum fun c (_ : c ∈ ON) => (E.sol c).best I h (ψ · · c)
  --> b1 : ∑ i ∈ ON, ((2 * ip2 0 (fun x1 x2 => ψ x1 x2 i) fun x1 x2 => g x1 x2 i) - ip2 0 (fun x1 x2 => ψ x1 x2 i) (app 0 G fun x1 x2 => ψ x1 x2 i) - δ * ip2 0 (fun x1 x2 => ψ x1 x2 i) fun x1 x2 => ψ x1 x2 i) ≤ ∑ i ∈ ON, ip2 0 (fun x1 x2 => φ x1 x2 i) fun x1 x2 => g x1 x2 i
  simp only [sum_sub_distrib, ← mul_sum, ← S3_pairs zψ, ← S3_pairs (φ := φ) fun c => (E.sol c).1] at b1 P
  --> b1 : (((2 * S3 fun a b c => ψ a b c * g a b c) - S3 fun a b c => ψ a b c * app 0 G (fun x1 x2 => ψ x1 x2 c) a b) - δ * S3 fun a b c => ψ a b c * ψ a b c) ≤ S3 fun a b c => φ a b c * g a b c
  --> P : 0 ≤ … + 3 * ((… - S3 fun a b c => ψ a b c * app 0 G (fun x1 x2 => ψ x1 x2 c) a b) - …)
  have b2 : S3 (fun a b c => DD a b c * g a b c ^ 2) + 1 / 2 * S3 (fun a b c => g a b c * asum φ a b c) = μ / 36 * S3 fun a b c => g a b c ^ 2 := by
    rw [← S3_mul, ← S3_mul, ← S3_add]; /-> ⊢ (S3 fun a b c => DD a b c * g a b c ^ 2 + 1 / 2 * (g a b c * asum φ a b c)) = S3 fun a b c => μ / 36 * g a b c ^ 2 -/ exact S3_congr fun a _ b _ c _ => by linear_combination g a b c * E.eq a b c
  obtain ⟨x, y, z⟩ := not_not.1 (_root_.mt (E.supp a b c) ne)
  --> x : a ∈ ON;  y : b ∈ ON;  z : c ∈ ON
  have b3 : 0 < S3 fun a b c => g a b c ^ 2 :=
    sum_pos' (fun _ _ => by positivity) ⟨a, x, sum_pos' (fun _ _ => by positivity) ⟨b, y, sum_pos' (fun _ _ => by positivity) ⟨c, z, by positivity⟩⟩⟩
  linarith [S3_anti E.anti φ, mul_neg_of_neg_of_pos hμ b3]

end

section
open MeasureTheory Finset

/-! ## Polynomial functions, quadrature and interpolation -/

def Deg (f : ℝ → ℝ) (n : ℕ) : Prop := ∃ P : Polynomial ℝ, P.natDegree ≤ n ∧ ∀ s, f s = P.eval s

namespace Deg
variable {f g : ℝ → ℝ} {m n : ℕ}
open Polynomial
lemma mono (h : Deg f m) (k : m ≤ n) : Deg f n := let ⟨P, a, b⟩ := h; ⟨P, a.trans k, b⟩
lemma const (c : ℝ) : Deg (fun _ => c) 0 := ⟨C c, by simp⟩
lemma id : Deg (fun s => s) 1 := ⟨X, by simp⟩
lemma add : Deg f m → Deg g n → Deg (fun s => f s + g s) (max m n)
  | ⟨P, a, b⟩, ⟨Q, c, d⟩ => ⟨P + Q, natDegree_add_le_of_le a c, by simp [b, d]⟩
lemma sub : Deg f m → Deg g n → Deg (fun s => f s - g s) (max m n)
  | ⟨P, a, b⟩, ⟨Q, c, d⟩ => ⟨P - Q, natDegree_sub_le_of_le a c, by simp [b, d]⟩
lemma mul : Deg f m → Deg g n → Deg (fun s => f s * g s) (m + n)
  | ⟨P, a, b⟩, ⟨Q, c, d⟩ => ⟨P * Q, natDegree_mul_le_of_le a c, by simp [b, d]⟩
lemma pow (k : ℕ) : Deg f m → Deg (fun s => f s ^ k) (k * m)
  | ⟨P, a, b⟩ => ⟨P ^ k, natDegree_pow_le_of_le k a, by simp [b]⟩
lemma comp : Deg f m → Deg g n → Deg (fun s => f (g s)) (m * n)
  | ⟨P, a, b⟩, ⟨Q, c, d⟩ => ⟨P.comp Q, natDegree_comp_le.trans (Nat.mul_le_mul a c), by simp [b, d]⟩
lemma sum {F : ℕ → ℝ → ℝ} (k : ℕ) (h : ∀ i < k, Deg (F i) n) : Deg (fun s => ∑ i ∈ range k, F i s) n := by
  induction k with
  --> h : ∀ i < 0, Deg (F i) n  ⊢ Deg (fun s => ∑ i ∈ range 0, F i s) n
  | zero => exact (const 0).mono (by omega)
  --> ih : (∀ i < k, Deg (F i) n) → Deg (fun s => ∑ i ∈ range k, F i s) n;  h : ∀ i < k + 1, Deg (F i) n
  --> ⊢ Deg (fun s => ∑ i ∈ range (k + 1), F i s) n
  | succ k ih => simpa [sum_range_succ] using (ih fun i _ => h i (by omega)).add (h k (by omega))
lemma smooth : Deg f m → ContDiff ℝ (⊤ : ℕ∞) f
  | ⟨P, _, b⟩ => by rw [_root_.funext b]; /-> ⊢ ContDiff ℝ ↑⊤ fun x => eval x P -/ simpa using P.contDiff_aeval (𝕜 := ℝ) (⊤ : ℕ∞)
lemma cont (h : Deg f m) : Continuous f := h.smooth.continuous
end Deg

syntax "deg_core" : tactic
macro_rules | `(tactic| deg_core) => `(tactic| with_reducible first
  | exact Deg.const _ | exact Deg.id | assumption
  | (apply Deg.add; deg_core; deg_core) | (apply Deg.sub; deg_core; deg_core)
  | (apply Deg.mul; deg_core; deg_core) | (apply Deg.pow; deg_core))

/-- Bounds the degree of a polynomial expression. -/
macro "degree_le" : tactic => `(tactic| (apply Deg.mono; deg_core; (try simp only [Nat.reduceAdd, Nat.zero_max]); omega))

open Polynomial Chebyshev in
lemma int_T (k : ℕ) : ∫ x in (0 : ℝ)..1, (T ℝ k).eval (2 * x - 1) = if k % 2 = 0 then 1 / (1 - (k : ℝ) ^ 2) else 0 := by
  have F (P : ℝ[X]) : ∫ x in (0 : ℝ)..1, (derivative P).eval (2 * x - 1) = (P.eval 1 - P.eval (-1)) / 2 := by
    rw [intervalIntegral.integral_comp_mul_sub (fun x => (derivative P).eval x) two_ne_zero,
      intervalIntegral.integral_eq_sub_of_hasDerivAt (fun x _ => P.hasDerivAt x) (Continuous.intervalIntegrable (by fun_prop) _ _)]
    --> ⊢ 2⁻¹ • (eval (2 * 1 - 1) P - eval (2 * 0 - 1) P) = (eval 1 P - eval (-1) P) / 2
    norm_num; /-> ⊢ 1 / 2 * (eval 1 P - eval (-1) P) = (eval 1 P - eval (-1) P) / 2 -/ ring
  obtain _ | _ | k := k
  --> ⊢ ∫ (x : ℝ) in 0..1, eval (2 * x - 1) (T ℝ ↑0) = if 0 % 2 = 0 then 1 / (1 - ↑0 ^ 2) else 0
  · simp
  --> ⊢ ∫ (x : ℝ) in 0..1, eval (2 * x - 1) (T ℝ ↑(0 + 1)) = if (0 + 1) % 2 = 0 then 1 / (1 - ↑(0 + 1) ^ 2) else 0
  · have := F (C (1 / 2) * X ^ 2)
    --> this : ∫ (x : ℝ) in 0..1, eval (2 * x - 1) (derivative (Polynomial.C (1 / 2) * X ^ 2)) = (eval 1 (Polynomial.C (1 / 2) * X ^ 2) - eval (-1) (Polynomial.C (1 / 2) * X ^ 2)) / 2
    simp only [derivative_C_mul_X_pow] at this
    --> this : ∫ (x : ℝ) in 0..1, eval (2 * x - 1) (Polynomial.C (1 / 2 * ↑2) * X ^ (2 - 1)) = …
    simpa using this
  --> ⊢ ∫ (x : ℝ) in 0..1, eval (2 * x - 1) (T ℝ ↑(k + 1 + 1)) = if (k + 1 + 1) % 2 = 0 then 1 / (1 - ↑(k + 1 + 1) ^ 2) else 0
  have e : T ℝ (k + 1 + 1 : ℕ) = derivative (C (1 / (2 * (k + 3)) : ℝ) * T ℝ (k + 3 : ℕ) - C (1 / (2 * (k + 1)) : ℝ) * T ℝ (k + 1 : ℕ)) := by
    refine Polynomial.funext fun x => ?_
    --> x : ℝ  ⊢ eval x (T ℝ ↑(k + 1 + 1)) = eval x (derivative …)
    have := congrArg (eval x) (two_mul_T_eq_U_sub_U ℝ k)
    --> this : eval x (2 * T ℝ (↑k + 2)) = eval x (U ℝ (↑k + 2) - U ℝ ↑k)
    simp only [derivative_sub, derivative_C_mul, T_derivative_eq_U, eval_sub, eval_mul, eval_C, eval_intCast, eval_ofNat] at this ⊢
    --> this : 2 * eval x (T ℝ (↑k + 2)) = eval x (U ℝ (↑k + 2)) - eval x (U ℝ ↑k)
    --> ⊢ eval x (T ℝ ↑(k + 1 + 1)) = 1 / (2 * (↑k + 3)) * (↑↑(k + 3) * eval x (U ℝ (↑(k + 3) - 1))) - 1 / (2 * (↑k + 1)) * (↑↑(k + 1) * eval x (U ℝ (↑(k + 1) - 1)))
    rw [show ((k + 3 : ℕ) - 1 : ℤ) = k + 2 by omega, show ((k + 1 : ℕ) - 1 : ℤ) = k by omega, show ((k + 1 + 1 : ℕ) : ℤ) = k + 2 by omega]
    --> ⊢ eval x (T ℝ (↑k + 2)) = 1 / (2 * (↑k + 3)) * (↑↑(k + 3) * eval x (U ℝ (↑k + 2))) - 1 / (2 * (↑k + 1)) * (↑↑(k + 1) * eval x (U ℝ ↑k))
    push_cast; field_simp; /-> ⊢ eval x (T ℝ (↑k + 2)) * 2 = eval x (U ℝ (↑k + 2)) - eval x (U ℝ ↑k) -/ linarith
  rw [e, F]
  --> ⊢ (eval 1 (Polynomial.C (1 / (2 * (↑k + 3))) * T ℝ ↑(k + 3) - Polynomial.C (1 / (2 * (↑k + 1))) * T ℝ ↑(k + 1)) - eval (-1) (Polynomial.C (1 / (2 * (↑k + 3))) * T ℝ ↑(k + 3) - Polynomial.C (1 / (2 * (↑k + 1))) * T ℝ ↑(k + 1))) / 2 = …
  simp only [eval_sub, eval_mul, eval_C, T_eval_one, T_eval_neg_one, Int.cast_negOnePow_natCast, pow_add]
  --> ⊢ (1 / (2 * (↑k + 3)) * 1 - 1 / (2 * (↑k + 1)) * 1 - (1 / (2 * (↑k + 3)) * ((-1) ^ k * (-1) ^ 3) - 1 / (2 * (↑k + 1)) * ((-1) ^ k * (-1) ^ 1))) / 2 = …
  have : (1 - (k + 1 + 1 : ℝ) ^ 2) ≠ 0 := by nlinarith [k.cast_nonneg (α := ℝ)]
  split_ifs with h
  --> h : (k + 1 + 1) % 2 = 0  ⊢ … = 1 / (1 - ↑(k + 1 + 1) ^ 2)
  · rw [Even.neg_one_pow (Nat.even_iff.2 (by omega) : Even k)]; push_cast; field_simp; /-> ⊢ (↑k + 1 - (↑k + 3) - (-(↑k + 1) - -(↑k + 3))) * (1 - (↑k + 1 + 1) ^ 2) = 2 ^ 2 * (↑k + 3) * (↑k + 1) -/ ring
  --> h : ¬(k + 1 + 1) % 2 = 0
  --> ⊢ (1 / (2 * (↑k + 3)) * 1 - 1 / (2 * (↑k + 1)) * 1 - (1 / (2 * (↑k + 3)) * ((-1) ^ k * (-1) ^ 3) - 1 / (2 * (↑k + 1)) * ((-1) ^ k * (-1) ^ 1))) / 2 = 0
  · rw [Odd.neg_one_pow (Nat.odd_iff.2 (by omega) : Odd k)]; /-> ⊢ (… - (1 / (2 * (↑k + 3)) * (-1 * (-1) ^ 3) - 1 / (2 * (↑k + 1)) * (-1 * (-1) ^ 1))) / 2 = 0 -/ ring

open Polynomial Chebyshev in
lemma fejer (h : ℕ) {f : ℝ → ℝ} (d : Deg f (nq h - 1)) (pos : 0 < nq h) :
    ∫ x in (0 : ℝ)..1, f x = ∑ a ∈ range (nq h), qw h a * f (qx h a) := by
  simp only [qw, qx]
  --> ⊢ ∫ (x : ℝ) in 0..1, f x = ∑ a ∈ range (nq h), (∑ k ∈ range (nq h), (↑(if k = 0 then 1 else 2) * if k % 2 = 0 then 1 / (1 - ↑k ^ 2) else 0) * Real.cos (↑k * angle (nq h) a)) / ↑(nq h) * f ((1 + Real.cos (angle (nq h) a)) / 2)
  generalize nq h = n at *
  --> n : ℕ;  d : Deg f (n - 1);  pos : 0 < n
  --> ⊢ ∫ (x : ℝ) in 0..1, f x = ∑ a ∈ range n, (∑ k ∈ range n, … * Real.cos (↑k * angle n a)) / ↑n * f ((1 + Real.cos (angle n a)) / 2)
  obtain ⟨P, hP, e⟩ := d.comp (by degree_le : Deg (fun s => 2⁻¹ * (1 + s)) 1)
  --> P : ℝ[X];  hP : P.natDegree ≤ (n - 1) * 1;  e : ∀ (s : ℝ), (fun s => f (2⁻¹ * (1 + s))) s = eval s P
  have m : P ∈ degreeLT ℝ n := mem_degreeLT.2 (degree_le_natDegree.trans_lt (by exact_mod_cast (by omega : P.natDegree < n)))
  rw [← Sequence.span_degreeLT (chebyshevTsequence ℝ) (by simp), show Set.Iio n = Finset.range n by simp,
    Submodule.mem_span_image_finset_iff_exists_fun'] at m
  --> m : ∃ c, ∑ i ∈ range n, c i • ↑(chebyshevTsequence ℝ) i = P
  obtain ⟨c, rfl⟩ := m
  --> c : ℕ → ℝ;  hP : (∑ i ∈ range n, c i • ↑(chebyshevTsequence ℝ) i).natDegree ≤ (n - 1) * 1
  --> e : ∀ (s : ℝ), (fun s => f (2⁻¹ * (1 + s))) s = eval s (∑ i ∈ range n, c i • ↑(chebyshevTsequence ℝ) i)
  have ef (x : ℝ) : f x = ∑ j ∈ range n, c j * (T ℝ j).eval (2 * x - 1) := by
    simpa [eval_finsetSum, chebyshevTsequence] using e (2 * x - 1)
  have z (k : ℤ) (a : |k| < 2 * n) : ∑ a ∈ range n, Real.cos (k * angle n a) = if k = 0 then (n : ℝ) else 0 := by
    split_ifs with g
    --> g : k = 0  ⊢ ∑ a ∈ range n, Real.cos (↑k * angle n a) = ↑n
    · simp [g]
    --> g : ¬k = 0  ⊢ ∑ a ∈ range n, Real.cos (↑k * angle n a) = 0
    simpa [sumZeroes, pos.ne', angle] using sumZeroes_T_of_not_dvd (n := n) (k := k) fun d => g (Int.eq_zero_of_abs_lt_dvd d a)
  simp only [ef, mul_sum]
  --> ⊢ ∫ (x : ℝ) in 0..1, ∑ j ∈ range n, c j * eval (2 * x - 1) (T ℝ ↑j) = ∑ x ∈ range n, ∑ i ∈ range n, (∑ k ∈ range n, … * Real.cos (↑k * angle n x)) / ↑n * (c i * eval (2 * ((1 + Real.cos (angle n x)) / 2) - 1) (T ℝ ↑i))
  rw [intervalIntegral.integral_finsetSum fun _ _ => Continuous.intervalIntegrable (by fun_prop) _ _, sum_comm]
  --> ⊢ ∑ i ∈ range n, ∫ (x : ℝ) in 0..1, c i * eval (2 * x - 1) (T ℝ ↑i) = ∑ y ∈ range n, ∑ x ∈ range n, … * (c y * eval … (T ℝ ↑y))
  under j hj
  --> j : ℕ;  hj : j ∈ range n
  --> ⊢ ∫ (x : ℝ) in 0..1, c j * eval (2 * x - 1) (T ℝ ↑j) = ∑ x ∈ range n, … * (c j * eval … (T ℝ ↑j))
  simp only [intervalIntegral.integral_const_mul, int_T, show ∀ x : ℝ, 2 * ((1 + x) / 2) - 1 = x by intro; ring, T_real_cos, sum_div, sum_mul]
  --> ⊢ (c j * if j % 2 = 0 then 1 / (1 - ↑j ^ 2) else 0) = ∑ x ∈ range n, ∑ i ∈ range n, (↑(if i = 0 then 1 else 2) * if i % 2 = 0 then 1 / (1 - ↑i ^ 2) else 0) * Real.cos (↑i * angle n x) / ↑n * (c j * Real.cos (↑↑j * angle n x))
  rw [sum_comm, ← sum_ite_eq_of_mem' (range n) j (fun k : ℕ => if k % 2 = 0 then 1 / (1 - (k : ℝ) ^ 2) else 0) hj, mul_sum]
  --> ⊢ (∑ i ∈ range n, c j * if i = j then … else 0) = ∑ y ∈ range n, ∑ x ∈ range n, (↑(if y = 0 then 1 else 2) * if y % 2 = 0 then 1 / (1 - ↑y ^ 2) else 0) * Real.cos (↑y * angle n x) / ↑n * (c j * Real.cos (↑↑j * angle n x))
  under k hk
  --> k : ℕ;  hk : k ∈ range n
  --> ⊢ (c j * if k = j then if k % 2 = 0 then 1 / (1 - ↑k ^ 2) else 0 else 0) = ∑ x ∈ range n, (↑(if k = 0 then 1 else 2) * if k % 2 = 0 then 1 / (1 - ↑k ^ 2) else 0) * Real.cos (↑k * angle n x) / ↑n * (c j * Real.cos (↑↑j * angle n x))
  rw [mem_range] at hj hk
  --> hj : j < n;  hk : k < n
  generalize (if k % 2 = 0 then 1 / (1 - (k : ℝ) ^ 2) else 0) = w
  --> w : ℝ
  --> ⊢ (c j * if k = j then w else 0) = ∑ x ∈ range n, ↑(if k = 0 then 1 else 2) * w * Real.cos (↑k * angle n x) / ↑n * (c j * Real.cos (↑↑j * angle n x))
  refine Eq.trans (b := (c j * (if k = 0 then 1 else 2 : ℕ) * w / (2 * n) * (∑ a ∈ range n, Real.cos ((k + j : ℤ) * angle n a) + ∑ a ∈ range n, Real.cos ((k - j : ℤ) * angle n a)) : ℝ)) ?_ ?_
  --> ⊢ (c j * if k = j then w else 0) = c j * ↑(if k = 0 then 1 else 2) * w / (2 * ↑n) * (∑ a ∈ range n, Real.cos (↑(↑k + ↑j) * angle n a) + ∑ a ∈ range n, Real.cos (↑(↑k - ↑j) * angle n a))
  · rw [z _ (abs_lt.2 (by omega)), z _ (abs_lt.2 (by omega))]
    --> ⊢ (c j * if k = j then w else 0) = … * ((if ↑k + ↑j = 0 then ↑n else 0) + if ↑k - ↑j = 0 then ↑n else 0)
    split_ifs <;> first | omega | (push_cast; field_simp; ring)
  --> ⊢ c j * ↑(if k = 0 then 1 else 2) * w / (2 * ↑n) * (∑ a ∈ range n, Real.cos (↑(↑k + ↑j) * angle n a) + ∑ a ∈ range n, Real.cos (↑(↑k - ↑j) * angle n a)) = …
  · rw [← sum_add_distrib, mul_sum]; under a _
    --> a : ℕ;  x✝ : a ∈ range n
    --> ⊢ … * (Real.cos (↑(↑k + ↑j) * angle n a) + Real.cos (↑(↑k - ↑j) * angle n a)) = ↑(if k = 0 then 1 else 2) * w * Real.cos (↑k * angle n a) / ↑n * (c j * Real.cos (↑↑j * angle n a))
    push_cast; simp only [add_mul, sub_mul, Real.cos_add, Real.cos_sub]; /-> ⊢ (c j * if k = 0 then 1 else 2) * w / (2 * ↑n) * (Real.cos (↑k * angle n a) * Real.cos (↑j * angle n a) - Real.sin (↑k * angle n a) * Real.sin (↑j * angle n a) + (Real.cos (↑k * angle n a) * Real.cos (↑j * angle n a) + Real.sin (↑k * angle n a) * Real.sin (↑j * angle n a))) = (if k = 0 then 1 else 2) * w * Real.cos (↑k * angle n a) / ↑n * (c j * Real.cos (↑j * angle n a)) -/ ring

lemma nodal_sub {z p s} (h : nodal z s ≠ 0) (k : p < ng z) : s - node z p ≠ 0 := prod_ne_zero_iff.1 h p (mem_range.2 k)

lemma tt_deg (z) : Deg (tt z) 1 := by unfold tt; /-> ⊢ Deg (fun s => 1 - bend z * s) 1 -/ degree_le
lemma mm_deg (z) : Deg (mm z) 1 := by unfold mm; /-> ⊢ Deg (fun s => 1 + (↑(delta z) - 1) * bend z * s) 1 -/ degree_le
@[fun_prop] lemma tt_smooth (z) : ContDiff ℝ (⊤ : ℕ∞) (tt z) := (tt_deg z).smooth
@[fun_prop] lemma mm_smooth (z) : ContDiff ℝ (⊤ : ℕ∞) (mm z) := (mm_deg z).smooth
@[fun_prop] lemma tt_cont (z) : Continuous (tt z) := (tt_deg z).cont
@[fun_prop] lemma mm_cont (z) : Continuous (mm z) := (mm_deg z).cont

/-- A recurrence of first order, run upwards or downwards. -/
lemma two_way {K : ℕ} {X R src : ℕ → ℝ} {A B : ℝ} (P : Prop) [Decidable P] (a : A ≠ 0) (b : B ≠ 0)
    (e : ∀ k < K, src k = B * X (k + 1) - A * X k) (r0 : R 0 = X (if P then 0 else K))
    (r1 : ∀ j, R (j + 1) = if P then (A * R j + src j) / B else (B * R j - src (K - (j + 1))) / A) {k} (h : k ≤ K) :
    R (if P then k else K - k) = X k := by
  have this (j : ℕ) (h : j ≤ K) : R j = X (if P then j else K - j) := by
    induction j with
    --> h : 0 ≤ K  ⊢ R 0 = X (if P then 0 else K - 0)
    | zero => exact r0
    | succ j ih =>
      --> ih : j ≤ K → R j = X (if P then j else K - j);  h : j + 1 ≤ K
      --> ⊢ R (j + 1) = X (if P then j + 1 else K - (j + 1))
      rw [r1, ih (by omega), e j h, e _ (by omega), show K - (j + 1) + 1 = K - j by omega]
      --> ⊢ (if P then (A * X (if P then j else K - j) + (B * X (j + 1) - A * X j)) / B else (B * X (if P then j else K - j) - (B * X (K - j) - A * X (K - (j + 1)))) / A) = …
      split_ifs <;> field_simp <;> ring
  rw [this _ (by split_ifs <;> omega)]
  --> ⊢ X (if P then if P then k else K - k else K - if P then k else K - k) = X k
  refine congrArg X ?_; /-> ⊢ (if P then if P then k else K - k else K - if P then k else K - k) = k -/ split_ifs <;> omega

variable [Fx] {z : ℕ}

lemma rad_pos (hz : z < 2) : 0 < rad z := (Fx.sizes z hz).1

lemma tt_pos (hz : z < 2) {s : ℝ} (h : s ≤ 1) : 0 < tt z s := by obtain ⟨-, a, b, -⟩ := Fx.sizes z hz; unfold tt; /-> a : 0 < bend z;  b : bend z < 1  ⊢ 0 < 1 - bend z * s -/ nlinarith

lemma mm_pos (hz : z < 2) {s : ℝ} (h : 0 ≤ s) : 0 < mm z s := by
  obtain ⟨-, a, -, b, -⟩ := Fx.sizes z hz
  --> a : 0 < bend z;  b : 0 < delta z
  have : 0 ≤ (delta z - 1 : ℝ) := sub_nonneg.2 (Nat.one_le_cast.2 b)
  unfold mm; /-> ⊢ 0 < 1 + (↑(delta z) - 1) * bend z * s -/ positivity

lemma rr_pos (hz : z < 2) {s : ℝ} (a : 0 < s) (b : s ≤ 1) : 0 < rr z s := by have := rad_pos hz; have := tt_pos hz b; unfold rr; /-> this✝ : 0 < rad z;  this : 0 < tt z s  ⊢ 0 < rad z * s / tt z s ^ delta z -/ positivity

/-- Fejér's rule, for a function that is a polynomial on the interval. -/
lemma fejer' {h} (k : h < 4) {f F : ℝ → ℝ} (d : Deg F (nq h - 1)) (pos : 0 < nq h) (e : ∀ x ∈ Set.Ioc (0 : ℝ) 1, f x = F x) :
    IntegrableOn f (Set.Ioc 0 1) ∧ ∫ x in Set.Ioc 0 1, f x = ∑ a ∈ range (nq h), qw h a * f (qx h a) := by
  refine ⟨(cint d.cont).congr (ae_restrict_of_forall_mem measurableSet_Ioc fun x m => (e x m).symm), ?_⟩
  --> ⊢ ∫ (x : ℝ) in Set.Ioc 0 1, f x = ∑ a ∈ range (nq h), qw h a * f (qx h a)
  rw [setIntegral_congr_fun measurableSet_Ioc e, ← intervalIntegral.integral_of_le zero_le_one, fejer h d pos]
  --> ⊢ ∑ a ∈ range (nq h), qw h a * F (qx h a) = ∑ a ∈ range (nq h), qw h a * f (qx h a)
  under a m; /-> a : ℕ;  m : a ∈ range (nq h)  ⊢ qw h a * F (qx h a) = qw h a * f (qx h a) -/ rw [e _ ((Fx.qx_in h k a (mem_range.1 m)).imp id le_of_lt)]

lemma interp (hz : z < 2) {f} (d : Deg f (ng z - 1)) {s w} (h : w * nodal z s ≠ 0) :
    w * f s = ∑ p ∈ range (ng z), w * nodal z s / (s - node z p) / dn z p * f (node z p) := by
  obtain ⟨P, a, e⟩ := d
  --> P : Polynomial ℝ;  a : P.natDegree ≤ ng z - 1;  e : ∀ (s : ℝ), f s = Polynomial.eval s P
  have := Fx.sizes z hz
  --> this : 0 < rad z ∧ 0 < bend z ∧ bend z < 1 ∧ 0 < delta z ∧ 0 < nb z ∧ delta z * (2 * Lm + 2) + 1 ≤ 2 * beta z ∧ 2 * nb z + 9 + (4 - 2 * z) * delta z ≤ ng z ∧ 4 * beta z + 2 * ng z + 2 ≤ nq (2 * z) ∧ 2 * beta z + ng z ≤ nq (2 * z + 1)
  have inj : Set.InjOn (node z) (range (ng z)) := StrictMonoOn.injOn fun q _ p k l => (Fx.nodes z hz p (by simpa using k)).2.2 q l
  have := congrArg (Polynomial.eval s) (Lagrange.eq_interpolate (f := P) inj
    (Polynomial.degree_le_natDegree.trans_lt (by rw [card_range]; /-> ⊢ ↑P.natDegree < ↑(ng z) -/ exact_mod_cast (by omega : P.natDegree < ng z))))
  --> this : Polynomial.eval s P = Polynomial.eval s ((Lagrange.interpolate (range (ng z)) (node z)) fun i => Polynomial.eval (node z i) P)
  simp only [Lagrange.interpolate_apply, Polynomial.eval_finsetSum, ← e] at this
  --> this : f s = ∑ i ∈ range (ng z), Polynomial.eval s (Polynomial.C (f (node z i)) * Lagrange.basis (range (ng z)) (node z) i)
  rw [this, mul_sum]
  --> ⊢ ∑ i ∈ range (ng z), w * Polynomial.eval s (Polynomial.C (f (node z i)) * Lagrange.basis (range (ng z)) (node z) i) = …
  under p k
  --> p : ℕ;  k : p ∈ range (ng z)
  --> ⊢ w * Polynomial.eval s (Polynomial.C (f (node z p)) * Lagrange.basis (range (ng z)) (node z) p) = …
  have := nodal_sub (right_ne_zero_of_mul h) (mem_range.1 k)
  --> this : s - node z p ≠ 0
  rw [nodal, dn, ← mul_prod_erase _ _ k, ← mul_prod_erase _ (fun j => ite _ _ _) k, if_pos rfl,
    prod_congr rfl fun j m => if_neg (ne_of_mem_erase m)]
  --> ⊢ … = w * ((s - node z p) * ∏ x ∈ (range (ng z)).erase p, (s - node z x)) / (s - node z p) / (1 * ∏ x ∈ (range (ng z)).erase p, (node z p - node z x)) * f (node z p)
  simp [Lagrange.basis, Lagrange.basisDivisor, Polynomial.eval_prod, prod_mul_distrib]
  --> ⊢ w * (f (node z p) * ((∏ x ∈ (range (ng z)).erase p, (node z p - node z x))⁻¹ * …)) = (w * ((s - node z p) * ∏ x ∈ (range (ng z)).erase p, (s - node z x)) / (s - node z p) / …) * f (node z p)
  field_simp

lemma quad1 (hz : z < 2) {f} (d : Deg f (ng z - 1)) : ∫ s in Set.Ioc 0 1, jac z s * f s = ∑ p ∈ range (ng z), wt z p * f (node z p) := by
  have := Fx.sizes z hz; have := tt_deg z; have := mm_deg z
  --> this✝¹ : 0 < rad z ∧ 0 < bend z ∧ bend z < 1 ∧ 0 < delta z ∧ 0 < nb z ∧ delta z * (2 * Lm + 2) + 1 ≤ 2 * beta z ∧ 2 * nb z + 9 + (4 - 2 * z) * delta z ≤ ng z ∧ 4 * beta z + 2 * ng z + 2 ≤ nq (2 * z) ∧ 2 * beta z + ng z ≤ nq (2 * z + 1)
  --> this✝ : Deg (tt z) 1;  this : Deg (mm z) 1
  rw [(fejer' (h := 2 * z) (F := fun s => jac z s * f s) (by omega) (by unfold jac; degree_le) (by omega) fun _ _ => rfl).2]
  --> ⊢ ∑ a ∈ range (nq (2 * z)), qw (2 * z) a * (jac z (qx (2 * z) a) * f (qx (2 * z) a)) = …
  simp only [wt, sum_div, sum_mul]; rw [sum_comm]
  --> ⊢ … = ∑ y ∈ range (nq (2 * z)), ∑ x ∈ range (ng z), pole z x y / dn z x * f (node z x)
  under a k; rw [← mul_assoc]; /-> a : ℕ;  k : a ∈ range (nq (2 * z))  ⊢ qw (2 * z) a * jac z (qx (2 * z) a) * f (qx (2 * z) a) = ∑ x ∈ range (ng z), pole z x a / dn z x * f (node z x) -/ exact interp hz d (Fx.nodal_ne z hz a (mem_range.1 k)).1

lemma divided (hz : z < 2) {p} (h : p < ng z) {x : ℝ} (k : x ≤ 1) :
    rr z x - rn z p = (x - node z p) * ∑ j ∈ range (delta z), alf z p j / tt z x ^ (j + 1) := by
  have a := tt_pos hz k; have b := tt_pos hz (Fx.nodes z hz p h).2.1.le
  --> a : 0 < tt z x;  b : 0 < tt z (node z p)
  have g (n) : (tt z (node z p) - tt z x) * ∑ j ∈ range n, tt z (node z p) ^ j / tt z x ^ (j + 1) = tt z (node z p) ^ n / tt z x ^ n - 1 := by
    induction n with
    --> ⊢ (tt z (node z p) - tt z x) * ∑ j ∈ range 0, … = tt z (node z p) ^ 0 / tt z x ^ 0 - 1
    | zero => simp
    --> ih : (tt z (node z p) - tt z x) * ∑ j ∈ range n, tt z (node z p) ^ j / tt z x ^ (j + 1) = tt z (node z p) ^ n / tt z x ^ n - 1
    --> ⊢ (tt z (node z p) - tt z x) * ∑ j ∈ range (n + 1), … = tt z (node z p) ^ (n + 1) / tt z x ^ (n + 1) - 1
    | succ n ih => rw [sum_range_succ, mul_add, ih]; field_simp; /-> ⊢ (tt z (node z p) ^ n - tt z x ^ n) * tt z x ^ (n + 1) + tt z (node z p) ^ n * tt z x ^ n * (tt z (node z p) - tt z x) = tt z x ^ n * (tt z (node z p) ^ (n + 1) - tt z x ^ (n + 1)) -/ ring
  have l : ∑ j ∈ range (delta z), ((if j + 1 = delta z then 1 else 0 : ℕ) : ℝ) / tt z x ^ (j + 1) = 1 / tt z x ^ delta z := by
    obtain ⟨n, e⟩ := Nat.exists_eq_add_one.2 (Fx.sizes z hz).2.2.2.1
    --> n : ℕ;  e : delta z = n + 1
    rw [e, sum_eq_single_of_mem n (by simp) fun j _ k => by simp [k]]; /-> ⊢ ↑(if n + 1 = n + 1 then 1 else 0) / tt z x ^ (n + 1) = 1 / tt z x ^ (n + 1) -/ simp
  refine Eq.trans (b := rad z * (node z p / tt z (node z p) ^ delta z * (tt z (node z p) ^ delta z / tt z x ^ delta z - 1) + (x - node z p) * (1 / tt z x ^ delta z))) ?_ ?_
  --> ⊢ rr z x - rn z p = rad z * (node z p / tt z (node z p) ^ delta z * (tt z (node z p) ^ delta z / tt z x ^ delta z - 1) + (x - node z p) * (1 / tt z x ^ delta z))
  · simp only [rn, rr]; field_simp; /-> ⊢ rad z * (x * tt z (node z p) ^ delta z - tt z x ^ delta z * node z p) = rad z * (node z p * (tt z (node z p) ^ delta z - tt z x ^ delta z) + tt z (node z p) ^ delta z * (x - node z p)) -/ ring
  --> ⊢ rad z * (node z p / tt z (node z p) ^ delta z * (tt z (node z p) ^ delta z / tt z x ^ delta z - 1) + (x - node z p) * (1 / tt z x ^ delta z)) = …
  rw [← g, ← l, show tt z (node z p) - tt z x = bend z * (x - node z p) by unfold tt; /-> ⊢ 1 - bend z * node z p - (1 - bend z * x) = bend z * (x - node z p) -/ ring]
  --> ⊢ rad z * (… * (bend z * (x - node z p) * ∑ j ∈ range (delta z), tt z (node z p) ^ j / tt z x ^ (j + 1)) + (x - node z p) * ∑ j ∈ range (delta z), ↑(if j + 1 = delta z then 1 else 0) / tt z x ^ (j + 1)) = …
  simp only [mul_sum, ← sum_add_distrib, alf]; under j _; /-> j : ℕ;  x✝ : j ∈ range (delta z)  ⊢ rad z * (… * (bend z * (x - node z p) * (tt z (node z p) ^ j / tt z x ^ (j + 1))) + (x - node z p) * (↑(if j + 1 = delta z then 1 else 0) / tt z x ^ (j + 1))) = (x - node z p) * (rad z * (bend z * node z p * tt z (node z p) ^ j / tt z (node z p) ^ delta z + ↑(if j + 1 = delta z then 1 else 0)) / tt z x ^ (j + 1)) -/ ring

def inner1 (z p a k : ℕ) : ℝ := ∑ b ∈ range (nq (2 * z + 1)), nod2 z a b * ratio z a b ^ k / (xx z a b - node z p)

lemma rq_pos (hz : z < 2) {a} (h : a < nq (2 * z)) : 0 < rq z a := let ⟨u, v⟩ := Fx.qx_in (2 * z) (by omega) a h; rr_pos hz u v.le
lemma rn_pos (hz : z < 2) {p} (h : p < ng z) : 0 < rn z p := let ⟨u, v, _⟩ := Fx.nodes z hz p h; rr_pos hz u v.le

lemma feed_eq (hz : z < 2) {p a} (h : p < ng z) (ha : a < nq (2 * z)) (k) : feed z p a k = rq z a * inner1 z p a (k + 1) - rn z p * inner1 z p a k := by
  have e (j) (m : j ∈ range (delta z)) : alf z p j * bs z a k j = ∑ b ∈ range (nq (2 * z + 1)), nod2 z a b * ratio z a b ^ k * (alf z p j / tt z (xx z a b) ^ (j + 1)) := by
    rw [bs, if_pos ⟨ha, mem_range.1 m⟩, mul_sum]; under b _
    --> b : ℕ;  x✝ : b ∈ range (nq (2 * z + 1))
    --> ⊢ alf z p j * (iwj z a j b * (pw z a (k % 5) b * pw z a (5 + k / 5 % 5) b * pw z a (10 + k / 25) b)) = …
    rw [pw, pw, pw, ← pow_add, ← pow_add, if_pos (by omega), if_neg (by omega), if_pos (by omega), if_neg (by omega), if_neg (by omega),
      show k % 5 + 5 * (5 + k / 5 % 5 - 5) + 25 * (10 + k / 25 - 10) = k by omega, iwj]; /-> ⊢ alf z p j * (nod2 z a b / tt z (xx z a b) ^ (j + 1) * ratio z a b ^ k) = … -/ ring
  rw [feed, sum_congr rfl e, sum_comm, inner1, inner1, mul_sum, mul_sum, ← sum_sub_distrib]; under b m
  --> b : ℕ;  m : b ∈ range (nq (2 * z + 1))
  --> ⊢ ∑ x ∈ range (delta z), nod2 z a b * ratio z a b ^ k * (alf z p x / tt z (xx z a b) ^ (x + 1)) = rq z a * (nod2 z a b * ratio z a b ^ (k + 1) / (xx z a b - node z p)) - rn z p * (nod2 z a b * ratio z a b ^ k / (xx z a b - node z p))
  have u := Fx.qx_in (2 * z) (by omega) a ha; have v := Fx.qx_in (2 * z + 1) (by omega) b (mem_range.1 m)
  --> u : 0 < qx (2 * z) a ∧ qx (2 * z) a < 1;  v : 0 < qx (2 * z + 1) b ∧ qx (2 * z + 1) b < 1
  have n := nodal_sub (right_ne_zero_of_mul ((Fx.nodal_ne z hz a ha).2 b (mem_range.1 m))) h
  --> n : xx z a b - node z p ≠ 0
  have d := divided hz h (x := xx z a b) (mul_le_one₀ u.2.le v.1.le v.2.le)
  --> d : rr z (xx z a b) - rn z p = (xx z a b - node z p) * ∑ j ∈ range (delta z), alf z p j / tt z (xx z a b) ^ (j + 1)
  rw [← mul_div_cancel₀ (rr z _) (rq_pos hz ha).ne', ← ratio, mul_comm (_ - _), ← div_eq_iff n] at d
  --> d : (rq z a * ratio z a b - rn z p) / (xx z a b - node z p) = …
  rw [← mul_sum, ← d]; /-> ⊢ nod2 z a b * ratio z a b ^ k * ((rq z a * ratio z a b - rn z p) / (xx z a b - node z p)) = … -/ ring

lemma row_eq (hz : z < 2) {p} (h : p < ng z) : (if p + z * ng 0 < ng 0 then 0 else 1) = z := by interval_cases z <;> simp [h]

lemma within_eq (hz : z < 2) {p a k} (h : p < ng z) (ha : a < nq (2 * z)) (le : k ≤ 2 * Lm + 1) : within z p a k = inner1 z p a k := by
  rw [within, if_pos h]
  --> ⊢ irun (p + z * ng 0) a (if way z p a = 0 then k else 2 * Lm + 1 - k) = inner1 z p a k
  refine two_way (R := irun _ a) (way z p a = 0) (rn_pos hz h).ne' (rq_pos hz ha).ne' (fun k _ => feed_eq hz h ha k) ?_ (fun j => ?_) le
  --> ⊢ irun (p + z * ng 0) a 0 = inner1 z p a (if way z p a = 0 then 0 else 2 * Lm + 1)
  · rw [irun]; simp only [row_eq hz h, Nat.add_sub_cancel, if_true, first, h, ha, and_self, iwk, inner1]
    --> ⊢ ∑ x ∈ range (nq (2 * z + 1)), nod2 z a x * ratio z a x ^ (way z p a * (2 * Lm + 1)) / (xx z a x - node z p) = ∑ b ∈ range (nq (2 * z + 1)), (nod2 z a b * ratio z a b ^ if way z p a = 0 then 0 else 2 * Lm + 1) / (xx z a b - node z p)
    obtain e | e : way z p a = 0 ∨ way z p a = 1 := ite_eq_or_eq _ _ _
    all_goals simp [e]
  --> j : ℕ
  --> ⊢ irun (p + z * ng 0) a (j + 1) = if way z p a = 0 then (rn z p * irun (p + z * ng 0) a j + feed z p a j) / rq z a else (rq z a * irun (p + z * ng 0) a j - feed z p a (2 * Lm + 1 - (j + 1))) / rn z p
  · rw [irun]; simp only [row_eq hz h, Nat.add_sub_cancel, Nat.add_one_ne_zero, if_false]

lemma hm_eq (hz : z < 2) {p q k} (u : p < ng z) (v : q < ng z) (le : k ≤ 2 * Lm + 1) :
    hm z p q k = (∑ a ∈ range (nq (2 * z)), outer z q a * inner1 z p a k) / (dn z p * dn z q) := by
  refine congrArg (· / _) (two_way (R := run _ q) (X := fun k => ∑ a ∈ range (nq (2 * z)), outer z q a * inner1 z p a k) (src := source z p q) (p ≤ q)
    (rn_pos hz u).ne' (rn_pos hz v).ne' (fun k lt => ?_) ?_ (fun j => ?_) le)
  --> le : k✝ ≤ 2 * Lm + 1;  lt : k < 2 * Lm + 1
  --> ⊢ source z p q k = rn z q * ∑ a ∈ range (nq (2 * z)), outer z q a * inner1 z p a (k + 1) - rn z p * ∑ a ∈ range (nq (2 * z)), outer z q a * inner1 z p a k
  · simp only [source, am, bm, mul_sum, ← sum_sub_distrib]; rw [sum_comm]; under a m
    --> a : ℕ;  m : a ∈ range (nq (2 * z))
    --> ⊢ ∑ x ∈ range (delta z), (alf z p x * (outer z q a * bs z a k x) - alf z q x * (owj z x a * within z p a (k + 1))) = rn z q * (outer z q a * inner1 z p a (k + 1)) - rn z p * (outer z q a * inner1 z p a k)
    rw [mem_range] at m
    --> m : a < nq (2 * z)
    have d := divided hz v (Fx.qx_in (2 * z) (by omega) a m).2.le
    --> d : rr z (qx (2 * z) a) - rn z q = (qx (2 * z) a - node z q) * ∑ j ∈ range (delta z), alf z q j / tt z (qx (2 * z) a) ^ (j + 1)
    have n := nodal_sub (right_ne_zero_of_mul (Fx.nodal_ne z hz a m).1) v
    --> n : qx (2 * z) a - node z q ≠ 0
    trans outer z q a * (feed z p a k - (rr z (qx (2 * z) a) - rn z q) * inner1 z p a (k + 1))
    --> ⊢ … = outer z q a * (feed z p a k - (rr z (qx (2 * z) a) - rn z q) * inner1 z p a (k + 1))
    · simp only [d, feed, within_eq hz u m lt, mul_sum, sum_mul, ← sum_sub_distrib]; under j _
      --> j : ℕ;  x✝ : j ∈ range (delta z)
      --> ⊢ alf z p j * (outer z q a * bs z a k j) - alf z q j * (owj z j a * inner1 z p a k.succ) = outer z q a * (alf z p j * bs z a k j - (qx (2 * z) a - node z q) * (alf z q j / tt z (qx (2 * z) a) ^ (j + 1)) * inner1 z p a (k + 1))
      rw [owj, outer, pole]; generalize (if z = 0 then rq z a else 1 / rq z a) = w; /-> w : ℝ  ⊢ alf z p j * (nod1 z a / (qx (2 * z) a - node z q) * w * bs z a k j) - alf z q j * (nod1 z a * w / tt z (qx (2 * z) a) ^ (j + 1) * inner1 z p a k.succ) = nod1 z a / (qx (2 * z) a - node z q) * w * … -/ field_simp
    --> ⊢ outer z q a * (feed z p a k - (rr z (qx (2 * z) a) - rn z q) * inner1 z p a (k + 1)) = …
    · rw [feed_eq hz u m, rq]; /-> ⊢ outer z q a * (rr z (qx (2 * z) a) * inner1 z p a (k + 1) - rn z p * inner1 z p a k - …) = … -/ ring
  --> ⊢ run (p + z * ng 0) q 0 = ∑ a ∈ range (nq (2 * z)), outer z q a * inner1 z p a (if p ≤ q then 0 else 2 * Lm + 1)
  · rw [run]; simp only [row_eq hz u, Nat.add_sub_cancel, if_true, start, u, v, and_self]
    --> ⊢ ∑ x ∈ range (nq (2 * z)), outer z q x * within z p x (if p ≤ q then 0 else 2 * Lm + 1) = …
    under a m; /-> a : ℕ;  m : a ∈ range (nq (2 * z))  ⊢ outer z q a * within z p a (if p ≤ q then 0 else 2 * Lm + 1) = … -/ rw [within_eq hz u (mem_range.1 m) (by split_ifs <;> omega)]
  --> j : ℕ
  --> ⊢ run (p + z * ng 0) q (j + 1) = if p ≤ q then (rn z p * run (p + z * ng 0) q j + source z p q j) / rn z q else (rn z q * run (p + z * ng 0) q j - source z p q (2 * Lm + 1 - (j + 1))) / rn z p
  · rw [run]; simp only [row_eq hz u, Nat.add_sub_cancel, Nat.add_one_ne_zero, if_false]

lemma quad_inner (hz : z < 2) {f} (d : Deg f (ng z - 1)) {k} (h : k ≤ 2 * Lm + 1) : ∃ F, Deg F (2 * beta z + ng z - (delta z + 1)) ∧ ∀ s ∈ Set.Ioc (0 : ℝ) 1,
    IntegrableOn (fun t => s * jac z (s * t) * f (s * t) * (rr z (s * t) / rr z s) ^ k) (Set.Ioc 0 1) ∧
    ∫ t in Set.Ioc 0 1, s * jac z (s * t) * f (s * t) * (rr z (s * t) / rr z s) ^ k = s * F s ∧
    s * F s = ∑ b ∈ range (nq (2 * z + 1)), qw (2 * z + 1) b * (s * jac z (s * qx (2 * z + 1) b) * f (s * qx (2 * z + 1) b) * (rr z (s * qx (2 * z + 1) b) / rr z s) ^ k) := by
  obtain ⟨R, -, -, d0, -, S⟩ := Fx.sizes z hz
  --> R : 0 < rad z;  d0 : 0 < delta z
  --> S : delta z * (2 * Lm + 2) + 1 ≤ 2 * beta z ∧ 2 * nb z + 9 + (4 - 2 * z) * delta z ≤ ng z ∧ 4 * beta z + 2 * ng z + 2 ≤ nq (2 * z) ∧ 2 * beta z + ng z ≤ nq (2 * z + 1)
  have l1 : delta z * k + delta z ≤ delta z * (2 * Lm + 2) := Nat.mul_le_mul_left (delta z) (Nat.succ_le_succ h)
  have l2 : k ≤ delta z * k := Nat.le_mul_of_pos_left k d0
  obtain ⟨n, e⟩ : ∃ n, 2 * beta z - (delta z + 1) = n + delta z * k := ⟨2 * beta z - (delta z + 1) - delta z * k, by omega⟩
  have E (s) (a : s ∈ Set.Ioc (0 : ℝ) 1) (t) (b : t ∈ Set.Ioc (0 : ℝ) 1) : s * jac z (s * t) * f (s * t) * (rr z (s * t) / rr z s) ^ k =
      s * (tt z s ^ (delta z * k) * t ^ k * (rad z * mm z (s * t) * tt z (s * t) ^ n * f (s * t))) := by
    have := a.1; have := tt_pos hz a.2; have := tt_pos hz (mul_le_one₀ a.2 b.1.le b.2)
    --> this✝¹ : 0 < s;  this✝ : 0 < tt z s;  this : 0 < tt z (s * t)
    simp only [jac, e, rr, div_pow, mul_pow, pow_add, pow_mul]; /-> ⊢ s * (rad z * mm z (s * t) * (tt z (s * t) ^ n * (tt z (s * t) ^ delta z) ^ k)) * f (s * t) * (rad z ^ k * (s ^ k * t ^ k) / (tt z (s * t) ^ delta z) ^ k / (rad z ^ k * s ^ k / (tt z s ^ delta z) ^ k)) = s * ((tt z s ^ delta z) ^ k * t ^ k * …) -/ field_simp
  have D : Deg (fun x => rad z * mm z x * tt z x ^ n * f x) (n + ng z) := by have := tt_deg z; have := mm_deg z; /-> this✝ : Deg (tt z) 1;  this : Deg (mm z) 1 -/ degree_le
  generalize hG : (fun x => rad z * mm z x * tt z x ^ n * f x) = G at D
  --> G : ℝ → ℝ;  hG : (fun x => rad z * mm z x * tt z x ^ n * f x) = G;  D : Deg G (n + ng z)
  simp only [congrFun hG] at E
  --> E : ∀ s ∈ Set.Ioc 0 1, ∀ t ∈ Set.Ioc 0 1, … = s * (tt z s ^ (delta z * k) * t ^ k * G (s * t))
  refine ⟨fun s => ∑ b ∈ range (nq (2 * z + 1)), qw (2 * z + 1) b * (tt z s ^ (delta z * k) * qx (2 * z + 1) b ^ k * G (s * qx (2 * z + 1) b)),
    Deg.sum _ fun b _ => by have := tt_deg z; have := D.comp (by degree_le : Deg (fun s => s * qx (2 * z + 1) b) 1); degree_le, fun s a => ?_⟩
  --> s : ℝ;  a : s ∈ Set.Ioc 0 1
  --> ⊢ … ∧ … = s * (fun s => ∑ b ∈ range (nq (2 * z + 1)), qw (2 * z + 1) b * (tt z s ^ (delta z * k) * qx (2 * z + 1) b ^ k * G (s * qx (2 * z + 1) b))) s ∧ s * (fun s => ∑ b ∈ range (nq (2 * z + 1)), qw (2 * z + 1) b * (tt z s ^ (delta z * k) * qx (2 * z + 1) b ^ k * G (s * qx (2 * z + 1) b))) s = …
  obtain ⟨i, q⟩ := fejer' (h := 2 * z + 1) (F := fun t => s * (tt z s ^ (delta z * k) * t ^ k * G (s * t))) (by omega)
    (by have := D.comp (by degree_le : Deg (fun t => s * t) 1); degree_le) (by omega) (E s a)
  --> i : IntegrableOn (fun x => s * jac z (s * x) * f (s * x) * (rr z (s * x) / rr z s) ^ k) (Set.Ioc 0 1) volume
  --> q : ∫ (x : ℝ) in Set.Ioc 0 1, s * jac z (s * x) * f (s * x) * (rr z (s * x) / rr z s) ^ k = ∑ a ∈ range (nq (2 * z + 1)), qw (2 * z + 1) a * (s * jac z (s * qx (2 * z + 1) a) * f (s * qx (2 * z + 1) a) * (rr z (s * qx (2 * z + 1) a) / rr z s) ^ k)
  refine ⟨i, (fun e => ⟨q.trans (Eq.symm e), e⟩) ?_⟩
  --> ⊢ … = ∑ a ∈ range (nq (2 * z + 1)), qw (2 * z + 1) a * (s * jac z (s * qx (2 * z + 1) a) * f (s * qx (2 * z + 1) a) * (rr z (s * qx (2 * z + 1) a) / rr z s) ^ k)
  rw [mul_sum]; under b m; rw [E s a _ ((Fx.qx_in _ (by omega) b (mem_range.1 m)).imp id le_of_lt)]; /-> b : ℕ;  m : b ∈ range (nq (2 * z + 1))  ⊢ s * (qw (2 * z + 1) b * …) = qw (2 * z + 1) b * (s * (tt z s ^ (delta z * k) * qx (2 * z + 1) b ^ k * G (s * qx (2 * z + 1) b))) -/ ring

lemma quad2 (hz : z < 2) {f g} (d : Deg f (ng z - 1)) (e : Deg g (ng z - 1)) {k} (h : k ≤ 2 * Lm + 1) :
    let J (s : ℝ) := jac z s * g s * (if z = 0 then rr z s else 1 / rr z s) * ∫ t in Set.Ioc 0 1, s * jac z (s * t) * f (s * t) * (rr z (s * t) / rr z s) ^ k
    IntegrableOn J (Set.Ioc 0 1) ∧ ∫ s in Set.Ioc 0 1, J s = ∑ p ∈ range (ng z), ∑ q ∈ range (ng z), hm z p q k * (f (node z p) * g (node z q)) := by
  intro J
  --> J : ℝ → ℝ
  --> ⊢ IntegrableOn J (Set.Ioc 0 1) volume ∧ ∫ (s : ℝ) in Set.Ioc 0 1, J s = ∑ p ∈ range (ng z), ∑ q ∈ range (ng z), hm z p q k * (f (node z p) * g (node z q))
  obtain ⟨R, -, -, d0, -, S⟩ := Fx.sizes z hz
  --> R : 0 < rad z;  d0 : 0 < delta z
  --> S : delta z * (2 * Lm + 2) + 1 ≤ 2 * beta z ∧ 2 * nb z + 9 + (4 - 2 * z) * delta z ≤ ng z ∧ 4 * beta z + 2 * ng z + 2 ≤ nq (2 * z) ∧ 2 * beta z + ng z ≤ nq (2 * z + 1)
  obtain ⟨F, D, E⟩ := quad_inner hz d h
  --> F : ℝ → ℝ;  D : Deg F (2 * beta z + ng z - (delta z + 1))
  --> E : ∀ s ∈ Set.Ioc 0 1, IntegrableOn (fun t => s * jac z (s * t) * f (s * t) * (rr z (s * t) / rr z s) ^ k) (Set.Ioc 0 1) volume ∧ ∫ (t : ℝ) in Set.Ioc 0 1, s * jac z (s * t) * f (s * t) * (rr z (s * t) / rr z s) ^ k = s * F s ∧ s * F s = ∑ b ∈ range (nq (2 * z + 1)), qw (2 * z + 1) b * (s * jac z (s * qx (2 * z + 1) b) * f (s * qx (2 * z + 1) b) * (rr z (s * qx (2 * z + 1) b) / rr z s) ^ k)
  have l1 : delta z * 2 ≤ delta z * (2 * Lm + 2) := Nat.mul_le_mul_left (delta z) (by omega)
  obtain ⟨n, en⟩ : ∃ n, 2 * beta z - (delta z + 1) = n + delta z := ⟨2 * beta z - (delta z + 1) - delta z, by omega⟩
  obtain ⟨i, q⟩ := fejer' (h := 2 * z) (f := J) (F := fun s => mm z s * g s * F s * if z = 0 then rad z ^ 2 * s ^ 2 * tt z s ^ n else tt z s ^ (n + 2 * delta z))
    (by omega) (by have := tt_deg z; have := mm_deg z; split_ifs <;> degree_le) (by omega) fun s a => by
      --> s : ℝ;  a : s ∈ Set.Ioc 0 1
      --> ⊢ J s = mm z s * g s * F s * if z = 0 then rad z ^ 2 * s ^ 2 * tt z s ^ n else tt z s ^ (n + 2 * delta z)
      have := a.1; have := tt_pos hz a.2
      --> this✝ : 0 < s;  this : 0 < tt z s
      simp only [J, (E s a).2.1]; simp only [jac, en, rr]; /-> ⊢ (rad z * mm z s * tt z s ^ (n + delta z) * g s * if z = 0 then rad z * s / tt z s ^ delta z else 1 / (rad z * s / tt z s ^ delta z)) * (s * F s) = … -/ split_ifs <;> field_simp <;> ring
  --> i : IntegrableOn J (Set.Ioc 0 1) volume
  --> q : ∫ (x : ℝ) in Set.Ioc 0 1, J x = ∑ a ∈ range (nq (2 * z)), qw (2 * z) a * J (qx (2 * z) a)
  refine ⟨i, q.trans (Eq.trans (b := ∑ p ∈ range (ng z), ∑ q ∈ range (ng z), ∑ a ∈ range (nq (2 * z)),
    outer z q a * inner1 z p a k / (dn z p * dn z q) * (f (node z p) * g (node z q))) ?_ (by
      --> ⊢ ∑ p ∈ range (ng z), ∑ q ∈ range (ng z), ∑ a ∈ range (nq (2 * z)), outer z q a * inner1 z p a k / (dn z p * dn z q) * (f (node z p) * g (node z q)) = …
      under p u; under q v; /-> p : ℕ;  u : p ∈ range (ng z);  q : ℕ;  v : q ∈ range (ng z)  ⊢ ∑ a ∈ range (nq (2 * z)), outer z q a * inner1 z p a k / (dn z p * dn z q) * (f (node z p) * g (node z q)) = hm z p q k * (f (node z p) * g (node z q)) -/ rw [hm_eq hz (mem_range.1 u) (mem_range.1 v) h, sum_div, sum_mul]))⟩
  --> ⊢ ∑ a ∈ range (nq (2 * z)), qw (2 * z) a * J (qx (2 * z) a) = ∑ p ∈ range (ng z), ∑ q ∈ range (ng z), ∑ a ∈ range (nq (2 * z)), outer z q a * inner1 z p a k / (dn z p * dn z q) * (f (node z p) * g (node z q))
  rw [sum_rot]; under a m
  --> a : ℕ;  m : a ∈ range (nq (2 * z))
  --> ⊢ qw (2 * z) a * J (qx (2 * z) a) = ∑ a_1 ∈ range (ng z), ∑ b ∈ range (ng z), outer z b a * inner1 z a_1 a k / (dn z a_1 * dn z b) * (f (node z a_1) * g (node z b))
  have N := Fx.nodal_ne z hz a (mem_range.1 m)
  --> N : nod1 z a ≠ 0 ∧ ∀ b < nq (2 * z + 1), nod2 z a b ≠ 0
  obtain ⟨-, e1, e2⟩ := E _ ((Fx.qx_in (2 * z) (by omega) a (mem_range.1 m)).imp id le_of_lt)
  --> e1 : ∫ (t : ℝ) in Set.Ioc 0 1, qx (2 * z) a * jac z (qx (2 * z) a * t) * f (qx (2 * z) a * t) * (rr z (qx (2 * z) a * t) / rr z (qx (2 * z) a)) ^ k = qx (2 * z) a * F (qx (2 * z) a)
  --> e2 : qx (2 * z) a * F (qx (2 * z) a) = ∑ b ∈ range (nq (2 * z + 1)), qw (2 * z + 1) b * (qx (2 * z) a * jac z (qx (2 * z) a * qx (2 * z + 1) b) * f (qx (2 * z) a * qx (2 * z + 1) b) * (rr z (qx (2 * z) a * qx (2 * z + 1) b) / rr z (qx (2 * z) a)) ^ k)
  simp only [J, e1, e2, inner1, mul_sum, sum_div, sum_mul]; rw [sum_rot]; under b v
  --> b : ℕ;  v : b ∈ range (nq (2 * z + 1))  ⊢ (long)
  refine Eq.trans ?_ ((congrArg₂ (· * · * ((if z = 0 then rq z a else 1 / rq z a) * ratio z a b ^ k)) (interp hz d (N.2 b (mem_range.1 v))) (interp hz e N.1)).trans ?_)
  · simp only [ratio, rq, xx]; ring
  · simp only [sum_mul_sum]; simp only [sum_mul]; under p _; under q _; simp only [outer, pole, nod1, nod2]; /-> p : ℕ;  x✝¹ : p ∈ range (ng z);  q : ℕ;  x✝ : q ∈ range (ng z)  ⊢ (long) -/ ring

end

section
open MeasureTheory Finset Filter Topology

/-! ## Sturm's oscillation theorem for the radial hydrogen problem -/

/-- The density of the radial quadratic form of `h + κ`. -/
def qd (κ : ℝ) (l : ℕ) (r f f' g g' : ℝ) : ℝ := r ^ 2 / 2 * (f' * g') + (l * (l + 1) / 2 + (κ * r ^ 2 - charge * r)) * (f * g)

def qf (κ M : ℝ) (l : ℕ) (f f' g g' : ℝ → ℝ) : ℝ := ∫ r in Set.Ioc 0 M, qd κ l r (f r) (f' r) (g r) (g' r)

open Polynomial in
lemma exists_laguerre (l d : ℕ) (κ : ℝ) : ∃ L : ℝ[X], L.eval 0 ≠ 0 ∧ L.natDegree ≤ d ∧ ∀ r,
    r * L.derivative.derivative.eval r + (2 * l + 2 - 2 * κ * r) * L.derivative.eval r + 2 * κ * d * L.eval r = 0 := by
  let c (k : ℕ) : ℝ := ∏ j ∈ range k, 2 * κ * (j - d) / ((j + 1) * (j + 2 * l + 2))
  have z (k) (h : d < k) : c k = 0 := prod_eq_zero (mem_range.2 h) (by simp)
  have s (k : ℕ) : c (k + 1) * ((k + 1) * (k + 2 * l + 2)) = c k * (2 * κ * (k - d)) := by
    simp only [c, prod_range_succ]; /-> ⊢ (∏ x ∈ range k, 2 * κ * (↑x - ↑d) / ((↑x + 1) * (↑x + 2 * ↑l + 2))) * (2 * κ * (↑k - ↑d) / ((↑k + 1) * (↑k + 2 * ↑l + 2))) * ((↑k + 1) * (↑k + 2 * ↑l + 2)) = (∏ j ∈ range k, 2 * κ * (↑j - ↑d) / ((↑j + 1) * (↑j + 2 * ↑l + 2))) * (2 * κ * (↑k - ↑d)) -/ field_simp
  obtain ⟨L, h⟩ : ∃ L : ℝ[X], ∀ k, L.coeff k = c k := ⟨∑ k ∈ range (d + 1), monomial k (c k), fun k => by
    --> k : ℕ  ⊢ (∑ k ∈ range (d + 1), (monomial k) (c k)).coeff k = c k
    simp [coeff_monomial]; /-> ⊢ d < k → 0 = c k -/ exact fun h => (z k h).symm⟩
  refine ⟨L, by simp [← coeff_zero_eq_eval_zero, h, c], natDegree_le_iff_coeff_eq_zero.2 fun k a => (h k).trans (z k a), fun r => ?_⟩
  --> r : ℝ
  clear_value c
  have x (P : ℝ[X]) (k) : (X * P.derivative).coeff k = P.coeff k * k := by cases k <;> simp [coeff_derivative]
  have : X * L.derivative.derivative + C (2 * l + 2 : ℝ) * L.derivative - C (2 * κ) * (X * L.derivative) + C (2 * κ * d) * L = 0 := by
    ext k; simp only [coeff_add, coeff_sub, coeff_C_mul, x, coeff_derivative, h, coeff_zero]; /-> k : ℕ  ⊢ c (k + 1) * (↑k + 1) * ↑k + (2 * ↑l + 2) * (c (k + 1) * (↑k + 1)) - 2 * κ * (c k * ↑k) + 2 * κ * ↑d * c k = 0 -/ linear_combination s k
  have := congrArg (eval r) this
  --> this : eval r (… + C (2 * κ * ↑d) * L) = eval r 0
  simp at this; /-> this : r * eval r (derivative (derivative L)) + (2 * ↑l + 2) * eval r (derivative L) - 2 * κ * (r * eval r (derivative L)) + 2 * κ * ↑d * eval r L = 0 -/ linear_combination this

open Polynomial in
lemma cont_log {P : ℝ[X]} (h : P ≠ 0) {f : ℝ → ℝ} {a : ℝ} (d : DifferentiableAt ℝ f a) (z : P.eval a = 0 → f a = 0) :
    ContinuousAt (fun s => f s ^ 2 * (P.derivative.eval s / P.eval s)) a := by
  have c := d.continuousAt
  --> c : ContinuousAt f a
  by_cases e : P.eval a = 0
  swap
  --> e : ¬eval a P = 0
  · fun_prop (disch := exact e)
  --> e : eval a P = 0
  obtain ⟨Q, e1, e2⟩ := P.exists_eq_pow_rootMultiplicity_mul_and_not_dvd h a
  --> Q : ℝ[X];  e1 : P = (X - C a) ^ rootMultiplicity a P * Q;  e2 : ¬X - C a ∣ Q
  rw [dvd_iff_isRoot, IsRoot.def] at e2
  --> e2 : ¬eval a Q = 0
  generalize P.rootMultiplicity a = m at e1
  --> m : ℕ;  e1 : P = (X - C a) ^ m * Q
  have c2 := continuousAt_dslope_same.2 d
  --> c2 : ContinuousAt (dslope f a) a
  refine ContinuousAt.congr (f := fun s => m * f s * dslope f a s + f s ^ 2 * (Q.derivative.eval s / Q.eval s))
    (by fun_prop (disch := exact e2)) ((Q.continuousAt.eventually_ne e2).mono fun s q => ?_)
  --> s : ℝ;  q : eval s Q ≠ 0
  --> ⊢ (fun s => ↑m * f s * dslope f a s + f s ^ 2 * (eval s (derivative Q) / eval s Q)) s = … s
  by_cases k : s = a
  --> k : s = a
  · simp [k, z e]
  --> k : ¬s = a
  have := sub_ne_zero.2 k
  --> this : s - a ≠ 0
  simp [dslope_of_ne _ k, slope_def_field, z e, e1, derivative_pow]
  --> ⊢ ↑m * f s * (f s / (s - a)) + … = f s ^ 2 * ((↑m * (s - a) ^ (m - 1) * eval s Q + (s - a) ^ m * eval s (derivative Q)) / ((s - a) ^ m * eval s Q))
  generalize s - a = u at *
  --> u : ℝ;  this : u ≠ 0
  --> ⊢ ↑m * f s * (f s / u) + … = f s ^ 2 * ((↑m * u ^ (m - 1) * eval s Q + u ^ m * eval s (derivative Q)) / (u ^ m * eval s Q))
  cases m <;> simp
  --> e1 : P = (X - C a) ^ (n✝ + 1) * Q
  --> ⊢ (↑n✝ + 1) * f s * (f s / u) + … = f s ^ 2 * (((↑n✝ + 1) * u ^ n✝ * eval s Q + u ^ (n✝ + 1) * eval s (derivative Q)) / (u ^ (n✝ + 1) * eval s Q))
  field_simp; /-> ⊢ f s ^ 2 * ((↑n✝ + 1) * eval s Q + u * eval s (derivative Q)) * u ^ (n✝ + 1) = f s ^ 2 * u * ((↑n✝ + 1) * eval s Q * u ^ n✝ + eval s (derivative Q) * u ^ (n✝ + 1)) -/ ring

lemma ftc_le {B g : ℝ → ℝ} (c : ∀ r, 0 ≤ r → ContinuousAt B r) (cg : Continuous g) (T : Finset ℝ) {a b : ℝ} (p : 0 ≤ a) (h : a ≤ b)
    (d : ∀ s ∈ Set.Ioo a b, s ∉ T → ∃ x, HasDerivAt B x s ∧ x ≤ g s) : B b - B a ≤ ∫ s in a..b, g s := by
  induction T using Finset.induction_on generalizing a b with
  | empty =>
    --> d : ∀ s ∈ Set.Ioo a b, s ∉ ∅ → ∃ x, HasDerivAt B x s ∧ x ≤ g s
    choose! x u v using fun s k => d s k (by simp)
    --> x : ℝ → ℝ;  u : ∀ s ∈ Set.Ioo a b, HasDerivAt B (x s) s;  v : ∀ s ∈ Set.Ioo a b, x s ≤ g s
    exact intervalIntegral.sub_le_integral_of_hasDeriv_right_of_le h (fun r k => (c r (p.trans k.1)).continuousWithinAt) (fun s k => (u s k).hasDerivWithinAt) cg.integrableOn_Icc v
  | insert t T _ ih =>
    --> t : ℝ;  a✝ : t ∉ T
    --> ih : ∀ {a b : ℝ}, 0 ≤ a → a ≤ b → (∀ s ∈ Set.Ioo a b, s ∉ T → ∃ x, HasDerivAt B x s ∧ x ≤ g s) → B b - B a ≤ ∫ (s : ℝ) in a..b, g s
    --> d : ∀ s ∈ Set.Ioo a b, s ∉ insert t T → ∃ x, HasDerivAt B x s ∧ x ≤ g s
    simp only [mem_insert, not_or] at d
    --> d : ∀ s ∈ Set.Ioo a b, ¬s = t ∧ s ∉ T → ∃ x, HasDerivAt B x s ∧ x ≤ g s
    by_cases k : t ∈ Set.Ioo a b
    --> k : t ∈ Set.Ioo a b
    · rw [← intervalIntegral.integral_add_adjacent_intervals (cg.intervalIntegrable a t) (cg.intervalIntegrable t b)]
      --> ⊢ B b - B a ≤ (∫ (x : ℝ) in a..t, g x) + ∫ (x : ℝ) in t..b, g x
      linarith [ih p k.1.le fun s m n => d s ⟨m.1, m.2.trans k.2⟩ ⟨m.2.ne, n⟩, ih (p.trans k.1.le) k.2.le fun s m n => d s ⟨k.1.trans m.1, m.2⟩ ⟨m.1.ne', n⟩]
    --> k : t ∉ Set.Ioo a b
    · exact ih p h fun s m n => d s m ⟨fun e => k (e ▸ m), n⟩

open Polynomial in
lemma sturm {ε : ℝ} (l d : ℕ) (h : charge ^ 2 ≤ 2 * ε * (l + d + 1) ^ 2) :
    ∃ T : Finset ℝ, T.card ≤ d ∧ ∀ (f f' : ℝ → ℝ) (S : ℝ), 0 ≤ S → (∀ s, 0 < s → HasDerivAt f (f' s) s) → Continuous f → Continuous f' → f S = 0 →
      (∀ t ∈ T, f t = 0) → 0 ≤ qf ε S l f f' f f' := by
  obtain ⟨κ, hκ⟩ : ∃ κ, charge = κ * (l + d + 1) := ⟨charge / (l + d + 1), by field_simp⟩
  have hε : 0 ≤ 2 * ε - κ ^ 2 := by
    rw [hκ, mul_pow] at h; /-> h : κ ^ 2 * (↑l + ↑d + 1) ^ 2 ≤ 2 * ε * (↑l + ↑d + 1) ^ 2 -/ linarith [le_of_mul_le_mul_right h (by positivity)]
  obtain ⟨L, L0, Ld, ode⟩ := exists_laguerre l d κ
  --> L : ℝ[X];  L0 : eval 0 L ≠ 0;  Ld : L.natDegree ≤ d
  --> ode : ∀ (r : ℝ), r * eval r (derivative (derivative L)) + (2 * ↑l + 2 - 2 * κ * r) * eval r (derivative L) + 2 * κ * ↑d * eval r L = 0
  have n : L ≠ 0 := fun e => L0 (by simp [e])
  have mem (s) : s ∈ L.roots.toFinset ↔ L.eval s = 0 := by simp [n]
  refine ⟨L.roots.toFinset, (Multiset.toFinset_card_le _).trans (L.card_roots'.trans Ld), fun f f' S S0 df cf cf' fS fT => ?_⟩
  --> f f' : ℝ → ℝ;  S : ℝ;  S0 : 0 ≤ S;  df : ∀ (s : ℝ), 0 < s → HasDerivAt f (f' s) s;  cf : Continuous f
  --> cf' : Continuous f';  fS : f S = 0;  fT : ∀ t ∈ L.roots.toFinset, f t = 0
  let w (r : ℝ) := l * r - κ * r ^ 2 + r ^ 2 * (L.derivative.eval r / L.eval r)
  have cB (r : ℝ) (p : 0 ≤ r) : ContinuousAt (fun s => f s ^ 2 * w s / 2) r := by
    obtain rfl | p := p.eq_or_lt
    --> p : 0 ≤ 0  ⊢ ContinuousAt (fun s => f s ^ 2 * w s / 2) 0
    · simp only [w]; /-> ⊢ ContinuousAt (fun s => f s ^ 2 * (↑l * s - κ * s ^ 2 + s ^ 2 * (eval s (derivative L) / eval s L)) / 2) 0 -/ fun_prop (disch := exact L0)
    --> p : 0 < r
    refine ((by fun_prop : ContinuousAt (fun s => f s ^ 2 * (l * s - κ * s ^ 2) / 2) r).add
      ((by fun_prop : ContinuousAt (fun s : ℝ => s ^ 2 / 2) r).mul (cont_log n (df r p).differentiableAt fun e => fT r ((mem r).2 e)))).congr (.of_forall fun s => ?_)
    --> s : ℝ
    --> ⊢ ((fun s => f s ^ 2 * (↑l * s - κ * s ^ 2) / 2) + (fun s => s ^ 2 / 2) * fun s => f s ^ 2 * (eval s (derivative L) / eval s L)) s = (fun s => f s ^ 2 * w s / 2) s
    simp [w]; /-> ⊢ f s ^ 2 * (↑l * s - κ * s ^ 2) / 2 + s ^ 2 / 2 * (f s ^ 2 * (eval s (derivative L) / eval s L)) = f s ^ 2 * (↑l * s - κ * s ^ 2 + s ^ 2 * (eval s (derivative L) / eval s L)) / 2 -/ ring
  rw [qf, ← intervalIntegral.integral_of_le S0]
  --> ⊢ 0 ≤ ∫ (x : ℝ) in 0..S, qd ε l x (f x) (f' x) (f x) (f' x)
  refine le_trans (by simp [w, fS]) (ftc_le cB (by unfold qd; fun_prop) L.roots.toFinset le_rfl S0 fun s p k => ?_)
  --> s : ℝ;  p : s ∈ Set.Ioo 0 S;  k : s ∉ L.roots.toFinset
  --> ⊢ ∃ x, HasDerivAt (fun s => f s ^ 2 * w s / 2) x s ∧ x ≤ qd ε l s (f s) (f' s) (f s) (f' s)
  rw [mem] at k
  --> k : ¬eval s L = 0
  have dw (r : ℝ) (k : L.eval r ≠ 0) : ∃ m, w r = r * m ∧ HasDerivAt w (l * (l + 1) - 2 * charge * r + κ ^ 2 * r ^ 2 - m ^ 2) r := by
    refine ⟨l - κ * r + r * (L.derivative.eval r / L.eval r), by simp only [w]; /-> ⊢ ↑l * r - κ * r ^ 2 + r ^ 2 * (eval r (derivative L) / eval r L) = r * (↑l - κ * r + r * (eval r (derivative L) / eval r L)) -/ ring,
      ((((hasDerivAt_id r).const_mul (l : ℝ)).sub ((hasDerivAt_pow 2 r).const_mul κ)).add
        ((hasDerivAt_pow 2 r).mul ((L.derivative.hasDerivAt r).div (L.hasDerivAt r) k))).congr_deriv ?_⟩
    --> ⊢ ↑l * 1 - κ * (↑2 * r ^ (2 - 1)) + (↑2 * r ^ (2 - 1) * ((fun x => eval x (derivative L)) / fun x => eval x L) r + r ^ 2 * ((eval r (derivative (derivative L)) * eval r L - eval r (derivative L) * eval r (derivative L)) / eval r L ^ 2)) = … - (↑l - κ * r + r * (eval r (derivative L) / eval r L)) ^ 2
    simp only [hκ, Pi.div_apply]; push_cast; field_simp
    --> ⊢ (↑l - κ * 2 * r) * eval r L ^ 2 + r * (2 * eval r (derivative L) * eval r L + r * (eval r L * eval r (derivative (derivative L)) - eval r (derivative L) ^ 2)) = eval r L ^ 2 * (↑l * (↑l + 1) - κ * 2 * r * (↑l + ↑d + 1) + κ ^ 2 * r ^ 2) - (eval r L * (↑l - κ * r) + r * eval r (derivative L)) ^ 2
    linear_combination r * L.eval r * ode r
  obtain ⟨m, e, D⟩ := dw _ k
  --> m : ℝ;  e : w s = s * m;  D : HasDerivAt w (↑l * (↑l + 1) - 2 * charge * s + κ ^ 2 * s ^ 2 - m ^ 2) s
  refine ⟨_, (((df s p.1).fun_pow 2).fun_mul D).div_const 2, ?_⟩
  --> ⊢ (↑2 * f s ^ (2 - 1) * f' s * w s + f s ^ 2 * (↑l * (↑l + 1) - 2 * charge * s + κ ^ 2 * s ^ 2 - m ^ 2)) / 2 ≤ qd ε l s (f s) (f' s) (f s) (f' s)
  have : 0 ≤ (s * f' s - m * f s) ^ 2 / 2 + (2 * ε - κ ^ 2) * (s * f s) ^ 2 / 2 := by positivity
  simp only [e, qd]; push_cast
  --> ⊢ (2 * f s ^ 1 * f' s * (s * m) + …) / 2 ≤ s ^ 2 / 2 * (f' s * f' s) + (↑l * (↑l + 1) / 2 + (ε * s ^ 2 - charge * s)) * (f s * f s)
  linear_combination this

/-! ## The radial orbitals -/

def N0 (z : ℕ) : ℕ → ℝ → ℝ | 0, _ => 1 | i + 1, s => N0 z i s * (s - leja z i)
def N1 (z : ℕ) : ℕ → ℝ → ℝ | 0, _ => 0 | i + 1, s => N1 z i s * (s - leja z i) + N0 z i s
def N2 (z : ℕ) : ℕ → ℝ → ℝ | 0, _ => 0 | i + 1, s => N2 z i s * (s - leja z i) + 2 * N1 z i s

def N3 (z : ℕ) : ℕ → ℝ → ℝ | 0, _ => 0 | i + 1, s => N0 z i s - leja z i * N3 z i s

lemma newton_node (z p i) : b0 z p i = N0 z i (node z p) ∧ b1 z p i = N1 z i (node z p) ∧ b2 z p i = N2 z i (node z p) ∧ b3 z p i = N3 z i (node z p) := by
  induction i <;> rw [b0, b1, b2, b3] <;> simp [N0, N1, N2, N3, *]

lemma newton_deg (z i) : Deg (fun s => N0 z i s) i ∧ Deg (fun s => N1 z i s) i ∧ Deg (fun s => N2 z i s) i ∧ Deg (fun s => N3 z i s) i := by
  induction i with
  --> ⊢ Deg (fun s => N0 z 0 s) 0 ∧ Deg (fun s => N1 z 0 s) 0 ∧ Deg (fun s => N2 z 0 s) 0 ∧ Deg (fun s => N3 z 0 s) 0
  | zero => exact ⟨Deg.const 1, Deg.const 0, Deg.const 0, Deg.const 0⟩
  --> ih : Deg (fun s => N0 z i s) i ∧ Deg (fun s => N1 z i s) i ∧ Deg (fun s => N2 z i s) i ∧ Deg (fun s => N3 z i s) i
  --> ⊢ Deg (fun s => N0 z (i + 1) s) (i + 1) ∧ Deg (fun s => N1 z (i + 1) s) (i + 1) ∧ Deg (fun s => N2 z (i + 1) s) (i + 1) ∧ Deg (fun s => N3 z (i + 1) s) (i + 1)
  | succ i ih => obtain ⟨a, b, c, d⟩ := ih; /-> a : Deg (fun s => N0 z i s) i;  b : Deg (fun s => N1 z i s) i;  c : Deg (fun s => N2 z i s) i;  d : Deg (fun s => N3 z i s) i -/ refine ⟨?_, ?_, ?_, ?_⟩ <;> simp only [N0, N1, N2, N3] <;> degree_le

lemma newton_der (z i s) : HasDerivAt (N0 z i) (N1 z i s) s ∧ HasDerivAt (N1 z i) (N2 z i s) s := by
  induction i with
  --> ⊢ HasDerivAt (N0 z 0) (N1 z 0 s) s ∧ HasDerivAt (N1 z 0) (N2 z 0 s) s
  | zero => exact ⟨hasDerivAt_const s 1, hasDerivAt_const s 0⟩
  | succ i ih =>
    --> ih : HasDerivAt (N0 z i) (N1 z i s) s ∧ HasDerivAt (N1 z i) (N2 z i s) s
    --> ⊢ HasDerivAt (N0 z (i + 1)) (N1 z (i + 1) s) s ∧ HasDerivAt (N1 z (i + 1)) (N2 z (i + 1) s) s
    have d := (hasDerivAt_id' s).sub_const (leja z i)
    --> d : HasDerivAt (fun x => x - leja z i) 1 s
    exact ⟨(ih.1.mul d).congr_deriv (by simp [N1]), ((ih.2.mul d).add ih.1).congr_deriv (by simp [N2]; /-> ⊢ N2 z i s * (s - leja z i) + N1 z i s + N1 z i s = N2 z i s * (s - leja z i) + 2 * N1 z i s -/ ring)⟩

def QQ (N : ℕ → ℕ → ℝ → ℝ) (z l n : ℕ) (s : ℝ) : ℝ := ∑ i ∈ range (terms z l n), cf z l n i * N z i s

lemma QQ_deg {N : ℕ → ℕ → ℝ → ℝ} (z l n) (h : ∀ i, Deg (N z i) i) : Deg (QQ N z l n) (nb z - 1) :=
  Deg.sum _ fun i k => by have := h i; unfold terms at k; /-> k : i < if n < nr z l then nb z else 0;  this : Deg (N z i) i  ⊢ Deg (fun s => cf z l n i * N z i s) (nb z - 1) -/ split_ifs at k <;> degree_le

def dr (z : ℕ) (s : ℝ) : ℝ := rad z * mm z s / tt z s ^ (delta z + 1)

syntax "derive" : tactic
macro_rules | `(tactic| derive) => `(tactic| with_reducible first
  | exact hasDerivAt_const _ _ | exact hasDerivAt_id' _ | assumption
  | (apply HasDerivAt.fun_add; derive; derive) | (apply HasDerivAt.fun_sub; derive; derive)
  | (apply HasDerivAt.fun_mul; derive; derive) | (apply HasDerivAt.fun_pow; derive))

lemma tt_der (z s) : HasDerivAt (tt z) (-bend z) s := by unfold tt; apply HasDerivAt.congr_deriv; derive; /-> ⊢ 0 - (0 * s + bend z * 1) = -bend z -/ ring
lemma mm_der (z s) : HasDerivAt (mm z) ((delta z - 1) * bend z) s := by unfold mm; apply HasDerivAt.congr_deriv; derive; /-> ⊢ 0 + (0 * s + (↑(delta z) - 1) * bend z * 1) = (↑(delta z) - 1) * bend z -/ ring

lemma tt_pow_der {z s} (h : tt z s ≠ 0) (n : ℕ) : HasDerivAt (fun s => tt z s ^ n) (-n * bend z * tt z s ^ n / tt z s) s :=
  ((tt_der z s).fun_pow n).congr_deriv (by cases n <;> push_cast [Nat.add_sub_cancel] <;> field_simp <;> ring)

/-- `g` is the inverse of `f` on the unit interval, and is constant beyond it. -/
def Inverts (f f' g : ℝ → ℝ) : Prop := (∀ s ∈ Set.Icc (0 : ℝ) 1, g (f s) = s) ∧ (∀ r, f 1 ≤ r → g r = 1) ∧
  ∀ r ∈ Set.Ioo 0 (f 1), g r ∈ Set.Ioo (0 : ℝ) 1 ∧ f (g r) = r ∧ HasDerivAt g (f' (g r))⁻¹ r ∧ ContDiffAt ℝ (⊤ : ℕ∞) g r

lemma exists_inverts {f f' : ℝ → ℝ} (z : f 0 = 0) (m : StrictMonoOn f (Set.Icc 0 1))
    (d : ∀ s ∈ Set.Icc (0 : ℝ) 1, HasDerivAt f (f' s) s ∧ f' s ≠ 0 ∧ ContDiffAt ℝ (⊤ : ℕ∞) f s) : ∃ g : C(ℝ, ℝ), Inverts f f' g := by
  let c (s : ℝ) := max 0 (min 1 s)
  have cm (s) : c s ∈ Set.Icc (0 : ℝ) 1 := ⟨le_max_left _ _, max_le zero_le_one (min_le_left _ _)⟩
  have ci (s) (h : s ∈ Set.Icc (0 : ℝ) 1) : c s = s := by simp [c, h.1, h.2]
  let F (s : ℝ) := f (c s) + (s - c s)
  have Fi (s) (h : s ∈ Set.Icc (0 : ℝ) 1) : F s = f s := by simp [F, ci s h]
  have Fc : Continuous F := (ContinuousOn.comp_continuous (fun s h => (d s h).1.continuousAt.continuousWithinAt) (by fun_prop) cm).add (by fun_prop)
  have Fm : StrictMono F := fun a b h => by
    --> a b : ℝ;  h : a < b  ⊢ F a < F b
    have : a - c a ≤ b - c b := by simp only [c, max_def, min_def]; /-> ⊢ (a - if 0 ≤ if 1 ≤ a then 1 else a then if 1 ≤ a then 1 else a else 0) ≤ b - if 0 ≤ if 1 ≤ b then 1 else b then if 1 ≤ b then 1 else b else 0 -/ split_ifs <;> linarith
    obtain e | e := (max_le_max le_rfl (min_le_min le_rfl h.le) : c a ≤ c b).eq_or_lt
    --> e : max 0 (min 1 a) = max 0 (min 1 b)
    · simp only [F]; rw [show c a = c b from e]; /-> ⊢ f (c b) + (a - c b) < f (c b) + (b - c b) -/ linarith
    --> e : max 0 (min 1 a) < max 0 (min 1 b)
    · exact add_lt_add_of_lt_of_le (m (cm a) (cm b) e) this
  obtain ⟨e, he⟩ : ∃ e : ℝ ≃o ℝ, ∀ s, e s = F s := ⟨Fm.orderIsoOfSurjective F fun y => mem_range_of_exists_le_of_exists_ge Fc
    ⟨y - f 1, by linarith [m.monotoneOn (cm (y - f 1)) (by simp) (cm _).2, (cm (y - f 1)).1, show F (y - f 1) = _ + _ from rfl]⟩
    ⟨y + 1, by linarith [m.monotoneOn (by simp) (cm (y + 1)) (cm _).1, (cm (y + 1)).2, show F (y + 1) = _ + _ from rfl]⟩, fun _ => rfl⟩
  simp only [← he] at Fi
  --> Fi : ∀ s ∈ Set.Icc 0 1, e s = f s
  refine ⟨⟨fun r => c (e.symm r), (by fun_prop : Continuous c).comp e.symm.continuous⟩, fun s h => by simp [← Fi s h, ci s h], fun r h => ?_, fun r h => ?_⟩
  --> r : ℝ;  h : f 1 ≤ r  ⊢ { toFun := fun r => c (e.symm r), continuous_toFun := ⋯ } r = 1
  · rw [← Fi 1 (by simp), ← e.le_symm_apply] at h; /-> h : 1 ≤ e.symm r -/ simp [c, h]
  --> r : ℝ;  h : r ∈ Set.Ioo 0 (f 1)
  --> ⊢ { toFun := fun r => c (e.symm r), continuous_toFun := ⋯ } r ∈ Set.Ioo 0 1 ∧ f ({ toFun := fun r => c (e.symm r), continuous_toFun := ⋯ } r) = r ∧ HasDerivAt (⇑{ toFun := fun r => c (e.symm r), continuous_toFun := ⋯ }) (f' ({ toFun := fun r => c (e.symm r), continuous_toFun := ⋯ } r))⁻¹ r ∧ ContDiffAt ℝ (↑⊤) (⇑{ toFun := fun r => c (e.symm r), continuous_toFun := ⋯ }) r
  have k : e.symm r ∈ Set.Ioo (0 : ℝ) 1 := ⟨e.lt_symm_apply.2 (by rw [Fi 0 (by simp), z]; exact h.1), e.symm_apply_lt.2 (by rw [Fi 1 (by simp)]; /-> ⊢ r < f 1 -/ exact h.2)⟩
  have k' := Set.Ioo_subset_Icc_self k
  --> k' : e.symm r ∈ Set.Icc 0 1
  have n1 : e =ᶠ[𝓝 (e.symm r)] f := eventually_of_mem (Icc_mem_nhds k.1 k.2) Fi
  have n2 : (fun r => c (e.symm r)) =ᶠ[𝓝 r] e.symm := e.symm.continuous.continuousAt.eventually (eventually_of_mem (Icc_mem_nhds k.1 k.2) ci)
  obtain ⟨d1, d2, d3⟩ := d _ k'
  --> d1 : HasDerivAt f (f' (e.symm r)) (e.symm r);  d2 : f' (e.symm r) ≠ 0
  --> d3 : ContDiffAt ℝ (↑⊤) f (e.symm r)
  simp only [ContinuousMap.coe_mk, ci _ k']
  --> ⊢ e.symm r ∈ Set.Ioo 0 1 ∧ f (e.symm r) = r ∧ HasDerivAt (fun r => c (e.symm r)) (f' (e.symm r))⁻¹ r ∧ ContDiffAt ℝ (↑⊤) (fun r => c (e.symm r)) r
  exact ⟨k, by simp [← Fi _ k'], ((d1.congr_of_eventuallyEq n1).of_local_left_inverse e.symm.continuous.continuousAt d2 (by simp)).congr_of_eventuallyEq n2,
    (e.toHomeomorph.toOpenPartialHomeomorph.contDiffAt_symm_deriv (a := r) d2 trivial (d1.congr_of_eventuallyEq n1) (d3.congr_of_eventuallyEq n1)).congr_of_eventuallyEq n2⟩

/-- The variable `s` as a function of the radius. -/
def sroot (z : ℕ) : ℝ → ℝ := ⇑(Classical.epsilon fun g : C(ℝ, ℝ) => Inverts (rr z) (dr z) g)

@[fun_prop] lemma sroot_cont (z) : Continuous (sroot z) := ContinuousMap.continuous _

section
variable (z l n : ℕ) (s : ℝ)
local notation "𝔅" => (((beta z : ℝ) + delta z) * bend z)
local notation "𝔪" => (((delta z : ℝ) - 1) * bend z)

def dp : ℝ := (4 * 𝔪 * tt z s - 𝔅 * mm z s) * QQ N0 z l n s + tt z s * mm z s * QQ N1 z l n s
def ddp : ℝ := (2 * 𝔪 * tt z s - (𝔅 + delta z * bend z) * mm z s) * dp z l n s + tt z s * mm z s *
  ((5 * 𝔪 * tt z s - (𝔅 + bend z) * mm z s) * QQ N1 z l n s + tt z s * mm z s * QQ N2 z l n s - (𝔅 + 4 * bend z) * 𝔪 * QQ N0 z l n s)
def rup : ℝ := rad z * s * mm z s ^ 4 * QQ N0 z l n s
def hup : ℝ := 1 / (2 * rad z) * tt z s ^ (2 * delta z) * (l * (l + 1) * mm z s ^ 4 * QQ N3 z l n s - s * ddp z l n s - 2 * mm z s ^ 2 * dp z l n s) +
  (eps * rad z * s - charge * tt z s ^ delta z) * mm z s ^ 4 * QQ N0 z l n s
def orbp : ℝ := if z = 0 then hup z l n s else rup z l n s
def us : ℝ := tt z s ^ beta z * tt z s ^ delta z * mm z s ^ 4 * QQ N0 z l n s
def us' : ℝ := 1 / rad z * tt z s ^ beta z * tt z s ^ delta z * tt z s ^ delta z * mm z s ^ 2 * dp z l n s
/-- The radial function, its derivative, and `r (h + ε)` applied to it. -/
def uf : ℝ := us z l n (sroot z s)
def uf' : ℝ := us' z l n (sroot z s)
def uh : ℝ := tt z (sroot z s) ^ beta z * hup z l n (sroot z s)
end

lemma ru_eq (z l n p) : ru z l n p = rup z l n (node z p) := by simp only [ru, rup, QQ, q0, newton_node]
lemma hu_eq (z l n p) : hu z l n p = hup z l n (node z p) := by simp only [hu, hup, ddp, dp, QQ, q0, newton_node]
lemma orb_eq (z l n p) : orb z l p n = orbp z l n (node z p) := by simp only [orb, orbp, ru_eq, hu_eq]

lemma degs (z l n) : Deg (QQ N0 z l n) (nb z - 1) ∧ Deg (dp z l n) (nb z - 1 + 2) ∧ Deg (rup z l n) (nb z - 1 + 5) ∧ Deg (hup z l n) (nb z - 1 + 5 + 2 * delta z) := by
  have a := QQ_deg (N := N0) z l n fun i => (newton_deg z i).1
  --> a : Deg (QQ N0 z l n) (nb z - 1)
  have := QQ_deg (N := N1) z l n fun i => (newton_deg z i).2.1
  --> this : Deg (QQ N1 z l n) (nb z - 1)
  have := QQ_deg (N := N2) z l n fun i => (newton_deg z i).2.2.1
  --> this : Deg (QQ N2 z l n) (nb z - 1)
  have := QQ_deg (N := N3) z l n fun i => (newton_deg z i).2.2.2
  --> this : Deg (QQ N3 z l n) (nb z - 1)
  have := tt_deg z; have := mm_deg z
  --> this✝ : Deg (tt z) 1;  this : Deg (mm z) 1
  generalize nb z - 1 = k at *
  --> k : ℕ;  a : Deg (QQ N0 z l n) k;  this✝¹ : Deg (QQ N1 z l n) k;  this✝ : Deg (QQ N2 z l n) k
  --> this : Deg (QQ N3 z l n) k
  --> ⊢ Deg (QQ N0 z l n) k ∧ Deg (dp z l n) (k + 2) ∧ Deg (rup z l n) (k + 5) ∧ Deg (hup z l n) (k + 5 + 2 * delta z)
  have d : Deg (dp z l n) (k + 2) := by unfold dp; /-> ⊢ Deg (fun s => (4 * ((↑(delta z) - 1) * bend z) * tt z s - (↑(beta z) + ↑(delta z)) * bend z * mm z s) * QQ N0 z l n s + tt z s * mm z s * QQ N1 z l n s) (k + 2) -/ degree_le
  have : Deg (ddp z l n) (k + 4) := by unfold ddp; /-> ⊢ Deg (fun s => (2 * ((↑(delta z) - 1) * bend z) * tt z s - ((↑(beta z) + ↑(delta z)) * bend z + ↑(delta z) * bend z) * mm z s) * dp z l n s + tt z s * mm z s * ((5 * ((↑(delta z) - 1) * bend z) * tt z s - ((↑(beta z) + ↑(delta z)) * bend z + bend z) * mm z s) * QQ N1 z l n s + tt z s * mm z s * QQ N2 z l n s - ((↑(beta z) + ↑(delta z)) * bend z + 4 * bend z) * ((↑(delta z) - 1) * bend z) * QQ N0 z l n s)) (k + 4) -/ degree_le
  exact ⟨a, d, by unfold rup; degree_le, by unfold hup; /-> ⊢ Deg (fun s => 1 / (2 * rad z) * tt z s ^ (2 * delta z) * (↑l * (↑l + 1) * mm z s ^ 4 * QQ N3 z l n s - s * ddp z l n s - 2 * mm z s ^ 2 * dp z l n s) + (eps * rad z * s - charge * tt z s ^ delta z) * mm z s ^ 4 * QQ N0 z l n s) (k + 5 + 2 * delta z) -/ degree_le⟩

@[fun_prop] lemma QQ_cont (z l n) : Continuous (QQ N0 z l n) := (degs z l n).1.cont
@[fun_prop] lemma dp_cont (z l n) : Continuous (dp z l n) := (degs z l n).2.1.cont
@[fun_prop] lemma hup_cont (z l n) : Continuous (hup z l n) := (degs z l n).2.2.2.cont
@[fun_prop] lemma orbp_cont (z l n) : Continuous (orbp z l n) := by unfold orbp rup; /-> ⊢ Continuous fun s => if z = 0 then hup z l n s else rad z * s * mm z s ^ 4 * QQ N0 z l n s -/ split_ifs <;> fun_prop
@[fun_prop] lemma uf_cont (z l n) : Continuous (uf z l n) := by unfold uf us; /-> ⊢ Continuous fun s => tt z (sroot z s) ^ beta z * tt z (sroot z s) ^ delta z * mm z (sroot z s) ^ 4 * QQ N0 z l n (sroot z s) -/ fun_prop
@[fun_prop] lemma uf'_cont (z l n) : Continuous (uf' z l n) := by unfold uf' us'; /-> ⊢ Continuous fun s => 1 / rad z * tt z (sroot z s) ^ beta z * tt z (sroot z s) ^ delta z * tt z (sroot z s) ^ delta z * mm z (sroot z s) ^ 2 * dp z l n (sroot z s) -/ fun_prop
@[fun_prop] lemma uh_cont (z l n) : Continuous (uh z l n) := by unfold uh; /-> ⊢ Continuous fun s => tt z (sroot z s) ^ beta z * hup z l n (sroot z s) -/ fun_prop

lemma int_cut {f : ℝ → ℝ} {a b : ℝ} (h : a ≤ b) (z : ∀ s, a < s → f s = 0) : ∫ s in Set.Ioc 0 b, f s = ∫ s in Set.Ioc 0 a, f s :=
  setIntegral_eq_of_subset_of_forall_diff_eq_zero measurableSet_Ioc (Set.Ioc_subset_Ioc_right h)
    fun s k => z s (not_le.1 fun m => k.2 ⟨k.1.1, m⟩)

@[simp] lemma rr_zero (z) : rr z 0 = 0 := by simp [rr]

variable [Fx] {z : ℕ}

lemma density_deg (hz : z < 2) (l m k n) : Deg (fun s => orbp z l m s * orbp z k n s) (ng z - 1) ∧ Deg (fun s => hup z l m s * rup z k n s) (ng z - 1) := by
  obtain ⟨-, -, _, _⟩ := degs z l m; obtain ⟨-, -, _, _⟩ := degs z k n
  --> left✝¹ : Deg (rup z l m) (nb z - 1 + 5);  right✝¹ : Deg (hup z l m) (nb z - 1 + 5 + 2 * delta z)
  --> left✝ : Deg (rup z k n) (nb z - 1 + 5);  right✝ : Deg (hup z k n) (nb z - 1 + 5 + 2 * delta z)
  obtain ⟨-, -, -, -, _, -, _, -⟩ := Fx.sizes z hz
  --> left✝¹ : 0 < nb z;  left✝ : 2 * nb z + 9 + (4 - 2 * z) * delta z ≤ ng z
  interval_cases z <;> simp only [orbp, one_ne_zero, if_true, if_false] <;> constructor <;> degree_le

lemma rr_der (hz : z < 2) {s : ℝ} (h : s ≤ 1) : HasDerivAt (rr z) (dr z s) s := by
  have t := (tt_pos hz h).ne'
  --> t : tt z s ≠ 0
  refine (((hasDerivAt_id' s).const_mul (rad z)).fun_div (tt_pow_der t _) (pow_ne_zero _ t)).congr_deriv ?_
  --> ⊢ (rad z * 1 * tt z s ^ delta z - rad z * s * (-↑(delta z) * bend z * tt z s ^ delta z / tt z s)) / (tt z s ^ delta z) ^ 2 = dr z s
  rw [dr, pow_succ _ (delta z)]; field_simp; unfold tt mm; /-> ⊢ rad z * (1 - bend z * s - -(s * ↑(delta z) * bend z)) = rad z * (1 + (↑(delta z) - 1) * bend z * s) -/ ring

lemma dr_pos (hz : z < 2) {s : ℝ} (h : s ∈ Set.Icc (0 : ℝ) 1) : 0 < dr z s := by
  have := rad_pos hz; have := tt_pos hz h.2; have := mm_pos hz h.1; unfold dr; /-> this✝¹ : 0 < rad z;  this✝ : 0 < tt z s;  this : 0 < mm z s  ⊢ 0 < rad z * mm z s / tt z s ^ (delta z + 1) -/ positivity

lemma rr_mono (hz : z < 2) : StrictMonoOn (rr z) (Set.Icc 0 1) :=
  strictMonoOn_of_deriv_pos (convex_Icc 0 1) (fun _ h => (rr_der hz h.2).continuousAt.continuousWithinAt) fun s h => by
    --> ⊢ 0 < deriv (rr z) s
    rw [(rr_der hz (interior_subset h).2).deriv]; /-> ⊢ 0 < dr z s -/ exact dr_pos hz (interior_subset h)

lemma sroot_spec (hz : z < 2) : Inverts (rr z) (dr z) (sroot z) :=
  Classical.epsilon_spec (exists_inverts (rr_zero z) (rr_mono hz) fun s h => ⟨rr_der hz h.2, (dr_pos hz h).ne',
    .div (by fun_prop) (by fun_prop) (pow_pos (tt_pos hz h.2) _).ne'⟩)

lemma subst_rr (hz : z < 2) {s : ℝ} (h : s ∈ Set.Ioc (0 : ℝ) 1) (f : ℝ → ℝ) :
    ∫ r in Set.Ioc 0 (rr z s), f r = ∫ t in Set.Ioc 0 1, s * dr z (s * t) * f (rr z (s * t)) := by
  have k {t : ℝ} (m : t ∈ Set.Icc (0 : ℝ) 1) : s * t ∈ Set.Icc (0 : ℝ) 1 := ⟨mul_nonneg h.1.le m.1, mul_le_one₀ h.2 m.1 m.2⟩
  have d {t : ℝ} (m : t ∈ Set.Icc (0 : ℝ) 1) : HasDerivAt (fun t => rr z (s * t)) (s * dr z (s * t)) t :=
    ((rr_der hz (k m).2).comp t ((hasDerivAt_id' t).const_mul s)).congr_deriv (by ring)
  have m : StrictMonoOn (fun t => rr z (s * t)) (Set.Icc 0 1) := fun a u b v l => rr_mono hz (k u) (k v) (mul_lt_mul_of_pos_left l h.1)
  have := integral_image_eq_integral_abs_deriv_smul measurableSet_Ioc (fun t m => (d (Set.Ioc_subset_Icc_self m)).hasDerivWithinAt) (m.injOn.mono Set.Ioc_subset_Icc_self) f
  --> this : ∫ (x : ℝ) in (fun t => rr z (s * t)) '' Set.Ioc 0 1, f x = ∫ (x : ℝ) in Set.Ioc 0 1, |s * dr z (s * x)| • f (rr z (s * x))
  rw [ContinuousOn.image_Ioc_of_strictMonoOn zero_le_one (fun t m => (d m).continuousAt.continuousWithinAt) m, mul_zero, rr_zero, mul_one] at this
  --> this : ∫ (x : ℝ) in Set.Ioc 0 (rr z s), f x = ∫ (x : ℝ) in Set.Ioc 0 1, |s * dr z (s * x)| • f (rr z (s * x))
  exact this.trans (setIntegral_congr_fun measurableSet_Ioc fun t m => by rw [abs_of_pos (mul_pos h.1 (dr_pos hz (k (Set.Ioc_subset_Icc_self m)))), smul_eq_mul])

lemma jac_eq (hz : z < 2) {s : ℝ} (h : s ≤ 1) : jac z s = dr z s * tt z s ^ (2 * beta z) := by
  have := tt_pos hz h
  --> this : 0 < tt z s
  have a := (Fx.sizes z hz).2.2.2.2.2.1; have b := Nat.le_mul_of_pos_right (delta z) (by omega : 0 < 2 * Lm + 2)
  --> a : delta z * (2 * Lm + 2) + 1 ≤ 2 * beta z;  b : delta z ≤ delta z * (2 * Lm + 2)
  rw [jac, dr, pow_sub₀ _ this.ne' (by omega)]; /-> ⊢ rad z * mm z s * (tt z s ^ (2 * beta z) * (tt z s ^ (delta z + 1))⁻¹) = rad z * mm z s / tt z s ^ (delta z + 1) * tt z s ^ (2 * beta z) -/ field_simp

lemma QQ_one (hz : z < 2) (l n) : QQ N0 z l n 1 = 0 ∧ QQ N1 z l n 1 = 0 ∧ QQ N2 z l n 1 = 0 := by
  have k (i) : N0 z (3 + i) 1 = 0 ∧ N1 z (3 + i) 1 = 0 ∧ N2 z (3 + i) 1 = 0 := by
    induction i <;> simp [← add_assoc, N0, N1, N2, Fx.lejas z hz, *]
  refine ⟨?_, ?_, ?_⟩ <;> refine sum_eq_zero fun i _ => mul_eq_zero_of_ne_zero_imp_eq_zero fun h => ?_ <;>
    obtain ⟨j, rfl⟩ := Nat.exists_eq_add_of_le (by have := (ite_ne_left_iff.1 h).1; omega : 3 ≤ i) <;> simp only [k]

lemma QQ_div (hz : z < 2) (l n : ℕ) (s) : l * QQ N0 z l n s = l * (s * QQ N3 z l n s) := by
  obtain _ | l := l
  --> ⊢ ↑0 * QQ N0 z 0 n s = ↑0 * (s * QQ N3 z 0 n s)
  · simp
  --> ⊢ ↑(l + 1) * QQ N0 z (l + 1) n s = ↑(l + 1) * (s * QQ N3 z (l + 1) n s)
  have k (i) : N0 z (4 + i) s = s * N3 z (4 + i) s := by
    induction i <;> simp [← add_assoc, N0, N3, Fx.lejas z hz, *] <;> ring
  refine congrArg _ ?_; rw [QQ, QQ, mul_sum]; under i _
  --> i : ℕ;  x✝ : i ∈ range (terms z (l + 1) n)
  --> ⊢ cf z (l + 1) n i * N0 z i s = s * (cf z (l + 1) n i * N3 z i s)
  by_cases h : i < 4
  --> h : i < 4
  · simp [cf, h]
  --> h : ¬i < 4
  · obtain ⟨j, rfl⟩ := Nat.exists_eq_add_of_le (not_lt.1 h); rw [k]; /-> j : ℕ;  x✝ : 4 + j ∈ range (terms z (l + 1) n);  h : ¬4 + j < 4  ⊢ cf z (l + 1) n (4 + j) * (s * N3 z (4 + j) s) = s * (cf z (l + 1) n (4 + j) * N3 z (4 + j) s) -/ ring

lemma ends_zero (hz : z < 2) (l n) : us z l n 1 = 0 ∧ us' z l n 1 = 0 ∧ hup z l n 1 = 0 ∧ orbp z l n 1 = 0 := by
  have a : hup z l n 1 = 0 := by
    have := QQ_div hz l n 1
    --> this : ↑l * QQ N0 z l n 1 = ↑l * (1 * QQ N3 z l n 1)
    simp only [hup, ddp, dp, QQ_one hz] at this ⊢
    --> this : ↑l * 0 = ↑l * (1 * QQ N3 z l n 1)  ⊢ (long)
    linear_combination -(1 / (2 * rad z) * tt z 1 ^ (2 * delta z) * (l + 1) * mm z 1 ^ 4) * this
  simp [us, us', orbp, rup, dp, a, QQ_one hz]

lemma QQ_der (z l n s) : HasDerivAt (QQ N0 z l n) (QQ N1 z l n s) s ∧ HasDerivAt (QQ N1 z l n) (QQ N2 z l n s) s :=
  ⟨.fun_sum fun i _ => (newton_der z i s).1.const_mul _, .fun_sum fun i _ => (newton_der z i s).2.const_mul _⟩

/-- The derivative of a function of `s` that is continued by zero. -/
lemma der_radius (hz : z < 2) {f f' : ℝ → ℝ} (F : ℝ → ℝ) (c : Continuous f) (c' : Continuous f') (o : ∀ r, sroot z r = 1 → f r = 0 ∧ f' r = 0)
    (i : ∀ s ∈ Set.Ioo (0 : ℝ) 1, sroot z (rr z s) = s → f (rr z s) = F s ∧ HasDerivAt F (f' (rr z s) * dr z s) s) {r} (h : 0 < r) : HasDerivAt f (f' r) r := by
  obtain ⟨-, A, B⟩ := sroot_spec hz
  --> A : ∀ (r : ℝ), rr z 1 ≤ r → sroot z r = 1
  --> B : ∀ r ∈ Set.Ioo 0 (rr z 1), sroot z r ∈ Set.Ioo 0 1 ∧ rr z (sroot z r) = r ∧ HasDerivAt (sroot z) (dr z (sroot z r))⁻¹ r ∧ ContDiffAt ℝ (↑⊤) (sroot z) r
  have k (r) (h : 0 < r) (ne : r ≠ rr z 1) : HasDerivAt f (f' r) r := by
    rcases ne.lt_or_gt with l | l
    --> l : r < rr z 1
    · have j (r) (m : r ∈ Set.Ioo 0 (rr z 1)) : f r = F (sroot z r) ∧ HasDerivAt F (f' r * dr z (sroot z r)) (sroot z r) := by
        simpa only [(B r m).2.1, forall_const] using i _ (B r m).1
      obtain ⟨a, -, d, -⟩ := B r ⟨h, l⟩
      --> a : sroot z r ∈ Set.Ioo 0 1;  d : HasDerivAt (sroot z) (dr z (sroot z r))⁻¹ r
      exact (((j r ⟨h, l⟩).2.comp r d).congr_deriv (mul_inv_cancel_right₀ (dr_pos hz ⟨a.1.le, a.2.le⟩).ne' _)).congr_of_eventuallyEq
        (eventually_of_mem (Ioo_mem_nhds h l) fun r m => (j r m).1)
    --> l : rr z 1 < r
    · exact ((hasDerivAt_const r 0).congr_deriv (o r (A r l.le)).2.symm).congr_of_eventuallyEq ((eventually_gt_nhds l).mono fun r l => (o r (A r l.le)).1)
  have := hasDerivAt_of_hasDerivAt_of_ne' (x := Real.log (rr z 1)) (f := f ∘ Real.exp) (g := fun x => f' (Real.exp x) * Real.exp x)
    (fun x ne => (k _ x.exp_pos fun e => ne (by simp [← e])).comp x (Real.hasDerivAt_exp x)) (by fun_prop) (by fun_prop) (Real.log r)
  --> this : HasDerivAt (f ∘ Real.exp) (f' (Real.exp (Real.log r)) * Real.exp (Real.log r)) (Real.log r)
  exact ((this.comp r (Real.hasDerivAt_log h.ne')).congr_deriv (by simp [Real.exp_log h, h.ne'])).congr_of_eventuallyEq
    ((eventually_gt_nhds h).mono fun r h => by simp [Real.exp_log h])

lemma uf_der (hz : z < 2) (l n r) (h : 0 < r) : HasDerivAt (uf z l n) (uf' z l n r) r := by
  refine der_radius hz (us z l n) (by fun_prop) (by fun_prop) (fun r e => by simp [uf, uf', e, ends_zero hz]) (fun s m e => ⟨by rw [uf, e], ?_⟩) h
  --> s : ℝ;  m : s ∈ Set.Ioo 0 1;  e : sroot z (rr z s) = s
  --> ⊢ HasDerivAt (us z l n) (uf' z l n (rr z s) * dr z s) s
  have t := (tt_pos hz m.2.le).ne'; have R := (rad_pos hz).ne'
  --> t : tt z s ≠ 0;  R : rad z ≠ 0
  have := tt_pow_der t (beta z); have := tt_pow_der t (delta z); have := mm_der z s; have := (QQ_der z l n s).1
  --> this✝² : HasDerivAt (fun s => tt z s ^ beta z) (-↑(beta z) * bend z * tt z s ^ beta z / tt z s) s
  --> this✝¹ : HasDerivAt (fun s => tt z s ^ delta z) (-↑(delta z) * bend z * tt z s ^ delta z / tt z s) s
  --> this✝ : HasDerivAt (mm z) ((↑(delta z) - 1) * bend z) s
  --> this : HasDerivAt (QQ N0 z l n) (QQ N1 z l n s) s
  unfold us; apply HasDerivAt.congr_deriv; /-> ⊢ HasDerivAt (fun s => tt z s ^ beta z * tt z s ^ delta z * mm z s ^ 4 * QQ N0 z l n s) ?f' s -/ derive
  --> ⊢ ((-↑(beta z) * bend z * tt z s ^ beta z / tt z s * tt z s ^ delta z + tt z s ^ beta z * (-↑(delta z) * bend z * tt z s ^ delta z / tt z s)) * mm z s ^ 4 + tt z s ^ beta z * tt z s ^ delta z * (↑4 * mm z s ^ (4 - 1) * ((↑(delta z) - 1) * bend z))) * QQ N0 z l n s + tt z s ^ beta z * tt z s ^ delta z * mm z s ^ 4 * QQ N1 z l n s = uf' z l n (rr z s) * dr z s
  simp only [uf', e, us', dp, dr, pow_succ _ (delta z)]; push_cast; field_simp; /-> ⊢ mm z s ^ 3 * (bend z * ((-↑(beta z) + -↑(delta z)) * mm z s + tt z s * 4 * (↑(delta z) - 1)) * QQ N0 z l n s + tt z s * mm z s * QQ N1 z l n s) = mm z s ^ 3 * (bend z * QQ N0 z l n s * (tt z s * 4 * (↑(delta z) - 1) - mm z s * (↑(beta z) + ↑(delta z))) + tt z s * mm z s * QQ N1 z l n s) -/ ring

lemma qf_parts (hz : z < 2) (l n) {S} (h : rr z 1 ≤ S) {f f' : ℝ → ℝ} (d : ∀ s, 0 < s → HasDerivAt f (f' s) s) (cf : Continuous f) (c : Continuous f') :
    qf eps S l (uf z l n) (uf' z l n) f f' = ∫ r in Set.Ioc 0 S, uh z l n r * r * f r := by
  have S0 := (rr_pos hz one_pos le_rfl).le.trans h
  --> S0 : 0 ≤ S
  have D (r : ℝ) (p : 0 < r) := der_radius hz (f := fun r => r ^ 2 / 2 * uf' z l n r)
    (f' := fun r => (l * (l + 1) / 2 + (eps * r ^ 2 - charge * r)) * uf z l n r - uh z l n r * r)
    (fun s => rad z / 2 * s ^ 2 * tt z s ^ beta z * mm z s ^ 2 * dp z l n s) (by fun_prop) (by fun_prop)
    (fun r e => by simp [uf, uf', uh, e, ends_zero hz]) (fun s m e => by
      --> r : ℝ;  p : 0 < r;  s : ℝ;  m : s ∈ Set.Ioo 0 1;  e : sroot z (rr z s) = s
      --> ⊢ rr z s ^ 2 / 2 * uf' z l n (rr z s) = rad z / 2 * s ^ 2 * tt z s ^ beta z * mm z s ^ 2 * dp z l n s ∧ HasDerivAt (fun s => rad z / 2 * s ^ 2 * tt z s ^ beta z * mm z s ^ 2 * dp z l n s) (((↑l * (↑l + 1) / 2 + (eps * rr z s ^ 2 - charge * rr z s)) * uf z l n (rr z s) - uh z l n (rr z s) * rr z s) * dr z s) s
      have t := (tt_pos hz m.2.le).ne'; have R := (rad_pos hz).ne'
      --> t : tt z s ≠ 0;  R : rad z ≠ 0
      simp only [uf, uf', uh, e]
      --> ⊢ rr z s ^ 2 / 2 * us' z l n s = … ∧ HasDerivAt … ((… * us z l n s - tt z s ^ beta z * hup z l n s * rr z s) * dr z s) s
      refine ⟨by simp only [us', rr]; field_simp, ?_⟩
      --> ⊢ HasDerivAt (fun s => rad z / 2 * s ^ 2 * tt z s ^ beta z * mm z s ^ 2 * dp z l n s) (((↑l * (↑l + 1) / 2 + (eps * rr z s ^ 2 - charge * rr z s)) * us z l n s - tt z s ^ beta z * hup z l n s * rr z s) * dr z s) s
      have := tt_pow_der t (beta z); have := tt_der z s; have := mm_der z s; have ⟨_, _⟩ := QQ_der z l n s
      --> this✝¹ : HasDerivAt (fun s => tt z s ^ beta z) (-↑(beta z) * bend z * tt z s ^ beta z / tt z s) s
      --> this✝ : HasDerivAt (tt z) (-bend z) s;  this : HasDerivAt (mm z) ((↑(delta z) - 1) * bend z) s
      --> left✝ : HasDerivAt (QQ N0 z l n) (QQ N1 z l n s) s
      --> right✝ : HasDerivAt (QQ N1 z l n) (QQ N2 z l n s) s
      simp only [dp]; apply HasDerivAt.congr_deriv; /-> ⊢ HasDerivAt (fun s => … * ((4 * ((↑(delta z) - 1) * bend z) * tt z s - (↑(beta z) + ↑(delta z)) * bend z * mm z s) * QQ N0 z l n s + tt z s * mm z s * QQ N1 z l n s)) ?f' s -/ derive
      have mt : mm z s = tt z s + delta z * bend z * s := by unfold mm tt; /-> ⊢ 1 + (↑(delta z) - 1) * bend z * s = 1 - bend z * s + ↑(delta z) * bend z * s -/ ring
      simp only [us, hup, ddp, dp, dr, rr, pow_succ _ (delta z), pow_mul' _ 2]
      obtain e | e := mul_eq_mul_left_iff.1 (QQ_div hz l n s) <;> (rw [e]; push_cast; field_simp; rw [mt]; ring)) p
  --> D : ∀ (r : ℝ), 0 < r → HasDerivAt (fun r => r ^ 2 / 2 * uf' z l n r) ((↑l * (↑l + 1) / 2 + (eps * r ^ 2 - charge * r)) * uf z l n r - uh z l n r * r) r
  unfold qf qd
  --> ⊢ ∫ (r : ℝ) in Set.Ioc 0 S, r ^ 2 / 2 * (uf' z l n r * f' r) + (↑l * (↑l + 1) / 2 + (eps * r ^ 2 - charge * r)) * (uf z l n r * f r) = …
  rw [← sub_eq_zero, ← cint_sub (by fun_prop) (by fun_prop), ← intervalIntegral.integral_of_le S0,
    intervalIntegral.integral_eq_sub_of_hasDerivAt_of_le S0 (f := fun r => r ^ 2 / 2 * uf' z l n r * f r) (Continuous.continuousOn (by fun_prop))
      (fun r m => ((D r m.1).fun_mul (d r m.1)).congr_deriv (by ring)) (Continuous.intervalIntegrable (by fun_prop) _ _)]
  --> ⊢ S ^ 2 / 2 * uf' z l n S * f S - 0 ^ 2 / 2 * uf' z l n 0 * f 0 = 0
  simp [uf', (sroot_spec hz).2.1 S h, ends_zero hz]

lemma quad_radius (hz : z < 2) {f} (d : Deg f (ng z - 1)) {S} (h : rr z 1 ≤ S) {F : ℝ → ℝ} (o : ∀ r, sroot z r = 1 → F r = 0)
    (i : ∀ s ≤ 1, sroot z (rr z s) = s → F (rr z s) = tt z s ^ (2 * beta z) * f s) :
    ∫ r in Set.Ioc 0 S, F r = ∑ p ∈ range (ng z), wt z p * f (node z p) := by
  rw [← quad1 hz d, int_cut h fun r k => o r ((sroot_spec hz).2.1 r k.le), subst_rr hz (by simp)]
  --> ⊢ ∫ (t : ℝ) in Set.Ioc 0 1, 1 * dr z (1 * t) * F (rr z (1 * t)) = ∫ (s : ℝ) in Set.Ioc 0 1, jac z s * f s
  exact setIntegral_congr_fun measurableSet_Ioc fun s k => by
    --> s : ℝ;  k : s ∈ Set.Ioc 0 1  ⊢ 1 * dr z (1 * s) * F (rr z (1 * s)) = jac z s * f s
    simp only [one_mul, i s k.2 ((sroot_spec hz).1 s ⟨k.1.le, k.2⟩), jac_eq hz k.2]; /-> ⊢ dr z s * (tt z s ^ (2 * beta z) * f s) = dr z s * tt z s ^ (2 * beta z) * f s -/ ring

lemma qf_amat (hz : z < 2) (l m n) {S} (h : rr z 1 ≤ S) : qf eps S l (uf z l m) (uf' z l m) (uf z l n) (uf' z l n) = amat z l m n := by
  simp only [amat, ru_eq, hu_eq]
  --> ⊢ … = ∑ x ∈ range (ng z), wt z x * (hup z l m (node z x) * rup z l n (node z x))
  rw [qf_parts hz l m h (uf_der hz l n) (by fun_prop) (by fun_prop)]
  --> ⊢ ∫ (r : ℝ) in Set.Ioc 0 S, uh z l m r * r * uf z l n r = …
  refine quad_radius hz (density_deg hz l m l n).2 h (fun r e => by simp [uf, e, ends_zero hz]) fun s k e => ?_
  --> s : ℝ;  k : s ≤ 1;  e : sroot z (rr z s) = s
  --> ⊢ uh z l m (rr z s) * rr z s * uf z l n (rr z s) = tt z s ^ (2 * beta z) * (hup z l m s * rup z l n s)
  have := tt_pos hz k
  --> this : 0 < tt z s
  simp only [uh, uf, e]; simp only [us, rup, rr]; field_simp; /-> ⊢ (tt z s ^ beta z) ^ 2 * hup z l m s * rad z * s * mm z s ^ 4 * QQ N0 z l n s = hup z l m s * rad z * s * mm z s ^ 4 * QQ N0 z l n s * tt z s ^ (2 * beta z) -/ ring

/-- Lehmann's lower bound on the radial operator. -/
lemma lehmann {l} (hl : l < Lm) {S} (h : rr 0 1 ≤ S) {f f' : ℝ → ℝ} (d : ∀ s, HasDerivAt f (f' s) s) (c : Continuous f') (fS : f S = 0) :
    ∑ n ∈ range (nr 0 l), en l n * (∫ r in Set.Ioc 0 S, uh 0 l n r * r * f r) ^ 2 ≤ qf eps S l f f' f f' := by
  have cf : Continuous f := continuous_iff_continuousAt.2 fun s => (d s).continuousAt
  simp only [← qf_parts two_pos l _ h (fun s _ => d s) cf c]
  --> ⊢ ∑ x ∈ range (nr 0 l), en l x * qf eps S l (uf 0 l x) (uf' 0 l x) f f' ^ 2 ≤ qf eps S l f f' f f'
  obtain ⟨χ, hχ⟩ : ∃ χ : ℕ → ℝ, ∀ n, qf eps S l (uf 0 l n) (uf' 0 l n) f f' = χ n := ⟨_, fun _ => rfl⟩
  simp only [hχ]
  --> ⊢ ∑ x ∈ range (nr 0 l), en l x * χ x ^ 2 ≤ qf eps S l f f' f f'
  obtain ⟨n1, n2, he⟩ := Fx.counts l hl
  --> n1 : nr 0 l ≤ nn l;  n2 : nneg l ≤ nr 0 l;  he : charge ^ 2 ≤ 2 * eps * (↑l + ↑(nneg l) + 1) ^ 2
  obtain ⟨T, Tc, pos⟩ := sturm l _ he
  --> T : Finset ℝ;  Tc : #T ≤ nneg l
  --> pos : ∀ (f f' : ℝ → ℝ) (S : ℝ), 0 ≤ S → (∀ (s : ℝ), 0 < s → HasDerivAt f (f' s) s) → Continuous f → Continuous f' → f S = 0 → (∀ t ∈ T, f t = 0) → 0 ≤ qf eps S l f f' f f'
  obtain ⟨a, x, ne, e⟩ := exists_kernel T _ Tc (fun t => f t - ∑ n ∈ range (nr 0 l), en l n * χ n * uf 0 l n t) (uf 0 l)
  --> a : ℝ;  x : ℕ → ℝ;  ne : a ≠ 0 ∨ ∃ i < nneg l, x i ≠ 0
  --> e : ∀ a_1 ∈ T, a * (f a_1 - ∑ n ∈ range (nr 0 l), en l n * χ n * uf 0 l n a_1) + ∑ i ∈ range (nneg l), x i * uf 0 l i a_1 = 0
  obtain ⟨y, hy⟩ : ∃ y : ℕ → ℝ, ∀ n, y n = (if n < nneg l then x n else 0) - a * (en l n * χ n) := ⟨_, fun _ => rfl⟩
  have cut (F : ℕ → ℝ) : ∑ n ∈ range (nr 0 l), (if n < nneg l then F n else 0) = ∑ n ∈ range (nneg l), F n := by
    rw [sum_cut n2 fun i k _ => if_neg (by omega)]; /-> ⊢ (∑ i ∈ range (nneg l), if i < nneg l then F i else 0) = ∑ n ∈ range (nneg l), F n -/ exact sum_congr rfl fun n k => if_pos (mem_range.1 k)
  have P := pos (fun s => a * f s + ∑ n ∈ range (nr 0 l), y n * uf 0 l n s) (fun s => a * f' s + ∑ n ∈ range (nr 0 l), y n * uf' 0 l n s) S
    ((rr_pos two_pos one_pos le_rfl).le.trans h) (fun s p => ((d s).const_mul a).add (.fun_sum fun n _ => (uf_der two_pos l n s p).const_mul _)) (by fun_prop) (by fun_prop)
    (by simp [fS, uf, (sroot_spec two_pos).2.1 S h, ends_zero two_pos]) fun t k => by
      --> t : ℝ;  k : t ∈ T  ⊢ a * f t + ∑ n ∈ range (nr 0 l), y n * uf 0 l n t = 0
      simp only [hy, sub_mul, sum_sub_distrib, ite_mul, zero_mul, cut, mul_assoc a, ← mul_sum]; /-> ⊢ a * f t + (∑ n ∈ range (nneg l), x n * uf 0 l n t - a * ∑ i ∈ range (nr 0 l), en l i * χ i * uf 0 l i t) = 0 -/ linear_combination e t k
  --> P : 0 ≤ qf eps S l (fun s => a * f s + ∑ n ∈ range (nr 0 l), y n * uf 0 l n s) (fun s => a * f' s + ∑ n ∈ range (nr 0 l), y n * uf' 0 l n s) (fun s => a * f s + ∑ n ∈ range (nr 0 l), y n * uf 0 l n s) fun s => a * f' s + ∑ n ∈ range (nr 0 l), y n * uf' 0 l n s
  have ex (s : ℝ) : qd eps l s (a * f s + ∑ n ∈ range (nr 0 l), y n * uf 0 l n s) (a * f' s + ∑ n ∈ range (nr 0 l), y n * uf' 0 l n s)
      (a * f s + ∑ n ∈ range (nr 0 l), y n * uf 0 l n s) (a * f' s + ∑ n ∈ range (nr 0 l), y n * uf' 0 l n s) =
      a ^ 2 * qd eps l s (f s) (f' s) (f s) (f' s) + 2 * a * ∑ n ∈ range (nr 0 l), y n * qd eps l s (uf 0 l n s) (uf' 0 l n s) (f s) (f' s)
      + ∑ m ∈ range (nr 0 l), y m * ∑ n ∈ range (nr 0 l), y n * qd eps l s (uf 0 l m s) (uf' 0 l m s) (uf 0 l n s) (uf' 0 l n s) := by
    have L (g g') : ∑ n ∈ range (nr 0 l), y n * qd eps l s (uf 0 l n s) (uf' 0 l n s) g g' =
        qd eps l s (∑ n ∈ range (nr 0 l), y n * uf 0 l n s) (∑ n ∈ range (nr 0 l), y n * uf' 0 l n s) g g' := by
      simp only [qd, sum_mul, mul_sum, ← sum_add_distrib]; under n _; /-> n : ℕ;  x✝ : n ∈ range (nr 0 l)  ⊢ y n * (s ^ 2 / 2 * (uf' 0 l n s * g') + (↑l * (↑l + 1) / 2 + (eps * s ^ 2 - charge * s)) * (uf 0 l n s * g)) = s ^ 2 / 2 * (y n * uf' 0 l n s * g') + (↑l * (↑l + 1) / 2 + (eps * s ^ 2 - charge * s)) * (y n * uf 0 l n s * g) -/ ring
    have R (g g') : ∑ n ∈ range (nr 0 l), y n * qd eps l s g g' (uf 0 l n s) (uf' 0 l n s) =
        qd eps l s g g' (∑ n ∈ range (nr 0 l), y n * uf 0 l n s) (∑ n ∈ range (nr 0 l), y n * uf' 0 l n s) := by
      simp only [qd, sum_mul, mul_sum, ← sum_add_distrib]; under n _; /-> n : ℕ;  x✝ : n ∈ range (nr 0 l)  ⊢ y n * (s ^ 2 / 2 * (g' * uf' 0 l n s) + (↑l * (↑l + 1) / 2 + (eps * s ^ 2 - charge * s)) * (g * uf 0 l n s)) = s ^ 2 / 2 * (g' * (y n * uf' 0 l n s)) + (↑l * (↑l + 1) / 2 + (eps * s ^ 2 - charge * s)) * (g * (y n * uf 0 l n s)) -/ ring
    simp only [R, L]; simp only [qd]; ring
  simp only [qf, ex] at P
  --> P : 0 ≤ ∫ (r : ℝ) in Set.Ioc 0 S, a ^ 2 * qd eps l r (f r) (f' r) (f r) (f' r) + 2 * a * ∑ n ∈ range (nr 0 l), y n * qd eps l r (uf 0 l n r) (uf' 0 l n r) (f r) (f' r) + ∑ m ∈ range (nr 0 l), y m * ∑ n ∈ range (nr 0 l), y n * qd eps l r (uf 0 l m r) (uf' 0 l m r) (uf 0 l n r) (uf' 0 l n r)
  simp (disch := intros; unfold qd; fun_prop) only [cint_add, cint_sum, integral_const_mul] at P
  --> P : 0 ≤ ((a ^ 2 * ∫ (a : ℝ) in Set.Ioc 0 S, qd eps l a (f a) (f' a) (f a) (f' a)) + 2 * a * ∑ x ∈ range (nr 0 l), y x * ∫ (a : ℝ) in Set.Ioc 0 S, qd eps l a (uf 0 l x a) (uf' 0 l x a) (f a) (f' a)) + ∑ x ∈ range (nr 0 l), y x * ∑ x_1 ∈ range (nr 0 l), y x_1 * ∫ (a : ℝ) in Set.Ioc 0 S, qd eps l a (uf 0 l x a) (uf' 0 l x a) (uf 0 l x_1 a) (uf' 0 l x_1 a)
  simp only [← qf.eq_1, hχ, qf_amat two_pos _ _ _ h] at P
  --> P : 0 ≤ a ^ 2 * qf eps S l f f' f f' + 2 * a * ∑ x ∈ range (nr 0 l), y x * χ x + ∑ x ∈ range (nr 0 l), y x * ∑ x_1 ∈ range (nr 0 l), y x_1 * amat 0 l x x_1
  have A := Fx.lehmann l hl y
  simp only [mul_sub, sub_mul, sum_sub_distrib, mul_ite, ite_mul, mul_zero, zero_mul] at A
  --> A : 0 ≤ (∑ x ∈ range (nr 0 l), ∑ x_1 ∈ range (nr 0 l), if x = x_1 then y x * (1 / en l x) * y x_1 else 0) - ∑ x ∈ range (nr 0 l), ∑ x_1 ∈ range (nr 0 l), y x * amat 0 l x x_1 * y x_1
  rw [sum_congr rfl fun m k => sum_ite_eq_of_mem _ m _ k] at A
  --> A : 0 ≤ ∑ m ∈ range (nr 0 l), y m * (1 / en l m) * y m - …
  have B : ∑ n ∈ range (nr 0 l), y n * (1 / en l n) * y n + 2 * a * ∑ n ∈ range (nr 0 l), y n * χ n + a ^ 2 * ∑ n ∈ range (nr 0 l), en l n * χ n ^ 2 =
      ∑ n ∈ range (nneg l), x n ^ 2 / en l n := by
    rw [← cut]; simp only [mul_sum, ← sum_add_distrib]; under n k
    --> n : ℕ;  k : n ∈ range (nr 0 l)
    --> ⊢ y n * (1 / en l n) * y n + 2 * a * (y n * χ n) + a ^ 2 * (en l n * χ n ^ 2) = if n < nneg l then x n ^ 2 / en l n else 0
    have := (Fx.energies l hl n (by simp at k; omega)).2.1
    --> this : if n < nr 0 l then en l n ≠ 0 else en l n = 0
    rw [if_pos (mem_range.1 k)] at this
    --> this : en l n ≠ 0
    rw [hy]; /-> ⊢ ((if n < nneg l then x n else 0) - a * (en l n * χ n)) * (1 / en l n) * ((if n < nneg l then x n else 0) - a * (en l n * χ n)) + 2 * a * (((if n < nneg l then x n else 0) - a * (en l n * χ n)) * χ n) + a ^ 2 * (en l n * χ n ^ 2) = … -/ split_ifs <;> field_simp <;> ring
  have C : ∑ m ∈ range (nr 0 l), y m * ∑ n ∈ range (nr 0 l), y n * amat 0 l m n = ∑ m ∈ range (nr 0 l), ∑ n ∈ range (nr 0 l), y m * amat 0 l m n * y n := by
    simp only [mul_sum]; under m _; under n _; /-> m : ℕ;  x✝¹ : m ∈ range (nr 0 l);  n : ℕ;  x✝ : n ∈ range (nr 0 l)  ⊢ y m * (y n * amat 0 l m n) = y m * amat 0 l m n * y n -/ ring
  have neg (n) (k : n < nneg l) : en l n < 0 := (Fx.energies l hl n (by omega)).1.resolve_left (by omega)
  have le (n) (k : n ∈ range (nneg l)) : x n ^ 2 / en l n ≤ 0 := div_nonpos_of_nonneg_of_nonpos (sq_nonneg _) (neg n (mem_range.1 k)).le
  by_contra! lt
  --> lt : qf eps S l f f' f f' < ∑ x ∈ range (nr 0 l), en l x * χ x ^ 2  ⊢ False
  obtain ne | ⟨i, k, ne⟩ := ne
  --> ne : a ≠ 0
  · linarith [sum_nonpos le, mul_lt_mul_of_pos_left lt (by positivity : 0 < a ^ 2)]
  --> i : ℕ;  k : i < nneg l;  ne : x i ≠ 0
  · linarith [sum_neg' le ⟨i, mem_range.2 k, div_neg_of_pos_of_neg (by positivity) (neg i k)⟩, mul_le_mul_of_nonneg_left lt.le (sq_nonneg a)]

end

section
open MeasureTheory Finset ComplexConjugate

/-! ## The angular factors of the two-electron integrals, and their invariance -/

def YY (a c : ℕ × ℕ) (n : Sp) : ℂ := conj (Y a.1 a.2 n) * Y c.1 c.2 n

@[fun_prop] lemma YY_cont (a c) : Continuous (YY a c) := by unfold YY; /-> ⊢ Continuous fun n => (starRingEnd ℂ) (Y a.1 a.2 n) * Y c.1 c.2 n -/ fun_prop

def BB (k : ℕ) (f h : Sp → ℂ) : ℂ := ∑ q ∈ range (2 * k + 1), (∫ n, f n * Y k q n ∂σ) * ∫ n, h n * conj (Y k q n) ∂σ

def Gam (k : ℕ) (a b c d : ℕ × ℕ) : ℝ := (BB k (YY a c) (YY b d)).re

lemma BB_symm (k f h) : BB k f h = BB k h f := by
  rw [BB, ← sum_range_reflect]; under q m
  --> q : ℕ;  m : q ∈ range (2 * k + 1)
  --> ⊢ (∫ (n : ↑Sp), f n * Y k (2 * k + 1 - 1 - q) n ∂σ) * ∫ (n : ↑Sp), h n * (starRingEnd ℂ) (Y k (2 * k + 1 - 1 - q) n) ∂σ = (∫ (n : ↑Sp), h n * Y k q n ∂σ) * ∫ (n : ↑Sp), f n * (starRingEnd ℂ) (Y k q n) ∂σ
  have m := mem_range_succ_iff.1 m
  --> m : q ≤ 2 * k
  simp only [Nat.add_sub_cancel, Y_conj m, Y_conj (Nat.sub_le (2 * k) q), Nat.sub_sub_self m, mul_left_comm _ ((-1 : ℂ) ^ _), integral_const_mul]
  --> ⊢ (-1) ^ (k + (2 * k - q)) * ((∫ (n : ↑Sp), f n * Y k (2 * k - q) n ∂σ) * ∫ (a : ↑Sp), h a * Y k q a ∂σ) = (-1) ^ (k + q) * ((∫ (n : ↑Sp), h n * Y k q n ∂σ) * ∫ (a : ↑Sp), f a * Y k (2 * k - q) a ∂σ)
  rw [neg_one_pow_eq_pow_mod_two, neg_one_pow_eq_pow_mod_two (k + q), show (k + (2 * k - q)) % 2 = (k + q) % 2 by omega]; /-> ⊢ (-1) ^ ((k + q) % 2) * … = (-1) ^ ((k + q) % 2) * … -/ ring

lemma BB_eq (k) (a b c d : ℕ × ℕ) : BB k (YY a c) (YY b d) =
    (if (a.2 ≤ 2 * a.1 ∧ b.2 ≤ 2 * b.1 ∧ c.2 ≤ 2 * c.1 ∧ d.2 ≤ 2 * d.1) ∧ a.1 + b.1 + c.2 + d.2 = c.1 + d.1 + a.2 + b.2
      then gaunt a.1 a.2 c.1 c.2 k * gaunt d.1 d.2 b.1 b.2 k else 0 : ℝ) := by
  by_cases v : a.2 ≤ 2 * a.1 ∧ b.2 ≤ 2 * b.1 ∧ c.2 ≤ 2 * c.1 ∧ d.2 ≤ 2 * d.1
  swap
  --> v : ¬(a.2 ≤ 2 * a.1 ∧ b.2 ≤ 2 * b.1 ∧ c.2 ≤ 2 * c.1 ∧ d.2 ≤ 2 * d.1)
  · rw [if_neg fun h => v h.1]
    --> ⊢ BB k (YY a c) (YY b d) = ↑0
    simp only [not_and_or, not_le] at v
    --> v : 2 * a.1 < a.2 ∨ 2 * b.1 < b.2 ∨ 2 * c.1 < c.2 ∨ 2 * d.1 < d.2
    rcases v with v | v | v | v <;> simp [BB, YY, Y_zero v]
  --> v : a.2 ≤ 2 * a.1 ∧ b.2 ≤ 2 * b.1 ∧ c.2 ≤ 2 * c.1 ∧ d.2 ≤ 2 * d.1
  have : BB k (YY a c) (YY b d) = ∑ q ∈ range (2 * k + 1), if a.1 + c.2 + q = k + a.2 + c.1 ∧ d.1 + b.2 + q = k + d.2 + b.1
      then ((gaunt a.1 a.2 c.1 c.2 k * gaunt d.1 d.2 b.1 b.2 k : ℝ) : ℂ) else 0 := by
    under q m
    --> q : ℕ;  m : q ∈ range (2 * k + 1)
    --> ⊢ (∫ (n : ↑Sp), YY a c n * Y k q n ∂σ) * ∫ (n : ↑Sp), YY b d n * (starRingEnd ℂ) (Y k q n) ∂σ = …
    have m := mem_range_succ_iff.1 m
    --> m : q ≤ 2 * k
    have e : ∫ n, YY b d n * conj (Y k q n) ∂σ = conj (∫ n, conj (Y d.1 d.2 n) * Y b.1 b.2 n * Y k q n ∂σ) := by
      rw [← integral_conj]; inside n; /-> n : ↑Sp  ⊢ YY b d n * (starRingEnd ℂ) (Y k q n) = (starRingEnd ℂ) ((starRingEnd ℂ) (Y d.1 d.2 n) * Y b.1 b.2 n * Y k q n) -/ simp [YY, mul_comm]
    rw [e]; simp only [YY]; rw [Y_triple v.1 v.2.2.1 m, Y_triple v.2.2.2 v.2.1 m, ite_and]
    --> ⊢ (if a.1 + c.2 + q = k + a.2 + c.1 then ↑(gaunt a.1 a.2 c.1 c.2 k) else 0) * (starRingEnd ℂ) (if d.1 + b.2 + q = k + d.2 + b.1 then ↑(gaunt d.1 d.2 b.1 b.2 k) else 0) = if a.1 + c.2 + q = k + a.2 + c.1 then if d.1 + b.2 + q = k + d.2 + b.1 then … else 0 else 0
    split_ifs <;> simp
  rw [this]
  --> ⊢ (∑ q ∈ range (2 * k + 1), if a.1 + c.2 + q = k + a.2 + c.1 ∧ d.1 + b.2 + q = k + d.2 + b.1 then ↑(gaunt a.1 a.2 c.1 c.2 k * gaunt d.1 d.2 b.1 b.2 k) else 0) = …
  by_cases g : gaunt a.1 a.2 c.1 c.2 k = 0
  --> g : gaunt a.1 a.2 c.1 c.2 k = 0
  · simp [g]
  --> g : ¬gaunt a.1 a.2 c.1 c.2 k = 0
  have := gaunt_ne g
  --> this : (a.1 + c.1 + k) % 2 = 0 ∧ k ≤ a.1 + c.1 ∧ a.1 ≤ c.1 + k ∧ c.1 ≤ a.1 + k ∧ a.1 + c.2 ≤ k + a.2 + c.1 ∧ a.2 + c.1 ≤ k + a.1 + c.2
  rw [sum_eq_single_of_mem (k + a.2 + c.1 - (a.1 + c.2)) (mem_range.2 (by omega)) fun q _ _ => if_neg (by omega)]
  --> ⊢ (if a.1 + c.2 + (k + a.2 + c.1 - (a.1 + c.2)) = k + a.2 + c.1 ∧ d.1 + b.2 + (k + a.2 + c.1 - (a.1 + c.2)) = k + d.2 + b.1 then … else 0) = …
  split_ifs <;> first | rfl | omega

lemma BB_gam (k a b c d) : BB k (YY a c) (YY b d) = Gam k a b c d := by rw [Gam, BB_eq, Complex.ofReal_re]

lemma Gam_ne {k a b c d} (h : Gam k a b c d ≠ 0) : a.1 + b.1 + c.2 + d.2 = c.1 + d.1 + a.2 + b.2 ∧
    (a.1 + c.1 + k) % 2 = 0 ∧ (b.1 + d.1 + k) % 2 = 0 ∧ k ≤ a.1 + c.1 ∧ a.1 ≤ c.1 + k ∧ c.1 ≤ a.1 + k := by
  rw [Gam, BB_eq, Complex.ofReal_re, ite_ne_right_iff, mul_ne_zero_iff] at h
  --> h : ((a.2 ≤ 2 * a.1 ∧ b.2 ≤ 2 * b.1 ∧ c.2 ≤ 2 * c.1 ∧ d.2 ≤ 2 * d.1) ∧ a.1 + b.1 + c.2 + d.2 = c.1 + d.1 + a.2 + b.2) ∧ gaunt a.1 a.2 c.1 c.2 k ≠ 0 ∧ gaunt d.1 d.2 b.1 b.2 k ≠ 0
  have := gaunt_ne h.2.1; have := (gaunt_ne h.2.2).1; have := h.1.2; clear h; /-> this✝¹ : (a.1 + c.1 + k) % 2 = 0 ∧ k ≤ a.1 + c.1 ∧ a.1 ≤ c.1 + k ∧ c.1 ≤ a.1 + k ∧ a.1 + c.2 ≤ k + a.2 + c.1 ∧ a.2 + c.1 ≤ k + a.1 + c.2;  this✝ : (d.1 + b.1 + k) % 2 = 0;  this : a.1 + b.1 + c.2 + d.2 = c.1 + d.1 + a.2 + b.2 -/ omega

lemma Gam_swap (k a b c d) : Gam k a b c d = Gam k b a d c := by rw [Gam, Gam, BB_symm]

lemma Gam_symm (k a b c d) : Gam k a b c d = Gam k c d a b := by
  rw [Gam_swap k c]; simp only [Gam, BB_eq, Complex.ofReal_re]
  --> ⊢ (if (a.2 ≤ 2 * a.1 ∧ b.2 ≤ 2 * b.1 ∧ c.2 ≤ 2 * c.1 ∧ d.2 ≤ 2 * d.1) ∧ a.1 + b.1 + c.2 + d.2 = c.1 + d.1 + a.2 + b.2 then gaunt a.1 a.2 c.1 c.2 k * gaunt d.1 d.2 b.1 b.2 k else 0) = if (d.2 ≤ 2 * d.1 ∧ c.2 ≤ 2 * c.1 ∧ b.2 ≤ 2 * b.1 ∧ a.2 ≤ 2 * a.1) ∧ d.1 + c.1 + b.2 + a.2 = b.1 + a.1 + d.2 + c.2 then gaunt d.1 d.2 b.1 b.2 k * gaunt a.1 a.2 c.1 c.2 k else 0
  exact if_congr (by omega) (mul_comm _ _) rfl

/-- Pairs of a function and its image under the lowering operator. -/
def Lowers : Submodule ℂ ((Sp → ℂ) × (Sp → ℂ)) where
  carrier := {p | ∃ g, Grad p.1 g ∧ ∀ n, p.2 n =
    dot ![0, 0, 1] (cv n) * dot ![1, -Complex.I, 0] (g n) - dot ![1, -Complex.I, 0] (cv n) * dot ![0, 0, 1] (g n)}
  zero_mem' := ⟨_, Grad.const 0, by simp⟩
  add_mem' := fun ⟨g, G, e⟩ ⟨g', G', e'⟩ => ⟨_, G.add G', fun n => by simp [e, e']; /-> ⊢ dot ![0, 0, 1] (cv n) * dot ![1, -Complex.I, 0] (g n) - dot ![1, -Complex.I, 0] (cv n) * dot ![0, 0, 1] (g n) + (dot ![0, 0, 1] (cv n) * dot ![1, -Complex.I, 0] (g' n) - dot ![1, -Complex.I, 0] (cv n) * dot ![0, 0, 1] (g' n)) = dot ![0, 0, 1] (cv n) * (dot ![1, -Complex.I, 0] (g n) + dot ![1, -Complex.I, 0] (g' n)) - dot ![1, -Complex.I, 0] (cv n) * (dot ![0, 0, 1] (g n) + dot ![0, 0, 1] (g' n)) -/ ring⟩
  smul_mem' := fun x p ⟨g, G, e⟩ => ⟨_, G.smul x, fun n => by simp [e]; /-> ⊢ x * (dot ![0, 0, 1] (cv n) * dot ![1, -Complex.I, 0] (g n) - dot ![1, -Complex.I, 0] (cv n) * dot ![0, 0, 1] (g n)) = dot ![0, 0, 1] (cv n) * (x * dot ![1, -Complex.I, 0] (g n)) - dot ![1, -Complex.I, 0] (cv n) * (x * dot ![0, 0, 1] (g n)) -/ ring⟩

lemma lowers_mul {f f' g g'} : (f, f') ∈ Lowers → (g, g') ∈ Lowers → ((fun n => f n * g n), fun n => f' n * g n + f n * g' n) ∈ Lowers
  | ⟨_, G, e⟩, ⟨_, G', e'⟩ => ⟨_, G.mul G', fun n => by dsimp only at *; simp [e, e']; /-> G : Grad f w✝¹;  e : ∀ (n : ↑Sp), f' n = …;  G' : Grad g w✝;  e' : ∀ (n : ↑Sp), g' n = …  ⊢ (long) -/ ring⟩

lemma lowers_cont {f f'} : (f, f') ∈ Lowers → Continuous f ∧ Continuous f'
  | ⟨_, G, e⟩ => ⟨G.1, by have := G.2; rw [show f' = _ from funext e]; /-> this : Continuous w✝  ⊢ Continuous fun x => dot ![0, 0, 1] (cv x) * dot ![1, -Complex.I, 0] (w✝ x) - dot ![1, -Complex.I, 0] (cv x) * dot ![0, 0, 1] (w✝ x) -/ fun_prop⟩

lemma lowers_parts {f f' g g'} (a : (f, f') ∈ Lowers) (b : (g, g') ∈ Lowers) : ∫ n, f' n * g n ∂σ = -∫ n, f n * g' n ∂σ := by
  have ⟨_, _⟩ := lowers_cont a; have ⟨_, _⟩ := lowers_cont b
  --> left✝¹ : Continuous f;  right✝¹ : Continuous f';  left✝ : Continuous g;  right✝ : Continuous g'
  obtain ⟨_, G, e⟩ := lowers_mul a b
  --> w✝ : ↑Sp → C3;  G : Grad (fun n => f n * g n, fun n => f' n * g n + f n * g' n).1 w✝
  --> e : ∀ (n : ↑Sp), (fun n => f n * g n, fun n => f' n * g n + f n * g' n).2 n = dot ![0, 0, 1] (cv n) * dot ![1, -Complex.I, 0] (w✝ n) - dot ![1, -Complex.I, 0] (cv n) * dot ![0, 0, 1] (w✝ n)
  have := G.turn _ _ _ e
  --> this : ∫ (n : ↑Sp), (fun n => f n * g n, fun n => f' n * g n + f n * g' n).2 n ∂σ = 0
  ilin at this; /-> this : ∫ (x : ↑Sp), f' x * g x ∂σ + ∫ (x : ↑Sp), f x * g' x ∂σ = 0 -/ linear_combination this

lemma sig_step {l j} (h : j < 2 * l) : jl l j * sig l j = (j + 1) * sig l (j + 1) := by
  refine (sq_eq_sq₀ (mul_nonneg (Real.sqrt_nonneg _) (Real.sqrt_nonneg _)) (mul_nonneg (by positivity) (Real.sqrt_nonneg _))).1 ?_
  --> ⊢ (√↑((j + 1) * (2 * l - j)) * √(4 ^ l * fac l ^ 2 / fac (2 * l + 1) * ↑((2 * l).choose j))) ^ 2 = ((↑j + 1) * √(4 ^ l * fac l ^ 2 / fac (2 * l + 1) * ↑((2 * l).choose (j + 1)))) ^ 2
  show (jl l j * sig l j) ^ 2 = ((j + 1) * sig l (j + 1)) ^ 2
  have := congrArg (Nat.cast (R := ℝ)) (Nat.choose_succ_right_eq (2 * l) j)
  --> this : ↑((2 * l).choose (j + 1) * (j + 1)) = ↑((2 * l).choose j * (2 * l - j))
  push_cast [Nat.cast_sub h.le] at this
  --> this : ↑((2 * l).choose (j + 1)) * (↑j + 1) = ↑((2 * l).choose j) * (2 * ↑l - ↑j)
  simp only [mul_pow, sig_sq, jl_sq h.le]
  --> ⊢ (↑j + 1) * (2 * ↑l - ↑j) * (4 ^ l * ↑l.factorial ^ 2 / ↑(2 * l + 1).factorial * ↑((2 * l).choose j)) = (↑j + 1) ^ 2 * (4 ^ l * ↑l.factorial ^ 2 / ↑(2 * l + 1).factorial * ↑((2 * l).choose (j + 1)))
  linear_combination -(j + 1) * (4 ^ l * l.factorial ^ 2 / (2 * l + 1).factorial : ℝ) * this

lemma Y_lowers (l j) : (Y l j, fun n => jl l j * Y l (j + 1) n) ∈ Lowers := by
  have := coef_mem Lowers (2 * l) (fun j => (yy l j, (j + 1 : ℂ) • yy l (j + 1)))
    (fun j h => by simp [yy_zero h, yy_zero (Nat.lt_succ_of_lt h)]) (fun t => ?_) j
  --> this : (yy l j, (↑j + 1) • yy l (j + 1)) ∈ Lowers
  · convert Lowers.smul_mem (sig l j : ℂ)⁻¹ this using 1
    --> ⊢ (Y l j, fun n => ↑(jl l j) * Y l (j + 1) n) = (↑(sig l j))⁻¹ • (yy l j, (↑j + 1) • yy l (j + 1))
    refine Prod.ext rfl (funext fun n => ?_)
    --> n : ↑Sp
    --> ⊢ (Y l j, fun n => ↑(jl l j) * Y l (j + 1) n).2 n = ((↑(sig l j))⁻¹ • (yy l j, (↑j + 1) • yy l (j + 1))).2 n
    by_cases h : j < 2 * l
    --> h : j < 2 * l
    · have e := congrArg Complex.ofReal (sig_step h)
      --> e : ↑(jl l j * sig l j) = ↑((↑j + 1) * sig l (j + 1))
      have := Complex.ofReal_ne_zero.2 (sig_pos h.le).ne'
      --> this : ↑(sig l j) ≠ 0
      have : (sig l (j + 1) : ℂ) ≠ 0 := Complex.ofReal_ne_zero.2 (sig_pos h).ne'
      simp [Y] at e ⊢; field_simp; /-> e : ↑(jl l j) * ↑(sig l j) = (↑j + 1) * ↑(sig l (j + 1))  ⊢ ↑(jl l j) * yy l (j + 1) n * ↑(sig l j) = ↑(sig l (j + 1)) * yy l (j + 1) n * (↑j + 1) -/ linear_combination yy l (j + 1) n * e
    --> h : ¬j < 2 * l
    · simp [Y, yy_zero (by omega : 2 * l < j + 1)]
  --> t : ℂ  ⊢ ∑ j ∈ range (2 * l + 1), t ^ j • (yy l j, (↑j + 1) • yy l (j + 1)) ∈ Lowers
  refine ⟨fun n => (l * dot (null t) (cv n) ^ (l - 1)) • null t, ?_, fun n => ?_⟩
  --> ⊢ Grad (∑ j ∈ range (2 * l + 1), …).1 fun n => (↑l * dot (null t) (cv n) ^ (l - 1)) • null t
  · convert (Grad.lin (null t)).pow l using 1; ext n; /-> n : ↑Sp  ⊢ (∑ j ∈ range (2 * l + 1), t ^ j • (yy l j, (↑j + 1) • yy l (j + 1))).1 n = dot (null t) (cv n) ^ l -/ simp [yy_sum, Prod.fst_sum]
  --> n : ↑Sp
  --> ⊢ (∑ j ∈ range (2 * l + 1), …).2 n = dot ![0, 0, 1] (cv n) * dot ![1, -Complex.I, 0] ((fun n => (↑l * dot (null t) (cv n) ^ (l - 1)) • null t) n) - dot ![1, -Complex.I, 0] (cv n) * dot ![0, 0, 1] ((fun n => (↑l * dot (null t) (cv n) ^ (l - 1)) • null t) n)
  have d1 : HasDerivAt (fun t => dot (null t) (cv n)) (2 * ch n - 2 * t * cw n) t := by
    have : (fun t => dot (null t) (cv n)) = fun t => cu n + t * (2 * ch n) - t ^ 2 * cw n := by ext; simp [dot, null, cu, ch, cw]; /-> ⊢ (1 - x✝ ^ 2) * cv n 0 + Complex.I * (1 + x✝ ^ 2) * cv n 1 + 2 * x✝ * cv n 2 = cv n 0 + Complex.I * cv n 1 + x✝ * (2 * cv n 2) - x✝ ^ 2 * (cv n 0 - Complex.I * cv n 1) -/ ring
    rw [this]; /-> ⊢ HasDerivAt (fun t => cu n + t * (2 * ch n) - t ^ 2 * cw n) (2 * ch n - 2 * t * cw n) t -/ exact ((((hasDerivAt_id' t).mul_const _).const_add _).sub ((hasDerivAt_pow 2 t).mul_const _)).congr_deriv (by simp)
  have d2 := HasDerivAt.fun_sum (u := range (2 * l + 1)) fun j _ => (hasDerivAt_pow j t).mul_const (yy l j n)
  --> d2 : HasDerivAt (fun y => ∑ i ∈ range (2 * l + 1), y ^ i * yy l i n) (∑ i ∈ range (2 * l + 1), ↑i * t ^ (i - 1) * yy l i n) t
  simp only [← yy_sum] at d2
  --> d2 : HasDerivAt (fun y => dot (null y) (cv n) ^ l) (∑ i ∈ range (2 * l + 1), ↑i * t ^ (i - 1) * yy l i n) t
  refine Eq.trans ?_ ((d2.unique (d1.fun_pow l)).trans ?_)
  --> ⊢ … = ∑ i ∈ range (2 * l + 1), ↑i * t ^ (i - 1) * yy l i n
  · rw [Prod.snd_sum, Finset.sum_apply, sum_range_succ, sum_range_succ']
    --> ⊢ ∑ x ∈ range (2 * l), (t ^ x • (yy l x, (↑x + 1) • yy l (x + 1))).2 n + (t ^ (2 * l) • (yy l (2 * l), (↑(2 * l) + 1) • yy l (2 * l + 1))).2 n = ∑ k ∈ range (2 * l), ↑(k + 1) * t ^ (k + 1 - 1) * yy l (k + 1) n + ↑0 * t ^ (0 - 1) * yy l 0 n
    simp [yy_zero (Nat.lt_succ_self (2 * l))]; under j _; /-> x✝ : j ∈ range (2 * l)  ⊢ t ^ j * ((↑j + 1) * yy l (j + 1) n) = (↑j + 1) * t ^ j * yy l (j + 1) n -/ ring
  --> ⊢ ↑l * dot (null t) (cv n) ^ (l - 1) * (2 * ch n - 2 * t * cw n) = …
  · simp only [dot_smul]; generalize dot (null t) (cv n) = w
    --> w : ℂ
    --> ⊢ ↑l * w ^ (l - 1) * (2 * ch n - 2 * t * cw n) = dot ![0, 0, 1] (cv n) * (↑l * w ^ (l - 1) * dot ![1, -Complex.I, 0] (null t)) - dot ![1, -Complex.I, 0] (cv n) * (↑l * w ^ (l - 1) * dot ![0, 0, 1] (null t))
    simp [dot, null, ch, cw]; /-> ⊢ ↑l * w ^ (l - 1) * (2 * cv n 2 - 2 * t * (cv n 0 - Complex.I * cv n 1)) = cv n 2 * (↑l * w ^ (l - 1) * (1 - t ^ 2 + -(Complex.I * (Complex.I * (1 + t ^ 2))))) - (cv n 0 + -(Complex.I * cv n 1)) * (↑l * w ^ (l - 1) * (2 * t)) -/ linear_combination l * w ^ (l - 1) * cv n 2 * (1 + t ^ 2) * Complex.I_sq

lemma Y_lowers' (l j) : ((fun n => conj (Y l j n)), fun n => -jm l j * conj (Y l (j - 1) n)) ∈ Lowers := by
  by_cases h : j ≤ 2 * l
  swap
  --> h : ¬j ≤ 2 * l
  · convert Lowers.zero_mem using 1
    --> ⊢ (fun n => (starRingEnd ℂ) (Y l j n), fun n => -↑(jm l j) * (starRingEnd ℂ) (Y l (j - 1) n)) = 0
    ext n <;> simp [Y_zero (not_le.1 h), jm, jl_zero (by omega : 2 * l ≤ j - 1)]
  --> h : j ≤ 2 * l
  convert Lowers.smul_mem ((-1) ^ (l + j)) (Y_lowers l (2 * l - j)) using 1
  --> ⊢ … = (-1) ^ (l + j) • (Y l (2 * l - j), fun n => ↑(jl l (2 * l - j)) * Y l (2 * l - j + 1) n)
  ext n
  --> n : ↑Sp  ⊢ ….1 n = ((-1) ^ (l + j) • …).1 n
  · simp [Y_conj h]
  --> n : ↑Sp  ⊢ ….2 n = ((-1) ^ (l + j) • …).2 n
  obtain _ | j := j
  --> h : 0 ≤ 2 * l
  --> ⊢ (fun n => (starRingEnd ℂ) (Y l 0 n), fun n => -↑(jm l 0) * (starRingEnd ℂ) (Y l (0 - 1) n)).2 n = ((-1) ^ (l + 0) • (Y l (2 * l - 0), fun n => ↑(jl l (2 * l - 0)) * Y l (2 * l - 0 + 1) n)).2 n
  · simp [jl_zero]
  --> h : j + 1 ≤ 2 * l
  --> ⊢ (fun n => (starRingEnd ℂ) (Y l (j + 1) n), fun n => -↑(jm l (j + 1)) * (starRingEnd ℂ) (Y l (j + 1 - 1) n)).2 n = ((-1) ^ (l + (j + 1)) • (Y l (2 * l - (j + 1)), fun n => ↑(jl l (2 * l - (j + 1))) * Y l (2 * l - (j + 1) + 1) n)).2 n
  have : jl l (2 * l - (j + 1)) = jl l j := by unfold jl; rw [mul_comm]; /-> ⊢ √↑((2 * l - (2 * l - (j + 1))) * (2 * l - (j + 1) + 1)) = √↑((j + 1) * (2 * l - j)) -/ congr 3 <;> omega
  simp [Y_conj (by omega : j ≤ 2 * l), this, show 2 * l - (j + 1) + 1 = 2 * l - j by omega]; /-> ⊢ -(↑(jl l j) * ((-1) ^ (l + j) * Y l (2 * l - j) n)) = (-1) ^ (l + (j + 1)) * (↑(jl l j) * Y l (2 * l - j) n) -/ ring

lemma BB_lowers (k) {f f' g g'} (a : (f, f') ∈ Lowers) (b : (g, g') ∈ Lowers) : BB k f' g + BB k f g' = 0 := by
  simp only [BB, lowers_parts a (Y_lowers _ _), lowers_parts b (Y_lowers' _ _), mul_left_comm (f _), mul_left_comm (g _), integral_const_mul]
  --> ⊢ ∑ x ∈ range (2 * k + 1), -(↑(jl k x) * ∫ (a : ↑Sp), f a * Y k (x + 1) a ∂σ) * ∫ (n : ↑Sp), g n * (starRingEnd ℂ) (Y k x n) ∂σ + ∑ x ∈ range (2 * k + 1), (∫ (n : ↑Sp), f n * Y k x n ∂σ) * -(-↑(jm k x) * ∫ (a : ↑Sp), g a * (starRingEnd ℂ) (Y k (x - 1) a) ∂σ) = 0
  rw [sum_range_succ, sum_range_succ']
  --> ⊢ ∑ x ∈ range (2 * k), … + -(↑(jl k (2 * k)) * ∫ (a : ↑Sp), f a * Y k (2 * k + 1) a ∂σ) * ∫ (n : ↑Sp), g n * (starRingEnd ℂ) (Y k (2 * k) n) ∂σ + (∑ k_1 ∈ range (2 * k), (∫ (n : ↑Sp), f n * Y k (k_1 + 1) n ∂σ) * -(-↑(jm k (k_1 + 1)) * ∫ (a : ↑Sp), g a * (starRingEnd ℂ) (Y k (k_1 + 1 - 1) a) ∂σ) + (∫ (n : ↑Sp), f n * Y k 0 n ∂σ) * -(-↑(jm k 0) * ∫ (a : ↑Sp), g a * (starRingEnd ℂ) (Y k (0 - 1) a) ∂σ)) = 0
  simp only [jl_zero le_rfl, jm_zero, jm_succ, Complex.ofReal_zero, zero_mul, neg_zero, mul_zero, add_zero, Nat.add_sub_cancel, ← sum_add_distrib]
  --> ⊢ ∑ x ∈ range (2 * k), (… + (∫ (n : ↑Sp), f n * Y k (x + 1) n ∂σ) * -(-↑(jl k x) * ∫ (a : ↑Sp), g a * (starRingEnd ℂ) (Y k x a) ∂σ)) = 0
  exact sum_eq_zero fun q _ => by ring

lemma Gam_comm (k) (a b c d : ℕ × ℕ) : jm a.1 a.2 * Gam k (a.1, a.2 - 1) b c d + jm b.1 b.2 * Gam k a (b.1, b.2 - 1) c d =
    jl c.1 c.2 * Gam k a b (c.1, c.2 + 1) d + jl d.1 d.2 * Gam k a b c (d.1, d.2 + 1) := by
  have L (a c : ℕ × ℕ) : (YY a c, fun n => jl c.1 c.2 * YY a (c.1, c.2 + 1) n - jm a.1 a.2 * YY (a.1, a.2 - 1) c n) ∈ Lowers := by
    convert lowers_mul (Y_lowers' a.1 a.2) (Y_lowers c.1 c.2) using 1
    --> ⊢ … = (fun n => (starRingEnd ℂ) (Y a.1 a.2 n) * Y c.1 c.2 n, fun n => -↑(jm a.1 a.2) * (starRingEnd ℂ) (Y a.1 (a.2 - 1) n) * Y c.1 c.2 n + (starRingEnd ℂ) (Y a.1 a.2 n) * (↑(jl c.1 c.2) * Y c.1 (c.2 + 1) n))
    exact Prod.ext rfl (funext fun n => by simp only [YY]; /-> n : ↑Sp  ⊢ ↑(jl c.1 c.2) * ((starRingEnd ℂ) (Y a.1 a.2 n) * Y c.1 (c.2 + 1) n) - ↑(jm a.1 a.2) * ((starRingEnd ℂ) (Y a.1 (a.2 - 1) n) * Y c.1 c.2 n) = … -/ ring)
  have lin (x y : ℂ) (a b c d h) : BB k (fun n => x * YY a b n - y * YY c d n) h = x * BB k (YY a b) h - y * BB k (YY c d) h := by
    simp only [BB, sub_mul, mul_assoc]; ilin
    --> ⊢ ∑ x_1 ∈ range (2 * k + 1), (x * ∫ (a_1 : ↑Sp), YY a b a_1 * Y k x_1 a_1 ∂σ - y * ∫ (a : ↑Sp), YY c d a * Y k x_1 a ∂σ) * ∫ (n : ↑Sp), h n * (starRingEnd ℂ) (Y k x_1 n) ∂σ = x * ∑ q ∈ range (2 * k + 1), (∫ (n : ↑Sp), YY a b n * Y k q n ∂σ) * ∫ (n : ↑Sp), h n * (starRingEnd ℂ) (Y k q n) ∂σ - y * ∑ q ∈ range (2 * k + 1), (∫ (n : ↑Sp), YY c d n * Y k q n ∂σ) * ∫ (n : ↑Sp), h n * (starRingEnd ℂ) (Y k q n) ∂σ
    simp only [sub_mul, mul_assoc, sum_sub_distrib, mul_sum]
  have := BB_lowers k (L a c) (L b d)
  --> this : (BB k (fun n => ↑(jl c.1 c.2) * YY a (c.1, c.2 + 1) n - ↑(jm a.1 a.2) * YY (a.1, a.2 - 1) c n) (YY b d) + BB k (YY a c) fun n => ↑(jl d.1 d.2) * YY b (d.1, d.2 + 1) n - ↑(jm b.1 b.2) * YY (b.1, b.2 - 1) d n) = 0
  rw [BB_symm k (YY a c), lin, lin, BB_symm k _ (YY a c), BB_symm k _ (YY a c)] at this
  --> this : ↑(jl c.1 c.2) * BB k (YY a (c.1, c.2 + 1)) (YY b d) - ↑(jm a.1 a.2) * BB k (YY (a.1, a.2 - 1) c) (YY b d) + (↑(jl d.1 d.2) * BB k (YY a c) (YY b (d.1, d.2 + 1)) - ↑(jm b.1 b.2) * BB k (YY a c) (YY (b.1, b.2 - 1) d)) = 0
  simp only [BB_gam] at this
  --> this : ↑(jl c.1 c.2) * ↑(Gam k a b (c.1, c.2 + 1) d) - ↑(jm a.1 a.2) * ↑(Gam k (a.1, a.2 - 1) b c d) + (↑(jl d.1 d.2) * ↑(Gam k a b c (d.1, d.2 + 1)) - ↑(jm b.1 b.2) * ↑(Gam k a (b.1, b.2 - 1) c d)) = 0
  apply Complex.ofReal_injective; push_cast; /-> ⊢ ↑(jm a.1 a.2) * ↑(Gam k (a.1, a.2 - 1) b c d) + ↑(jm b.1 b.2) * ↑(Gam k a (b.1, b.2 - 1) c d) = ↑(jl c.1 c.2) * ↑(Gam k a b (c.1, c.2 + 1) d) + ↑(jl d.1 d.2) * ↑(Gam k a b c (d.1, d.2 + 1)) -/ linear_combination -this

/-! ## The two-electron matrices -/

def ov (y : ℕ) (a : Orb) (p : ℕ) : ℝ := orb (zz y) a.1.1 p a.2

def GG (y : ℕ) (a b c d : Orb) : ℝ := ∑ k ∈ range (2 * Lm), ∑ p ∈ range (ng (zz y)), ∑ q ∈ range (ng (zz y)),
  ker y p q k * (ov y a p * ov y b q * (ov y c p * ov y d q * Gam k a.1 b.1 c.1 d.1))

lemma ker_symm (y p q k) : ker y p q k = ker y q p k := by simp only [ker, add_comm, mul_comm]

lemma GG_symm (y a b c d) : GG y a b c d = GG y c d a b := by
  under k _; under p _; under q _; rw [Gam_symm]; /-> k : ℕ;  x✝² : k ∈ range (2 * Lm);  p : ℕ;  x✝¹ : p ∈ range (ng (zz y));  q : ℕ;  x✝ : q ∈ range (ng (zz y))  ⊢ ker y p q k * (ov y a p * ov y b q * (ov y c p * ov y d q * Gam k c.1 d.1 a.1 b.1)) = ker y p q k * (ov y c p * ov y d q * (ov y a p * ov y b q * Gam k c.1 d.1 a.1 b.1)) -/ ring

lemma GG_swap (y a b c d) : GG y a b c d = GG y b a d c := by
  under k _; rw [sum_comm]; under p _; under q _; rw [Gam_swap, ker_symm]; /-> k : ℕ;  x✝² : k ∈ range (2 * Lm);  p : ℕ;  x✝¹ : p ∈ range (ng (zz y));  q : ℕ;  x✝ : q ∈ range (ng (zz y))  ⊢ ker y p q k * (ov y a q * ov y b p * (ov y c q * ov y d p * Gam k b.1 a.1 d.1 c.1)) = ker y p q k * (ov y b p * ov y a q * (ov y d p * ov y c q * Gam k b.1 a.1 d.1 c.1)) -/ ring

lemma GG_comm (y a b c d) : lower (GG y a b) c d = raise (GG y · · c d) a b := by
  simp only [lower, raise, GG, mul_sum, ← sum_add_distrib]; under k _; under p _; under q _
  --> k : ℕ;  x✝² : k ∈ range (2 * Lm);  p : ℕ;  x✝¹ : p ∈ range (ng (zz y));  q : ℕ
  --> x✝ : q ∈ range (ng (zz y))  ⊢ (long)
  have := Gam_comm k c.1 d.1 a.1 b.1
  --> this : jm c.1.1 c.1.2 * Gam k (c.1.1, c.1.2 - 1) d.1 a.1 b.1 + jm d.1.1 d.1.2 * Gam k c.1 (d.1.1, d.1.2 - 1) a.1 b.1 = jl a.1.1 a.1.2 * Gam k c.1 d.1 (a.1.1, a.1.2 + 1) b.1 + jl b.1.1 b.1.2 * Gam k c.1 d.1 a.1 (b.1.1, b.1.2 + 1)
  --> ⊢ (long)
  rw [Gam_symm k _ _ a.1, Gam_symm k _ _ a.1, Gam_symm k c.1, Gam_symm k c.1] at this
  --> this : jm c.1.1 c.1.2 * Gam k a.1 b.1 (c.1.1, c.1.2 - 1) d.1 + jm d.1.1 d.1.2 * Gam k a.1 b.1 c.1 (d.1.1, d.1.2 - 1) = jl a.1.1 a.1.2 * Gam k (a.1.1, a.1.2 + 1) b.1 c.1 d.1 + jl b.1.1 b.1.2 * Gam k a.1 (b.1.1, b.1.2 + 1) c.1 d.1
  --> ⊢ (long)
  simp only [jp, jq, prev, next, ov]
  linear_combination ker y p q k * orb (zz y) a.1.1 p a.2 * orb (zz y) b.1.1 q b.2 * orb (zz y) c.1.1 p c.2 * orb (zz y) d.1.1 q d.2 * this

lemma GG_ne {y a b c d} (h : GG y a b c d ≠ 0) : mz a + mz b = mz c + mz d ∧ (a.1.1 + b.1.1) % 2 = (c.1.1 + d.1.1) % 2 := by
  obtain ⟨k, g⟩ : ∃ k, Gam k a.1 b.1 c.1 d.1 ≠ 0 := by contrapose! h; /-> h : ∀ (k : ℕ), Gam k a.1 b.1 c.1 d.1 = 0  ⊢ GG y a b c d = 0 -/ simp [GG, h]
  have := Gam_ne g
  --> this : a.1.1 + b.1.1 + c.1.2 + d.1.2 = c.1.1 + d.1.1 + a.1.2 + b.1.2 ∧ (a.1.1 + c.1.1 + k) % 2 = 0 ∧ (b.1.1 + d.1.1 + k) % 2 = 0 ∧ k ≤ a.1.1 + c.1.1 ∧ a.1.1 ≤ c.1.1 + k ∧ c.1.1 ≤ a.1.1 + k
  simp only [mz]; /-> ⊢ ↑a.1.1 - ↑a.1.2 + (↑b.1.1 - ↑b.1.2) = ↑c.1.1 - ↑c.1.2 + (↑d.1.1 - ↑d.1.2) ∧ … -/ omega

end

section
open Finset

/-! ## What the function `group` computes -/

def GF (y : ℕ) (f g : V2) : ℝ := ip2 (zz y) f (app (zz y) (GG y) g)

/-- The direct integral less the exchange integral. -/
def Gh (y : ℕ) : V2 →ₗ[ℝ] V2 →ₗ[ℝ] ℝ := LinearMap.mk₂ ℝ (fun f g => GF y f g - GF y f fun a b => g b a)
  (fun f g h => by simp only [GF, ip2, Pi.add_apply, add_mul, sum_add_distrib]; ring)
  (fun x f g => by simp only [GF, ip2, Pi.smul_apply, smul_eq_mul, mul_assoc, ← mul_sum, mul_sub])
  (fun f g h => by simp only [GF, app, ip2, Pi.add_apply, mul_add, sum_add_distrib]; ring)
  (fun x f g => by simp only [GF, app, ip2, Pi.smul_apply, smul_eq_mul, mul_left_comm _ x, ← mul_sum, mul_sub])

lemma Gh_def (y f g) : Gh y f g = GF y f g - GF y f fun a b => g b a := rfl

lemma GF_symm (y f g) : GF y f g = GF y g f := app_symm _ (GG_symm y) f g

lemma GF_swap (y) (f g : V2) : GF y (fun a b => f b a) g = GF y f fun a b => g b a := by
  rw [GF, ip2, sum_comm]; under a _; under b _; congr 1
  --> a : Orb;  x✝¹ : a ∈ OS (nr (zz y));  b : Orb;  x✝ : b ∈ OS (nr (zz y))
  --> ⊢ app (zz y) (GG y) g b a = app (zz y) (GG y) (fun a b => g b a) a b
  rw [app, ip2, sum_comm]; under c _; under d _; /-> c : Orb;  x✝¹ : c ∈ OS (nr (zz y));  d : Orb;  x✝ : d ∈ OS (nr (zz y))  ⊢ GG y b a d c * g d c = GG y a b c d * (fun a b => g b a) c d -/ rw [GG_swap]

lemma Gh_symm (y f g) : Gh y f g = Gh y g f := by rw [Gh_def, Gh_def, GF_symm y f g, ← GF_swap y f g, GF_symm y _ g]

lemma GF_anti (y) (f h : V2) : GF y (fun a b => f a b - f b a) (fun a b => h a b - h b a) = 2 * Gh y f h := by
  have this (g k : V2) : GF y (fun a b => f a b - g a b) (fun a b => h a b - k a b) = GF y f h - GF y f k - GF y g h + GF y g k := by
    simp only [GF, app, ip2, mul_sub, sub_mul, sum_sub_distrib]; ring
  rw [this (fun a b => f b a) fun a b => h b a, Gh_def, GF_swap y f, GF_swap y f]; /-> ⊢ (((GF y f h - GF y f fun a b => h b a) - GF y f fun a b => h b a) + GF y f fun a b => h a b) = 2 * (GF y f h - GF y f fun a b => h b a) -/ ring

def E2 (l k : ℕ) (A F : ℕ → ℕ → ℝ) : V2 := fun a b => if a.1.1 = l ∧ b.1.1 = k then A a.1.2 b.1.2 * F a.2 b.2 else 0

lemma sum_wave {l} (h : l < Lm) (N) {f : Orb → ℝ} (z : ∀ a, a.1.1 ≠ l → f a = 0) :
    ∑ a ∈ OS N, f a = ∑ j ∈ range (2 * l + 1), ∑ n ∈ range (N l), f ((l, j), n) := by
  rw [sum_OS, sum_eq_single_of_mem l (mem_range.2 h)]
  --> ⊢ ∀ b ∈ range Lm, b ≠ l → ∑ j ∈ range (2 * b + 1), ∑ n ∈ range (N b), f ((b, j), n) = 0
  exact fun k _ ne => sum_eq_zero fun _ _ => sum_eq_zero fun _ _ => z _ ne

def hat (y l k : ℕ) (F : ℕ → ℕ → ℝ) (p q : ℕ) : ℝ :=
  ∑ m ∈ range (nr (zz y) l), ∑ n ∈ range (nr (zz y) k), F m n * (orb (zz y) l p m * orb (zz y) k q n)

lemma ip2_E2 {l k} (hl : l < Lm) (hk : k < Lm) (y A F p q) (X : ℕ × ℕ → ℕ × ℕ → ℝ) :
    ip2 (zz y) (E2 l k A F) (fun a b => ov y a p * ov y b q * X a.1 b.1) =
      hat y l k F p q * ∑ i ∈ range (2 * l + 1), ∑ j ∈ range (2 * k + 1), A i j * X (l, i) (k, j) := by
  rw [ip2, sum_wave hl _ fun a h => by simp [E2, h], mul_sum]; under i _
  --> i : ℕ;  x✝ : i ∈ range (2 * l + 1)
  --> ⊢ ∑ n ∈ range (nr (zz y) l), ∑ b ∈ OS (nr (zz y)), E2 l k A F ((l, i), n) b * (ov y ((l, i), n) p * ov y b q * X ((l, i), n).1 b.1) = hat y l k F p q * …
  rw [hat, sum_mul]; under m _
  --> m : ℕ;  x✝ : m ∈ range (nr (zz y) l)
  --> ⊢ ∑ b ∈ OS (nr (zz y)), E2 l k A F ((l, i), m) b * (ov y ((l, i), m) p * ov y b q * X ((l, i), m).1 b.1) = (∑ n ∈ range (nr (zz y) k), F m n * (orb (zz y) l p m * orb (zz y) k q n)) * …
  rw [sum_wave hk _ fun a h => by simp [E2, h], sum_comm, sum_mul_sum]; under n _; under j _
  --> n : ℕ;  x✝¹ : n ∈ range (nr (zz y) k);  j : ℕ;  x✝ : j ∈ range (2 * k + 1)
  --> ⊢ E2 l k A F ((l, i), m) ((k, j), n) * (ov y ((l, i), m) p * ov y ((k, j), n) q * X ((l, i), m).1 ((k, j), n).1) = … * (A i j * X (l, i) (k, j))
  simp [E2, ov]; /-> ⊢ A i j * F m n * (orb (zz y) l p m * orb (zz y) k q n * X (l, i) (k, j)) = … -/ ring

def AF (k l1 l2 l3 l4 : ℕ) (A B : ℕ → ℕ → ℝ) : ℝ := ∑ i ∈ range (2 * l1 + 1), ∑ j ∈ range (2 * l2 + 1), A i j *
  ∑ u ∈ range (2 * l3 + 1), ∑ v ∈ range (2 * l4 + 1), B u v * Gam k (l1, i) (l2, j) (l3, u) (l4, v)

lemma GF_E2 {l1 l2 l3 l4} (h1 : l1 < Lm) (h2 : l2 < Lm) (h3 : l3 < Lm) (h4 : l4 < Lm) (y A F B H) :
    GF y (E2 l1 l2 A F) (E2 l3 l4 B H) = ∑ p ∈ range (ng (zz y)), ∑ q ∈ range (ng (zz y)), ∑ u ∈ range (min l1 l3 + 1),
      hat y l1 l2 F p q * hat y l3 l4 H p q * ker y p q (l1 + l3 - 2 * u) * AF (l1 + l3 - 2 * u) l1 l2 l3 l4 A B := by
  have s (f) (S : Finset ℕ) (g : ℕ → V2) : ip2 (zz y) f (fun a b => ∑ k ∈ S, g k a b) = ∑ k ∈ S, ip2 (zz y) f (g k) := by
    simp only [ip2, mul_sum]; /-> ⊢ ∑ x ∈ OS (nr (zz y)), ∑ x_1 ∈ OS (nr (zz y)), ∑ i ∈ S, f x x_1 * g i x x_1 = ∑ k ∈ S, ∑ a ∈ OS (nr (zz y)), ∑ b ∈ OS (nr (zz y)), f a b * g k a b -/ rw [sum_rot]
  have m (f x) (g : V2) : ip2 (zz y) f (fun a b => x * g a b) = x * ip2 (zz y) f g := by simp only [ip2, mul_left_comm _ x, mul_sum]
  have e (g) : app (zz y) (GG y) g = fun a b => ip2 (zz y) g fun c d => GG y a b c d := by ext; /-> x✝¹ x✝ : Orb  ⊢ app (zz y) (GG y) g x✝¹ x✝ = ip2 (zz y) g fun c d => GG y x✝¹ x✝ c d -/ exact ip2_comm _ _ _
  simp only [GF, e, GG, s, m]
  --> ⊢ (∑ x ∈ range (2 * Lm), ∑ x_1 ∈ range (ng (zz y)), ∑ x_2 ∈ range (ng (zz y)), ker y x_1 x_2 x * ip2 (zz y) (E2 l1 l2 A F) fun a b => ov y a x_1 * ov y b x_2 * ip2 (zz y) (E2 l3 l4 B H) fun a_1 b_1 => ov y a_1 x_1 * ov y b_1 x_2 * Gam x a.1 b.1 a_1.1 b_1.1) = …
  rw [← sum_rot]; under p _; under q _
  --> p : ℕ;  x✝¹ : p ∈ range (ng (zz y));  q : ℕ;  x✝ : q ∈ range (ng (zz y))
  --> ⊢ (∑ c ∈ range (2 * Lm), ker y p q c * ip2 (zz y) (E2 l1 l2 A F) fun a b => ov y a p * ov y b q * ip2 (zz y) (E2 l3 l4 B H) fun a_1 b_1 => ov y a_1 p * ov y b_1 q * Gam c a.1 b.1 a_1.1 b_1.1) = …
  have this (k) : ip2 (zz y) (E2 l1 l2 A F) (fun a b => ov y a p * ov y b q * ip2 (zz y) (E2 l3 l4 B H)
      fun c d => ov y c p * ov y d q * Gam k a.1 b.1 c.1 d.1) = hat y l1 l2 F p q * hat y l3 l4 H p q * AF k l1 l2 l3 l4 A B := by
    rw [ip2_E2 h1 h2 y A F p q fun a b => ip2 (zz y) (E2 l3 l4 B H) fun c d => ov y c p * ov y d q * Gam k a b c.1 d.1]
    --> ⊢ (hat y l1 l2 F p q * ∑ i ∈ range (2 * l1 + 1), ∑ j ∈ range (2 * l2 + 1), A i j * ip2 (zz y) (E2 l3 l4 B H) fun c d => ov y c p * ov y d q * Gam k (l1, i) (l2, j) c.1 d.1) = …
    simp only [ip2_E2 h3 h4 y B H p q (Gam k _ _), mul_left_comm _ (hat y l3 l4 H p q), ← mul_sum, AF]; /-> ⊢ hat y l3 l4 H p q * (hat y l1 l2 F p q * ∑ i ∈ range (2 * l1 + 1), ∑ i_1 ∈ range (2 * l2 + 1), A i i_1 * ∑ i_2 ∈ range (2 * l3 + 1), ∑ j ∈ range (2 * l4 + 1), B i_2 j * Gam k (l1, i) (l2, i_1) (l3, i_2) (l4, j)) = … * ∑ i ∈ range (2 * l1 + 1), ∑ j ∈ range (2 * l2 + 1), A i j * ∑ u ∈ range (2 * l3 + 1), ∑ v ∈ range (2 * l4 + 1), B u v * Gam k (l1, i) (l2, j) (l3, u) (l4, v) -/ ring
  simp only [this]; symm
  --> ⊢ … = ∑ x ∈ range (2 * Lm), ker y p q x * (hat y l1 l2 F p q * hat y l3 l4 H p q * AF x l1 l2 l3 l4 A B)
  refine sum_bij_ne_zero (fun u _ _ => l1 + l3 - 2 * u) (fun u _ _ => mem_range.2 (by omega))
    (fun u a _ v b _ => by rw [mem_range] at a b; omega) (fun k _ ne => ?_) fun _ _ _ => by ring
  --> k : ℕ;  x✝ : k ∈ range (2 * Lm)
  --> ne : ker y p q k * (hat y l1 l2 F p q * hat y l3 l4 H p q * AF k l1 l2 l3 l4 A B) ≠ 0
  --> ⊢ ∃ a, ∃ (_ : a ∈ range (min l1 l3 + 1)) (_ : … * ker y p q (l1 + l3 - 2 * a) * AF (l1 + l3 - 2 * a) l1 l2 l3 l4 A B ≠ 0), l1 + l3 - 2 * a = k
  obtain ⟨i, j, u, v, g⟩ : ∃ i j u v, Gam k (l1, i) (l2, j) (l3, u) (l4, v) ≠ 0 := by contrapose! ne; /-> ne : ∀ (i j u v : ℕ), Gam k (l1, i) (l2, j) (l3, u) (l4, v) = 0  ⊢ ker y p q k * (hat y l1 l2 F p q * hat y l3 l4 H p q * AF k l1 l2 l3 l4 A B) = 0 -/ simp [AF, ne]
  have g := Gam_ne g
  --> g : (l1, i).1 + (l2, j).1 + (l3, u).2 + (l4, v).2 = (l3, u).1 + (l4, v).1 + (l1, i).2 + (l2, j).2 ∧ ((l1, i).1 + (l3, u).1 + k) % 2 = 0 ∧ ((l2, j).1 + (l4, v).1 + k) % 2 = 0 ∧ k ≤ (l1, i).1 + (l3, u).1 ∧ (l1, i).1 ≤ (l3, u).1 + k ∧ (l3, u).1 ≤ (l1, i).1 + k
  dsimp only at g
  --> g : l1 + l2 + u + v = l3 + l4 + i + j ∧ (l1 + l3 + k) % 2 = 0 ∧ (l2 + l4 + k) % 2 = 0 ∧ k ≤ l1 + l3 ∧ l1 ≤ l3 + k ∧ l3 ≤ l1 + k
  have e : l1 + l3 - 2 * ((l1 + l3 - k) / 2) = k := by omega
  exact ⟨(l1 + l3 - k) / 2, mem_range.2 (by omega), fun z => ne (by rw [e] at z; linear_combination z), e⟩

lemma sum_pick {n s d : ℕ} {f : ℕ → ℝ} (h : ∀ j, s + j ≠ d → f j = 0) :
    ∑ j ∈ range (n + 1), f j = if s ≤ d ∧ d ≤ s + n then f (d - s) else 0 := by
  split_ifs
  --> h✝ : s ≤ d ∧ d ≤ s + n  ⊢ ∑ j ∈ range (n + 1), f j = f (d - s)
  · exact sum_eq_single_of_mem _ (mem_range.2 (by omega)) fun j _ _ => h j (by omega)
  --> h✝ : ¬(s ≤ d ∧ d ≤ s + n)  ⊢ ∑ j ∈ range (n + 1), f j = 0
  · exact sum_eq_zero fun j m => h j (by rw [mem_range] at m; /-> j : ℕ;  m : j < n + 1  ⊢ s + j ≠ d -/ omega)

lemma ang_zero {x i j k} (h : i + j + k ≠ deg x) : ang x i j k = 0 := by
  unfold deg at h
  --> h : i + j + k ≠ ba (x / 3) + bd (x / 3)
  simp [ang, base, h, show i + k + j = i + j + k by omega, show k + i + j = i + j + k by omega]

lemma fulld_eq {x w} (h : la x + lb x + deg w = la w + lb w + deg x) (k) :
    fulld x w k = ∑ m ∈ range (2 * lc x + 1), AF k (la x) (lb x) (la w) (lb w) (ang x · · m) (ang w · · m) := by
  under m _; under i hi
  --> m : ℕ;  x✝ : m ∈ range (2 * lc x + 1);  i : ℕ;  hi : i ∈ range (2 * la x + 1)  ⊢ (long)
  rw [sum_pick (n := 2 * lb x) (s := i + m) (d := deg x) fun j _ => mul_eq_zero_of_left (ang_zero (by omega)) _]
  refine ite_congr rfl (fun a => congrArg _ ?_) fun _ => rfl
  --> a : i + m ≤ deg x ∧ deg x ≤ i + m + 2 * lb x
  --> ⊢ (∑ j ∈ range (2 * la w + 1), if j + m ≤ deg w ∧ deg w ≤ j + m + 2 * lb w then ang w j (deg w - (j + m)) m * ((fun i j => gaunt (la x) i (la w) j k) i j * (fun i j => gaunt (lb w) j (lb x) i k) (deg x - (i + m)) (deg w - (j + m))) else 0) = ∑ u ∈ range (2 * la w + 1), ∑ v ∈ range (2 * lb w + 1), (fun x1 x2 => ang w x1 x2 m) u v * Gam k (la x, i) (lb x, deg x - (i + m)) (la w, u) (lb w, v)
  under j hj
  --> j : ℕ;  hj : j ∈ range (2 * la w + 1)
  --> ⊢ (if … then … else 0) = ∑ v ∈ range (2 * lb w + 1), (fun x1 x2 => ang w x1 x2 m) j v * Gam k (la x, i) (lb x, deg x - (i + m)) (la w, j) (lb w, v)
  rw [sum_pick (s := j + m) (d := deg w) fun j _ => mul_eq_zero_of_left (ang_zero (by omega)) _]
  --> ⊢ … = if j + m ≤ deg w ∧ deg w ≤ j + m + 2 * lb w then ang w j (deg w - (j + m)) m * Gam k (la x, i) (lb x, deg x - (i + m)) (la w, j) (lb w, deg w - (j + m)) else 0
  refine ite_congr rfl (fun b => congrArg _ ?_) fun _ => rfl
  --> b : j + m ≤ deg w ∧ deg w ≤ j + m + 2 * lb w
  --> ⊢ (fun i j => gaunt (la x) i (la w) j k) i j * (fun i j => gaunt (lb w) j (lb x) i k) (deg x - (i + m)) (deg w - (j + m)) = Gam k (la x, i) (lb x, deg x - (i + m)) (la w, j) (lb w, deg w - (j + m))
  rw [mem_range] at hi hj
  --> hi : i < 2 * la x + 1;  hj : j < 2 * la w + 1
  rw [Gam, BB_eq, Complex.ofReal_re, if_pos (by dsimp only; /-> ⊢ (i ≤ 2 * la x ∧ deg x - (i + m) ≤ 2 * lb x ∧ j ≤ 2 * la w ∧ deg w - (j + m) ≤ 2 * lb w) ∧ la x + lb x + j + (deg w - (j + m)) = la w + lb w + i + (deg x - (i + m)) -/ omega)]

lemma fullx_eq {x w} (h : la x + lb x + deg w = la w + lb w + deg x) (k) :
    fullx x w k = ∑ m ∈ range (2 * lc x + 1), AF k (la x) (lb x) (lb w) (la w) (ang x · · m) fun i j => ang w j i m := by
  under m _; under i hi
  --> m : ℕ;  x✝ : m ∈ range (2 * lc x + 1);  i : ℕ;  hi : i ∈ range (2 * la x + 1)  ⊢ (long)
  rw [sum_pick (n := 2 * lb x) (s := i + m) (d := deg x) fun j _ => mul_eq_zero_of_left (ang_zero (by omega)) _]
  refine ite_congr rfl (fun a => congrArg _ ?_) fun _ => rfl
  --> a : i + m ≤ deg x ∧ deg x ≤ i + m + 2 * lb x
  --> ⊢ (∑ j ∈ range (2 * lb w + 1), if j + m ≤ deg w ∧ deg w ≤ j + m + 2 * la w then ang w (deg w - (j + m)) j m * ((fun i j => gaunt (la x) i (lb w) j k) i j * (fun i j => gaunt (la w) j (lb x) i k) (deg x - (i + m)) (deg w - (j + m))) else 0) = ∑ u ∈ range (2 * lb w + 1), ∑ v ∈ range (2 * la w + 1), (fun i j => ang w j i m) u v * Gam k (la x, i) (lb x, deg x - (i + m)) (lb w, u) (la w, v)
  under j hj
  --> j : ℕ;  hj : j ∈ range (2 * lb w + 1)
  --> ⊢ (if … then … else 0) = ∑ v ∈ range (2 * la w + 1), (fun i j => ang w j i m) j v * Gam k (la x, i) (lb x, deg x - (i + m)) (lb w, j) (la w, v)
  rw [sum_pick (s := j + m) (d := deg w) fun j _ => mul_eq_zero_of_left (ang_zero (by omega)) _]
  --> ⊢ … = if j + m ≤ deg w ∧ deg w ≤ j + m + 2 * la w then ang w (deg w - (j + m)) j m * Gam k (la x, i) (lb x, deg x - (i + m)) (lb w, j) (la w, deg w - (j + m)) else 0
  refine ite_congr rfl (fun b => congrArg _ ?_) fun _ => rfl
  --> b : j + m ≤ deg w ∧ deg w ≤ j + m + 2 * la w
  --> ⊢ (fun i j => gaunt (la x) i (lb w) j k) i j * (fun i j => gaunt (la w) j (lb x) i k) (deg x - (i + m)) (deg w - (j + m)) = Gam k (la x, i) (lb x, deg x - (i + m)) (lb w, j) (la w, deg w - (j + m))
  rw [mem_range] at hi hj
  --> hi : i < 2 * la x + 1;  hj : j < 2 * lb w + 1
  rw [Gam, BB_eq, Complex.ofReal_re, if_pos (by dsimp only; /-> ⊢ (i ≤ 2 * la x ∧ deg x - (i + m) ≤ 2 * lb x ∧ j ≤ 2 * lb w ∧ deg w - (j + m) ≤ 2 * la w) ∧ la x + lb x + j + (deg w - (j + m)) = lb w + la w + i + (deg x - (i + m)) -/ omega)]

lemma top_hw {l k a i j} (h : a ≤ 2 * l) (e : i + j + 1 = a) : jl l i * top l k a (i + 1) + jl k j * top l k a i = 0 := by
  have := jl_ne (by omega : i < 2 * l)
  --> this : jl l i ≠ 0
  simp only [top, raw, prod_range_succ, show a - (i + 1) = j by omega]
  --> ⊢ jl l i * ((∏ u ∈ range i, -jl k (a - (u + 1)) / jl l u) * (-jl k j / jl l i) / length l k a) + jl k j * ((∏ u ∈ range i, -jl k (a - (u + 1)) / jl l u) / length l k a) = 0
  generalize ∏ u ∈ range i, -jl k (a - (u + 1)) / jl l u = p
  --> p : ℝ  ⊢ jl l i * (p * (-jl k j / jl l i) / length l k a) + jl k j * (p / length l k a) = 0
  field_simp; /-> ⊢ p * jl k j * (-1 + 1) / length l k a = 0 -/ ring

lemma AF_top {x l m} {B : ℕ → ℕ → ℝ} (d : deg x ≤ 2 * min (la x) (lb x)) (H : ∀ u v, jl l u * B (u + 1) v + jl m v * B u (v + 1) = 0) (k) :
    AF k (la x) (lb x) l m (ang x · · 0) B =
      along x * ∑ u ∈ range (2 * l + 1), ∑ v ∈ range (2 * m + 1), B u v * Gam k (la x, 0) (lb x, deg x) (l, u) (m, v) := by
  obtain ⟨X, hX⟩ : ∃ X : ℕ → ℕ → ℝ, ∀ i j, ∑ u ∈ range (2 * l + 1), ∑ v ∈ range (2 * m + 1), B u v * Gam k (la x, i) (lb x, j) (l, u) (m, v) = X i j := ⟨_, fun _ _ => rfl⟩
  have s (l) (F : ℕ → ℕ → ℝ) : ∑ u ∈ range (2 * l + 1), jm l u * F u (u - 1) = ∑ u ∈ range (2 * l + 1), jl l u * F (u + 1) u := by
    rw [sum_range_succ', sum_range_succ]; /-> ⊢ ∑ k ∈ range (2 * l), jm l (k + 1) * F (k + 1) (k + 1 - 1) + jm l 0 * F 0 (0 - 1) = ∑ x ∈ range (2 * l), jl l x * F (x + 1) x + jl l (2 * l) * F (2 * l + 1) (2 * l) -/ simp [jl_zero]
  have hw (i j) : jl (la x) i * X (i + 1) j + jl (lb x) j * X i (j + 1) = 0 := by
    have e := congrArg₂ (· + ·) (s l fun u t => ∑ v ∈ range (2 * m + 1), B u v * Gam k (l, t) (m, v) (la x, i) (lb x, j))
      (sum_congr (rfl : range (2 * l + 1) = _) fun u _ => s m fun v t => B u v * Gam k (l, u) (m, t) (la x, i) (lb x, j))
    simp only [← hX, mul_sum, ← sum_add_distrib] at e ⊢
    --> e : ∑ x_1 ∈ range (2 * l + 1), ∑ x_2 ∈ range (2 * m + 1), (jm l x_1 * (B x_1 x_2 * Gam k (l, x_1 - 1) (m, x_2) (la x, i) (lb x, j)) + jm m x_2 * (B x_1 x_2 * Gam k (l, x_1) (m, x_2 - 1) (la x, i) (lb x, j))) = ∑ x_1 ∈ range (2 * l + 1), ∑ x_2 ∈ range (2 * m + 1), (jl l x_1 * (B (x_1 + 1) x_2 * Gam k (l, x_1) (m, x_2) (la x, i) (lb x, j)) + jl m x_2 * (B x_1 (x_2 + 1) * Gam k (l, x_1) (m, x_2) (la x, i) (lb x, j)))
    --> ⊢ ∑ x_1 ∈ range (2 * l + 1), ∑ x_2 ∈ range (2 * m + 1), (jl (la x) i * (B x_1 x_2 * Gam k (la x, i + 1) (lb x, j) (l, x_1) (m, x_2)) + jl (lb x) j * (B x_1 x_2 * Gam k (la x, i) (lb x, j + 1) (l, x_1) (m, x_2))) = 0
    refine Eq.trans ?_ (e.trans (sum_eq_zero fun u _ => sum_eq_zero fun v _ => ?_))
    --> ⊢ … = ∑ x_1 ∈ range (2 * l + 1), ∑ x_2 ∈ range (2 * m + 1), (jm l x_1 * (B x_1 x_2 * Gam k (l, x_1 - 1) (m, x_2) (la x, i) (lb x, j)) + jm m x_2 * (B x_1 x_2 * Gam k (l, x_1) (m, x_2 - 1) (la x, i) (lb x, j)))
    · under u _; under v _
      --> u : ℕ;  x✝¹ : u ∈ range (2 * l + 1);  v : ℕ;  x✝ : v ∈ range (2 * m + 1)
      --> ⊢ jl (la x) i * (B u v * Gam k (la x, i + 1) (lb x, j) (l, u) (m, v)) + jl (lb x) j * (B u v * Gam k (la x, i) (lb x, j + 1) (l, u) (m, v)) = jm l u * (B u v * Gam k (l, u - 1) (m, v) (la x, i) (lb x, j)) + jm m v * (B u v * Gam k (l, u) (m, v - 1) (la x, i) (lb x, j))
      have := Gam_comm k (l, u) (m, v) (la x, i) (lb x, j)
      --> this : jm (l, u).1 (l, u).2 * Gam k ((l, u).1, (l, u).2 - 1) (m, v) (la x, i) (lb x, j) + jm (m, v).1 (m, v).2 * Gam k (l, u) ((m, v).1, (m, v).2 - 1) (la x, i) (lb x, j) = jl (la x, i).1 (la x, i).2 * Gam k (l, u) (m, v) ((la x, i).1, (la x, i).2 + 1) (lb x, j) + jl (lb x, j).1 (lb x, j).2 * Gam k (l, u) (m, v) (la x, i) ((lb x, j).1, (lb x, j).2 + 1)
      dsimp only at this
      --> this : jm l u * Gam k (l, u - 1) (m, v) (la x, i) (lb x, j) + jm m v * Gam k (l, u) (m, v - 1) (la x, i) (lb x, j) = jl (la x) i * Gam k (l, u) (m, v) (la x, i + 1) (lb x, j) + jl (lb x) j * Gam k (l, u) (m, v) (la x, i) (lb x, j + 1)
      rw [Gam_symm k (la x, i + 1), Gam_symm k (la x, i)]; /-> ⊢ jl (la x) i * (B u v * Gam k (l, u) (m, v) (la x, i + 1) (lb x, j)) + jl (lb x) j * (B u v * Gam k (l, u) (m, v) (la x, i) (lb x, j + 1)) = … -/ linear_combination -B u v * this
    --> u : ℕ;  x✝¹ : u ∈ range (2 * l + 1);  v : ℕ;  x✝ : v ∈ range (2 * m + 1)
    --> ⊢ jl l u * (B (u + 1) v * Gam k (l, u) (m, v) (la x, i) (lb x, j)) + jl m v * (B u (v + 1) * Gam k (l, u) (m, v) (la x, i) (lb x, j)) = 0
    · linear_combination Gam k (l, u) (m, v) (la x, i) (lb x, j) * H u v
  have r (i j) (e : i + j = deg x) : X i j = raw (la x) (lb x) (deg x) i * X 0 (deg x) := by
    induction i generalizing j with
    --> e : 0 + j = deg x  ⊢ X 0 j = raw (la x) (lb x) (deg x) 0 * X 0 (deg x)
    | zero => simp [raw, ← e]
    | succ i ih =>
      --> ih : ∀ (j : ℕ), i + j = deg x → X i j = raw (la x) (lb x) (deg x) i * X 0 (deg x)
      --> e : i + 1 + j = deg x  ⊢ X (i + 1) j = raw (la x) (lb x) (deg x) (i + 1) * X 0 (deg x)
      have n := jl_ne (by omega : i < 2 * la x)
      --> n : jl (la x) i ≠ 0
      have := hw i j
      --> this : jl (la x) i * X (i + 1) j + jl (lb x) j * X i (j + 1) = 0
      rw [ih (j + 1) (by omega)] at this
      --> this : jl (la x) i * X (i + 1) j + jl (lb x) j * (raw (la x) (lb x) (deg x) i * X 0 (deg x)) = 0
      rw [raw, prod_range_succ, ← raw, show deg x - (i + 1) = j by omega]; field_simp; /-> ⊢ X (i + 1) j * jl (la x) i = -(raw (la x) (lb x) (deg x) i * jl (lb x) j * X 0 (deg x)) -/ linear_combination this
  simp only [AF, hX]
  --> ⊢ ∑ x_1 ∈ range (2 * la x + 1), ∑ x_2 ∈ range (2 * lb x + 1), ang x x_1 x_2 0 * X x_1 x_2 = along x * X 0 (deg x)
  rw [along, if_pos d, sum_mul, sum_cut (m := deg x + 1) (by omega) fun i _ _ => sum_eq_zero fun j _ => mul_eq_zero_of_left (ang_zero (by omega)) _]
  --> ⊢ ∑ i ∈ range (deg x + 1), ∑ x_1 ∈ range (2 * lb x + 1), ang x i x_1 0 * X i x_1 = ∑ i ∈ range (deg x + 1), ang x i (deg x - i) 0 * raw (la x) (lb x) (deg x) i * X 0 (deg x)
  under i h; rw [mem_range] at h
  --> i : ℕ;  h : i < deg x + 1
  --> ⊢ ∑ x_1 ∈ range (2 * lb x + 1), ang x i x_1 0 * X i x_1 = ang x i (deg x - i) 0 * raw (la x) (lb x) (deg x) i * X 0 (deg x)
  rw [sum_pick (s := i) (d := deg x) fun j _ => mul_eq_zero_of_left (ang_zero (by omega)) _, if_pos (by omega), r i _ (by omega), mul_assoc]

lemma ang_hw {w} (h : w % 3 = 0 ∧ bd (w / 3) = 0 ∧ deg w ≤ 2 * la w) (u v) : jl (la w) u * ang w (u + 1) v 0 + jl (lb w) v * ang w u (v + 1) 0 = 0 := by
  by_cases e : u + v + 1 = deg w
  swap
  --> e : ¬u + v + 1 = deg w
  · rw [ang_zero (by omega), ang_zero (by omega)]; /-> ⊢ jl (la w) u * 0 + jl (lb w) v * 0 = 0 -/ ring
  --> e : u + v + 1 = deg w
  obtain ⟨a, b, c⟩ := h
  --> a : w % 3 = 0;  b : bd (w / 3) = 0;  c : deg w ≤ 2 * la w
  have t (i j) (e : i + j = deg w) : ang w i j 0 = ctop (w / 3) 0 * top (la w) (lb w) (deg w) i := by
    rw [ang, if_pos a, base, low]; /-> ⊢ (if i + j + 0 = ba (w / 3) + bd (w / 3) then ctop (w / 3) 0 * if i + j < ba (w / 3) then 0 else if i + j = ba (w / 3) then top (bl (w / 3) 0) (bl (w / 3) 1) (ba (w / 3)) i else ((if i = 0 then 0 else jl (bl (w / 3) 0) (i - 1) * low (w / 3) (i - 1) j) + if j = 0 then 0 else jl (bl (w / 3) 1) (j - 1) * low (w / 3) i (j - 1)) / jl (lam (w / 3)) (i + j - ba (w / 3) - 1) else 0) = … -/ simp [e, deg, la, lb, a, b]
  rw [t _ _ (by omega), t _ _ (by omega)]; /-> ⊢ jl (la w) u * (ctop (w / 3) 0 * top (la w) (lb w) (deg w) (u + 1)) + jl (lb w) v * (ctop (w / 3) 0 * top (la w) (lb w) (deg w) u) = 0 -/ linear_combination ctop (w / 3) 0 * top_hw (k := lb w) c e

lemma angd_eq {x w} (h : la x + lb x + deg w = la w + lb w + deg x) (k) :
    angd x w k = ∑ m ∈ range (2 * lc x + 1), AF k (la x) (lb x) (la w) (lb w) (ang x · · m) (ang w · · m) := by
  rw [angd]; split_ifs with c
  swap
  --> c : ¬(lc x = 0 ∧ deg x ≤ 2 * min (la x) (lb x) ∧ w % 3 = 0 ∧ bd (w / 3) = 0 ∧ deg w ≤ 2 * la w)
  --> ⊢ fulld x w k = …
  · exact fulld_eq h k
  --> c : lc x = 0 ∧ deg x ≤ 2 * min (la x) (lb x) ∧ w % 3 = 0 ∧ bd (w / 3) = 0 ∧ deg w ≤ 2 * la w
  --> ⊢ (along x * ∑ j ∈ range (2 * la w + 1), if j ≤ deg w ∧ deg w ≤ j + 2 * lb w then ang w j (deg w - j) 0 * (gaunt (la x) 0 (la w) j k * gaunt (lb w) (deg w - j) (lb x) (deg x) k) else 0) = …
  rw [c.1, sum_range_one, AF_top c.2.1 (ang_hw c.2.2)]; refine congrArg _ ?_; under j hj
  --> j : ℕ;  hj : j ∈ range (2 * la w + 1)
  --> ⊢ (if j ≤ deg w ∧ deg w ≤ j + 2 * lb w then … else 0) = ∑ v ∈ range (2 * lb w + 1), ang w j v 0 * Gam k (la x, 0) (lb x, deg x) (la w, j) (lb w, v)
  rw [sum_pick (s := j) (d := deg w) fun j _ => mul_eq_zero_of_left (ang_zero (by omega)) _]
  --> ⊢ … = if j ≤ deg w ∧ deg w ≤ j + 2 * lb w then ang w j (deg w - j) 0 * Gam k (la x, 0) (lb x, deg x) (la w, j) (lb w, deg w - j) else 0
  refine ite_congr rfl (fun b => congrArg _ ?_) fun _ => rfl
  --> b : j ≤ deg w ∧ deg w ≤ j + 2 * lb w  ⊢ gaunt (la x) 0 (la w) j k * … = …
  rw [mem_range] at hj
  --> hj : j < 2 * la w + 1
  rw [Gam, BB_eq, Complex.ofReal_re, if_pos (by dsimp only; /-> ⊢ (0 ≤ 2 * la x ∧ deg x ≤ 2 * lb x ∧ j ≤ 2 * la w ∧ deg w - j ≤ 2 * lb w) ∧ la x + lb x + j + (deg w - j) = la w + lb w + 0 + deg x -/ omega)]

lemma angx_eq {x w} (h : la x + lb x + deg w = la w + lb w + deg x) (k) :
    angx x w k = ∑ m ∈ range (2 * lc x + 1), AF k (la x) (lb x) (lb w) (la w) (ang x · · m) fun i j => ang w j i m := by
  rw [angx]; split_ifs with c
  swap
  --> c : ¬(lc x = 0 ∧ deg x ≤ 2 * min (la x) (lb x) ∧ w % 3 = 0 ∧ bd (w / 3) = 0 ∧ deg w ≤ 2 * la w)
  --> ⊢ fullx x w k = …
  · exact fullx_eq h k
  --> c : lc x = 0 ∧ deg x ≤ 2 * min (la x) (lb x) ∧ w % 3 = 0 ∧ bd (w / 3) = 0 ∧ deg w ≤ 2 * la w
  --> ⊢ (along x * ∑ j ∈ range (2 * lb w + 1), if j ≤ deg w ∧ deg w ≤ j + 2 * la w then ang w (deg w - j) j 0 * (gaunt (la x) 0 (lb w) j k * gaunt (la w) (deg w - j) (lb x) (deg x) k) else 0) = …
  rw [c.1, sum_range_one, AF_top c.2.1 fun u v => (add_comm _ _).trans (ang_hw c.2.2 v u)]; refine congrArg _ ?_; under j hj
  --> j : ℕ;  hj : j ∈ range (2 * lb w + 1)
  --> ⊢ (if j ≤ deg w ∧ deg w ≤ j + 2 * la w then … else 0) = ∑ v ∈ range (2 * la w + 1), ang w v j 0 * Gam k (la x, 0) (lb x, deg x) (lb w, j) (la w, v)
  rw [sum_pick (s := j) (d := deg w) fun j _ => mul_eq_zero_of_left (ang_zero (by omega)) _]
  --> ⊢ … = if j ≤ deg w ∧ deg w ≤ j + 2 * la w then ang w (deg w - j) j 0 * Gam k (la x, 0) (lb x, deg x) (lb w, j) (la w, deg w - j) else 0
  refine ite_congr rfl (fun b => congrArg _ ?_) fun _ => rfl
  --> b : j ≤ deg w ∧ deg w ≤ j + 2 * la w  ⊢ gaunt (la x) 0 (lb w) j k * … = …
  rw [mem_range] at hj
  --> hj : j < 2 * lb w + 1
  rw [Gam, BB_eq, Complex.ofReal_re, if_pos (by dsimp only; /-> ⊢ (0 ≤ 2 * la x ∧ deg x ≤ 2 * lb x ∧ j ≤ 2 * lb w ∧ deg w - j ≤ 2 * la w) ∧ la x + lb x + j + (deg w - j) = lb w + la w + 0 + deg x -/ omega)]

/-- The channel `a` of the pair function `i`, when the third electron's harmonic is `m`. -/
def FG (g i a m : ℕ) : V2 := E2 (la (chan g a)) (lb (chan g a)) (ang (chan g a) · · m) (fco (arr g i a))

def Gc (g i a j b : ℕ) : ℝ := ∑ m ∈ range (2 * gl g + 1), Gh (gy g) (FG g i a m) (FG g j b m)

def HH (g a i j : ℕ) : ℝ := ∑ b ∈ range (gna g - a), (if b = 0 then 0.5 else 1) * Gc g i a j (a + b)

lemma sum_HH (g i j) : ∑ m ∈ range (2 * gl g + 1), Gh (gy g) (∑ a ∈ range (gna g), FG g i a m) (∑ b ∈ range (gna g), FG g j b m) =
    ∑ a ∈ range (gna g), (HH g a i j + HH g a j i) := by
  have e (i j) : ∑ a ∈ range (gna g), HH g a i j = ∑ a ∈ range (gna g), ∑ b ∈ range (gna g), (if b < a then 0 else if b = a then 0.5 else 1) * Gc g i a j b := by
    under a h
    --> a : ℕ;  h : a ∈ range (gna g)
    --> ⊢ HH g a i j = ∑ b ∈ range (gna g), (if b < a then 0 else if b = a then 0.5 else 1) * Gc g i a j b
    conv_rhs => rw [← Nat.add_sub_cancel' (mem_range.1 h).le, sum_range_add, sum_eq_zero fun b k => by simp [mem_range.1 k]]
    --> ⊢ HH g a i j = 0 + ∑ x ∈ range (gna g - a), (if a + x < a then 0 else if a + x = a then 0.5 else 1) * Gc g i a j (a + x)
    simp [HH]
  rw [sum_add_distrib, e, e]
  --> ⊢ … = ∑ a ∈ range (gna g), ∑ b ∈ range (gna g), (if b < a then 0 else if b = a then 0.5 else 1) * Gc g i a j b + ∑ a ∈ range (gna g), ∑ b ∈ range (gna g), (if b < a then 0 else if b = a then 0.5 else 1) * Gc g j a i b
  simp only [map_sum, LinearMap.sum_apply]
  --> ⊢ ∑ x ∈ range (2 * gl g + 1), ∑ x_1 ∈ range (gna g), ∑ d ∈ range (gna g), ((Gh (gy g)) (FG g i d x)) (FG g j x_1 x) = …
  rw [sum_rot]; conv_rhs => arg 2; rw [sum_comm]
  --> ⊢ ∑ c ∈ range (gna g), ∑ a ∈ range (2 * gl g + 1), ∑ b ∈ range (gna g), ((Gh (gy g)) (FG g i c a)) (FG g j b a) = … + ∑ y ∈ range (gna g), ∑ x ∈ range (gna g), (if y < x then 0 else if y = x then 0.5 else 1) * Gc g j x i y
  rw [← sum_add_distrib]; under a _; rw [sum_comm, ← sum_add_distrib]; under b _
  --> a : ℕ;  x✝¹ : a ∈ range (gna g);  b : ℕ;  x✝ : b ∈ range (gna g)
  --> ⊢ ∑ x ∈ range (2 * gl g + 1), ((Gh (gy g)) (FG g i a x)) (FG g j b x) = … + (if a < b then 0 else if a = b then 0.5 else 1) * Gc g j b i a
  rw [show Gc g j b i a = Gc g i a j b from sum_congr rfl fun _ _ => Gh_symm _ _ _, ← Gc]
  --> ⊢ Gc g i a j b = … + … * Gc g i a j b
  split_ifs <;> first | omega | ring

variable [Fx]

lemma chan_lt {x} (h : x < 3 * nchan) : la x < Lm ∧ lb x < Lm ∧ lc x < Lm := by
  obtain ⟨a, b, c, -⟩ := Fx.chans (x / 3) (by omega)
  --> a : bl (x / 3) 0 < Lm;  b : bl (x / 3) 1 < Lm;  c : bl (x / 3) 2 < Lm
  have : x % 3 = 0 ∨ x % 3 = 1 ∨ x % 3 = 2 := by omega
  rcases this with e | e | e <;> simp [la, lb, lc, e, a, b, c]

lemma hat_grid {g i a} (hg : g < ngroup) (hi : i < gni g) (ha : a < gna g) {p q} (u : p < ng (zz (gy g))) (v : q < ng (zz (gy g))) :
    hat (gy g) (la (chan g a)) (lb (chan g a)) (fco (arr g i a)) p q = grid (arr g i a) p q := by
  simp only [hat, fco, grid, sum_mul]; rw [sum_rot]; under r hr
  --> r : ℕ;  hr : r ∈ range (rank (arr g i a))
  --> ⊢ ∑ a_1 ∈ range (nr (zz (gy g)) (la (chan g a))), ∑ b ∈ range (nr (zz (gy g)) (lb (chan g a))), coef (fu (arr g i a) + r) a_1 * coef (fv (arr g i a) + r) b * (orb (zz (gy g)) (la (chan g a)) p a_1 * orb (zz (gy g)) (lb (chan g a)) q b) = vec (fu (arr g i a) + r) p * vec (fv (arr g i a) + r) q
  obtain ⟨-, z1, l1, n1, z2, l2, n2⟩ := (Fx.arrays g hg i hi).2 a ha r (mem_range.1 hr)
  --> z1 : vz (fu (arr g i a) + r) = zz (gy g);  l1 : vl (fu (arr g i a) + r) = la (chan g a)
  --> n1 : vhi (fu (arr g i a) + r) ≤ nr (zz (gy g)) (la (chan g a))
  --> z2 : vz (fv (arr g i a) + r) = zz (gy g);  l2 : vl (fv (arr g i a) + r) = lb (chan g a)
  --> n2 : vhi (fv (arr g i a) + r) ≤ nr (zz (gy g)) (lb (chan g a))
  rw [vec, vec, z1, z2, l1, l2, if_pos u, if_pos v, ← sum_cut n1 fun n _ _ => by rw [coef, if_neg (by omega), zero_mul],
    ← sum_cut n2 fun n _ _ => by rw [coef, if_neg (by omega), zero_mul], sum_mul_sum]
  --> ⊢ … = ∑ i_1 ∈ range (nr (zz (gy g)) (la (chan g a))), ∑ j ∈ range (nr (zz (gy g)) (lb (chan g a))), coef (fu (arr g i a) + r) i_1 * orb (zz (gy g)) (la (chan g a)) p i_1 * (coef (fv (arr g i a) + r) j * orb (zz (gy g)) (lb (chan g a)) q j)
  under m _; under n _; /-> m : ℕ;  x✝¹ : m ∈ range (nr (zz (gy g)) (la (chan g a)));  n : ℕ;  x✝ : n ∈ range (nr (zz (gy g)) (lb (chan g a)))  ⊢ coef (fu (arr g i a) + r) m * coef (fv (arr g i a) + r) n * (orb (zz (gy g)) (la (chan g a)) p m * orb (zz (gy g)) (lb (chan g a)) q n) = coef (fu (arr g i a) + r) m * orb (zz (gy g)) (la (chan g a)) p m * (coef (fv (arr g i a) + r) n * orb (zz (gy g)) (lb (chan g a)) q n) -/ ring

lemma Gc_eq {g i a j b} (hg : g < ngroup) (hi : i < gni g) (ha : a < gna g) (hj : j < gni g) (hb : b < gna g) :
    Gc g i a j b = ∑ p ∈ range (ng (zz (gy g))), ∑ q ∈ range (ng (zz (gy g))), grid (arr g i a) p q *
      ((∑ u ∈ range (min (la (chan g a)) (la (chan g b)) + 1), angd (chan g a) (chan g b) (la (chan g a) + la (chan g b) - 2 * u) *
        ker (gy g) p q (la (chan g a) + la (chan g b) - 2 * u)) * grid (arr g j b) p q -
      (∑ u ∈ range (min (la (chan g a)) (lb (chan g b)) + 1), angx (chan g a) (chan g b) (la (chan g a) + lb (chan g b) - 2 * u) *
        ker (gy g) p q (la (chan g a) + lb (chan g b) - 2 * u)) * grid (arr g j b) q p) := by
  obtain ⟨x1, x2, x3⟩ := (Fx.groups g hg).2 a ha
  --> x1 : chan g a < 3 * nchan;  x2 : lc (chan g a) = gl g
  --> x3 : la (chan g a) + lb (chan g a) + lc (chan g a) = gL g + deg (chan g a)
  obtain ⟨w1, w2, w3⟩ := (Fx.groups g hg).2 b hb
  --> w1 : chan g b < 3 * nchan;  w2 : lc (chan g b) = gl g
  --> w3 : la (chan g b) + lb (chan g b) + lc (chan g b) = gL g + deg (chan g b)
  have ⟨a1, a2, _⟩ := chan_lt x1; have ⟨b1, b2, _⟩ := chan_lt w1
  --> a1 : la (chan g a) < Lm;  a2 : lb (chan g a) < Lm;  right✝¹ : lc (chan g a) < Lm
  --> b1 : la (chan g b) < Lm;  b2 : lb (chan g b) < Lm;  right✝ : lc (chan g b) < Lm
  have W : la (chan g a) + lb (chan g a) + deg (chan g b) = la (chan g b) + lb (chan g b) + deg (chan g a) := by omega
  have sw (l k A F) : (fun a b => E2 l k A F b a) = E2 k l (fun i j => A j i) fun m n => F n m := by ext; /-> x✝¹ x✝ : Orb  ⊢ E2 l k A F x✝ x✝¹ = E2 k l (fun i j => A j i) (fun m n => F n m) x✝¹ x✝ -/ simp only [E2, and_comm]
  have hs (y l k F p q) : hat y k l (fun m n => F n m) p q = hat y l k F q p := by rw [hat, sum_comm]; under m _; under n _; /-> m : ℕ;  x✝¹ : m ∈ range (nr (zz y) l);  n : ℕ;  x✝ : n ∈ range (nr (zz y) k)  ⊢ F m n * (orb (zz y) k p n * orb (zz y) l q m) = F m n * (orb (zz y) l q m * orb (zz y) k p n) -/ ring
  simp only [Gc, Gh_def, FG, sw, GF_E2 a1 a2 b1 b2, GF_E2 a1 a2 b2 b1, ← sum_sub_distrib]
  rw [← sum_rot]; under p u; under q v
  --> p : ℕ;  u : p ∈ range (ng (zz (gy g)));  q : ℕ;  v : q ∈ range (ng (zz (gy g)))  ⊢ (long)
  rw [mem_range] at u v
  --> u : p < ng (zz (gy g));  v : q < ng (zz (gy g))  ⊢ (long)
  rw [hs _ _ _ (fco (arr g j b)), hat_grid hg hi ha u v, hat_grid hg hj hb u v, hat_grid hg hj hb v u, sum_sub_distrib, mul_sub]
  simp only [angd_eq W, angx_eq W, x2, sum_mul, mul_sum]
  congr 1 <;> (rw [sum_comm]; under u _; under m _; ring)

def used (g a i j : ℕ) (h : ℝ) : ℝ := if kind g i = 0 ∨ kind g j = 0 ∨ kind g i = kind g j then use g a i j h else 0

lemma group_eq {g} (hg : g < ngroup) :
    group g = ∑ a ∈ range (gna g), ∑ j ∈ range (gni g), ∑ i ∈ range (gni g), used g a i j (HH g a i j) := by
  have hz : zz (gy g) < 2 := by unfold zz; /-> ⊢ min (gy g) 1 < 2 -/ omega
  unfold group
  extract_lets -merge y n F part
  --> y n : ℕ;  F : ℕ → ℕ → ℝ;  part : ℕ → ℝ  ⊢ ∑ a ∈ range (gna g), part a = …
  under a ha; unfold part
  --> a : ℕ;  ha : a ∈ range (gna g)  ⊢ (long)
  extract_lets -merge x l cd cx kd kx column
  --> x l : ℕ;  cd cx kd kx : ℕ → ℕ → ℝ;  column : ℕ → ℝ
  --> ⊢ (∑ j ∈ range (gni g), if a < nz g j then column j else ∑ i ∈ range (gni g), if kind g i = 0 ∨ kind g j = 0 ∨ kind g i = kind g j then use g a i j 0 else 0) = …
  under j hj
  --> j : ℕ;  hj : j ∈ range (gni g)  ⊢ (if a < nz g j then column j else …) = …
  rw [mem_range] at ha hj
  --> ha : a < gna g;  hj : j < gni g
  have ⟨n1, n2⟩ := Fx.arrays g hg j hj
  --> n1 : nz g j ≤ gna g
  --> n2 : ∀ a < gna g, ∀ r < rank (arr g j a), a < nz g j ∧ vz (fu (arr g j a) + r) = zz (gy g) ∧ vl (fu (arr g j a) + r) = la (chan g a) ∧ vhi (fu (arr g j a) + r) ≤ nr (zz (gy g)) (la (chan g a)) ∧ vz (fv (arr g j a) + r) = zz (gy g) ∧ vl (fv (arr g j a) + r) = lb (chan g a) ∧ vhi (fv (arr g j a) + r) ≤ nr (zz (gy g)) (lb (chan g a))
  have cut {i} (hi : i < gni g) : HH g a i j = ∑ b ∈ range (nz g j - a), (if b = 0 then 0.5 else 1) * Gc g i a j (a + b) :=
    sum_cut (by omega) fun b u v => by
      --> i : ℕ;  hi : i < gni g;  b : ℕ;  u : nz g j - a ≤ b;  v : b < gna g - a
      --> ⊢ (if b = 0 then 0.5 else 1) * Gc g i a j (a + b) = 0
      have : rank (arr g j (a + b)) = 0 := by
        by_contra k; have := (n2 (a + b) (by omega) 0 (by omega)).1; /-> k : ¬rank (arr g j (a + b)) = 0;  this : a + b < nz g j  ⊢ False -/ omega
      simp [Gc_eq hg hi ha hj (by omega : a + b < gna g), grid, this]
  split_ifs with h
  swap
  --> h : ¬a < nz g j  ⊢ (∑ i ∈ range (gni g), …) = …
  · under i hi; /-> i : ℕ;  hi : i ∈ range (gni g)  ⊢ (if kind g i = 0 ∨ kind g j = 0 ∨ kind g i = kind g j then use g a i j 0 else 0) = used g a i j (HH g a i j) -/ rw [cut (mem_range.1 hi), show nz g j - a = 0 by omega, sum_range_zero, used]
  --> h : a < nz g j  ⊢ column j = ∑ i ∈ range (gni g), used g a i j (HH g a i j)
  unfold column
  extract_lets -merge at' kf back integral
  --> at' : ℕ → ℕ;  kf : ℕ → ℝ;  back : ℕ → ℕ → ℝ;  integral : ℕ → ℝ
  --> ⊢ (∑ i ∈ range (gni g), if kind g i = 0 ∨ kind g j = 0 ∨ kind g i = kind g j then use g a i j (integral i) else 0) = …
  under i hi; rw [mem_range] at hi; refine congrArg (used g a i j) ?_
  --> i : ℕ;  hi : i < gni g  ⊢ integral i = HH g a i j
  have key : HH g a i j = ∑ p ∈ range n, ∑ q ∈ range n, grid (arr g i a) p q * kf (pos p q) := by
    rw [cut hi, sum_congr rfl fun b k => by rw [Gc_eq hg hi ha hj (by rw [mem_range] at k; /-> b : ℕ;  k : b < nz g j - a  ⊢ a + b < gna g -/ omega)]]
    simp only [mul_sum (range (ng _))]
    rw [← sum_rot]; under p u; under q v
    --> p : ℕ;  u : p ∈ range n;  q : ℕ;  v : q ∈ range n  ⊢ (long)
    obtain ⟨-, e1, e2, e3, e4⟩ := Fx.pos_ok _ hz p (mem_range.1 u) q (mem_range.1 v)
    --> e1 : ep (pos p q) = p;  e2 : eq (pos p q) = q;  e3 : hp (eh (pos p q)) = max p q
    --> e4 : hq (eh (pos p q)) = min p q  ⊢ (long)
    obtain ⟨-, e5, e6, -⟩ := Fx.pos_ok _ hz q (mem_range.1 v) p (mem_range.1 u)
    --> e5 : ep (pos q p) = q;  e6 : eq (pos q p) = p  ⊢ (long)
    have ks (k) : ker (gy g) (max p q) (min p q) k = ker (gy g) p q k := by
      rcases le_total p q with h | h <;> simp [h, ker_symm _ q p]
    have lt : max p q < ng (zz (gy g)) := max_lt (mem_range.1 u) (mem_range.1 v)
    simp only [kf, kd, kx, kerh, lt, if_true, cd, cx, F, at', l, x, y, e1, e2, e3, e4, e5, e6, ks, mul_assoc, ← mul_sum, arr]
    rw [mul_sum]; under b _; /-> b : ℕ;  x✝ : b ∈ range (nz g j - a)  ⊢ (long) -/ ring
  rw [key]; clear key
  --> ⊢ integral i = ∑ p ∈ range n, ∑ q ∈ range n, grid (arr g i a) p q * kf (pos p q)
  simp only [integral, back]
  --> ⊢ (if rank (arr g i a) = 0 then 0 else if su g a ≤ fu (arr g i a) ∧ fu (arr g i a) + rank (arr g i a) ≤ su g a + sr g a then ∑ x ∈ range (rank (arr g i a)), ∑ x_1 ∈ range n, vec (fv (arr g i a) + x) x_1 * ∑ p ∈ range n, vec (su g a + (fu (arr g i a) - su g a + x)) p * kf (pos p x_1) else ∑ e ∈ range (n * n), F (loc g i a) e * kf e) = …
  clear integral back; clear_value kf
  split_ifs with r s
  --> r : rank (arr g i a) = 0  ⊢ 0 = ∑ p ∈ range n, ∑ q ∈ range n, grid (arr g i a) p q * kf (pos p q)
  · simp [grid, r]
  --> r : ¬rank (arr g i a) = 0
  --> s : su g a ≤ fu (arr g i a) ∧ fu (arr g i a) + rank (arr g i a) ≤ su g a + sr g a
  --> ⊢ ∑ x ∈ range (rank (arr g i a)), ∑ x_1 ∈ range n, vec (fv (arr g i a) + x) x_1 * ∑ p ∈ range n, vec (su g a + (fu (arr g i a) - su g a + x)) p * kf (pos p x_1) = ∑ p ∈ range n, ∑ q ∈ range n, grid (arr g i a) p q * kf (pos p q)
  · simp only [grid, sum_mul, mul_sum]; rw [sum_rot]; under p _; rw [sum_comm]; under q _; under r _
    --> p : ℕ;  x✝² : p ∈ range n;  q : ℕ;  x✝¹ : q ∈ range n;  r : ℕ;  x✝ : r ∈ range (rank (arr g i a))
    --> ⊢ vec (fv (arr g i a) + r) q * (vec (su g a + (fu (arr g i a) - su g a + r)) p * kf (pos p q)) = vec (fu (arr g i a) + r) p * vec (fv (arr g i a) + r) q * kf (pos p q)
    rw [show su g a + (fu (arr g i a) - su g a + r) = fu (arr g i a) + r by omega]; /-> ⊢ vec (fv (arr g i a) + r) q * (vec (fu (arr g i a) + r) p * kf (pos p q)) = … -/ ring
  --> r : ¬rank (arr g i a) = 0
  --> s : ¬(su g a ≤ fu (arr g i a) ∧ fu (arr g i a) + rank (arr g i a) ≤ su g a + sr g a)
  --> ⊢ ∑ e ∈ range (n * n), F (loc g i a) e * kf e = ∑ p ∈ range n, ∑ q ∈ range n, grid (arr g i a) p q * kf (pos p q)
  · rw [← sum_product']
    --> ⊢ … = ∑ x ∈ range n ×ˢ range n, grid (arr g i a) x.1 x.2 * kf (pos x.1 x.2)
    have A := Fx.pos_inv _ hz; have B := Fx.pos_ok _ hz
    --> A : ∀ e < ng (zz (gy g)) * ng (zz (gy g)), ep e < ng (zz (gy g)) ∧ eq e < ng (zz (gy g)) ∧ pos (ep e) (eq e) = e
    --> B : ∀ p < ng (zz (gy g)), ∀ q < ng (zz (gy g)), pos p q < ng (zz (gy g)) * ng (zz (gy g)) ∧ ep (pos p q) = p ∧ eq (pos p q) = q ∧ hp (eh (pos p q)) = max p q ∧ hq (eh (pos p q)) = min p q
    refine sum_nbij' (fun e => (ep e, eq e)) (fun p => pos p.1 p.2) ?_ ?_ ?_ ?_ ?_ <;> simp only [mem_product, mem_range] <;> intro e k
    --> e : ℕ;  k : e < n * n  ⊢ ep e < n ∧ eq e < n
    · exact ⟨(A e k).1, (A e k).2.1⟩
    --> e : ℕ × ℕ;  k : e.1 < n ∧ e.2 < n  ⊢ pos e.1 e.2 < n * n
    · exact (B _ k.1 _ k.2).1
    --> e : ℕ;  k : e < n * n  ⊢ pos (ep e) (eq e) = e
    · exact (A e k).2.2
    --> e : ℕ × ℕ;  k : e.1 < n ∧ e.2 < n  ⊢ (ep (pos e.1 e.2), eq (pos e.1 e.2)) = e
    · exact Prod.ext (B _ k.1 _ k.2).2.1 (B _ k.1 _ k.2).2.2.1
    --> e : ℕ;  k : e < n * n
    --> ⊢ F (loc g i a) e * kf e = grid (arr g i a) (ep e) (eq e) * kf (pos (ep e) (eq e))
    · rw [(A e k).2.2]; /-> ⊢ F (loc g i a) e * kf e = grid (arr g i a) (ep e) (eq e) * kf e -/ rfl

lemma total_eq (n) : total n = ∑ g ∈ range n, group g := by
  induction n <;> rw [total] <;> simp [sum_range_succ, *]

lemma gram_close {g a i j} (h : Lm ≤ g) (hg : g < ngroup) (ha : a < gna g) (hi : i < gni g) (hj : j < gni g)
    (meet : kind g i = 0 ∨ kind g j = 0 ∨ kind g i = kind g j) : |HH g a i j - gram g a i j| ≤ tol g i * tol g j := by
  have y0 {g} (h : g ∈ Ico Lm ngroup) : gy g = 0 := by
    rw [mem_Ico] at h; /-> h : Lm ≤ g ∧ g < ngroup -/ exact ((Fx.low_groups g h.2).resolve_left (by omega)).1
  have p {g} (h : g ∈ Ico Lm ngroup) (a i j x) : 0 ≤ used g a i j x := by rw [used, use, if_pos (y0 h)]; /-> ⊢ 0 ≤ if kind g i = 0 ∨ kind g j = 0 ∨ kind g i = kind g j then if |x - gram g a i j| ≤ tol g i * tol g j then 0 else 1.0 else 0 -/ split_ifs <;> norm_num
  have m := mem_Ico.2 ⟨h, hg⟩
  --> m : g ∈ Ico Lm ngroup
  have T := Fx.low_total
  --> T : total ngroup - total Lm < 0.5
  rw [total_eq, total_eq, ← sum_Ico_eq_sub _ (by omega), sum_congr rfl fun g k => group_eq (mem_Ico.1 k).2] at T
  --> T : ∑ g ∈ Ico Lm ngroup, ∑ a ∈ range (gna g), ∑ j ∈ range (gni g), ∑ i ∈ range (gni g), used g a i j (HH g a i j) < 0.5
  replace T := (single_le_sum (fun g k => sum_nonneg fun _ _ => sum_nonneg fun _ _ => sum_nonneg fun _ _ => p k _ _ _ _) m).trans_lt T
  --> T : ∑ i ∈ range (gna g), ∑ i_1 ∈ range (gni g), ∑ i_2 ∈ range (gni g), used g i i_2 i_1 (HH g i i_2 i_1) < 0.5
  replace T := (single_le_sum (fun _ _ => sum_nonneg fun _ _ => sum_nonneg fun _ _ => p m _ _ _ _) (mem_range.2 ha)).trans_lt T
  --> T : ∑ i ∈ range (gni g), ∑ i_1 ∈ range (gni g), used g a i_1 i (HH g a i_1 i) < 0.5
  replace T := (single_le_sum (fun _ _ => sum_nonneg fun _ _ => p m _ _ _ _) (mem_range.2 hj)).trans_lt T
  --> T : ∑ i ∈ range (gni g), used g a i j (HH g a i j) < 0.5
  replace T := (single_le_sum (fun _ _ => p m _ _ _ _) (mem_range.2 hi)).trans_lt T
  --> T : used g a i j (HH g a i j) < 0.5
  by_contra k
  --> k : ¬|HH g a i j - gram g a i j| ≤ tol g i * tol g j  ⊢ False
  rw [used, if_pos meet, use, if_pos (y0 m), if_neg k] at T; /-> T : 1.0 < 0.5 -/ norm_num at T

end

section
open MeasureTheory Finset ComplexConjugate

/-! ## Two-electron integrals in polar coordinates -/

abbrev Pol := ℝ × Sp
abbrev ρM (M : ℝ) : Measure ℝ := volume.restrict (Set.Ioc 0 M)
abbrev μM (M : ℝ) : Measure Pol := (ρM M).prod σ

def pt (x : Pol) : Space := x.1 • x.2.1

@[fun_prop] lemma pt_cont : Continuous pt := by unfold pt; fun_prop

def kk (y : ℕ) (x w : Pol) : ℝ := if y = 0 then ‖pt x - pt w‖ else ‖pt x - pt w‖⁻¹

def hk (y k : ℕ) (r s : ℝ) : ℝ :=
  (if y = 0 then s * ((r / s) ^ (k + 2) / (2 * k + 3) - (r / s) ^ k / (2 * k - 1)) else (r / s) ^ k / s) / (2 * k + 1)

def gk (y k : ℕ) (r s : ℝ) : ℝ := if r ≤ s then hk y k r s else hk y k s r

@[fun_prop] lemma hk_meas (y k) : Measurable fun p : ℝ × ℝ => hk y k p.1 p.2 := by unfold hk; /-> ⊢ Measurable fun p => (if y = 0 then p.2 * ((p.1 / p.2) ^ (k + 2) / (2 * ↑k + 3) - (p.1 / p.2) ^ k / (2 * ↑k - 1)) else (p.1 / p.2) ^ k / p.2) / (2 * ↑k + 1) -/ split_ifs <;> fun_prop

lemma gk_meas (y k) : Measurable fun p : ℝ × ℝ => gk y k p.1 p.2 :=
  .ite (measurableSet_le measurable_fst measurable_snd) (hk_meas y k) ((hk_meas y k).comp measurable_swap)

lemma kk_meas (y) : Measurable fun p : Pol × Pol => kk y p.1 p.2 := by
  have : Continuous fun p : Pol × Pol => ‖pt p.1 - pt p.2‖ := by fun_prop
  unfold kk; split_ifs; /-> h✝ : y = 0  ⊢ Measurable fun p => ‖pt p.1 - pt p.2‖ -/ exacts [this.measurable, this.measurable.inv]

lemma kk_nonneg (y x w) : 0 ≤ kk y x w := by unfold kk; /-> ⊢ 0 ≤ if y = 0 then ‖pt x - pt w‖ else ‖pt x - pt w‖⁻¹ -/ split_ifs <;> positivity

lemma gk_bound {y} (hy : y < 2) (k M) : ∃ C, ∀ r ∈ Set.Ioc 0 M, ∀ s ∈ Set.Ioc 0 M, ‖r ^ y * gk y k r s‖ ≤ C := by
  obtain ⟨C, h⟩ := ((isCompact_Icc (a := 0) (b := M)).prod ((isCompact_Icc (a := 0) (b := 1)).prod (isCompact_Icc (a := 0) (b := 1)))).exists_bound_of_continuousOn
    (f := fun p : ℝ × ℝ × ℝ => (if y = 0 then p.1 * (p.2.1 ^ (k + 2) / (2 * k + 3) - p.2.1 ^ k / (2 * k - 1)) else p.2.1 ^ k * p.2.2) / (2 * k + 1))
    (by split_ifs <;> fun_prop)
  --> C : ℝ
  --> h : ∀ x ∈ Set.Icc 0 M ×ˢ Set.Icc 0 1 ×ˢ Set.Icc 0 1, ‖(if y = 0 then x.1 * (x.2.1 ^ (k + 2) / (2 * ↑k + 3) - x.2.1 ^ k / (2 * ↑k - 1)) else x.2.1 ^ k * x.2.2) / (2 * ↑k + 1)‖ ≤ C
  have key {r s u : ℝ} (a : 0 < r) (b : r ≤ s) (c : s ≤ M) (d : 0 < u) (e : u ≤ s) : ‖u ^ y * hk y k r s‖ ≤ C := by
    have p := a.trans_le b
    --> p : 0 < s
    refine le_of_eq_of_le ?_ (h (s, r / s, u / s) ⟨⟨p.le, c⟩, ⟨by positivity, (div_le_one p).2 b⟩, by positivity, (div_le_one p).2 e⟩)
    --> ⊢ ‖u ^ y * hk y k r s‖ = ‖(if y = 0 then (s, r / s, u / s).1 * ((s, r / s, u / s).2.1 ^ (k + 2) / (2 * ↑k + 3) - (s, r / s, u / s).2.1 ^ k / (2 * ↑k - 1)) else (s, r / s, u / s).2.1 ^ k * (s, r / s, u / s).2.2) / (2 * ↑k + 1)‖
    refine congrArg norm ?_
    --> ⊢ u ^ y * hk y k r s = …
    interval_cases y <;> simp [hk]; /-> hy : 1 < 2;  h : ∀ x ∈ …, ‖(if 1 = 0 then … else x.2.1 ^ k * x.2.2) / (2 * ↑k + 1)‖ ≤ C  ⊢ u * ((r / s) ^ k / s / (2 * ↑k + 1)) = (r / s) ^ k * (u / s) / (2 * ↑k + 1) -/ ring
  refine ⟨C, fun r a s b => ?_⟩
  --> r : ℝ;  a : r ∈ Set.Ioc 0 M;  s : ℝ;  b : s ∈ Set.Ioc 0 M
  unfold gk; split_ifs with c
  --> c : r ≤ s  ⊢ ‖r ^ y * hk y k r s‖ ≤ C
  exacts [key a.1 c b.2 a.1 c, key b.1 (not_le.1 c).le a.2 a.1 le_rfl]

lemma norm_pt {r} (h : 0 ≤ r) (n) : ‖pt (r, n)‖ = r := by simp [pt, norm_smul, h]

lemma kk_cont (y) {r s} (a : 0 < r) (b : 0 < s) (h : r ≠ s) (m) : Continuous fun n => kk y (r, m) (s, n) := by
  unfold kk; split_ifs
  --> h✝ : y = 0  ⊢ Continuous fun n => ‖pt (r, m) - pt (s, n)‖
  · fun_prop
  --> h✝ : ¬y = 0  ⊢ Continuous fun n => ‖pt (r, m) - pt (s, n)‖⁻¹
  exact .inv₀ (by fun_prop) fun n e => h (by rw [← norm_pt a.le m, sub_eq_zero.1 (norm_eq_zero.1 e), norm_pt b.le])

lemma funk (y k q) {r s} (a : 0 < r) (b : 0 < s) (h : r ≠ s) (m) :
    ∫ n, Y k q n * kk y (r, m) (s, n) ∂σ = gk y k r s * Y k q m := by
  wlog lt : r < s generalizing r s
  --> this : ∀ {r s : ℝ}, 0 < r → 0 < s → r ≠ s → r < s → ∫ (n : ↑Sp), Y k q n * ↑(kk y (r, m) (s, n)) ∂σ = ↑(gk y k r s) * Y k q m
  --> lt : ¬r < s
  · have lt := h.lt_or_gt.resolve_left lt
    --> lt : s < r
    have e (n) : ‖pt (r, m) - pt (s, n)‖ = ‖pt (s, m) - pt (r, n)‖ := by
      simp only [EuclideanSpace.norm_eq]; refine congrArg _ ?_; simp [pt, Fin.sum_univ_three]
      --> ⊢ (r * (↑m).ofLp 0 - s * (↑n).ofLp 0) ^ 2 + (r * (↑m).ofLp 1 - s * (↑n).ofLp 1) ^ 2 + (r * (↑m).ofLp 2 - s * (↑n).ofLp 2) ^ 2 = (s * (↑m).ofLp 0 - r * (↑n).ofLp 0) ^ 2 + (s * (↑m).ofLp 1 - r * (↑n).ofLp 1) ^ 2 + (s * (↑m).ofLp 2 - r * (↑n).ofLp 2) ^ 2
      linear_combination (r ^ 2 - s ^ 2) * (sp_sq m - sp_sq n)
    simpa only [kk, e, gk, if_pos lt.le, if_neg lt.not_ge] using this b a h.symm lt
  --> lt : r < s
  have c := kk_cont y a b h m
  --> c : Continuous fun n => kk y (r, m) (s, n)
  let V : Submodule ℂ (Sp → ℂ) :=
    { carrier := {f | Continuous f ∧ ∫ n, f n * kk y (r, m) (s, n) ∂σ = gk y k r s * f m}
      zero_mem' := ⟨continuous_const, by simp⟩
      add_mem' := fun ⟨u, e⟩ ⟨v, f⟩ => ⟨u.add v, by
        --> a✝ b✝ : ↑Sp → ℂ
        --> x✝¹ : a✝ ∈ {f | Continuous f ∧ ∫ (n : ↑Sp), f n * ↑(kk y (r, m) (s, n)) ∂σ = ↑(gk y k r s) * f m}
        --> x✝ : b✝ ∈ {f | Continuous f ∧ ∫ (n : ↑Sp), f n * ↑(kk y (r, m) (s, n)) ∂σ = ↑(gk y k r s) * f m}
        --> u : Continuous a✝;  e : ∫ (n : ↑Sp), a✝ n * ↑(kk y (r, m) (s, n)) ∂σ = ↑(gk y k r s) * a✝ m
        --> v : Continuous b✝;  f : ∫ (n : ↑Sp), b✝ n * ↑(kk y (r, m) (s, n)) ∂σ = ↑(gk y k r s) * b✝ m
        --> ⊢ ∫ (n : ↑Sp), (a✝ + b✝) n * ↑(kk y (r, m) (s, n)) ∂σ = ↑(gk y k r s) * (a✝ + b✝) m
        simp only [Pi.add_apply, add_mul, mul_add, ← e, ← f]
        --> ⊢ ∫ (n : ↑Sp), a✝ n * ↑(kk y (r, m) (s, n)) + b✝ n * ↑(kk y (r, m) (s, n)) ∂σ = ∫ (n : ↑Sp), a✝ n * ↑(kk y (r, m) (s, n)) ∂σ + ∫ (n : ↑Sp), b✝ n * ↑(kk y (r, m) (s, n)) ∂σ
        exact cint_add (u.mul (Complex.continuous_ofReal.comp c)) (v.mul (Complex.continuous_ofReal.comp c))⟩
      smul_mem' := fun x f ⟨u, e⟩ => ⟨u.const_smul x, by simp only [Pi.smul_apply, smul_eq_mul, mul_assoc, integral_const_mul, e]; ring⟩ }
  refine (Y_mem V k (fun t => ⟨by fun_prop, ?_⟩) q).2
  --> t : ℂ
  --> ⊢ ∫ (n : ↑Sp), (fun n => dot (null t) (cv n) ^ k) n * ↑(kk y (r, m) (s, n)) ∂σ = ↑(gk y k r s) * (fun n => dot (null t) (cv n) ^ k) m
  have e (n : Sp) : ‖pt (r, m) - pt (s, n)‖ = s * ‖(r / s) • m.1 - n.1‖ := by
    rw [← norm_smul_of_nonneg b.le, smul_sub, smul_smul, mul_div_cancel₀ _ b.ne']; /-> ⊢ ‖pt (r, m) - pt (s, n)‖ = ‖r • ↑m - s • ↑n‖ -/ rfl
  obtain ⟨A, B⟩ := funk_null (null_null t) m (div_pos a b) ((div_lt_one b).2 lt) k
  --> A : ∫ (n : ↑Sp), dot (null t) (cv n) ^ k / ↑‖(r / s) • ↑m - ↑n‖ ∂σ = (↑(r / s) * dot (null t) (cv m)) ^ k / (2 * ↑k + 1)
  --> B : ∫ (n : ↑Sp), dot (null t) (cv n) ^ k * ↑‖(r / s) • ↑m - ↑n‖ ∂σ = (↑(r / s) * dot (null t) (cv m)) ^ k / (2 * ↑k + 1) * (↑(r / s) ^ 2 / (2 * ↑k + 3) - 1 / (2 * ↑k - 1))
  simp only [kk, e, gk, if_pos lt.le, hk]
  --> ⊢ ∫ (n : ↑Sp), dot (null t) (cv n) ^ k * ↑(if y = 0 then s * ‖(r / s) • ↑m - ↑n‖ else (s * ‖(r / s) • ↑m - ↑n‖)⁻¹) ∂σ = ↑((if y = 0 then s * ((r / s) ^ (k + 2) / (2 * ↑k + 3) - (r / s) ^ k / (2 * ↑k - 1)) else (r / s) ^ k / s) / (2 * ↑k + 1)) * dot (null t) (cv m) ^ k
  split_ifs
  --> h✝ : y = 0
  --> ⊢ ∫ (n : ↑Sp), dot (null t) (cv n) ^ k * ↑(s * ‖(r / s) • ↑m - ↑n‖) ∂σ = ↑(… / (2 * ↑k + 1)) * dot (null t) (cv m) ^ k
  · simp only [Complex.ofReal_mul, mul_left_comm _ (s : ℂ), integral_const_mul, B]; push_cast; /-> ⊢ ↑s * ((↑r / ↑s * dot (null t) (cv m)) ^ k / (2 * ↑k + 1) * ((↑r / ↑s) ^ 2 / (2 * ↑k + 3) - 1 / (2 * ↑k - 1))) = ↑s * ((↑r / ↑s) ^ (k + 2) / (2 * ↑k + 3) - (↑r / ↑s) ^ k / (2 * ↑k - 1)) / (2 * ↑k + 1) * dot (null t) (cv m) ^ k -/ ring
  --> h✝ : ¬y = 0
  --> ⊢ ∫ (n : ↑Sp), dot (null t) (cv n) ^ k * ↑(s * ‖(r / s) • ↑m - ↑n‖)⁻¹ ∂σ = ↑((r / s) ^ k / s / (2 * ↑k + 1)) * dot (null t) (cv m) ^ k
  · simp only [Complex.ofReal_inv, Complex.ofReal_mul, ← div_eq_mul_inv, div_mul_eq_div_div_swap, integral_div, A]; push_cast; /-> ⊢ (↑r / ↑s * dot (null t) (cv m)) ^ k / (2 * ↑k + 1) / ↑s = (↑r / ↑s) ^ k / ↑s / (2 * ↑k + 1) * dot (null t) (cv m) ^ k -/ ring

lemma ae_pos (M) : ∀ᵐ r ∂ρM M, r ∈ Set.Ioc 0 M := ae_restrict_mem measurableSet_Ioc
lemma ae_pol (M) : ∀ᵐ x ∂μM M, x.1 ∈ Set.Ioc 0 M := Measure.quasiMeasurePreserving_fst.ae (ae_pos M)
lemma ae_other (M r) : ∀ᵐ s ∂ρM M, s ∈ Set.Ioc 0 M ∧ r ≠ s := (ae_pos M).and (((ρM M).ae_ne r).mono fun _ => Ne.symm)

lemma kk_mean (y) {r s} (a : 0 < r) (b : 0 < s) (h : r ≠ s) (m) : ∫ n, ‖r ^ y * kk y (r, m) (s, n)‖ ∂σ = r ^ y * gk y 0 r s := by
  have := funk y 0 0 a b h m
  --> this : ∫ (n : ↑Sp), Y 0 0 n * ↑(kk y (r, m) (s, n)) ∂σ = ↑(gk y 0 r s) * Y 0 0 m
  simp only [Y_one, one_mul, mul_one, integral_complex_ofReal, Complex.ofReal_inj] at this
  --> this : ∫ (x : ↑Sp), kk y (r, m) (s, x) ∂σ = gk y 0 r s
  simp [abs_of_pos a, abs_of_nonneg (kk_nonneg _ _ _), integral_const_mul, this]

lemma kk_int {y} (hy : y < 2) (M) : Integrable (fun p : Pol × Pol => p.1.1 ^ y * kk y p.1 p.2) ((μM M).prod (μM M)) := by
  have m : Measurable fun p : Pol × Pol => p.1.1 ^ y * kk y p.1 p.2 := .mul (by fun_prop) (kk_meas y)
  obtain ⟨C, hC⟩ := gk_bound hy 0 M
  --> C : ℝ;  hC : ∀ r ∈ Set.Ioc 0 M, ∀ s ∈ Set.Ioc 0 M, ‖r ^ y * gk y 0 r s‖ ≤ C
  have b (x : Pol) (h : x.1 ∈ Set.Ioc 0 M) : ∀ᵐ s ∂ρM M, ‖∫ n, ‖x.1 ^ y * kk y x (s, n)‖ ∂σ‖ ≤ C :=
    (ae_other M x.1).mono fun s k => by rw [kk_mean y h.1 k.1.1 k.2 x.2]; /-> x : Pol;  h : x.1 ∈ Set.Ioc 0 M;  s : ℝ;  k : s ∈ Set.Ioc 0 M ∧ x.1 ≠ s  ⊢ ‖x.1 ^ y * gk y 0 x.1 s‖ ≤ C -/ exact hC _ h _ k.1
  have i (x : Pol) (h : x.1 ∈ Set.Ioc 0 M) : Integrable (fun w => x.1 ^ y * kk y x w) (μM M) := by
    have n := (m.comp (measurable_prodMk_left (x := x))).aestronglyMeasurable (μ := μM M)
    --> n : AEStronglyMeasurable ((fun p => p.1.1 ^ y * kk y p.1 p.2) ∘ Prod.mk x) (μM M)
    exact (integrable_prod_iff n).2 ⟨(ae_other M x.1).mono fun s k => cint ((kk_cont y h.1 k.1.1 k.2 x.2).const_mul (x.1 ^ y)),
      .of_bound n.norm.integral_prod_right' C (b x h)⟩
  refine (integrable_prod_iff m.aestronglyMeasurable).2 ⟨(ae_pol M).mono i,
    .of_bound m.aestronglyMeasurable.norm.integral_prod_right' (C * (ρM M).real Set.univ) ((ae_pol M).mono fun x h => ?_)⟩
  --> x : Pol;  h : x.1 ∈ Set.Ioc 0 M
  --> ⊢ ‖∫ (y_1 : Pol), ‖(x, y_1).1.1 ^ y * kk y (x, y_1).1 (x, y_1).2‖ ∂μM M‖ ≤ C * (ρM M).real Set.univ
  rw [integral_prod _ (i x h).norm]; /-> ⊢ ‖∫ (x_1 : ℝ), ∫ (y_1 : ↑Sp), ‖x.1 ^ y * kk y x (x_1, y_1)‖ ∂σ ∂ρM M‖ ≤ C * (ρM M).real Set.univ -/ exact norm_integral_le_of_norm_le_const (b x h)

/-- A continuous radial function that tames the kernel `y`. -/
def Tame (y : ℕ) (f : ℝ → ℝ) : Prop := Continuous f ∧ ∃ g, Continuous g ∧ ∀ r, 0 < r → f r = g r * r ^ y

lemma Tame.mul {y f g} (h : Tame y f) (c : Continuous g) : Tame y fun r => f r * g r :=
  let ⟨a, u, b, e⟩ := h; ⟨a.mul c, _, b.mul c, fun r k => by simp only [e r k, Pi.mul_apply]; /-> ⊢ u r * r ^ y * g r = u r * g r * r ^ y -/ ring⟩

def KK (y k : ℕ) (M : ℝ) (f g : ℝ → ℝ) : ℝ := ∫ p, f p.1 * g p.2 * gk y k p.1 p.2 ∂(ρM M).prod (ρM M)

lemma ae_square (M) : ∀ᵐ p ∂(ρM M).prod (ρM M), p.1 ∈ Set.Ioc 0 M ∧ p.2 ∈ Set.Ioc 0 M :=
  (Measure.quasiMeasurePreserving_fst.ae (ae_pos M)).and (Measure.quasiMeasurePreserving_snd.ae (ae_pos M))

lemma gk_int {y f g} (hy : y < 2) (k M) (a : Tame y f) (b : Continuous g) :
    Integrable (fun p : ℝ × ℝ => f p.1 * g p.2 * gk y k p.1 p.2) ((ρM M).prod (ρM M)) := by
  obtain ⟨C, hC⟩ := gk_bound hy k M
  --> C : ℝ;  hC : ∀ r ∈ Set.Ioc 0 M, ∀ s ∈ Set.Ioc 0 M, ‖r ^ y * gk y k r s‖ ≤ C
  obtain ⟨-, u, c, e⟩ := a
  --> u : ℝ → ℝ;  c : Continuous u;  e : ∀ (r : ℝ), 0 < r → f r = u r * r ^ y
  refine (cint_mul (f := fun p : ℝ × ℝ => u p.1 * g p.2) (g := fun p => p.1 ^ y * gk y k p.1 p.2) (by fun_prop)
    (.of_bound (Measurable.mul (by fun_prop) (gk_meas y k)).aestronglyMeasurable C ((ae_square M).mono fun p h => hC _ h.1 _ h.2))).congr
    ((ae_square M).mono fun p h => ?_)
  --> p : ℝ × ℝ;  h : p.1 ∈ Set.Ioc 0 M ∧ p.2 ∈ Set.Ioc 0 M
  --> ⊢ (fun x => u x.1 * g x.2 * (x.1 ^ y * gk y k x.1 x.2)) p = (fun p => f p.1 * g p.2 * gk y k p.1 p.2) p
  simp only [e _ h.1.1]; /-> ⊢ u p.1 * g p.2 * (p.1 ^ y * gk y k p.1 p.2) = u p.1 * p.1 ^ y * g p.2 * gk y k p.1 p.2 -/ ring

lemma two_electron {y} {f g : ℝ → ℝ} (hy : y < 2) (M) (tf : Tame y f) (cg : Continuous g) (a b c d : ℕ × ℕ) (ha : a.1 < Lm) (hc : c.1 < Lm) :
    Integrable (fun p : Pol × Pol => f p.1.1 * YY a c p.1.2 * (g p.2.1 * (YY b d p.2.2 * kk y p.1 p.2))) ((μM M).prod (μM M)) ∧
    ∫ p, f p.1.1 * YY a c p.1.2 * (g p.2.1 * (YY b d p.2.2 * kk y p.1 p.2)) ∂(μM M).prod (μM M) =
      (∑ k ∈ range (2 * Lm), Gam k a b c d * KK y k M f g : ℝ) := by
  have ⟨_, u, cu, e⟩ := tf
  --> left✝ : Continuous f;  u : ℝ → ℝ;  cu : Continuous u;  e : ∀ (r : ℝ), 0 < r → f r = u r * r ^ y
  have I : Integrable (fun p : Pol × Pol => f p.1.1 * YY a c p.1.2 * (g p.2.1 * (YY b d p.2.2 * kk y p.1 p.2))) ((μM M).prod (μM M)) :=
    (cint_mul (f := fun p : Pol × Pol => u p.1.1 * YY a c p.1.2 * g p.2.1 * YY b d p.2.2) (by fun_prop) (kk_int hy M).ofReal).congr
      ((Measure.quasiMeasurePreserving_fst.ae (ae_pol M)).mono fun p h => by simp [e _ h.1]; /-> p : Pol × Pol;  h : p.1.1 ∈ Set.Ioc 0 M  ⊢ ↑(u p.1.1) * YY a c p.1.2 * ↑(g p.2.1) * YY b d p.2.2 * (↑p.1.1 ^ y * ↑(kk y p.1 p.2)) = ↑(u p.1.1) * ↑p.1.1 ^ y * YY a c p.1.2 * … -/ ring)
  refine ⟨I, ?_⟩
  --> ⊢ ∫ (p : Pol × Pol), ↑(f p.1.1) * YY a c p.1.2 * (↑(g p.2.1) * (YY b d p.2.2 * ↑(kk y p.1 p.2))) ∂(μM M).prod (μM M) = ↑(∑ k ∈ range (2 * Lm), Gam k a b c d * KK y k M f g)
  have H : YY b d ∈ Harm := by
    refine harm_mul (f := fun n => conj (Y b.1 b.2 n)) ?_ (Y_harm _ _)
    --> ⊢ (fun n => (starRingEnd ℂ) (Y b.1 b.2 n)) ∈ Harm
    by_cases h : b.2 ≤ 2 * b.1
    --> h : b.2 ≤ 2 * b.1
    · simp only [Y_conj h]; /-> ⊢ (fun n => (-1) ^ (b.1 + b.2) * Y b.1 (2 * b.1 - b.2) n) ∈ Harm -/ exact Harm.smul_mem _ (Y_harm _ _)
    --> h : ¬b.2 ≤ 2 * b.1
    · simp only [Y_zero (not_le.1 h), map_zero]; /-> ⊢ (fun n => 0) ∈ Harm -/ exact Harm.zero_mem
  obtain ⟨K, ex, hK⟩ := ((harm_expand H).2.and (Filter.eventually_ge_atTop (2 * Lm))).exists
  --> K : ℕ;  ex : ∀ (n : ↑Sp), ∑ a ∈ LM K, yc (YY b d) a * Y a.1 a.2 n = YY b d n;  hK : 2 * Lm ≤ K
  have J (k) := gk_int hy k M tf cg
  --> J : ∀ (k : ℕ), Integrable (fun p => f p.1 * g p.2 * gk y k p.1 p.2) ((ρM M).prod (ρM M))
  rw [integral_prod _ I]
  --> ⊢ ∫ (x : Pol), ∫ (y_1 : Pol), ↑(f (x, y_1).1.1) * YY a c (x, y_1).1.2 * (↑(g (x, y_1).2.1) * (YY b d (x, y_1).2.2 * ↑(kk y (x, y_1).1 (x, y_1).2))) ∂μM M ∂μM M = …
  trans ∫ x, ∑ k ∈ LM K, ((∫ s, f x.1 * g s * gk y k.1 x.1 s ∂ρM M : ℝ) : ℂ) * (YY a c x.2 * Y k.1 k.2 x.2 * yc (YY b d) k) ∂μM M
  --> ⊢ … = ∫ (x : Pol), ∑ k ∈ LM K, ↑(∫ (s : ℝ), f x.1 * g s * gk y k.1 x.1 s ∂ρM M) * (YY a c x.2 * Y k.1 k.2 x.2 * yc (YY b d) k) ∂μM M
  · apply integral_congr_ae
    --> ⊢ (fun a_1 => ∫ (y_1 : Pol), ↑(f (a_1, y_1).1.1) * YY a c (a_1, y_1).1.2 * (↑(g (a_1, y_1).2.1) * (YY b d (a_1, y_1).2.2 * ↑(kk y (a_1, y_1).1 (a_1, y_1).2))) ∂μM M) =ᵐ[μM M] fun a_1 => ∑ k ∈ LM K, ↑(∫ (s : ℝ), f a_1.1 * g s * gk y k.1 a_1.1 s ∂ρM M) * (YY a c a_1.2 * Y k.1 k.2 a_1.2 * yc (YY b d) k)
    filter_upwards [I.prod_right_ae, ae_pol M, Measure.quasiMeasurePreserving_fst.ae (ae_all_iff.2 fun k => (J k).prod_right_ae)] with x i h j
    --> x : Pol
    --> i : Integrable (fun y_1 => ↑(f x.1) * YY a c x.2 * (↑(g y_1.1) * (YY b d y_1.2 * ↑(kk y x y_1)))) (μM M)
    --> h : x.1 ∈ Set.Ioc 0 M;  j : ∀ (i : ℕ), Integrable (fun y_1 => f x.1 * g y_1 * gk y i x.1 y_1) (ρM M)
    --> ⊢ ∫ (y_1 : Pol), ↑(f x.1) * YY a c x.2 * (↑(g y_1.1) * (YY b d y_1.2 * ↑(kk y x y_1))) ∂μM M = ∑ k ∈ LM K, ↑(∫ (s : ℝ), f x.1 * g s * gk y k.1 x.1 s ∂ρM M) * (YY a c x.2 * Y k.1 k.2 x.2 * yc (YY b d) k)
    simp only [← integral_complex_ofReal, ← integral_mul_const]
    --> ⊢ … = ∑ x_1 ∈ LM K, ∫ (a_1 : ℝ), ↑(f x.1 * g a_1 * gk y x_1.1 x.1 a_1) * (YY a c x.2 * Y x_1.1 x_1.2 x.2 * yc (YY b d) x_1) ∂ρM M
    rw [integral_prod _ i, ← integral_finsetSum _ fun (k : ℕ × ℕ) _ => by exact (j k.1).ofReal.mul_const _]
    --> ⊢ ∫ (x_1 : ℝ), ∫ (y_1 : ↑Sp), ↑(f x.1) * YY a c x.2 * (↑(g (x_1, y_1).1) * (YY b d (x_1, y_1).2 * ↑(kk y x (x_1, y_1)))) ∂σ ∂ρM M = ∫ (a_1 : ℝ), ∑ i ∈ LM K, ↑(f x.1 * g a_1 * gk y i.1 x.1 a_1) * (YY a c x.2 * Y i.1 i.2 x.2 * yc (YY b d) i) ∂ρM M
    refine integral_congr_ae ((ae_other M x.1).mono fun s k => ?_)
    --> s : ℝ;  k : s ∈ Set.Ioc 0 M ∧ x.1 ≠ s  ⊢ (fun x_1 => …) s = (fun a_1 => …) s
    simp only [integral_const_mul]
    --> ⊢ ↑(f x.1) * YY a c x.2 * (↑(g s) * ∫ (a : ↑Sp), YY b d a * ↑(kk y x (s, a)) ∂σ) = ∑ i ∈ LM K, ↑(f x.1 * g s * gk y i.1 x.1 s) * …
    have : ∫ n, YY b d n * kk y x (s, n) ∂σ = ∑ k ∈ LM K, yc (YY b d) k * (gk y k.1 x.1 s * Y k.1 k.2 x.2) := by
      simp only [← funk y _ _ h.1 k.1.1 k.2, ← integral_const_mul, ← mul_assoc]
      --> ⊢ … = ∑ x_1 ∈ LM K, ∫ (a : ↑Sp), yc (YY b d) x_1 * Y x_1.1 x_1.2 a * ↑(kk y (x.1, x.2) (s, a)) ∂σ
      rw [← cint_sum fun _ => by exact Continuous.mul (by fun_prop) (Complex.continuous_ofReal.comp (kk_cont y h.1 k.1.1 k.2 x.2))]
      --> ⊢ … = ∫ (x_1 : ↑Sp), ∑ i ∈ LM K, yc (YY b d) i * Y i.1 i.2 x_1 * ↑(kk y (x.1, x.2) (s, x_1)) ∂σ
      simp only [← sum_mul, ex]
    rw [this]; simp only [mul_sum]; under k _; push_cast; /-> k : ℕ × ℕ;  x✝ : k ∈ LM K  ⊢ ↑(f x.1) * YY a c x.2 * (↑(g s) * (yc (YY b d) k * (↑(gk y k.1 x.1 s) * Y k.1 k.2 x.2))) = ↑(f x.1) * ↑(g s) * ↑(gk y k.1 x.1 s) * (YY a c x.2 * Y k.1 k.2 x.2 * yc (YY b d) k) -/ ring
  --> ⊢ ∫ (x : Pol), ∑ k ∈ LM K, ↑(∫ (s : ℝ), f x.1 * g s * gk y k.1 x.1 s ∂ρM M) * (YY a c x.2 * Y k.1 k.2 x.2 * yc (YY b d) k) ∂μM M = …
  rw [integral_finsetSum _ fun (k : ℕ × ℕ) _ => by
    --> k : ℕ × ℕ;  x✝ : k ∈ LM K  ⊢ Integrable (fun x => …) (μM M)
    exact (J k.1).integral_prod_left.ofReal.mul_prod (g := fun n => YY a c n * Y k.1 k.2 n * yc (YY b d) k) (cint (by fun_prop)),
    sum_LM, ← sum_cut hK fun k _ _ => mul_eq_zero_of_left (by by_contra h; have := Gam_ne h; omega) _]
  --> ⊢ ∑ l ∈ range K, ∑ j ∈ range (2 * l + 1), ∫ (a_1 : Pol), ↑(∫ (s : ℝ), f a_1.1 * g s * gk y (l, j).1 a_1.1 s ∂ρM M) * (YY a c a_1.2 * Y (l, j).1 (l, j).2 a_1.2 * yc (YY b d) (l, j)) ∂μM M = ↑(∑ i ∈ range K, Gam i a b c d * KK y i M f g)
  push_cast; under k _
  --> k : ℕ;  x✝ : k ∈ range K
  --> ⊢ ∑ x ∈ range (2 * k + 1), ∫ (a_1 : Pol), ↑(∫ (s : ℝ), f a_1.1 * g s * gk y k a_1.1 s ∂ρM M) * (YY a c a_1.2 * Y k x a_1.2 * yc (YY b d) (k, x)) ∂μM M = ↑(Gam k a b c d) * ↑(KK y k M f g)
  rw [← BB_gam, BB, sum_mul]; under q _
  --> q : ℕ;  x✝ : q ∈ range (2 * k + 1)
  --> ⊢ ∫ (a_1 : Pol), … * (YY a c a_1.2 * Y k q a_1.2 * yc (YY b d) (k, q)) ∂μM M = ((∫ (n : ↑Sp), YY a c n * Y k q n ∂σ) * ∫ (n : ↑Sp), YY b d n * (starRingEnd ℂ) (Y k q n) ∂σ) * ↑(KK y k M f g)
  rw [integral_prod_mul (fun r => ((∫ s, f r * g s * gk y k r s ∂ρM M : ℝ) : ℂ)) fun n => YY a c n * Y k q n * yc (YY b d) (k, q),
    integral_complex_ofReal, integral_mul_const, KK, integral_prod _ (J k), mul_comm]
  --> ⊢ (∫ (a_1 : ↑Sp), YY a c a_1 * Y k q a_1 ∂σ) * yc (YY b d) (k, q) * ↑(∫ (x : ℝ), ∫ (s : ℝ), f x * g s * gk y k x s ∂ρM M ∂ρM M) = … * ↑(∫ (x : ℝ), ∫ (y_1 : ℝ), f (x, y_1).1 * g (x, y_1).2 * gk y k (x, y_1).1 (x, y_1).2 ∂ρM M ∂ρM M)
  simp only [yc, mul_comm (conj _) (YY _ _ _)]

/-! ## The radial integrals -/

lemma KK_split {y f g} (hy : y < 2) (k M) (a : Tame y f) (b : Continuous g) : KK y k M f g =
    (∫ s, g s * ∫ r, f r * hk y k r s ∂ρM s ∂ρM M) + ∫ s, f s * ∫ r, g r * hk y k r s ∂ρM s ∂ρM M := by
  have I := gk_int hy k M a b
  --> I : Integrable (fun p => f p.1 * g p.2 * gk y k p.1 p.2) ((ρM M).prod (ρM M))
  have m : MeasurableSet {p : ℝ × ℝ | p.1 ≤ p.2} := measurableSet_le measurable_fst measurable_snd
  have cut {s} (h : s ∈ Set.Ioc 0 M) (F : ℝ → ℝ) : ∫ r, F r ∂ρM s = ∫ r, (Set.Iic s).indicator F r ∂ρM M := by
    rw [setIntegral_indicator measurableSet_Iic, Set.Ioc_inter_Iic, min_eq_right h.2]
  rw [KK, ← integral_add_compl m I, ← integral_indicator m, ← integral_indicator m.compl,
    integral_prod_symm _ (I.indicator m), integral_prod _ (I.indicator m.compl)]
  --> ⊢ ∫ (y_1 : ℝ), ∫ (x : ℝ), {p | p.1 ≤ p.2}.indicator (fun p => f p.1 * g p.2 * gk y k p.1 p.2) (x, y_1) ∂ρM M ∂ρM M + ∫ (x : ℝ), ∫ (y_1 : ℝ), {p | p.1 ≤ p.2}ᶜ.indicator (fun p => f p.1 * g p.2 * gk y k p.1 p.2) (x, y_1) ∂ρM M ∂ρM M = …
  congr 1 <;> refine integral_congr_ae ((ae_pos M).mono fun s h => ?_) <;> beta_reduce <;> rw [← integral_const_mul, cut h] <;>
    refine integral_congr_ae ((ae_other M s).mono fun r k => ?_) <;> rcases k.2.lt_or_gt with l | l <;>
    simp [Set.indicator, gk, l, l.le, l.not_ge, l.not_gt] <;> ring

/-- The radial orbitals, times the radius. -/
def po (z l n : ℕ) (r : ℝ) : ℝ := tt z (sroot z r) ^ beta z * orbp z l n (sroot z r)

@[fun_prop] lemma po_cont (z l n) : Continuous (po z l n) := by unfold po; /-> ⊢ Continuous fun r => tt z (sroot z r) ^ beta z * orbp z l n (sroot z r) -/ fun_prop

def ob (P : ℕ → ℕ → ℝ → ℝ) (a : Orb) (x : Pol) : ℂ := P a.1.1 a.2 x.1 * Y a.1.1 a.1.2 x.2

lemma ob_cont {P} (h : ∀ l n, Continuous (P l n)) (a) : Continuous (ob P a) := by unfold ob; /-> ⊢ Continuous fun x => ↑(P a.1.1 a.2 x.1) * Y a.1.1 a.1.2 x.2 -/ fun_prop

def GP (y : ℕ) (M : ℝ) (P : ℕ → ℕ → ℝ → ℝ) (a b c d : Orb) : ℝ := ∑ k ∈ range (2 * Lm),
  Gam k a.1 b.1 c.1 d.1 * KK y k M (fun r => P a.1.1 a.2 r * P c.1.1 c.2 r) fun r => P b.1.1 b.2 r * P d.1.1 d.2 r

/-- A one-electron matrix that acts within each partial wave. -/
def blk (B : ℕ → ℕ → ℕ → ℝ) (a b : Orb) : ℝ := if a.1 = b.1 then B a.1.1 a.2 b.2 else 0

def SP (M : ℝ) (P : ℕ → ℕ → ℝ → ℝ) (l m n : ℕ) : ℝ := ∫ r, P l m r * P l n r ∂ρM M

lemma Y_orth' {N} {a b : Orb} (x : a ∈ OS N) (y : b ∈ OS N) : ∫ n, YY a.1 b.1 n ∂σ = if a.1 = b.1 then 1 else 0 := by
  simp only [YY, Y_orth (mem_OS.1 x).2.1 (mem_OS.1 y).2.1, Prod.ext_iff]

lemma ob_inner {N} (M P) {a b} (x : a ∈ OS N) (y : b ∈ OS N) : ∫ x, conj (ob P a x) * ob P b x ∂μM M = blk (SP M P) a b := by
  have := integral_prod_mul (μ := ρM M) (ν := σ) (fun r => ((P a.1.1 a.2 r * P b.1.1 b.2 r : ℝ) : ℂ)) (YY a.1 b.1)
  --> this : ∫ (z : ℝ × ↑Sp), ↑(P a.1.1 a.2 z.1 * P b.1.1 b.2 z.1) * YY a.1 b.1 z.2 ∂(ρM M).prod σ = (∫ (x : ℝ), ↑(P a.1.1 a.2 x * P b.1.1 b.2 x) ∂ρM M) * ∫ (y : ↑Sp), YY a.1 b.1 y ∂σ
  rw [Y_orth' x y, integral_complex_ofReal] at this
  --> this : … = ↑(∫ (x : ℝ), P a.1.1 a.2 x * P b.1.1 b.2 x ∂ρM M) * if a.1 = b.1 then 1 else 0
  refine Eq.trans ?_ (this.trans ?_)
  --> ⊢ … = ∫ (z : ℝ × ↑Sp), ↑(P a.1.1 a.2 z.1 * P b.1.1 b.2 z.1) * YY a.1 b.1 z.2 ∂(ρM M).prod σ
  · inside x; simp [ob, YY]; /-> x : Pol  ⊢ ↑(P a.1.1 a.2 x.1) * (starRingEnd ℂ) (Y a.1.1 a.1.2 x.2) * (↑(P b.1.1 b.2 x.1) * Y b.1.1 b.1.2 x.2) = ↑(P a.1.1 a.2 x.1) * ↑(P b.1.1 b.2 x.1) * ((starRingEnd ℂ) (Y a.1.1 a.1.2 x.2) * Y b.1.1 b.1.2 x.2) -/ ring
  --> ⊢ (↑(∫ (x : ℝ), P a.1.1 a.2 x * P b.1.1 b.2 x ∂ρM M) * if a.1 = b.1 then 1 else 0) = ↑(blk (SP M P) a b)
  · unfold blk SP; /-> ⊢ … = ↑(if a.1 = b.1 then ∫ (r : ℝ), P a.1.1 a.2 r * P a.1.1 b.2 r ∂ρM M else 0) -/ split_ifs with h <;> simp only [h, mul_one, mul_zero, Complex.ofReal_zero]

/-- The real part of `conj z * w`. -/
def rp (z w : ℂ) : ℝ := z.re * w.re + z.im * w.im

lemma gram_form {X ι : Type*} [MeasurableSpace X] {μ : Measure X} (S : Finset ι) (f : ι → ℂ) (u : ι → ι → X → ℂ) (G : ι → ι → ℝ) (F : X → ℝ)
    (h : ∀ i ∈ S, ∀ j ∈ S, Integrable (u i j) μ ∧ ∫ x, u i j x ∂μ = G i j) (e : ∀ x, F x = ∑ i ∈ S, ∑ j ∈ S, conj (f i) * f j * u i j x) :
    ∫ x, F x ∂μ = ∑ i ∈ S, ∑ j ∈ S, G i j * rp (f i) (f j) := by
  rw [← Complex.ofReal_re (∫ x, F x ∂μ), ← integral_complex_ofReal]; simp only [e]
  --> ⊢ (∫ (x : X), ∑ i ∈ S, ∑ j ∈ S, (starRingEnd ℂ) (f i) * f j * u i j x ∂μ).re = …
  rw [integral_finsetSum _ fun i a => integrable_finsetSum _ fun j b => (h i a j b).1.const_mul _, Complex.re_sum]; under i a
  --> i : ι;  a : i ∈ S
  --> ⊢ (∫ (a : X), ∑ i_1 ∈ S, (starRingEnd ℂ) (f i) * f i_1 * u i i_1 a ∂μ).re = ∑ j ∈ S, G i j * rp (f i) (f j)
  rw [integral_finsetSum _ fun j b => (h i a j b).1.const_mul _, Complex.re_sum]; under j b
  --> j : ι;  b : j ∈ S
  --> ⊢ (∫ (a : X), (starRingEnd ℂ) (f i) * f j * u i j a ∂μ).re = G i j * rp (f i) (f j)
  rw [integral_const_mul, (h i a j b).2]; simp [rp]; /-> ⊢ ((f i).re * (f j).re + (f i).im * (f j).im) * G i j = G i j * ((f i).re * (f j).re + (f i).im * (f j).im) -/ ring

lemma pair_form {y P} (hy : y < 2) (M N) (t : ∀ l n, Tame y (P l n)) (f : Orb → Orb → ℂ) :
    ∫ p, ns (∑ a ∈ OS N, ∑ b ∈ OS N, f a b * (ob P a p.1 * ob P b p.2)) * kk y p.1 p.2 ∂(μM M).prod (μM M) =
      ∑ a ∈ OS N, ∑ b ∈ OS N, ∑ c ∈ OS N, ∑ d ∈ OS N, GP y M P a b c d * rp (f a b) (f c d) := by
  rw [gram_form (OS N ×ˢ OS N) (fun i => f i.1 i.2) _ (fun i j => GP y M P i.1 i.2 j.1 j.2) _ fun i u j v =>
    two_electron hy M ((t _ _).mul (t _ _).1) ((t _ _).mul (t _ _).1).1 _ _ _ _ (mem_OS.1 (mem_product.1 u).1).1 (mem_OS.1 (mem_product.1 v).1).1]
  --> ⊢ ∑ i ∈ OS N ×ˢ OS N, ∑ j ∈ OS N ×ˢ OS N, GP y M P i.1 i.2 j.1 j.2 * rp (f i.1 i.2) (f j.1 j.2) = …
  · simp only [sum_product]
  --> ⊢ ∀ (x : Pol × Pol), ↑(ns (∑ a ∈ OS N, ∑ b ∈ OS N, f a b * (ob P a x.1 * ob P b x.2)) * kk y x.1 x.2) = ∑ i ∈ OS N ×ˢ OS N, ∑ j ∈ OS N ×ˢ OS N, (starRingEnd ℂ) (f i.1 i.2) * f j.1 j.2 * (↑(P i.1.1.1 i.1.2 x.1.1 * P j.1.1.1 j.1.2 x.1.1) * YY i.1.1 j.1.1 x.1.2 * (↑(P i.2.1.1 i.2.2 x.2.1 * P j.2.1.1 j.2.2 x.2.1) * (YY i.2.1 j.2.1 x.2.2 * ↑(kk y x.1 x.2))))
  intro p
  --> p : Pol × Pol
  --> ⊢ ↑(ns (∑ a ∈ OS N, ∑ b ∈ OS N, f a b * (ob P a p.1 * ob P b p.2)) * kk y p.1 p.2) = ∑ i ∈ OS N ×ˢ OS N, ∑ j ∈ OS N ×ˢ OS N, … * (↑(P i.1.1.1 i.1.2 p.1.1 * P j.1.1.1 j.1.2 p.1.1) * YY i.1.1 j.1.1 p.1.2 * (↑(P i.2.1.1 i.2.2 p.2.1 * P j.2.1.1 j.2.2 p.2.1) * (YY i.2.1 j.2.1 p.2.2 * ↑(kk y p.1 p.2))))
  rw [Complex.ofReal_mul, ns_coe, ← sum_product', map_sum, sum_mul_sum, sum_mul]; under i _; rw [sum_mul]; under j _
  --> i : Orb × Orb;  x✝¹ : i ∈ OS N ×ˢ OS N;  j : Orb × Orb;  x✝ : j ∈ OS N ×ˢ OS N
  --> ⊢ (starRingEnd ℂ) (f i.1 i.2 * (ob P i.1 p.1 * ob P i.2 p.2)) * (f j.1 j.2 * (ob P j.1 p.1 * ob P j.2 p.2)) * ↑(kk y p.1 p.2) = …
  simp [ob, YY]; ring

variable [Fx] {z : ℕ}

lemma po_one (l n) {r : ℝ} (h : 0 < r) : po 1 l n r = uf 1 l n r * r := by
  obtain ⟨-, A, B⟩ := sroot_spec one_lt_two
  --> A : ∀ (r : ℝ), rr 1 1 ≤ r → sroot 1 r = 1
  --> B : ∀ r ∈ Set.Ioo 0 (rr 1 1), sroot 1 r ∈ Set.Ioo 0 1 ∧ rr 1 (sroot 1 r) = r ∧ HasDerivAt (sroot 1) (dr 1 (sroot 1 r))⁻¹ r ∧ ContDiffAt ℝ (↑⊤) (sroot 1) r
  rcases le_or_gt (rr 1 1) r with k | k
  --> k : rr 1 1 ≤ r
  · simp [po, uf, A r k, ends_zero one_lt_two]
  --> k : r < rr 1 1
  obtain ⟨a, e, -⟩ := B r ⟨h, k⟩
  --> a : sroot 1 r ∈ Set.Ioo 0 1;  e : rr 1 (sroot 1 r) = r
  have := tt_pos one_lt_two a.2.le
  --> this : 0 < tt 1 (sroot 1 r)
  refine Eq.trans ?_ (congrArg _ e)
  --> ⊢ po 1 l n r = uf 1 l n r * rr 1 (sroot 1 r)
  simp only [po, orbp, rup, one_ne_zero, if_false, uf, us, rr]; /-> ⊢ tt 1 (sroot 1 r) ^ beta 1 * (rad 1 * sroot 1 r * mm 1 (sroot 1 r) ^ 4 * QQ N0 1 l n (sroot 1 r)) = tt 1 (sroot 1 r) ^ beta 1 * tt 1 (sroot 1 r) ^ delta 1 * mm 1 (sroot 1 r) ^ 4 * QQ N0 1 l n (sroot 1 r) * (rad 1 * sroot 1 r / tt 1 (sroot 1 r) ^ delta 1) -/ field_simp

lemma po_tame (hz : z < 2) (l n) : Tame z (po z l n) := by
  interval_cases z
  --> hz : 0 < 2  ⊢ Tame 0 (po 0 l n)
  · exact ⟨by fun_prop, po 0 l n, by fun_prop, by simp⟩
  --> hz : 1 < 2  ⊢ Tame 1 (po 1 l n)
  · exact ⟨by fun_prop, uf 1 l n, by fun_prop, fun r h => by simp [po_one l n h]⟩

lemma SP_po (hz : z < 2) {M} (h : rr z 1 ≤ M) : SP M (po z) = smat z := by
  ext l m n; simp only [smat, orb_eq]
  --> l m n : ℕ
  --> ⊢ SP M (po z) l m n = ∑ x ∈ range (ng z), wt z x * (orbp z l m (node z x) * orbp z l n (node z x))
  exact quad_radius hz (density_deg hz l m l n).1 h (fun r e => by simp [po, e, ends_zero hz]) fun s _ e => by simp only [po, e]; /-> s : ℝ;  x✝ : s ≤ 1;  e : sroot z (rr z s) = s  ⊢ tt z s ^ beta z * orbp z l m s * (tt z s ^ beta z * orbp z l n s) = tt z s ^ (2 * beta z) * (orbp z l m s * orbp z l n s) -/ ring

lemma half_eq (hz : z < 2) {M} (h : rr z 1 ≤ M) {k} (hk' : k < 2 * Lm) {f g : ℝ → ℝ} (d : Deg f (ng z - 1)) (e : Deg g (ng z - 1)) (o : g 1 = 0) :
    ∫ s, tt z (sroot z s) ^ (2 * beta z) * g (sroot z s) * ∫ r, tt z (sroot z r) ^ (2 * beta z) * f (sroot z r) * hk z k r s ∂ρM s ∂ρM M =
      ∑ p ∈ range (ng z), ∑ q ∈ range (ng z), half z p q k * (f (node z p) * g (node z q)) := by
  obtain ⟨A, B, -⟩ := sroot_spec hz
  --> A : ∀ s ∈ Set.Icc 0 1, sroot z (rr z s) = s;  B : ∀ (r : ℝ), rr z 1 ≤ r → sroot z r = 1
  obtain ⟨u, v, h1, h2⟩ : ∃ u v : ℝ, (∀ p q, half z p q k = u * hm z p q (k + 2) + v * hm z p q k) ∧
      ∀ r s : ℝ, hk z k r s = (if z = 0 then s else 1 / s) * (u * (r / s) ^ (k + 2) + v * (r / s) ^ k) := by
    refine ⟨(if z = 0 then 1 / (2 * k + 3) else 0 : ℝ) / (2 * k + 1), (if z = 0 then -1 / (2 * k - 1) else 1 : ℝ) / (2 * k + 1), fun p q => ?_, fun r s => ?_⟩
    --> p q : ℕ
    --> ⊢ half z p q k = (if z = 0 then 1 / (2 * ↑k + 3) else 0) / (2 * ↑k + 1) * hm z p q (k + 2) + (if z = 0 then -1 / (2 * ↑k - 1) else 1) / (2 * ↑k + 1) * hm z p q k
    · unfold half; /-> ⊢ (if z = 0 then hm z p q (k + 2) / (2 * ↑k + 3) - hm z p q k / (2 * ↑k - 1) else hm z p q k) / (2 * ↑k + 1) = … -/ split_ifs <;> ring
    --> r s : ℝ
    --> ⊢ hk z k r s = (if z = 0 then s else 1 / s) * ((if z = 0 then 1 / (2 * ↑k + 3) else 0) / (2 * ↑k + 1) * (r / s) ^ (k + 2) + (if z = 0 then -1 / (2 * ↑k - 1) else 1) / (2 * ↑k + 1) * (r / s) ^ k)
    · unfold hk; /-> ⊢ (if z = 0 then s * ((r / s) ^ (k + 2) / (2 * ↑k + 3) - (r / s) ^ k / (2 * ↑k - 1)) else (r / s) ^ k / s) / (2 * ↑k + 1) = … -/ split_ifs <;> ring
  obtain ⟨i1, e1⟩ := quad2 hz d e (k := k + 2) (by omega)
  --> i1 : IntegrableOn (fun s => (jac z s * g s * if z = 0 then rr z s else 1 / rr z s) * ∫ (t : ℝ) in Set.Ioc 0 1, s * jac z (s * t) * f (s * t) * (rr z (s * t) / rr z s) ^ (k + 2)) (Set.Ioc 0 1) volume
  --> e1 : ∫ (s : ℝ) in Set.Ioc 0 1, (fun s => (jac z s * g s * if z = 0 then rr z s else 1 / rr z s) * ∫ (t : ℝ) in Set.Ioc 0 1, s * jac z (s * t) * f (s * t) * (rr z (s * t) / rr z s) ^ (k + 2)) s = ∑ p ∈ range (ng z), ∑ q ∈ range (ng z), hm z p q (k + 2) * (f (node z p) * g (node z q))
  obtain ⟨i2, e2⟩ := quad2 hz d e (k := k) (by omega)
  --> i2 : IntegrableOn (fun s => (jac z s * g s * if z = 0 then rr z s else 1 / rr z s) * ∫ (t : ℝ) in Set.Ioc 0 1, s * jac z (s * t) * f (s * t) * (rr z (s * t) / rr z s) ^ k) (Set.Ioc 0 1) volume
  --> e2 : ∫ (s : ℝ) in Set.Ioc 0 1, (fun s => (jac z s * g s * if z = 0 then rr z s else 1 / rr z s) * ∫ (t : ℝ) in Set.Ioc 0 1, s * jac z (s * t) * f (s * t) * (rr z (s * t) / rr z s) ^ k) s = ∑ p ∈ range (ng z), ∑ q ∈ range (ng z), hm z p q k * (f (node z p) * g (node z q))
  obtain ⟨_, -, j1⟩ := quad_inner hz d (k := k + 2) (by omega)
  --> j1 : ∀ s ∈ Set.Ioc 0 1, IntegrableOn (fun t => s * jac z (s * t) * f (s * t) * (rr z (s * t) / rr z s) ^ (k + 2)) (Set.Ioc 0 1) volume ∧ ∫ (t : ℝ) in Set.Ioc 0 1, s * jac z (s * t) * f (s * t) * (rr z (s * t) / rr z s) ^ (k + 2) = s * w✝ s ∧ s * w✝ s = ∑ b ∈ range (nq (2 * z + 1)), qw (2 * z + 1) b * (s * jac z (s * qx (2 * z + 1) b) * f (s * qx (2 * z + 1) b) * (rr z (s * qx (2 * z + 1) b) / rr z s) ^ (k + 2))
  obtain ⟨_, -, j2⟩ := quad_inner hz d (k := k) (by omega)
  --> j1 : ∀ s ∈ Set.Ioc 0 1, … ∧ … = s * w✝¹ s ∧ s * w✝¹ s = …
  --> j2 : ∀ s ∈ Set.Ioc 0 1, IntegrableOn (fun t => s * jac z (s * t) * f (s * t) * (rr z (s * t) / rr z s) ^ k) (Set.Ioc 0 1) volume ∧ ∫ (t : ℝ) in Set.Ioc 0 1, s * jac z (s * t) * f (s * t) * (rr z (s * t) / rr z s) ^ k = s * w✝ s ∧ s * w✝ s = ∑ b ∈ range (nq (2 * z + 1)), qw (2 * z + 1) b * (s * jac z (s * qx (2 * z + 1) b) * f (s * qx (2 * z + 1) b) * (rr z (s * qx (2 * z + 1) b) / rr z s) ^ k)
  conv_rhs => simp only [h1, add_mul, mul_assoc, sum_add_distrib, ← mul_sum]
  --> ⊢ … = u * ∑ i ∈ range (ng z), ∑ i_1 ∈ range (ng z), hm z i i_1 (k + 2) * (f (node z i) * g (node z i_1)) + v * ∑ i ∈ range (ng z), ∑ i_1 ∈ range (ng z), hm z i i_1 k * (f (node z i) * g (node z i_1))
  rw [← e1, ← e2, int_cut h fun r k => by simp [B r k.le, o], subst_rr hz (by simp), ← integral_const_mul u, ← integral_const_mul v,
    ← integral_add (i1.const_mul u) (i2.const_mul v)]
  refine setIntegral_congr_fun measurableSet_Ioc fun s a => ?_
  --> s : ℝ;  a : s ∈ Set.Ioc 0 1  ⊢ (long)
  simp only [one_mul, subst_rr hz a, ← integral_const_mul]
  rw [← integral_add (((j1 s a).1.const_mul _).const_mul u) (((j2 s a).1.const_mul _).const_mul v)]
  refine setIntegral_congr_fun measurableSet_Ioc fun t b => ?_
  --> t : ℝ;  b : t ∈ Set.Ioc 0 1  ⊢ (long)
  have c := mul_le_one₀ a.2 b.1.le b.2
  --> c : s * t ≤ 1  ⊢ (long)
  simp only [A s ⟨a.1.le, a.2⟩, A _ ⟨(mul_pos a.1 b.1).le, c⟩, jac_eq hz c, jac_eq hz a.2, h2]
  generalize rr z (s * t) / rr z s = x; /-> x : ℝ  ⊢ (long) -/ ring

lemma GP_po (hz : z < 2) {M} (h : rr z 1 ≤ M) : GP z M (po z) = GG z := by
  ext a b c d; under k m
  --> a b c d : Orb;  k : ℕ;  m : k ∈ range (2 * Lm)
  --> ⊢ (Gam k a.1 b.1 c.1 d.1 * KK z k M (fun r => po z a.1.1 a.2 r * po z c.1.1 c.2 r) fun r => po z b.1.1 b.2 r * po z d.1.1 d.2 r) = ∑ p ∈ range (ng (zz z)), ∑ q ∈ range (ng (zz z)), ker z p q k * (ov z a p * ov z b q * (ov z c p * ov z d q * Gam k a.1 b.1 c.1 d.1))
  have E (l m k n r) : po z l m r * po z k n r = tt z (sroot z r) ^ (2 * beta z) * (orbp z l m (sroot z r) * orbp z k n (sroot z r)) := by unfold po; /-> ⊢ tt z (sroot z r) ^ beta z * orbp z l m (sroot z r) * (tt z (sroot z r) ^ beta z * orbp z k n (sroot z r)) = … -/ ring
  have H (a c b d : Orb) := half_eq hz h (mem_range.1 m) (density_deg hz a.1.1 a.2 c.1.1 c.2).1 (density_deg hz b.1.1 b.2 d.1.1 d.2).1 (by simp [ends_zero hz])
  rw [KK_split hz k _ ((po_tame hz _ _).mul (po_cont _ _ _)) (by fun_prop)]; simp only [E]
  rw [H, H, add_comm, sum_comm]
  --> ⊢ Gam k a.1 b.1 c.1 d.1 * (∑ y ∈ range (ng z), ∑ x ∈ range (ng z), half z x y k * (orbp z b.1.1 b.2 (node z x) * orbp z d.1.1 d.2 (node z x) * (orbp z a.1.1 a.2 (node z y) * orbp z c.1.1 c.2 (node z y))) + ∑ p ∈ range (ng z), ∑ q ∈ range (ng z), half z p q k * (orbp z a.1.1 a.2 (node z p) * orbp z c.1.1 c.2 (node z p) * (orbp z b.1.1 b.2 (node z q) * orbp z d.1.1 d.2 (node z q)))) = …
  simp only [ov, show zz z = z by unfold zz; omega, ker, orb_eq, ← sum_add_distrib, mul_sum]
  under p _; under q _; /-> p : ℕ;  x✝¹ : p ∈ range (ng z);  q : ℕ;  x✝ : q ∈ range (ng z)  ⊢ Gam k a.1 b.1 c.1 d.1 * (half z q p k * (orbp z b.1.1 b.2 (node z q) * orbp z d.1.1 d.2 (node z q) * (orbp z a.1.1 a.2 (node z p) * orbp z c.1.1 c.2 (node z p))) + …) = (half z p q k + half z q p k) * (orbp z a.1.1 a.2 (node z p) * orbp z b.1.1 b.2 (node z q) * (orbp z c.1.1 c.2 (node z p) * orbp z d.1.1 d.2 (node z q) * Gam k a.1 b.1 c.1 d.1)) -/ ring

end

section
open Finset

/-! ## Multiplets of pair functions, and the Wigner-Eckart theorem -/

lemma low_step {c i j μ} (h : μ < 2 * lam c) (e : i + j = ba c + μ + 1) :
    jl (lam c) μ * low c i j = jm (bl c 0) i * low c (i - 1) j + jm (bl c 1) j * low c i (j - 1) := by
  rw [low, if_neg (by omega), if_neg (by omega), show i + j - ba c - 1 = μ by omega, mul_div_cancel₀ _ (jl_ne h)]
  --> ⊢ ((if i = 0 then 0 else jl (bl c 0) (i - 1) * low c (i - 1) j) + if j = 0 then 0 else jl (bl c 1) (j - 1) * low c i (j - 1)) = …
  simp [jm]

lemma low_raise {c} (h : ba c ≤ 2 * bl c 0) (h' : ba c ≤ 2 * bl c 1) {μ i j} (m : μ ≤ 2 * lam c) (hi : i ≤ 2 * bl c 0) (hj : j ≤ 2 * bl c 1)
    (e : i + j + 1 = ba c + μ) : jl (bl c 0) i * low c (i + 1) j + jl (bl c 1) j * low c i (j + 1) = jm (lam c) μ * low c i j := by
  induction μ generalizing i j with
  | zero =>
    --> m : 0 ≤ 2 * lam c;  e : i + j + 1 = ba c + 0
    --> ⊢ jl (bl c 0) i * low c (i + 1) j + jl (bl c 1) j * low c i (j + 1) = jm (lam c) 0 * low c i j
    rw [low, if_neg (by omega), if_pos (by omega), low, if_neg (by omega), if_pos (by omega), jm_zero, zero_mul]
    --> ⊢ jl (bl c 0) i * top (bl c 0) (bl c 1) (ba c) (i + 1) + jl (bl c 1) j * top (bl c 0) (bl c 1) (ba c) i = 0
    exact top_hw h e
  | succ μ ih =>
    --> ih : ∀ {i j : ℕ}, μ ≤ 2 * lam c → i ≤ 2 * bl c 0 → j ≤ 2 * bl c 1 → i + j + 1 = ba c + μ → jl (bl c 0) i * low c (i + 1) j + jl (bl c 1) j * low c i (j + 1) = jm (lam c) μ * low c i j
    --> m : μ + 1 ≤ 2 * lam c;  e : i + j + 1 = ba c + (μ + 1)
    --> ⊢ jl (bl c 0) i * low c (i + 1) j + jl (bl c 1) j * low c i (j + 1) = jm (lam c) (μ + 1) * low c i j
    have a := low_step (c := c) (i := i + 1) (j := j) m (by omega)
    --> a : jl (lam c) μ * low c (i + 1) j = jm (bl c 0) (i + 1) * low c (i + 1 - 1) j + jm (bl c 1) j * low c (i + 1) (j - 1)
    have b := low_step (c := c) (i := i) (j := j + 1) m (by omega)
    --> b : jl (lam c) μ * low c i (j + 1) = jm (bl c 0) i * low c (i - 1) (j + 1) + jm (bl c 1) (j + 1) * low c i (j + 1 - 1)
    rw [jm_succ, Nat.add_sub_cancel] at a b
    --> a : jl (lam c) μ * low c (i + 1) j = jl (bl c 0) i * low c i j + jm (bl c 1) j * low c (i + 1) (j - 1)
    --> b : jl (lam c) μ * low c i (j + 1) = jm (bl c 0) i * low c (i - 1) (j + 1) + jl (bl c 1) j * low c i j
    have u : jm (bl c 0) i * (jm (bl c 0) i * low c i j + jl (bl c 1) j * low c (i - 1) (j + 1)) = jm (bl c 0) i * (jm (lam c) μ * low c (i - 1) j) := by
      obtain _ | i := i
      --> hi : 0 ≤ 2 * bl c 0;  e : 0 + j + 1 = ba c + (μ + 1)
      --> a : jl (lam c) μ * low c (0 + 1) j = jl (bl c 0) 0 * low c 0 j + jm (bl c 1) j * low c (0 + 1) (j - 1)
      --> b : jl (lam c) μ * low c 0 (j + 1) = jm (bl c 0) 0 * low c (0 - 1) (j + 1) + jl (bl c 1) j * low c 0 j
      --> ⊢ jm (bl c 0) 0 * (jm (bl c 0) 0 * low c 0 j + jl (bl c 1) j * low c (0 - 1) (j + 1)) = jm (bl c 0) 0 * (jm (lam c) μ * low c (0 - 1) j)
      · simp
      --> hi : i + 1 ≤ 2 * bl c 0;  e : i + 1 + j + 1 = ba c + (μ + 1)
      --> a : jl (lam c) μ * low c (i + 1 + 1) j = jl (bl c 0) (i + 1) * low c (i + 1) j + jm (bl c 1) j * low c (i + 1 + 1) (j - 1)
      --> b : jl (lam c) μ * low c (i + 1) (j + 1) = jm (bl c 0) (i + 1) * low c (i + 1 - 1) (j + 1) + jl (bl c 1) j * low c (i + 1) j
      --> ⊢ jm (bl c 0) (i + 1) * (jm (bl c 0) (i + 1) * low c (i + 1) j + jl (bl c 1) j * low c (i + 1 - 1) (j + 1)) = jm (bl c 0) (i + 1) * (jm (lam c) μ * low c (i + 1 - 1) j)
      rw [jm_succ, Nat.add_sub_cancel, ih (by omega) (by omega) hj (by omega)]
    have v : jm (bl c 1) j * (jl (bl c 0) i * low c (i + 1) (j - 1) + jm (bl c 1) j * low c i j) = jm (bl c 1) j * (jm (lam c) μ * low c i (j - 1)) := by
      obtain _ | j := j
      --> hj : 0 ≤ 2 * bl c 1;  e : i + 0 + 1 = ba c + (μ + 1)
      --> a : jl (lam c) μ * low c (i + 1) 0 = jl (bl c 0) i * low c i 0 + jm (bl c 1) 0 * low c (i + 1) (0 - 1)
      --> b : jl (lam c) μ * low c i (0 + 1) = jm (bl c 0) i * low c (i - 1) (0 + 1) + jl (bl c 1) 0 * low c i 0
      --> u : jm (bl c 0) i * (jm (bl c 0) i * low c i 0 + jl (bl c 1) 0 * low c (i - 1) (0 + 1)) = jm (bl c 0) i * (jm (lam c) μ * low c (i - 1) 0)
      --> ⊢ jm (bl c 1) 0 * (jl (bl c 0) i * low c (i + 1) (0 - 1) + jm (bl c 1) 0 * low c i 0) = jm (bl c 1) 0 * (jm (lam c) μ * low c i (0 - 1))
      · simp
      --> hj : j + 1 ≤ 2 * bl c 1;  e : i + (j + 1) + 1 = ba c + (μ + 1)
      --> a : jl (lam c) μ * low c (i + 1) (j + 1) = jl (bl c 0) i * low c i (j + 1) + jm (bl c 1) (j + 1) * low c (i + 1) (j + 1 - 1)
      --> b : jl (lam c) μ * low c i (j + 1 + 1) = jm (bl c 0) i * low c (i - 1) (j + 1 + 1) + jl (bl c 1) (j + 1) * low c i (j + 1)
      --> u : jm (bl c 0) i * (jm (bl c 0) i * low c i (j + 1) + jl (bl c 1) (j + 1) * low c (i - 1) (j + 1 + 1)) = jm (bl c 0) i * (jm (lam c) μ * low c (i - 1) (j + 1))
      --> ⊢ jm (bl c 1) (j + 1) * (jl (bl c 0) i * low c (i + 1) (j + 1 - 1) + jm (bl c 1) (j + 1) * low c i (j + 1)) = jm (bl c 1) (j + 1) * (jm (lam c) μ * low c i (j + 1 - 1))
      rw [jm_succ, Nat.add_sub_cancel, ih (by omega) hi (by omega) (by omega)]
    have w : jm (lam c) μ * (jm (lam c) μ * low c i j) = jm (lam c) μ * (jm (bl c 0) i * low c (i - 1) j + jm (bl c 1) j * low c i (j - 1)) := by
      obtain _ | μ := μ
      --> ih : ∀ {i j : ℕ}, 0 ≤ 2 * lam c → i ≤ 2 * bl c 0 → j ≤ 2 * bl c 1 → i + j + 1 = ba c + 0 → … = jm (lam c) 0 * low c i j
      --> m : 0 + 1 ≤ 2 * lam c;  e : i + j + 1 = ba c + (0 + 1)
      --> a : jl (lam c) 0 * low c (i + 1) j = jl (bl c 0) i * low c i j + jm (bl c 1) j * low c (i + 1) (j - 1)
      --> b : jl (lam c) 0 * low c i (j + 1) = jm (bl c 0) i * low c (i - 1) (j + 1) + jl (bl c 1) j * low c i j
      --> u : … = jm (bl c 0) i * (jm (lam c) 0 * low c (i - 1) j)
      --> v : … = jm (bl c 1) j * (jm (lam c) 0 * low c i (j - 1))
      --> ⊢ jm (lam c) 0 * (jm (lam c) 0 * low c i j) = jm (lam c) 0 * …
      · simp
      --> ih : ∀ {i j : ℕ}, μ + 1 ≤ 2 * lam c → i ≤ 2 * bl c 0 → j ≤ 2 * bl c 1 → i + j + 1 = ba c + (μ + 1) → … = jm (lam c) (μ + 1) * low c i j
      --> m : μ + 1 + 1 ≤ 2 * lam c;  e : i + j + 1 = ba c + (μ + 1 + 1)
      --> a : jl (lam c) (μ + 1) * low c (i + 1) j = jl (bl c 0) i * low c i j + jm (bl c 1) j * low c (i + 1) (j - 1)
      --> b : jl (lam c) (μ + 1) * low c i (j + 1) = jm (bl c 0) i * low c (i - 1) (j + 1) + jl (bl c 1) j * low c i j
      --> u : … = jm (bl c 0) i * (jm (lam c) (μ + 1) * low c (i - 1) j)
      --> v : … = jm (bl c 1) j * (jm (lam c) (μ + 1) * low c i (j - 1))
      --> ⊢ jm (lam c) (μ + 1) * (jm (lam c) (μ + 1) * low c i j) = jm (lam c) (μ + 1) * …
      rw [jm_succ, low_step (by omega) (by omega)]
    have s : jl (bl c 0) i ^ 2 + jl (bl c 1) j ^ 2 - jm (bl c 0) i ^ 2 - jm (bl c 1) j ^ 2 + jm (lam c) μ ^ 2 = jl (lam c) μ ^ 2 := by
      rw [jl_sq hi, jl_sq hj, jm_sq hi, jm_sq hj, jm_sq (by omega), jl_sq (by omega)]
      --> ⊢ (↑i + 1) * (2 * ↑(bl c 0) - ↑i) + (↑j + 1) * (2 * ↑(bl c 1) - ↑j) - ↑i * (2 * ↑(bl c 0) + 1 - ↑i) - ↑j * (2 * ↑(bl c 1) + 1 - ↑j) + ↑μ * (2 * ↑(lam c) + 1 - ↑μ) = (↑μ + 1) * (2 * ↑(lam c) - ↑μ)
      have : (bl c 0 + bl c 1 + μ : ℝ) = lam c + i + j := by norm_cast; unfold lam; /-> ⊢ bl c 0 + bl c 1 + μ = bl c 0 + bl c 1 - ba c + i + j -/ omega
      linear_combination 2 * this
    rw [jm_succ]; apply mul_left_cancel₀ (jl_ne m)
    --> ⊢ jl (lam c) μ * (jl (bl c 0) i * low c (i + 1) j + jl (bl c 1) j * low c i (j + 1)) = jl (lam c) μ * (jl (lam c) μ * low c i j)
    linear_combination jl (bl c 0) i * a + jl (bl c 1) j * b + u + v - w + low c i j * s

/-- The pair function `i` of the group `g`, lowered `μ` times. -/
def pairf (g i μ : ℕ) : V2 := ∑ a ∈ range (gna g), E2 (bl (chan g a / 3) 0) (bl (chan g a / 3) 1)
  (fun i j => if i + j = ba (chan g a / 3) + μ then low (chan g a / 3) i j else 0) (fco (arr g i a))

lemma Gh_raise (f g) : Gh 0 f (lower g) = Gh 0 (raise f) g := by
  have k (g) : GF 0 f (lower g) = GF 0 (raise f) g := by
    rw [GF_symm, GF_symm _ _ g, GF, GF, app_raise _ (GG_comm 0), ip2_comm, ← ip2_raise, ip2_comm]
  rw [Gh_def, Gh_def, ← k, ← k]; congr 2; ext; /-> x✝¹ x✝ : Orb  ⊢ lower g x✝ x✝¹ = lower (fun a b => g b a) x✝¹ x✝ -/ exact add_comm _ _

lemma E2_mk (l k A F a i m b j n) : E2 l k A F ((a, i), m) ((b, j), n) = if a = l ∧ b = k then A i j * F m n else 0 := rfl

def Low (g : ℕ) : Prop := Lm ≤ g ∧ g < ngroup

variable [Fx]

lemma Low.chan {g a} (h : Low g) (k : a < gna g) : let c := chan g a / 3
    bl c 0 < Lm ∧ bl c 1 < Lm ∧ ba c ≤ 2 * bl c 0 ∧ ba c ≤ 2 * bl c 1 ∧ lam c = gL g ∧ (bl c 0 + bl c 1) % 2 = gp g ∧
      la (chan g a) = bl c 0 ∧ lb (chan g a) = bl c 1 := by
  obtain ⟨-, l, A, -⟩ := (Fx.low_groups g h.2).resolve_left h.1.not_gt
  --> l : gl g = 0
  --> A : ∀ a < gna g, Numerics.chan g a % 3 = 0 ∧ bd (Numerics.chan g a / 3) = 0 ∧ (la (Numerics.chan g a) + lb (Numerics.chan g a)) % 2 = gp g
  obtain ⟨a1, a2, a3⟩ := A a k
  --> a1 : Numerics.chan g a % 3 = 0;  a2 : bd (Numerics.chan g a / 3) = 0
  --> a3 : (la (Numerics.chan g a) + lb (Numerics.chan g a)) % 2 = gp g
  obtain ⟨b1, b2, b3⟩ := (Fx.groups g h.2).2 a k
  --> b1 : Numerics.chan g a < 3 * nchan;  b2 : lc (Numerics.chan g a) = gl g
  --> b3 : la (Numerics.chan g a) + lb (Numerics.chan g a) + lc (Numerics.chan g a) = gL g + deg (Numerics.chan g a)
  have := Fx.chans (Numerics.chan g a / 3) (by omega)
  --> this : bl (Numerics.chan g a / 3) 0 < Lm ∧ bl (Numerics.chan g a / 3) 1 < Lm ∧ bl (Numerics.chan g a / 3) 2 < Lm ∧ ba (Numerics.chan g a / 3) ≤ 2 * bl (Numerics.chan g a / 3) 0 ∧ ba (Numerics.chan g a / 3) ≤ 2 * bl (Numerics.chan g a / 3) 1
  have : la (Numerics.chan g a) = bl (Numerics.chan g a / 3) 0 ∧ lb (Numerics.chan g a) = bl (Numerics.chan g a / 3) 1 := by simp [la, lb, a1]
  simp only [lam, deg] at *; /-> b3 : … = gL g + (ba (Numerics.chan g a / 3) + bd (Numerics.chan g a / 3))  ⊢ (long) -/ omega

lemma pairf_lower {g μ} (h : Low g) (m : μ < 2 * gL g) (i) : lower (pairf g i μ) = jl (gL g) μ • pairf g i (μ + 1) := by
  ext ⟨⟨l, u⟩, p⟩ ⟨⟨k, v⟩, q⟩
  --> p l u q k v : ℕ
  --> ⊢ lower (pairf g i μ) ((l, u), p) ((k, v), q) = (jl (gL g) μ • pairf g i (μ + 1)) ((l, u), p) ((k, v), q)
  simp only [lower, pairf, Finset.sum_apply, Pi.smul_apply, smul_eq_mul, mul_sum, ← sum_add_distrib]; under a ha
  --> a : ℕ;  ha : a ∈ range (gna g)  ⊢ (long)
  have L := (h.chan (mem_range.1 ha)).2.2.2.2.1
  --> L : lam (chan g a / 3) = gL g  ⊢ (long)
  generalize chan g a / 3 = c at *
  --> c : ℕ;  L : lam c = gL g  ⊢ (long)
  rw [← L] at m ⊢
  --> m : μ < 2 * lam c  ⊢ (long)
  simp only [prev, jq, E2_mk]
  --> ⊢ ((jm l u * if l = bl c 0 ∧ k = bl c 1 then (if u - 1 + v = ba c + μ then low c (u - 1) v else 0) * fco (arr g i a) p q else 0) + jm k v * if l = bl c 0 ∧ k = bl c 1 then (if u + (v - 1) = ba c + μ then low c u (v - 1) else 0) * fco (arr g i a) p q else 0) = jl (lam c) μ * if l = bl c 0 ∧ k = bl c 1 then (if u + v = ba c + (μ + 1) then low c u v else 0) * fco (arr g i a) p q else 0
  by_cases e : l = bl c 0 ∧ k = bl c 1
  swap
  --> e : ¬(l = bl c 0 ∧ k = bl c 1)
  · simp only [if_neg e]; /-> ⊢ jm l u * 0 + jm k v * 0 = jl (lam c) μ * 0 -/ ring
  --> e : l = bl c 0 ∧ k = bl c 1
  obtain ⟨rfl, rfl⟩ := e
  --> ⊢ ((jm (bl c 0) u * if bl c 0 = bl c 0 ∧ bl c 1 = bl c 1 then … else 0) + jm (bl c 1) v * if bl c 0 = bl c 0 ∧ bl c 1 = bl c 1 then … else 0) = jl (lam c) μ * if bl c 0 = bl c 0 ∧ bl c 1 = bl c 1 then … else 0
  have x (t : ℝ) : jm (bl c 0) u * (if u - 1 + v = ba c + μ then t else 0) = jm (bl c 0) u * if u + v = ba c + (μ + 1) then t else 0 := by
    obtain _ | u := u
    --> ⊢ (jm (bl c 0) 0 * if 0 - 1 + v = ba c + μ then t else 0) = jm (bl c 0) 0 * if 0 + v = ba c + (μ + 1) then t else 0
    · simp
    --> ⊢ (jm (bl c 0) (u + 1) * if u + 1 - 1 + v = ba c + μ then t else 0) = jm (bl c 0) (u + 1) * if u + 1 + v = ba c + (μ + 1) then t else 0
    exact congrArg _ (if_congr (by omega) rfl rfl)
  have y (t : ℝ) : jm (bl c 1) v * (if u + (v - 1) = ba c + μ then t else 0) = jm (bl c 1) v * if u + v = ba c + (μ + 1) then t else 0 := by
    obtain _ | v := v
    --> x : ∀ (t : ℝ), (jm (bl c 0) u * if u - 1 + 0 = ba c + μ then t else 0) = jm (bl c 0) u * if u + 0 = ba c + (μ + 1) then t else 0
    --> ⊢ (jm (bl c 1) 0 * if u + (0 - 1) = ba c + μ then t else 0) = jm (bl c 1) 0 * if u + 0 = ba c + (μ + 1) then t else 0
    · simp
    --> x : ∀ (t : ℝ), (jm (bl c 0) u * if u - 1 + (v + 1) = ba c + μ then t else 0) = jm (bl c 0) u * if u + (v + 1) = ba c + (μ + 1) then t else 0
    --> ⊢ (jm (bl c 1) (v + 1) * if u + (v + 1 - 1) = ba c + μ then t else 0) = jm (bl c 1) (v + 1) * if u + (v + 1) = ba c + (μ + 1) then t else 0
    exact congrArg _ (if_congr (by omega) rfl rfl)
  simp only [and_self, if_true, ← mul_assoc, x, y]
  --> ⊢ (jm (bl c 0) u * if u + v = ba c + (μ + 1) then low c (u - 1) v else 0) * fco (arr g i a) p q + (jm (bl c 1) v * if u + v = ba c + (μ + 1) then low c u (v - 1) else 0) * fco (arr g i a) p q = (jl (lam c) μ * if u + v = ba c + (μ + 1) then low c u v else 0) * fco (arr g i a) p q
  split_ifs with e
  --> e : u + v = ba c + (μ + 1)
  --> ⊢ jm (bl c 0) u * low c (u - 1) v * fco (arr g i a) p q + jm (bl c 1) v * low c u (v - 1) * fco (arr g i a) p q = jl (lam c) μ * low c u v * fco (arr g i a) p q
  · rw [low_step m e]; /-> ⊢ … = (jm (bl c 0) u * low c (u - 1) v + jm (bl c 1) v * low c u (v - 1)) * fco (arr g i a) p q -/ ring
  --> e : ¬u + v = ba c + (μ + 1)
  --> ⊢ jm (bl c 0) u * 0 * fco (arr g i a) p q + jm (bl c 1) v * 0 * fco (arr g i a) p q = jl (lam c) μ * 0 * fco (arr g i a) p q
  · ring

lemma pairf_raise {g μ N a b} (h : Low g) (m : μ ≤ 2 * gL g) (i) (ha : a ∈ OS N) (hb : b ∈ OS N) :
    raise (pairf g i μ) a b = jm (gL g) μ * pairf g i (μ - 1) a b := by
  obtain ⟨⟨l, u⟩, p⟩ := a; obtain ⟨⟨k, v⟩, q⟩ := b
  --> p l u : ℕ;  ha : ((l, u), p) ∈ OS N;  q k v : ℕ;  hb : ((k, v), q) ∈ OS N
  --> ⊢ raise (pairf g i μ) ((l, u), p) ((k, v), q) = jm (gL g) μ * pairf g i (μ - 1) ((l, u), p) ((k, v), q)
  simp only [raise, pairf, Finset.sum_apply, mul_sum, ← sum_add_distrib]; under a x
  --> a : ℕ;  x : a ∈ range (gna g)  ⊢ (long)
  obtain ⟨-, -, h1, h2, L, -⟩ := h.chan (mem_range.1 x)
  --> h1 : ba (chan g a / 3) ≤ 2 * bl (chan g a / 3) 0;  h2 : ba (chan g a / 3) ≤ 2 * bl (chan g a / 3) 1
  --> L : lam (chan g a / 3) = gL g  ⊢ (long)
  generalize chan g a / 3 = c at *
  --> c : ℕ;  h1 : ba c ≤ 2 * bl c 0;  h2 : ba c ≤ 2 * bl c 1;  L : lam c = gL g  ⊢ (long)
  rw [← L] at m ⊢
  --> m : μ ≤ 2 * lam c  ⊢ (long)
  simp only [next, jp, E2_mk]
  --> ⊢ ((jl l u * if l = bl c 0 ∧ k = bl c 1 then (if u + 1 + v = ba c + μ then low c (u + 1) v else 0) * fco (arr g i a) p q else 0) + jl k v * if l = bl c 0 ∧ k = bl c 1 then (if u + (v + 1) = ba c + μ then low c u (v + 1) else 0) * fco (arr g i a) p q else 0) = jm (lam c) μ * if l = bl c 0 ∧ k = bl c 1 then (if u + v = ba c + (μ - 1) then low c u v else 0) * fco (arr g i a) p q else 0
  by_cases e : l = bl c 0 ∧ k = bl c 1
  swap
  --> e : ¬(l = bl c 0 ∧ k = bl c 1)
  · simp only [if_neg e]; /-> ⊢ jl l u * 0 + jl k v * 0 = jm (lam c) μ * 0 -/ ring
  --> e : l = bl c 0 ∧ k = bl c 1
  obtain ⟨rfl, rfl⟩ := e
  --> ha : ((bl c 0, u), p) ∈ OS N;  hb : ((bl c 1, v), q) ∈ OS N
  --> ⊢ ((jl (bl c 0) u * if bl c 0 = bl c 0 ∧ bl c 1 = bl c 1 then … else 0) + jl (bl c 1) v * if bl c 0 = bl c 0 ∧ bl c 1 = bl c 1 then … else 0) = jm (lam c) μ * if bl c 0 = bl c 0 ∧ bl c 1 = bl c 1 then … else 0
  simp only [and_self, if_true, ← mul_assoc, ← add_mul]; congr 1
  --> ⊢ ((jl (bl c 0) u * if u + 1 + v = ba c + μ then low c (u + 1) v else 0) + jl (bl c 1) v * if u + (v + 1) = ba c + μ then low c u (v + 1) else 0) = jm (lam c) μ * if u + v = ba c + (μ - 1) then low c u v else 0
  by_cases e : u + v + 1 = ba c + μ
  --> e : u + v + 1 = ba c + μ
  · rw [if_pos (by omega), if_pos (by omega), low_raise h1 h2 m (mem_OS.1 ha).2.1 (mem_OS.1 hb).2.1 e]
    --> ⊢ jm (lam c) μ * low c ((bl c 0, u), p).1.2 ((bl c 1, v), q).1.2 = …
    obtain _ | μ := μ
    --> m : 0 ≤ 2 * lam c;  e : u + v + 1 = ba c + 0
    --> ⊢ jm (lam c) 0 * … = jm (lam c) 0 * if u + v = ba c + (0 - 1) then low c u v else 0
    · simp
    --> m : μ + 1 ≤ 2 * lam c;  e : u + v + 1 = ba c + (μ + 1)
    --> ⊢ jm (lam c) (μ + 1) * … = jm (lam c) (μ + 1) * if u + v = ba c + (μ + 1 - 1) then low c u v else 0
    rw [if_pos (by omega)]
  --> e : ¬u + v + 1 = ba c + μ
  · rw [if_neg (by omega), if_neg (by omega)]
    --> ⊢ jl (bl c 0) u * 0 + jl (bl c 1) v * 0 = jm (lam c) μ * if u + v = ba c + (μ - 1) then low c u v else 0
    obtain _ | μ := μ
    --> m : 0 ≤ 2 * lam c;  e : ¬u + v + 1 = ba c + 0
    --> ⊢ jl (bl c 0) u * 0 + jl (bl c 1) v * 0 = jm (lam c) 0 * if u + v = ba c + (0 - 1) then low c u v else 0
    · simp
    --> m : μ + 1 ≤ 2 * lam c;  e : ¬u + v + 1 = ba c + (μ + 1)
    --> ⊢ … = jm (lam c) (μ + 1) * if u + v = ba c + (μ + 1 - 1) then low c u v else 0
    rw [if_neg (by omega)]; /-> ⊢ jl (bl c 0) u * 0 + jl (bl c 1) v * 0 = jm (lam c) (μ + 1) * 0 -/ ring

lemma pairf_ne {g i μ a b} (h : Low g) (ne : pairf g i μ a b ≠ 0) : mz a + mz b = gL g - μ ∧ (a.1.1 + b.1.1) % 2 = gp g := by
  simp only [pairf, Finset.sum_apply] at ne
  --> ne : ∑ c ∈ range (gna g), E2 (bl (chan g c / 3) 0) (bl (chan g c / 3) 1) (fun i j => if i + j = ba (chan g c / 3) + μ then low (chan g c / 3) i j else 0) (fco (arr g i c)) a b ≠ 0
  obtain ⟨α, x, ne⟩ := exists_ne_zero_of_sum_ne_zero ne
  --> α : ℕ;  x : α ∈ range (gna g)
  --> ne : E2 (bl (chan g α / 3) 0) (bl (chan g α / 3) 1) (fun i j => if i + j = ba (chan g α / 3) + μ then low (chan g α / 3) i j else 0) (fco (arr g i α)) a b ≠ 0
  have := h.chan (mem_range.1 x)
  --> this : have c := chan g α / 3; bl c 0 < Lm ∧ bl c 1 < Lm ∧ ba c ≤ 2 * bl c 0 ∧ ba c ≤ 2 * bl c 1 ∧ lam c = gL g ∧ (bl c 0 + bl c 1) % 2 = gp g ∧ la (chan g α) = bl c 0 ∧ lb (chan g α) = bl c 1
  simp only [E2, ite_ne_right_iff, mul_ne_zero_iff] at ne
  --> ne : (a.1.1 = bl (chan g α / 3) 0 ∧ b.1.1 = bl (chan g α / 3) 1) ∧ (a.1.2 + b.1.2 = ba (chan g α / 3) + μ ∧ low (chan g α / 3) a.1.2 b.1.2 ≠ 0) ∧ fco (arr g i α) a.2 b.2 ≠ 0
  obtain ⟨_, ⟨_, -⟩, -⟩ := ne
  --> ne : ∑ c ∈ range (gna g), E2 (bl (chan g c / 3) 0) (bl (chan g c / 3) 1) (fun i j => if i + j = ba (chan g c / 3) + μ then low (chan g c / 3) i j else 0) (fco (arr g i c)) a b ≠ 0
  --> left✝¹ : a.1.1 = bl (chan g α / 3) 0 ∧ b.1.1 = bl (chan g α / 3) 1
  --> left✝ : a.1.2 + b.1.2 = ba (chan g α / 3) + μ
  simp only [mz, lam] at *; omega

lemma Gh_step {g h μ ν} (a : Low g) (b : Low h) (m : μ ≤ 2 * gL g) (n : ν < 2 * gL h) (i j) :
    jl (gL h) ν * Gh 0 (pairf g i μ) (pairf h j (ν + 1)) = jm (gL g) μ * Gh 0 (pairf g i (μ - 1)) (pairf h j ν) := by
  rw [← smul_eq_mul, ← map_smul, ← pairf_lower b n, Gh_raise, ← smul_eq_mul, ← LinearMap.map_smul₂, Gh_def, Gh_def]
  --> ⊢ (GF 0 (raise (pairf g i μ)) (pairf h j ν) - GF 0 (raise (pairf g i μ)) fun a b => pairf h j ν b a) = GF 0 (jm (gL g) μ • pairf g i (μ - 1)) (pairf h j ν) - GF 0 (jm (gL g) μ • pairf g i (μ - 1)) fun a b => pairf h j ν b a
  refine congrArg₂ _ ?_ ?_ <;> (under u x; under v y; rw [pairf_raise a m i x y]; rfl)

lemma Gh_same {g μ} (a : Low g) (m : μ ≤ 2 * gL g) (i j) : Gh 0 (pairf g i μ) (pairf g j μ) = ∑ a ∈ range (gna g), (HH g a i j + HH g a j i) := by
  induction μ with
  | zero =>
    --> m : 0 ≤ 2 * gL g
    --> ⊢ ((Gh 0) (pairf g i 0)) (pairf g j 0) = ∑ a ∈ range (gna g), (HH g a i j + HH g a j i)
    obtain ⟨y, l, A, -⟩ := (Fx.low_groups g a.2).resolve_left a.1.not_gt
    --> y : gy g = 0;  l : gl g = 0
    --> A : ∀ a < gna g, chan g a % 3 = 0 ∧ bd (chan g a / 3) = 0 ∧ (la (chan g a) + lb (chan g a)) % 2 = gp g
    have this (i) : pairf g i 0 = ∑ a ∈ range (gna g), FG g i a 0 := by
      under a k
      --> a : ℕ;  k : a ∈ range (gna g)
      --> ⊢ E2 (bl (chan g a / 3) 0) (bl (chan g a / 3) 1) (fun i j => if i + j = ba (chan g a / 3) + 0 then low (chan g a / 3) i j else 0) (fco (arr g i a)) = FG g i a 0
      obtain ⟨a1, a2, -⟩ := A a (mem_range.1 k)
      --> a1 : chan g a % 3 = 0;  a2 : bd (chan g a / 3) = 0
      simp [FG, la, lb, ang, a1, base, a2, ctop, top, raw, length]
    rw [← sum_HH, y, l, sum_range_one, this, this]
  --> ih : μ ≤ 2 * gL g → ((Gh 0) (pairf g i μ)) (pairf g j μ) = ∑ a ∈ range (gna g), (HH g a i j + HH g a j i)
  --> m : μ + 1 ≤ 2 * gL g
  --> ⊢ ((Gh 0) (pairf g i (μ + 1))) (pairf g j (μ + 1)) = ∑ a ∈ range (gna g), (HH g a i j + HH g a j i)
  | succ μ ih => rw [← ih (by omega)]; apply mul_left_cancel₀ (jl_ne m); rw [Gh_step a a m m, jm_succ]; /-> ⊢ jl (gL g) μ * ((Gh 0) (pairf g i (μ + 1 - 1))) (pairf g j μ) = jl (gL g) μ * ((Gh 0) (pairf g i μ)) (pairf g j μ) -/ rfl

lemma Gh_apart {g h μ ν} (a : Low g) (b : Low h) (m : μ ≤ 2 * gL g) (n : ν ≤ 2 * gL h) (i j) (ne : μ ≠ ν ∨ gp g ≠ gp h) :
    Gh 0 (pairf g i μ) (pairf h j ν) = 0 := by
  obtain ne | ne := ne
  --> ne : μ ≠ ν
  · wlog lt : μ < ν generalizing g h μ ν i j
    --> this : ∀ {g h μ ν : ℕ}, Low g → Low h → μ ≤ 2 * gL g → ν ≤ 2 * gL h → ∀ (i j : ℕ), μ ≠ ν → μ < ν → ((Gh 0) (pairf g i μ)) (pairf h j ν) = 0
    --> lt : ¬μ < ν
    · rw [Gh_symm]; /-> ⊢ ((Gh 0) (pairf h j ν)) (pairf g i μ) = 0 -/ exact this b a n m j i ne.symm (by omega)
    --> lt : μ < ν
    clear ne
    induction ν generalizing μ with
    --> n : 0 ≤ 2 * gL h;  lt : μ < 0  ⊢ ((Gh 0) (pairf g i μ)) (pairf h j 0) = 0
    | zero => omega
    | succ ν ih =>
      --> ih : ∀ {μ : ℕ}, μ ≤ 2 * gL g → ν ≤ 2 * gL h → μ < ν → ((Gh 0) (pairf g i μ)) (pairf h j ν) = 0
      --> n : ν + 1 ≤ 2 * gL h;  lt : μ < ν + 1  ⊢ ((Gh 0) (pairf g i μ)) (pairf h j (ν + 1)) = 0
      apply mul_left_cancel₀ (jl_ne n); rw [Gh_step a b m n]
      --> ⊢ jm (gL g) μ * ((Gh 0) (pairf g i (μ - 1))) (pairf h j ν) = jl (gL h) ν * 0
      obtain _ | μ := μ
      --> m : 0 ≤ 2 * gL g;  lt : 0 < ν + 1
      --> ⊢ jm (gL g) 0 * ((Gh 0) (pairf g i (0 - 1))) (pairf h j ν) = jl (gL h) ν * 0
      · simp
      --> m : μ + 1 ≤ 2 * gL g;  lt : μ + 1 < ν + 1
      --> ⊢ jm (gL g) (μ + 1) * ((Gh 0) (pairf g i (μ + 1 - 1))) (pairf h j ν) = jl (gL h) ν * 0
      rw [ih (by omega) (by omega) (by omega)]; /-> ⊢ jm (gL g) (μ + 1) * 0 = jl (gL h) ν * 0 -/ simp
  --> ne : gp g ≠ gp h
  have k (f : V2) (p : ∀ c d, f c d ≠ 0 → (c.1.1 + d.1.1) % 2 = gp h) : GF 0 (pairf g i μ) f = 0 := by
    refine sum_eq_zero fun u _ => sum_eq_zero fun v _ => mul_eq_zero_of_ne_zero_imp_eq_zero fun x =>
      sum_eq_zero fun c _ => sum_eq_zero fun d _ => mul_eq_zero_of_ne_zero_imp_eq_zero fun y => ?_
    --> u : Orb;  x✝³ : u ∈ OS (nr (zz 0));  v : Orb;  x✝² : v ∈ OS (nr (zz 0));  x : pairf g i μ u v ≠ 0
    --> c : Orb;  x✝¹ : c ∈ OS (nr (zz 0));  d : Orb;  x✝ : d ∈ OS (nr (zz 0));  y : GG 0 u v c d ≠ 0
    --> ⊢ f c d = 0
    by_contra z; /-> z : ¬f c d = 0  ⊢ False -/ exact ne (by rw [← (pairf_ne a x).2, (GG_ne y).2, p c d z])
  rw [Gh_def, k _ fun c d x => (pairf_ne b x).2, k _ fun c d x => by rw [add_comm]; exact (pairf_ne b x).2, sub_self]

/-! ## Pieces -/

def E3 (l1 l2 l3 : ℕ) (A T : ℕ → ℕ → ℕ → ℝ) : V3 := fun a b c =>
  if a.1.1 = l1 ∧ b.1.1 = l2 ∧ c.1.1 = l3 then A a.1.2 b.1.2 c.1.2 * T a.2 b.2 c.2 else 0

def piece (y : ℕ) (c : Orb) : V2 :=
  (if c.1.1 = pl y then ptop y c.1.2 else 0) • ∑ i ∈ range (pn y), coef (pv y + i) c.2 • pairf (pg y) (pf y + i) (pd y - c.1.2)

lemma piece_low {y} (h : y < npiece) : Low (pg y) := ⟨(Fx.pieces y h).1, (Fx.pieces y h).2.1⟩

lemma coef_ne {v n} (h : coef v n ≠ 0) : vlo v ≤ n ∧ n < vhi v := (ite_ne_right_iff.1 h).1

lemma fco_ne {f m n} (h : fco f m n ≠ 0) : ∃ r < rank f, (vlo (fu f + r) ≤ m ∧ m < vhi (fu f + r)) ∧ vlo (fv f + r) ≤ n ∧ n < vhi (fv f + r) :=
  let ⟨r, a, b⟩ := exists_ne_zero_of_sum_ne_zero h
  ⟨r, mem_range.1 a, coef_ne (left_ne_zero_of_mul b), coef_ne (right_ne_zero_of_mul b)⟩

lemma spectator_ne {y i k} (h : y < npiece) (a : i ∈ range (pn y)) (ne : coef (pv y + i) k ≠ 0) : plo y ≤ k ∧ k < phi y := by
  have := (Fx.pieces y h).2.2.2.2.2.2.2.2.2 i (mem_range.1 a); have := coef_ne ne; /-> this✝ : plo y ≤ vlo (pv y + i) ∧ vhi (pv y + i) ≤ phi y;  this : vlo (pv y + i) ≤ k ∧ k < vhi (pv y + i) -/ omega

lemma ten_eq {y a} (h : y < npiece) (x : a < gna (pg y)) (m n k) : ten y a m n k = ∑ i ∈ range (pn y), fco (parr y i a) m n * coef (pv y + i) k := by
  obtain ⟨-, -, l, A⟩ := Fx.limits y h a x
  --> l : lim y a 4 ≤ pn y
  --> A : ∀ i < pn y, ∀ r < rank (parr y i a), a < pna y ∧ i < lim y a 4 ∧ lim y a 0 ≤ vlo (fu (parr y i a) + r) ∧ vhi (fu (parr y i a) + r) ≤ lim y a 1 ∧ lim y a 2 ≤ vlo (fv (parr y i a) + r) ∧ vhi (fv (parr y i a) + r) ≤ lim y a 3
  rw [sum_cut l fun i u v => mul_eq_zero_of_left (by by_contra ne; obtain ⟨r, w, -⟩ := fco_ne ne; exact (A i v r w).2.1.not_ge u) _, ten]
  --> ⊢ (if lim y a 4 = 1 then ft (parr y 0 a) m n * coef (pv y) k else ∑ u ∈ range (lim y a 4), ft (parr y u a) m n * coef (pv y + u) k) = ∑ i ∈ range (lim y a 4), …
  split_ifs with e
  --> e : lim y a 4 = 1
  --> ⊢ ft (parr y 0 a) m n * coef (pv y) k = ∑ i ∈ range (lim y a 4), fco (parr y i a) m n * coef (pv y + i) k
  · simp [e, ft]
  --> e : ¬lim y a 4 = 1
  --> ⊢ ∑ u ∈ range (lim y a 4), ft (parr y u a) m n * coef (pv y + u) k = ∑ i ∈ range (lim y a 4), fco (parr y i a) m n * coef (pv y + i) k
  · rfl

lemma piece_eq {y} (h : y < npiece) (a b c) :
    piece y c a b = ∑ α ∈ range (pna y), E3 (bl (pc y α) 0) (bl (pc y α) 1) (pl y) (pang y α) (ten y α) a b c := by
  rw [← sum_cut (Fx.pieces y h).2.2.2.2.2.2.1 fun α u v => ?_]
  --> ⊢ piece y c a b = ∑ i ∈ range (gna (pg y)), E3 (bl (pc y i) 0) (bl (pc y i) 1) (pl y) (pang y i) (ten y i) a b c
  · simp only [piece, pairf, Pi.smul_apply, Finset.sum_apply, smul_eq_mul, mul_sum]
    --> ⊢ ∑ x ∈ range (pn y), ∑ i ∈ range (gna (pg y)), (if c.1.1 = pl y then ptop y c.1.2 else 0) * (coef (pv y + x) c.2 * E2 (bl (chan (pg y) i / 3) 0) (bl (chan (pg y) i / 3) 1) (fun i_1 j => if i_1 + j = ba (chan (pg y) i / 3) + (pd y - c.1.2) then low (chan (pg y) i / 3) i_1 j else 0) (fco (arr (pg y) (pf y + x) i)) a b) = …
    rw [sum_comm]; under α x
    --> α : ℕ;  x : α ∈ range (gna (pg y))
    --> ⊢ ∑ x ∈ range (pn y), … * (coef (pv y + x) c.2 * E2 (bl (chan (pg y) α / 3) 0) (bl (chan (pg y) α / 3) 1) (fun i j => if i + j = ba (chan (pg y) α / 3) + (pd y - c.1.2) then low (chan (pg y) α / 3) i j else 0) (fco (arr (pg y) (pf y + x) α)) a b) = E3 (bl (pc y α) 0) (bl (pc y α) 1) (pl y) (pang y α) (ten y α) a b c
    rw [E3, ten_eq h (mem_range.1 x), ← ite_zero_mul, mul_sum]; under i _
    --> i : ℕ;  x✝ : i ∈ range (pn y)
    --> ⊢ … * (coef (pv y + i) c.2 * E2 (bl (chan (pg y) α / 3) 0) (bl (chan (pg y) α / 3) 1) … (fco (arr (pg y) (pf y + i) α)) a b) = (if a.1.1 = bl (pc y α) 0 ∧ b.1.1 = bl (pc y α) 1 ∧ c.1.1 = pl y then pang y α a.1.2 b.1.2 c.1.2 else 0) * (fco (parr y i α) a.2 b.2 * coef (pv y + i) c.2)
    unfold E2 pang ptop parr pc; beta_reduce
    split_ifs <;> first | omega | ring
  --> α : ℕ;  u : pna y ≤ α;  v : α < gna (pg y)
  --> ⊢ E3 (bl (pc y α) 0) (bl (pc y α) 1) (pl y) (pang y α) (ten y α) a b c = 0
  rw [E3, ten_eq h v, sum_eq_zero, mul_zero, ite_self]
  --> ⊢ ∀ x ∈ range (pn y), fco (parr y x α) a.2 b.2 * coef (pv y + x) c.2 = 0
  refine fun i w => mul_eq_zero_of_left ?_ _
  --> i : ℕ;  w : i ∈ range (pn y)  ⊢ fco (parr y i α) a.2 b.2 = 0
  by_contra ne; obtain ⟨r, z, -⟩ := fco_ne ne
  --> ne : ¬fco (parr y i α) a.2 b.2 = 0;  r : ℕ;  z : r < rank (parr y i α)  ⊢ False
  exact ((Fx.limits y h α v).2.2.2 i (mem_range.1 w) r z).1.not_ge u

lemma piece_supp {y a b} (h : y < npiece) (x : a ∈ ON) (z : b ∈ ON) (k : ¬(a ∈ OR ∧ b ∈ OR)) (c) : piece y c a b = 0 := by
  simp only [piece, pairf, Pi.smul_apply, Finset.sum_apply, smul_eq_mul]
  --> ⊢ (if c.1.1 = pl y then ptop y c.1.2 else 0) * ∑ x ∈ range (pn y), coef (pv y + x) c.2 * ∑ c_1 ∈ range (gna (pg y)), E2 (bl (chan (pg y) c_1 / 3) 0) (bl (chan (pg y) c_1 / 3) 1) (fun i j => if i + j = ba (chan (pg y) c_1 / 3) + (pd y - c.1.2) then low (chan (pg y) c_1 / 3) i j else 0) (fco (arr (pg y) (pf y + x) c_1)) a b = 0
  refine mul_eq_zero_of_right _ (sum_eq_zero fun i u => mul_eq_zero_of_right _ (sum_eq_zero fun α v => ite_eq_right_iff.2 fun e => mul_eq_zero_of_right _ ?_))
  --> i : ℕ;  u : i ∈ range (pn y);  α : ℕ;  v : α ∈ range (gna (pg y))
  --> e : a.1.1 = bl (chan (pg y) α / 3) 0 ∧ b.1.1 = bl (chan (pg y) α / 3) 1
  --> ⊢ fco (arr (pg y) (pf y + i) α) a.2 b.2 = 0
  by_contra ne; obtain ⟨r, w, m, n⟩ := fco_ne ne
  --> ne : ¬fco (arr (pg y) (pf y + i) α) a.2 b.2 = 0;  r : ℕ;  w : r < rank (arr (pg y) (pf y + i) α)
  --> m : vlo (fu (arr (pg y) (pf y + i) α) + r) ≤ a.2 ∧ a.2 < vhi (fu (arr (pg y) (pf y + i) α) + r)
  --> n : vlo (fv (arr (pg y) (pf y + i) α) + r) ≤ b.2 ∧ b.2 < vhi (fv (arr (pg y) (pf y + i) α) + r)
  --> ⊢ False
  rw [mem_range] at u v
  --> u : i < pn y;  v : α < gna (pg y)
  obtain ⟨-, -, -, -, -, -, e1, e2⟩ := (piece_low h).chan v
  --> e1 : la (chan (pg y) α) = bl (chan (pg y) α / 3) 0
  --> e2 : lb (chan (pg y) α) = bl (chan (pg y) α / 3) 1
  have := (Fx.pieces y h).2.2.2.2.2.1
  --> this : pf y + pn y ≤ gni (pg y)
  obtain ⟨-, -, -, n1, -, -, n2⟩ := (Fx.arrays _ (piece_low h).2 (pf y + i) (by omega)).2 α v r w
  --> n1 : vhi (fu (arr (pg y) (pf y + i) α) + r) ≤ nr (zz (gy (pg y))) (la (chan (pg y) α))
  --> n2 : vhi (fv (arr (pg y) (pf y + i) α) + r) ≤ nr (zz (gy (pg y))) (lb (chan (pg y) α))
  have y0 : zz (gy (pg y)) = 0 := by rw [((Fx.low_groups _ (piece_low h).2).resolve_left (piece_low h).1.not_gt).1]; /-> ⊢ zz 0 = 0 -/ rfl
  rw [y0, e1, ← e.1] at n1; rw [y0, e2, ← e.2] at n2
  --> n1 : vhi (fu (arr (pg y) (pf y + i) α) + r) ≤ nr 0 a.1.1
  --> n2 : vhi (fv (arr (pg y) (pf y + i) α) + r) ≤ nr 0 b.1.1
  simp only [mem_OS] at x z k; /-> x : a.1.1 < Lm ∧ a.1.2 ≤ 2 * a.1.1 ∧ a.2 < nn a.1.1;  z : b.1.1 < Lm ∧ b.1.2 ≤ 2 * b.1.1 ∧ b.2 < nn b.1.1;  k : ¬((a.1.1 < Lm ∧ a.1.2 ≤ 2 * a.1.1 ∧ a.2 < nr 0 a.1.1) ∧ b.1.1 < Lm ∧ b.1.2 ≤ 2 * b.1.1 ∧ b.2 < nr 0 b.1.1) -/ omega

lemma piece_hw {y} {L : ℕ} (h : y < npiece) (e : gL (pg y) + pl y = L + pd y) : HW L fun a b c => piece y c a b := by
  intro a x b z c _
  --> a : Orb;  x : a ∈ ON;  b : Orb;  z : b ∈ ON;  c : Orb;  a✝ : c ∈ ON
  --> ⊢ raise3 (fun a b c => piece y c a b) a b c = 0 ∧ (mz a + mz b + mz c ≠ ↑L → (fun a b c => piece y c a b) a b c = 0)
  have d := (Fx.pieces y h).2.2.2.1
  --> d : pd y ≤ 2 * gL (pg y)
  simp only [raise3, piece, Pi.smul_apply, Finset.sum_apply, smul_eq_mul, mul_sum, ← sum_add_distrib]
  obtain ⟨⟨l, j⟩, n⟩ := c
  --> n l j : ℕ;  a✝ : ((l, j), n) ∈ ON  ⊢ (long)
  by_cases k : l = pl y
  swap
  --> k : ¬l = pl y  ⊢ (long)
  · simp [k, next]
  --> k : l = pl y  ⊢ (long)
  subst k
  --> a✝ : ((pl y, j), n) ∈ ON  ⊢ (long)
  refine ⟨sum_eq_zero fun i _ => ?_, fun ne => sum_eq_zero fun i _ => ?_⟩
  --> i : ℕ;  x✝ : i ∈ range (pn y)  ⊢ (long)
  · have r := pairf_raise (μ := pd y - j) (piece_low h) (by omega) (pf y + i) x z
    --> r : raise (pairf (pg y) (pf y + i) (pd y - j)) a b = jm (gL (pg y)) (pd y - j) * pairf (pg y) (pf y + i) (pd y - j - 1) a b
    --> ⊢ (long)
    have t : jm (gL (pg y)) (pd y - j) * ptop y j + jl (pl y) j * ptop y (j + 1) = 0 := by
      by_cases k : j + 1 ≤ pd y
      --> k : j + 1 ≤ pd y
      · rw [ptop, ptop, if_pos k, if_pos (by omega), show pd y - j = pd y - (j + 1) + 1 by omega, jm_succ]; /-> ⊢ jl (gL (pg y)) (pd y - (j + 1)) * top (gL (pg y)) (pl y) (pd y) (pd y - (j + 1) + 1) + jl (pl y) j * top (gL (pg y)) (pl y) (pd y) (pd y - (j + 1)) = 0 -/ exact top_hw d (by omega)
      --> k : ¬j + 1 ≤ pd y
      · rw [show pd y - j = 0 by omega, ptop.eq_1 y (j + 1), if_neg k]; /-> ⊢ jm (gL (pg y)) 0 * ptop y j + jl (pl y) j * 0 = 0 -/ simp
    rw [show next ((pl y, j), n) = ((pl y, j + 1), n) from rfl, jp.eq_1 ((pl y, j), n)]
    simp only [if_true, raise, Nat.sub_sub] at r ⊢
    --> r : jp a * pairf (pg y) (pf y + i) (pd y - j) (next a) b + jp b * pairf (pg y) (pf y + i) (pd y - j) a (next b) = jm (gL (pg y)) (pd y - j) * pairf (pg y) (pf y + i) (pd y - (j + 1)) a b
    --> ⊢ jp a * (ptop y j * (coef (pv y + i) n * pairf (pg y) (pf y + i) (pd y - j) (next a) b)) + jp b * (ptop y j * (coef (pv y + i) n * pairf (pg y) (pf y + i) (pd y - j) a (next b))) + jl (pl y) j * (ptop y (j + 1) * (coef (pv y + i) n * pairf (pg y) (pf y + i) (pd y - (j + 1)) a b)) = 0
    linear_combination coef (pv y + i) n * (ptop y j * r + pairf (pg y) (pf y + i) (pd y - (j + 1)) a b * t)
  --> ne : mz a + mz b + mz ((pl y, j), n) ≠ ↑L;  i : ℕ;  x✝ : i ∈ range (pn y)
  --> ⊢ (if ((pl y, j), n).1.1 = pl y then ptop y ((pl y, j), n).1.2 else 0) * (coef (pv y + i) ((pl y, j), n).2 * pairf (pg y) (pf y + i) (pd y - ((pl y, j), n).1.2) a b) = 0
  · by_contra k
    --> k : ¬(if ((pl y, j), n).1.1 = pl y then ptop y ((pl y, j), n).1.2 else 0) * (coef (pv y + i) ((pl y, j), n).2 * pairf (pg y) (pf y + i) (pd y - ((pl y, j), n).1.2) a b) = 0
    --> ⊢ False
    simp only [if_true, mul_eq_zero, not_or] at k
    --> k : ¬ptop y j = 0 ∧ ¬coef (pv y + i) n = 0 ∧ ¬pairf (pg y) (pf y + i) (pd y - j) a b = 0
    have := (pairf_ne (piece_low h) k.2.2).1; have := (ite_ne_right_iff.1 k.1).1
    --> this✝ : mz a + mz b = ↑(gL (pg y)) - ↑(pd y - j);  this : j ≤ pd y
    rw [mz.eq_1 ((pl y, j), n)] at ne; dsimp only at ne; /-> ne : mz a + mz b + (↑(pl y) - ↑j) ≠ ↑L -/ omega

def Box (T : ℕ → ℕ → ℕ → ℝ) (a b c d e f : ℕ) : Prop := ∀ m n k, T m n k ≠ 0 → (a ≤ m ∧ m < b) ∧ (c ≤ n ∧ n < d) ∧ e ≤ k ∧ k < f

lemma Box.s {T a b c d e f} (h : Box T a b c d e f) : Box (fun m n k => T n m k) c d a b e f := fun _ _ _ x => and_left_comm.1 (h _ _ _ x)
lemma Box.t {T a b c d e f} (h : Box T a b c d e f) : Box (fun m n k => T m k n) a b e f c d := fun _ _ _ x => (h _ _ _ x).imp id And.symm

lemma ten_box {y a} (h : y < npiece) (x : a < gna (pg y)) : Box (ten y a) (lim y a 0) (lim y a 1) (lim y a 2) (lim y a 3) (plo y) (phi y) := by
  intro m n k ne
  --> m n k : ℕ;  ne : ten y a m n k ≠ 0
  --> ⊢ (lim y a 0 ≤ m ∧ m < lim y a 1) ∧ (lim y a 2 ≤ n ∧ n < lim y a 3) ∧ plo y ≤ k ∧ k < phi y
  rw [ten_eq h x] at ne
  --> ne : ∑ i ∈ range (pn y), fco (parr y i a) m n * coef (pv y + i) k ≠ 0
  obtain ⟨i, u, ne⟩ := exists_ne_zero_of_sum_ne_zero ne
  --> i : ℕ;  u : i ∈ range (pn y);  ne : fco (parr y i a) m n * coef (pv y + i) k ≠ 0
  obtain ⟨r, w, _⟩ := fco_ne (left_ne_zero_of_mul ne)
  --> r : ℕ;  w : r < rank (parr y i a)
  --> right✝ : (vlo (fu (parr y i a) + r) ≤ m ∧ m < vhi (fu (parr y i a) + r)) ∧ vlo (fv (parr y i a) + r) ≤ n ∧ n < vhi (fv (parr y i a) + r)
  have := (Fx.limits y h a x).2.2.2 i (mem_range.1 u) r w
  --> this : a < pna y ∧ i < lim y a 4 ∧ lim y a 0 ≤ vlo (fu (parr y i a) + r) ∧ vhi (fu (parr y i a) + r) ≤ lim y a 1 ∧ lim y a 2 ≤ vlo (fv (parr y i a) + r) ∧ vhi (fv (parr y i a) + r) ≤ lim y a 3
  have := spectator_ne h u (right_ne_zero_of_mul ne); /-> this : plo y ≤ k ∧ k < phi y -/ omega

lemma sum_window {N} (s h : ℕ) (le : h ≤ N) {f : ℕ → ℝ} (z : ∀ n, f n ≠ 0 → s ≤ n ∧ n < h) :
    ∑ n ∈ range N, f n = ∑ i ∈ range (h - s), f (s + i) := by
  rw [← sum_Ico_eq_sum_range]
  --> ⊢ ∑ n ∈ range N, f n = ∑ k ∈ Ico s h, f k
  exact (sum_subset (fun n => by simp; omega) fun n _ k => by_contra fun ne => k (mem_Ico.2 (z n ne))).symm

lemma res_gen {l1 l2 l3 d a1 b1 a2 b2 a3 b3 c1 d1 c2 d2 c3 d3 : ℕ} {A T U : ℕ → ℕ → ℕ → ℝ}
    (H : l1 < Lm ∧ l2 < Lm ∧ l3 < Lm ∧ b1 ≤ nn l1 ∧ b2 ≤ nn l2 ∧ b3 ≤ nn l3 ∧ (∀ i j k, i + j + k ≠ d → A i j k = 0) ∧ Box T a1 b1 a2 b2 a3 b3)
    (u : Box U c1 d1 c2 d2 c3 d3) (k1 k2 k3 : ℕ) (B : ℕ → ℕ → ℕ → ℝ) :
    (if l1 = k1 ∧ l2 = k2 ∧ l3 = k3 then if min b3 d3 - max a3 c3 = 0 then 0 else
      (∑ i ∈ range (2 * l1 + 1), ∑ j ∈ range (2 * l2 + 1), if i + j ≤ d ∧ d ≤ i + j + 2 * l3 then A i j (d - (i + j)) * B i j (d - (i + j)) else 0) *
      ∑ i ∈ range (min b1 d1 - max a1 c1), ∑ j ∈ range (min b2 d2 - max a2 c2), ∑ k ∈ range (min b3 d3 - max a3 c3),
        T (max a1 c1 + i) (max a2 c2 + j) (max a3 c3 + k) * U (max a1 c1 + i) (max a2 c2 + j) (max a3 c3 + k) /
          (c0 + en l1 (max a1 c1 + i) + en l2 (max a2 c2 + j) + en l3 (max a3 c3 + k)) else 0) =
    S3 fun a b c => E3 l1 l2 l3 A T a b c * E3 k1 k2 k3 B U a b c / DD a b c := by
  obtain ⟨h1, h2, h3, n1, n2, n3, zA, t⟩ := H
  --> h1 : l1 < Lm;  h2 : l2 < Lm;  h3 : l3 < Lm;  n1 : b1 ≤ nn l1;  n2 : b2 ≤ nn l2;  n3 : b3 ≤ nn l3
  --> zA : ∀ (i j k : ℕ), i + j + k ≠ d → A i j k = 0;  t : Box T a1 b1 a2 b2 a3 b3
  rw [S3, sum_wave h1 _ fun a h => by simp [E3, h]]
  --> ⊢ … = ∑ j ∈ range (2 * l1 + 1), ∑ n ∈ range (nn l1), ∑ b ∈ ON, ∑ c ∈ ON, E3 l1 l2 l3 A T ((l1, j), n) b c * E3 k1 k2 k3 B U ((l1, j), n) b c / DD ((l1, j), n) b c
  conv_rhs => enter [2, i, 2, m]; rw [sum_wave h2 _ fun a h => by simp [E3, h]]; enter [2, j, 2, n]; rw [sum_wave h3 _ fun a h => by simp [E3, h]]
  --> ⊢ … = ∑ i ∈ range (2 * l1 + 1), ∑ m ∈ range (nn l1), ∑ j ∈ range (2 * l2 + 1), ∑ n ∈ range (nn l2), ∑ j_1 ∈ range (2 * l3 + 1), ∑ n_1 ∈ range (nn l3), E3 l1 l2 l3 A T ((l1, i), m) ((l2, j), n) ((l3, j_1), n_1) * E3 k1 k2 k3 B U ((l1, i), m) ((l2, j), n) ((l3, j_1), n_1) / DD ((l1, i), m) ((l2, j), n) ((l3, j_1), n_1)
  by_cases e : l1 = k1 ∧ l2 = k2 ∧ l3 = k3
  swap
  --> e : ¬(l1 = k1 ∧ l2 = k2 ∧ l3 = k3)
  · simp only [E3, if_neg e]; /-> ⊢ 0 = ∑ x ∈ range (2 * l1 + 1), ∑ x_1 ∈ range (nn l1), ∑ x_2 ∈ range (2 * l2 + 1), ∑ x_3 ∈ range (nn l2), ∑ x_4 ∈ range (2 * l3 + 1), ∑ x_5 ∈ range (nn l3), (if True ∧ True ∧ True then A x x_2 x_4 * T x_1 x_3 x_5 else 0) * 0 / DD ((l1, x), x_1) ((l2, x_2), x_3) ((l3, x_4), x_5) -/ simp
  --> e : l1 = k1 ∧ l2 = k2 ∧ l3 = k3
  simp only [E3, if_pos e, and_self, if_true, DD, eo]
  --> ⊢ (if min b3 d3 - max a3 c3 = 0 then 0 else …) = ∑ x ∈ range (2 * l1 + 1), ∑ x_1 ∈ range (nn l1), ∑ x_2 ∈ range (2 * l2 + 1), ∑ x_3 ∈ range (nn l2), ∑ x_4 ∈ range (2 * l3 + 1), ∑ n ∈ range (nn l3), A x x_2 x_4 * T x_1 x_3 n * (B x x_2 x_4 * U x_1 x_3 n) / (c0 + en l1 x_1 + en l2 x_3 + en l3 n)
  have z {m n k} (ne : T m n k * U m n k / (c0 + en l1 m + en l2 n + en l3 k) ≠ 0) :=
    And.intro (t m n k (left_ne_zero_of_mul (div_ne_zero_iff.1 ne).1)) (u m n k (right_ne_zero_of_mul (div_ne_zero_iff.1 ne).1))
  --> z : ∀ {m n k : ℕ}, T m n k * U m n k / (c0 + en l1 m + en l2 n + en l3 k) ≠ 0 → ((a1 ≤ m ∧ m < b1) ∧ (a2 ≤ n ∧ n < b2) ∧ a3 ≤ k ∧ k < b3) ∧ (c1 ≤ m ∧ m < d1) ∧ (c2 ≤ n ∧ n < d2) ∧ c3 ≤ k ∧ k < d3
  refine Eq.trans (b := (∑ i ∈ range (2 * l1 + 1), ∑ j ∈ range (2 * l2 + 1), ∑ k ∈ range (2 * l3 + 1), A i j k * B i j k) *
    ∑ m ∈ range (nn l1), ∑ n ∈ range (nn l2), ∑ k ∈ range (nn l3), T m n k * U m n k / (c0 + en l1 m + en l2 n + en l3 k)) ?_ ?_
  --> ⊢ … = (∑ i ∈ range (2 * l1 + 1), ∑ j ∈ range (2 * l2 + 1), ∑ k ∈ range (2 * l3 + 1), A i j k * B i j k) * ∑ m ∈ range (nn l1), ∑ n ∈ range (nn l2), ∑ k ∈ range (nn l3), T m n k * U m n k / (c0 + en l1 m + en l2 n + en l3 k)
  · rw [ite_eq_right_iff.2 fun h => by simp [h]]
    symm; refine congrArg₂ _ ?_ ?_
    --> ⊢ ∑ i ∈ range (2 * l1 + 1), … = ∑ i ∈ range (2 * l1 + 1), ∑ j ∈ range (2 * l2 + 1), if i + j ≤ d ∧ d ≤ i + j + 2 * l3 then A i j (d - (i + j)) * B i j (d - (i + j)) else 0
    · under i _; under j _; /-> i : ℕ;  x✝¹ : i ∈ range (2 * l1 + 1);  j : ℕ;  x✝ : j ∈ range (2 * l2 + 1)  ⊢ ∑ k ∈ range (2 * l3 + 1), A i j k * B i j k = if i + j ≤ d ∧ d ≤ i + j + 2 * l3 then A i j (d - (i + j)) * B i j (d - (i + j)) else 0 -/ exact sum_pick fun k h => by rw [zA _ _ _ h, zero_mul]
    --> ⊢ … = ∑ i ∈ range (min b1 d1 - max a1 c1), ∑ j ∈ range (min b2 d2 - max a2 c2), ∑ k ∈ range (min b3 d3 - max a3 c3), T (max a1 c1 + i) (max a2 c2 + j) (max a3 c3 + k) * U (max a1 c1 + i) (max a2 c2 + j) (max a3 c3 + k) / (c0 + en l1 (max a1 c1 + i) + en l2 (max a2 c2 + j) + en l3 (max a3 c3 + k))
    rw [sum_window (max a1 c1) (min b1 d1) (by omega) fun m ne => by
      --> m : ℕ
      --> ne : ∑ n ∈ range (nn l2), ∑ k ∈ range (nn l3), T m n k * U m n k / (c0 + en l1 m + en l2 n + en l3 k) ≠ 0
      --> ⊢ max a1 c1 ≤ m ∧ m < min b1 d1
      obtain ⟨_, -, ne⟩ := exists_ne_zero_of_sum_ne_zero ne; obtain ⟨_, -, ne⟩ := exists_ne_zero_of_sum_ne_zero ne; have := z ne; /-> ne✝ : ∑ k ∈ range (nn l3), T m w✝¹ k * U m w✝¹ k / (c0 + en l1 m + en l2 w✝¹ + en l3 k) ≠ 0;  ne : T m w✝¹ w✝ * U m w✝¹ w✝ / (c0 + en l1 m + en l2 w✝¹ + en l3 w✝) ≠ 0;  this : ((a1 ≤ m ∧ m < b1) ∧ (a2 ≤ w✝¹ ∧ w✝¹ < b2) ∧ a3 ≤ w✝ ∧ w✝ < b3) ∧ (c1 ≤ m ∧ m < d1) ∧ (c2 ≤ w✝¹ ∧ w✝¹ < d2) ∧ c3 ≤ w✝ ∧ w✝ < d3 -/ omega]
    --> ⊢ ∑ i ∈ range (min b1 d1 - max a1 c1), ∑ n ∈ range (nn l2), ∑ k ∈ range (nn l3), T (max a1 c1 + i) n k * U (max a1 c1 + i) n k / (c0 + en l1 (max a1 c1 + i) + en l2 n + en l3 k) = …
    under i _
    --> i : ℕ;  x✝ : i ∈ range (min b1 d1 - max a1 c1)
    --> ⊢ ∑ n ∈ range (nn l2), ∑ k ∈ range (nn l3), T (max a1 c1 + i) n k * U (max a1 c1 + i) n k / (c0 + en l1 (max a1 c1 + i) + en l2 n + en l3 k) = ∑ j ∈ range (min b2 d2 - max a2 c2), ∑ k ∈ range (min b3 d3 - max a3 c3), T (max a1 c1 + i) (max a2 c2 + j) (max a3 c3 + k) * U (max a1 c1 + i) (max a2 c2 + j) (max a3 c3 + k) / (c0 + en l1 (max a1 c1 + i) + en l2 (max a2 c2 + j) + en l3 (max a3 c3 + k))
    rw [sum_window (max a2 c2) (min b2 d2) (by omega) fun m ne => by obtain ⟨_, -, ne⟩ := exists_ne_zero_of_sum_ne_zero ne; have := z ne; omega]
    --> ⊢ ∑ i_1 ∈ range (min b2 d2 - max a2 c2), ∑ k ∈ range (nn l3), T (max a1 c1 + i) (max a2 c2 + i_1) k * U (max a1 c1 + i) (max a2 c2 + i_1) k / (c0 + en l1 (max a1 c1 + i) + en l2 (max a2 c2 + i_1) + en l3 k) = …
    under j _
    --> j : ℕ;  x✝ : j ∈ range (min b2 d2 - max a2 c2)
    --> ⊢ ∑ k ∈ range (nn l3), T (max a1 c1 + i) (max a2 c2 + j) k * U (max a1 c1 + i) (max a2 c2 + j) k / (… + en l3 k) = ∑ k ∈ range (min b3 d3 - max a3 c3), T (max a1 c1 + i) (max a2 c2 + j) (max a3 c3 + k) * U (max a1 c1 + i) (max a2 c2 + j) (max a3 c3 + k) / (c0 + en l1 (max a1 c1 + i) + en l2 (max a2 c2 + j) + en l3 (max a3 c3 + k))
    rw [sum_window (max a3 c3) (min b3 d3) (by omega) fun m ne => by have := z ne; /-> m : ℕ;  ne : T (max a1 c1 + i) (max a2 c2 + j) m * U (max a1 c1 + i) (max a2 c2 + j) m / (c0 + en l1 (max a1 c1 + i) + en l2 (max a2 c2 + j) + en l3 m) ≠ 0;  this : ((a1 ≤ max a1 c1 + i ∧ max a1 c1 + i < b1) ∧ (a2 ≤ max a2 c2 + j ∧ max a2 c2 + j < b2) ∧ a3 ≤ m ∧ m < b3) ∧ (c1 ≤ max a1 c1 + i ∧ max a1 c1 + i < d1) ∧ (c2 ≤ max a2 c2 + j ∧ max a2 c2 + j < d2) ∧ c3 ≤ m ∧ m < d3  ⊢ max a3 c3 ≤ m ∧ m < min b3 d3 -/ omega]
  --> ⊢ (∑ i ∈ range (2 * l1 + 1), ∑ j ∈ range (2 * l2 + 1), ∑ k ∈ range (2 * l3 + 1), A i j k * B i j k) * ∑ m ∈ range (nn l1), ∑ n ∈ range (nn l2), ∑ k ∈ range (nn l3), T m n k * U m n k / (c0 + en l1 m + en l2 n + en l3 k) = …
  · rw [sum_mul_sum]; under i _; under m _; rw [sum_mul_sum]; under j _; under n _; rw [sum_mul_sum]; under k _; under p _; /-> i : ℕ;  x✝⁵ : i ∈ range (2 * l1 + 1);  m : ℕ;  x✝⁴ : m ∈ range (nn l1);  j : ℕ;  x✝³ : j ∈ range (2 * l2 + 1);  n : ℕ;  x✝² : n ∈ range (nn l2);  k : ℕ;  x✝¹ : k ∈ range (2 * l3 + 1);  p : ℕ;  x✝ : p ∈ range (nn l3)  ⊢ A i j k * B i j k * (T m n p * U m n p / (c0 + en l1 m + en l2 n + en l3 p)) = A i j k * T m n p * (B i j k * U m n p) / (c0 + en l1 m + en l2 n + en l3 p) -/ ring

def Rs (f g : V3) : ℝ := S3 fun a b c => f a b c * asum g a b c / DD a b c

lemma Rs_eq (f g) : 6 * Rs f g = S3 fun a b c => asum f a b c * asum g a b c / DD a b c := by
  have : Anti fun a b c => asum g a b c / DD a b c := fun a b c => by
    --> a b c : Orb
    --> ⊢ (fun a b c => asum g a b c / DD a b c) b a c = -(fun a b c => asum g a b c / DD a b c) a b c ∧ (fun a b c => asum g a b c / DD a b c) a c b = -(fun a b c => asum g a b c / DD a b c) a b c
    simp only [DD, asum]; /-> ⊢ (g b a c - g a b c + g a c b - g b c a + g c b a - g c a b) / (c0 + eo b + eo a + eo c) = -((g a b c - g b a c + g b c a - g a c b + g c a b - g c b a) / (c0 + eo a + eo b + eo c)) ∧ (g a c b - g c a b + g c b a - g a b c + g b a c - g b c a) / (c0 + eo a + eo c + eo b) = -((g a b c - g b a c + g b c a - g a c b + g c a b - g c b a) / (c0 + eo a + eo b + eo c)) -/ constructor <;> ring
  simp only [Rs, mul_div_assoc, ← S3_anti this]; /-> ⊢ (S3 fun a b c => asum g a b c / DD a b c * asum f a b c) = S3 fun a b c => asum f a b c * (asum g a b c / DD a b c) -/ simp only [mul_comm]

lemma Rs_piece {y w} (h : y < npiece) (k : w < npiece) :
    Rs (fun a b c => piece y c a b) (fun a b c => piece w c a b) = ∑ a ∈ range (pna y), ∑ b ∈ range (pna w), res y a w b := by
  have s (n) (f : ℕ → V3) : S3 (fun a b c => ∑ i ∈ range n, f i a b c) = ∑ i ∈ range n, S3 (f i) := by
    simp only [S3]; /-> ⊢ ∑ x ∈ ON, ∑ x_1 ∈ ON, ∑ x_2 ∈ ON, ∑ i ∈ range n, f i x x_1 x_2 = ∑ i ∈ range n, ∑ a ∈ ON, ∑ b ∈ ON, ∑ c ∈ ON, f i a b c -/ simp only [sum_comm (s := ON) (t := range n)]
  simp only [Rs, asum, piece_eq h, piece_eq k, ← sum_add_distrib, ← sum_sub_distrib, sum_mul_sum, sum_div, s]
  under a x; under b z
  --> a : ℕ;  x : a ∈ range (pna y);  b : ℕ;  z : b ∈ range (pna w)  ⊢ (long)
  have P := Fx.pieces y h
  --> P : Lm ≤ pg y ∧ pg y < ngroup ∧ pl y < Lm ∧ pd y ≤ 2 * gL (pg y) ∧ pd y ≤ 2 * pl y ∧ pf y + pn y ≤ gni (pg y) ∧ pna y ≤ gna (pg y) ∧ phi y ≤ nn (pl y) ∧ 0 < pk y ∧ ∀ i < pn y, plo y ≤ vlo (pv y + i) ∧ vhi (pv y + i) ≤ phi y
  --> ⊢ (long)
  replace x := (mem_range.1 x).trans_le P.2.2.2.2.2.2.1
  --> x : a < gna (pg y)  ⊢ (long)
  have u := ten_box k ((mem_range.1 z).trans_le (Fx.pieces w k).2.2.2.2.2.2.1)
  --> u : Box (ten w b) (lim w b 0) (lim w b 1) (lim w b 2) (lim w b 3) (plo w) (phi w)  ⊢ (long)
  have C := (piece_low h).chan x; have L := Fx.limits y h a x
  --> C : have c := chan (pg y) a / 3; bl c 0 < Lm ∧ bl c 1 < Lm ∧ ba c ≤ 2 * bl c 0 ∧ ba c ≤ 2 * bl c 1 ∧ lam c = gL (pg y) ∧ (bl c 0 + bl c 1) % 2 = gp (pg y) ∧ la (chan (pg y) a) = bl c 0 ∧ lb (chan (pg y) a) = bl c 1
  --> L : lim y a 1 ≤ nn (bl (pc y a) 0) ∧ lim y a 3 ≤ nn (bl (pc y a) 1) ∧ lim y a 4 ≤ pn y ∧ ∀ i < pn y, ∀ r < rank (parr y i a), a < pna y ∧ i < lim y a 4 ∧ lim y a 0 ≤ vlo (fu (parr y i a) + r) ∧ vhi (fu (parr y i a) + r) ≤ lim y a 1 ∧ lim y a 2 ≤ vlo (fv (parr y i a) + r) ∧ vhi (fv (parr y i a) + r) ≤ lim y a 3
  --> ⊢ (long)
  have H : bl (pc y a) 0 < Lm ∧ bl (pc y a) 1 < Lm ∧ _ ∧ _ ∧ _ ∧ _ ∧ (∀ i j k, i + j + k ≠ ba (pc y a) + pd y → pang y a i j k = 0) ∧ _ :=
    ⟨C.1, C.2.1, P.2.2.1, L.1, L.2.1, P.2.2.2.2.2.2.2.1, fun _ _ _ e => if_neg e, ten_box h x⟩
  --> H : bl (pc y a) 0 < Lm ∧ bl (pc y a) 1 < Lm ∧ pl y < Lm ∧ lim y a 1 ≤ nn (bl (pc y a) 0) ∧ lim y a 3 ≤ nn (bl (pc y a) 1) ∧ phi y ≤ nn (pl y) ∧ (∀ (i j k : ℕ), i + j + k ≠ ba (pc y a) + pd y → pang y a i j k = 0) ∧ Box (ten y a) (lim y a 0) (lim y a 1) (lim y a 2) (lim y a 3) (plo y) (phi y)
  --> ⊢ (long)
  have e : res y a w b = res123 y a w b - res213 y a w b + res231 y a w b - res132 y a w b + res312 y a w b - res321 y a w b := by
    rw [res, ite_eq_left_iff]; intro ne
    --> ne : ¬bl (pc y a) 0 + bl (pc y a) 1 + pl y = bl (pc w b) 0 + bl (pc w b) 1 + pl w
    --> ⊢ 0 = res123 y a w b - res213 y a w b + res231 y a w b - res132 y a w b + res312 y a w b - res321 y a w b
    rw [res123, res213, res231, res132, res312, res321]; iterate 6 rw [if_neg (by omega)]
    --> ⊢ 0 = 0 - 0 + 0 - 0 + 0 - 0
    ring
  have r1 : res123 y a w b = _ := res_gen H u (bl (pc w b) 0) (bl (pc w b) 1) (pl w) (pang w b)
  --> r1 : res123 y a w b = S3 fun a_1 b_1 c => E3 (bl (pc y a) 0) (bl (pc y a) 1) (pl y) (pang y a) (ten y a) a_1 b_1 c * E3 (bl (pc w b) 0) (bl (pc w b) 1) (pl w) (pang w b) (ten w b) a_1 b_1 c / DD a_1 b_1 c
  --> ⊢ (long)
  have r2 : res213 y a w b = _ := res_gen H u.s (bl (pc w b) 1) (bl (pc w b) 0) (pl w) fun i j k => pang w b j i k
  --> r2 : res213 y a w b = S3 fun a_1 b_1 c => E3 (bl (pc y a) 0) (bl (pc y a) 1) (pl y) (pang y a) (ten y a) a_1 b_1 c * E3 (bl (pc w b) 1) (bl (pc w b) 0) (pl w) (fun i j k => pang w b j i k) (fun m n k => ten w b n m k) a_1 b_1 c / DD a_1 b_1 c
  --> ⊢ (long)
  have r3 : res231 y a w b = _ := res_gen H u.t.s (pl w) (bl (pc w b) 0) (bl (pc w b) 1) fun i j k => pang w b j k i
  --> r3 : res231 y a w b = S3 fun a_1 b_1 c => E3 (bl (pc y a) 0) (bl (pc y a) 1) (pl y) (pang y a) (ten y a) a_1 b_1 c * E3 (pl w) (bl (pc w b) 0) (bl (pc w b) 1) (fun i j k => pang w b j k i) (fun m n k => ten w b n k m) a_1 b_1 c / DD a_1 b_1 c
  --> ⊢ (long)
  have r4 : res132 y a w b = _ := res_gen H u.t (bl (pc w b) 0) (pl w) (bl (pc w b) 1) fun i j k => pang w b i k j
  --> r4 : res132 y a w b = S3 fun a_1 b_1 c => E3 (bl (pc y a) 0) (bl (pc y a) 1) (pl y) (pang y a) (ten y a) a_1 b_1 c * E3 (bl (pc w b) 0) (pl w) (bl (pc w b) 1) (fun i j k => pang w b i k j) (fun m n k => ten w b m k n) a_1 b_1 c / DD a_1 b_1 c
  --> ⊢ (long)
  have r5 : res312 y a w b = _ := res_gen H u.s.t (bl (pc w b) 1) (pl w) (bl (pc w b) 0) fun i j k => pang w b k i j
  --> r5 : res312 y a w b = S3 fun a_1 b_1 c => E3 (bl (pc y a) 0) (bl (pc y a) 1) (pl y) (pang y a) (ten y a) a_1 b_1 c * E3 (bl (pc w b) 1) (pl w) (bl (pc w b) 0) (fun i j k => pang w b k i j) (fun m n k => ten w b k m n) a_1 b_1 c / DD a_1 b_1 c
  --> ⊢ (long)
  have r6 : res321 y a w b = _ := res_gen H u.s.t.s (pl w) (bl (pc w b) 1) (bl (pc w b) 0) fun i j k => pang w b k j i
  --> r6 : res321 y a w b = S3 fun a_1 b_1 c => E3 (bl (pc y a) 0) (bl (pc y a) 1) (pl y) (pang y a) (ten y a) a_1 b_1 c * E3 (pl w) (bl (pc w b) 1) (bl (pc w b) 0) (fun i j k => pang w b k j i) (fun m n k => ten w b k n m) a_1 b_1 c / DD a_1 b_1 c
  --> ⊢ (long)
  rw [e, r1, r2, r3, r4, r5, r6, ← S3_sub, ← S3_add, ← S3_sub, ← S3_add, ← S3_sub]
  refine S3_congr fun p _ q _ r _ => ?_
  --> p : Orb;  x✝² : p ∈ ON;  q : Orb;  x✝¹ : q ∈ ON;  r : Orb;  x✝ : r ∈ ON  ⊢ (long)
  simp only [← sub_div, ← add_div, ← mul_sub, ← mul_add]; congr 2
  simp only [E3, and_comm, and_left_comm, and_assoc]

lemma G_piece {y w L} (h : y < npiece) (k : w < npiece) (e : gL (pg y) + pl y = L + pd y) (f : gL (pg w) + pl w = L + pd w) :
    |∑ c ∈ ON, Gh 0 (piece y c) (piece w c) - if pg y = pg w ∧ pl y = pl w then repulsion y w else 0| ≤ √(slack y / pk y) * √(slack w / pk w) := by
  obtain ⟨-, -, l, d1, -, n1, -, top1, k1, -⟩ := Fx.pieces y h
  --> l : pl y < Lm;  d1 : pd y ≤ 2 * gL (pg y);  n1 : pf y + pn y ≤ gni (pg y);  top1 : phi y ≤ nn (pl y)
  --> k1 : 0 < pk y
  obtain ⟨-, -, -, d2, -, n2, -, -, k2, -⟩ := Fx.pieces w k
  --> d2 : pd w ≤ 2 * gL (pg w);  n2 : pf w + pn w ≤ gni (pg w);  k2 : 0 < pk w
  have a := piece_low h; have b := piece_low k
  --> a : Low (pg y);  b : Low (pg w)
  have ex : ∑ c ∈ ON, Gh 0 (piece y c) (piece w c) = ∑ m ∈ range (2 * pl y + 1), ptop y m * (if pl y = pl w then ptop w m else 0) *
      ∑ n ∈ range (nn (pl y)), ∑ i ∈ range (pn y), ∑ j ∈ range (pn w), coef (pv y + i) n * coef (pv w + j) n *
        Gh 0 (pairf (pg y) (pf y + i) (pd y - m)) (pairf (pg w) (pf w + j) (pd w - m)) := by
    rw [sum_wave l _ fun a h => by simp only [piece, if_neg h, zero_smul, map_zero, LinearMap.zero_apply]]; under m _
    --> m : ℕ;  x✝ : m ∈ range (2 * pl y + 1)
    --> ⊢ ∑ n ∈ range (nn (pl y)), ((Gh 0) (piece y ((pl y, m), n))) (piece w ((pl y, m), n)) = …
    simp only [piece, if_true, map_smul, map_sum, LinearMap.smul_apply, LinearMap.sum_apply, smul_eq_mul, mul_sum]
    under n _; rw [sum_comm]; under i _; under j _; /-> n : ℕ;  x✝² : n ∈ range (nn (pl y));  i : ℕ;  x✝¹ : i ∈ range (pn y);  j : ℕ;  x✝ : j ∈ range (pn w)  ⊢ (if pl y = pl w then ptop w m else 0) * (coef (pv w + j) n * (ptop y m * (coef (pv y + i) n * …))) = (ptop y m * if pl y = pl w then ptop w m else 0) * (coef (pv y + i) n * coef (pv w + j) n * ((Gh 0) (pairf (pg y) (pf y + i) (pd y - m))) (pairf (pg w) (pf w + j) (pd w - m))) -/ ring
  rw [ex]; clear ex
  --> ⊢ |∑ m ∈ range (2 * pl y + 1), (ptop y m * if pl y = pl w then ptop w m else 0) * ∑ n ∈ range (nn (pl y)), ∑ i ∈ range (pn y), ∑ j ∈ range (pn w), coef (pv y + i) n * coef (pv w + j) n * ((Gh 0) (pairf (pg y) (pf y + i) (pd y - m))) (pairf (pg w) (pf w + j) (pd w - m)) - …| ≤ …
  by_cases l : pl y = pl w
  swap
  --> l : ¬pl y = pl w
  · simp only [l, and_false, if_false, mul_zero, zero_mul, sum_const_zero, sub_self, abs_zero]; /-> ⊢ 0 ≤ √(slack y / pk y) * √(slack w / pk w) -/ positivity
  --> l : pl y = pl w
  by_cases g : pg y = pg w
  swap
  --> g : ¬pg y = pg w
  · rw [if_neg fun x => g x.1, sum_eq_zero fun m _ => ?_, sub_self, abs_zero]
    --> ⊢ 0 ≤ √(slack y / pk y) * √(slack w / pk w)
    · positivity
    --> m : ℕ;  x✝ : m ∈ range (2 * pl y + 1)
    --> ⊢ (ptop y m * if pl y = pl w then ptop w m else 0) * ∑ n ∈ range (nn (pl y)), ∑ i ∈ range (pn y), ∑ j ∈ range (pn w), coef (pv y + i) n * coef (pv w + j) n * ((Gh 0) (pairf (pg y) (pf y + i) (pd y - m))) (pairf (pg w) (pf w + j) (pd w - m)) = 0
    refine mul_eq_zero_of_ne_zero_imp_eq_zero fun ne => ?_
    --> ne : (ptop y m * if pl y = pl w then ptop w m else 0) ≠ 0
    --> ⊢ ∑ n ∈ range (nn (pl y)), ∑ i ∈ range (pn y), ∑ j ∈ range (pn w), coef (pv y + i) n * coef (pv w + j) n * ((Gh 0) (pairf (pg y) (pf y + i) (pd y - m))) (pairf (pg w) (pf w + j) (pd w - m)) = 0
    simp only [if_pos l, mul_ne_zero_iff, ptop, ite_ne_right_iff] at ne
    --> ne : (m ≤ pd y ∧ top (gL (pg y)) (pl y) (pd y) (pd y - m) ≠ 0) ∧ m ≤ pd w ∧ top (gL (pg w)) (pl w) (pd w) (pd w - m) ≠ 0
    obtain ⟨⟨_, -⟩, _, -⟩ := ne
    --> left✝¹ : m ≤ pd y;  left✝ : m ≤ pd w
    have := ((Fx.low_groups _ b.2).resolve_left b.1.not_gt).2.2.2 _ a.2
    --> this : pg y < Lm ∨ pg y = pg w ∨ gL (pg y) ≠ gL (pg w) ∨ gp (pg y) ≠ gp (pg w)
    have := a.1
    --> this : Lm ≤ pg y
    simp [Gh_apart (μ := pd y - m) (ν := pd w - m) a b (by omega) (by omega) _ _ (by omega)]
  --> g : pg y = pg w
  have d : pd y = pd w := by rw [g] at e; /-> e : gL (pg w) + pl y = L + pd y -/ omega
  have t : ptop w = ptop y := by ext; /-> ⊢ ptop w x✝ = ptop y x✝ -/ simp only [ptop, g, l, d]
  have N : pnorm w = pnorm y := by simp only [pnorm, t, l]
  have N0 : 0 ≤ pnorm y := by unfold pnorm; /-> ⊢ 0 ≤ ∑ k ∈ range (2 * pl y + 1), ptop y k ^ 2 -/ positivity
  have R : repulsion y w = pnorm y * ∑ n ∈ range (nn (pl y)), ∑ i ∈ range (pn y), ∑ j ∈ range (pn w), coef (pv y + i) n * coef (pv w + j) n *
      ∑ a ∈ range (gna (pg y)), (gram (pg y) a (pf y + i) (pf w + j) + gram (pg y) a (pf w + j) (pf y + i)) := by
    rw [repulsion, ite_eq_right_iff.2 fun h => by simp [h], ← sum_rot]; congr 1; under i u; under j v
    --> i : ℕ;  u : i ∈ range (pn y);  j : ℕ;  v : j ∈ range (pn w)
    --> ⊢ (∑ a ∈ range (gna (pg y)), …) * ∑ k ∈ range (min (phi y) (phi w) - max (plo y) (plo w)), coef (pv y + i) (max (plo y) (plo w) + k) * coef (pv w + j) (max (plo y) (plo w) + k) = ∑ c ∈ range (nn (pl y)), coef (pv y + i) c * coef (pv w + j) c * ∑ a ∈ range (gna (pg y)), (gram (pg y) a (pf y + i) (pf w + j) + gram (pg y) a (pf w + j) (pf y + i))
    rw [← sum_mul, mul_comm, sum_window (N := nn (pl y)) (max (plo y) (plo w)) (min (phi y) (phi w)) (by omega) fun n ne => by
      --> n : ℕ;  ne : coef (pv y + i) n * coef (pv w + j) n ≠ 0
      --> ⊢ max (plo y) (plo w) ≤ n ∧ n < min (phi y) (phi w)
      have := spectator_ne h u (left_ne_zero_of_mul ne); have := spectator_ne k v (right_ne_zero_of_mul ne); /-> this✝ : plo y ≤ n ∧ n < phi y;  this : plo w ≤ n ∧ n < phi w -/ omega]
  rw [if_pos ⟨g, l⟩, R, slack, slack, mul_div_cancel_left₀ _ k1.ne', mul_div_cancel_left₀ _ k2.ne']
  rw [← g] at n2
  --> n2 : pf w + pn w ≤ gni (pg y)  ⊢ (long)
  simp only [← g, ← l, ← d, t, N, if_true, Gh_same a ((Nat.sub_le _ _).trans d1), ← sq]
  have c : 0 ≤ 2 * (gna (pg y) : ℝ) * pnorm y := by positivity
  rw [← sum_mul, ← pnorm, ← mul_sub, abs_mul, abs_of_nonneg N0, Real.sqrt_mul c, Real.sqrt_mul c, mul_mul_mul_comm, Real.mul_self_sqrt c]
  refine le_trans ?_ (mul_le_mul_of_nonneg_left (Real.sum_mul_le_sqrt_mul_sqrt _ _ _) c)
  rw [mul_comm _ (pnorm y), mul_assoc]; refine mul_le_mul_of_nonneg_left ?_ N0
  have step {n} {x : ℝ} {f g h : ℕ → ℝ} (H : ∀ i < n, |f i - g i| ≤ x * h i) : |∑ i ∈ range n, f i - ∑ i ∈ range n, g i| ≤ x * ∑ i ∈ range n, h i := by
    rw [← sum_sub_distrib, mul_sum]; /-> ⊢ |∑ x ∈ range n, (f x - g x)| ≤ ∑ i ∈ range n, x * h i -/ exact (abs_sum_le_sum_abs _ _).trans (sum_le_sum fun i m => H i (mem_range.1 m))
  refine step fun n _ => ?_
  --> n : ℕ;  x✝ : n < nn (pl y)  ⊢ (long)
  rw [sum_mul_sum]; refine step fun i u => step fun j v => ?_
  --> i : ℕ;  u : i < pn y;  j : ℕ;  v : j < pn w
  --> ⊢ |… * ∑ a ∈ range (gna (pg y)), (HH (pg y) a (pf y + i) (pf w + j) + HH (pg y) a (pf w + j) (pf y + i)) - coef (pv y + i) n * coef (pv w + j) n * ∑ a ∈ range (gna (pg y)), (gram (pg y) a (pf y + i) (pf w + j) + gram (pg y) a (pf w + j) (pf y + i))| ≤ 2 * ↑(gna (pg y)) * (tol (pg y) (pf y + i) * |coef (pv y + i) n| * (tol (pg y) (pf w + j) * |coef (pv w + j) n|))
  rw [← mul_sub, abs_mul]
  --> ⊢ |…| * |… - …| ≤ …
  refine (mul_le_mul_of_nonneg_left (step (x := 2) (h := fun _ => tol (pg y) (pf y + i) * tol (pg y) (pf w + j)) fun α x => ?_) (abs_nonneg _)).trans_eq (by simp; /-> ⊢ |coef (pv y + i) n| * |coef (pv w + j) n| * (2 * (↑(gna (pg y)) * (tol (pg y) (pf y + i) * tol (pg y) (pf w + j)))) = … -/ ring)
  --> α : ℕ;  x : α < gna (pg y)
  --> ⊢ |HH (pg y) α (pf y + i) (pf w + j) + HH (pg y) α (pf w + j) (pf y + i) - (gram (pg y) α (pf y + i) (pf w + j) + gram (pg y) α (pf w + j) (pf y + i))| ≤ 2 * (tol (pg y) (pf y + i) * tol (pg y) (pf w + j))
  have := Fx.kinds_ok y h i u; have kw := Fx.kinds_ok w k j v; rw [← g] at kw
  --> this : kind (pg y) (pf y + i) = 0 ∨ kind (pg y) (pf y + i) + pd y = gL (pg y) + pl y + 1
  --> kw : kind (pg y) (pf w + j) = 0 ∨ kind (pg y) (pf w + j) + pd w = gL (pg y) + pl w + 1
  have p := abs_le.1 (gram_close (i := pf y + i) (j := pf w + j) a.1 a.2 x (by omega) (by omega) (by omega))
  --> p : -(tol (pg y) (pf y + i) * tol (pg y) (pf w + j)) ≤ HH (pg y) α (pf y + i) (pf w + j) - gram (pg y) α (pf y + i) (pf w + j) ∧ HH (pg y) α (pf y + i) (pf w + j) - gram (pg y) α (pf y + i) (pf w + j) ≤ tol (pg y) (pf y + i) * tol (pg y) (pf w + j)
  have q := abs_le.1 (gram_close (j := pf y + i) (i := pf w + j) a.1 a.2 x (by omega) (by omega) (by omega))
  --> q : -(tol (pg y) (pf w + j) * tol (pg y) (pf y + i)) ≤ HH (pg y) α (pf w + j) (pf y + i) - gram (pg y) α (pf w + j) (pf y + i) ∧ HH (pg y) α (pf w + j) (pf y + i) - gram (pg y) α (pf w + j) (pf y + i) ≤ tol (pg y) (pf w + j) * tol (pg y) (pf y + i)
  exact abs_le.2 ⟨by linarith [p.1, q.1], by linarith [p.2, q.2]⟩

end

section
open Finset Filter Topology

/-! ## The certificate for each total angular momentum -/

lemma chain {l k} {c : ℕ → ℕ → ℝ} (h : ∀ i ≤ 2 * l, ∀ j ≤ 2 * k, jl l i * c (i + 1) j + jl k j * c i (j + 1) = 0)
    {i j} (a : i ≤ 2 * l) (b : j ≤ 2 * k) (ne : c i j ≠ 0) (u v) (le : u ≤ i) (e : u + v = i + j) : v ≤ 2 * k ∧ c u v ≠ 0 := by
  induction i, le using Nat.le_induction generalizing j with
  --> a : u ≤ 2 * l;  ne : c u j ≠ 0;  e : u + v = u + j
  | base => obtain rfl := Nat.add_left_cancel e; /-> b : v ≤ 2 * k;  ne : c u v ≠ 0;  e : u + v = u + v -/ exact ⟨b, ne⟩
  | succ i _ ih =>
    --> ih : ∀ {j : ℕ}, i ≤ 2 * l → j ≤ 2 * k → c i j ≠ 0 → u + v = i + j → v ≤ 2 * k ∧ c u v ≠ 0
    --> a : i + 1 ≤ 2 * l;  ne : c (i + 1) j ≠ 0;  e : u + v = i + 1 + j
    have n : jl k j * c i (j + 1) ≠ 0 := fun z => mul_ne_zero (jl_ne a) ne (by linarith [h i (by omega) j b])
    exact ih (by omega) (not_le.1 fun x => left_ne_zero_of_mul n (jl_zero x)) (right_ne_zero_of_mul n) (by omega)

lemma HW.comb {L} {f : V3} (h : HW L f) (x : ℝ) (n) (u : ℕ → ℝ) {g : ℕ → V3} (k : ∀ i < n, HW L (g i)) :
    HW L fun a b c => x * f a b c + ∑ i ∈ range n, u i * g i a b c := fun a p b q c r => by
  --> ⊢ raise3 (fun a b c => x * f a b c + ∑ i ∈ range n, u i * g i a b c) a b c = 0 ∧ (mz a + mz b + mz c ≠ L → (fun a b c => x * f a b c + ∑ i ∈ range n, u i * g i a b c) a b c = 0)
  replace k := fun i m => k i (mem_range.1 m) a p b q c r
  --> k : ∀ i ∈ range n, raise3 (g i) a b c = 0 ∧ (mz a + mz b + mz c ≠ L → g i a b c = 0)
  refine ⟨?_, fun ne => ?_⟩
  --> ⊢ raise3 (fun a b c => x * f a b c + ∑ i ∈ range n, u i * g i a b c) a b c = 0
  · trans x * raise3 f a b c + ∑ i ∈ range n, u i * raise3 (g i) a b c
    --> ⊢ … = x * raise3 f a b c + ∑ i ∈ range n, u i * raise3 (g i) a b c
    · simp only [raise3, mul_add, sum_add_distrib, mul_left_comm (u _), ← mul_sum]; ring
    --> ⊢ x * raise3 f a b c + ∑ i ∈ range n, u i * raise3 (g i) a b c = 0
    · rw [(h a p b q c r).1, sum_eq_zero fun i m => by rw [(k i m).1, mul_zero]]; /-> ⊢ x * 0 + 0 = 0 -/ ring
  --> ne : mz a + mz b + mz c ≠ L  ⊢ (fun a b c => x * f a b c + ∑ i ∈ range n, u i * g i a b c) a b c = 0
  · beta_reduce; rw [(h a p b q c r).2 ne, sum_eq_zero fun i m => by rw [(k i m).2 ne, mul_zero]]; ring

lemma HW.asum {L} {f : V3} (h : HW L f) : HW L (asum f) := fun a p b q c r => by
  --> ⊢ raise3 (Numerics.asum f) a b c = 0 ∧ (mz a + mz b + mz c ≠ L → Numerics.asum f a b c = 0)
  have h1 := h a p b q c r; have h2 := h b q a p c r; have h3 := h b q c r a p
  --> h1 : raise3 f a b c = 0 ∧ (mz a + mz b + mz c ≠ L → f a b c = 0)
  --> h2 : raise3 f b a c = 0 ∧ (mz b + mz a + mz c ≠ L → f b a c = 0)
  --> h3 : raise3 f b c a = 0 ∧ (mz b + mz c + mz a ≠ L → f b c a = 0)
  have h4 := h a p c r b q; have h5 := h c r a p b q; have h6 := h c r b q a p
  --> h4 : raise3 f a c b = 0 ∧ (mz a + mz c + mz b ≠ L → f a c b = 0)
  --> h5 : raise3 f c a b = 0 ∧ (mz c + mz a + mz b ≠ L → f c a b = 0)
  --> h6 : raise3 f c b a = 0 ∧ (mz c + mz b + mz a ≠ L → f c b a = 0)
  simp only [raise3, Numerics.asum] at *
  --> h1 : jp a * f (next a) b c + jp b * f a (next b) c + jp c * f a b (next c) = 0 ∧ …
  --> h2 : jp b * f (next b) a c + jp a * f b (next a) c + jp c * f b a (next c) = 0 ∧ …
  --> h3 : jp b * f (next b) c a + jp c * f b (next c) a + jp a * f b c (next a) = 0 ∧ …
  --> h4 : jp a * f (next a) c b + jp c * f a (next c) b + jp b * f a c (next b) = 0 ∧ …
  --> h5 : jp c * f (next c) a b + jp a * f c (next a) b + jp b * f c a (next b) = 0 ∧ …
  --> h6 : jp c * f (next c) b a + jp b * f c (next b) a + jp a * f c b (next a) = 0 ∧ …  ⊢ (long)
  refine ⟨by linear_combination h1.1 - h2.1 + h3.1 - h4.1 + h5.1 - h6.1, fun ne => ?_⟩
  --> ne : mz a + mz b + mz c ≠ L  ⊢ f a b c - f b a c + f b c a - f a c b + f c a b - f c b a = 0
  rw [h1.2 ne, h2.2 (by omega), h3.2 (by omega), h4.2 (by omega), h5.2 (by omega), h6.2 (by omega)]; /-> ⊢ 0 - 0 + 0 - 0 + 0 - 0 = 0 -/ ring

lemma HW.dd {L} {f : V3} (h : HW L f) : HW L fun a b c => DD a b c * f a b c := fun a p b q c r => by
  --> ⊢ raise3 (fun a b c => DD a b c * f a b c) a b c = 0 ∧ (mz a + mz b + mz c ≠ L → (fun a b c => DD a b c * f a b c) a b c = 0)
  have h := h a p b q c r
  --> h : raise3 f a b c = 0 ∧ (mz a + mz b + mz c ≠ L → f a b c = 0)
  simp only [raise3, DD, eo_next] at *
  --> h : jp a * f (next a) b c + jp b * f a (next b) c + jp c * f a b (next c) = 0 ∧ …
  --> ⊢ jp a * ((c0 + eo a + eo b + eo c) * f (next a) b c) + jp b * ((c0 + eo a + eo b + eo c) * f a (next b) c) + jp c * ((c0 + eo a + eo b + eo c) * f a b (next c)) = 0 ∧ (mz a + mz b + mz c ≠ L → (c0 + eo a + eo b + eo c) * f a b c = 0)
  exact ⟨by linear_combination (c0 + eo a + eo b + eo c) * h.1, fun ne => by rw [h.2 ne, mul_zero]⟩

/-- The multiplets of the bare nucleus that are not above the bound. -/
def Negs (L : ℕ) : Finset (Σ _ : ℕ × ℕ, ℕ × ℕ) :=
  ((range Lm ×ˢ range Lm).filter fun l => l.1 ≤ l.2 ∧ l.2 ≤ L + l.1 ∧ L ≤ l.1 + l.2).sigma fun l =>
    (range (nn l.1) ×ˢ range (nn l.2)).filter fun n => 0 < l.1 + n.1 ∧ (l.1 < l.2 ∨ n.1 < n.2 + L % 2) ∧ c0 + en 0 0 + en l.1 n.1 + en l.2 n.2 ≤ 0

def probe (L : ℕ) (f : V3) (p : Σ _ : ℕ × ℕ, ℕ × ℕ) : ℝ := f ((0, 0), 0) ((p.1.1, 0), p.2.1) ((p.1.2, p.1.1 + p.1.2 - L), p.2.2)

lemma S3_sum (n) (f : ℕ → V3) : S3 (fun a b c => ∑ i ∈ range n, f i a b c) = ∑ i ∈ range n, S3 (f i) := by
  simp only [S3]; simp only [sum_comm (s := ON) (t := range n)]

lemma S3_mono {f g : V3} (h : ∀ a ∈ ON, ∀ b ∈ ON, ∀ c ∈ ON, f a b c ≤ g a b c) : S3 f ≤ S3 g :=
  sum_le_sum fun a x => sum_le_sum fun b y => sum_le_sum (h a x b y)

lemma S3_nonneg {g : V3} (h : ∀ a ∈ ON, ∀ b ∈ ON, ∀ c ∈ ON, 0 ≤ g a b c) : 0 ≤ S3 g :=
  sum_nonneg fun a x => sum_nonneg fun b y => sum_nonneg (h a x b y)

variable [Fx]

lemma vanish {L : ℤ} {f : V3} (A : Anti f) (H : HW L f) (z : ∀ K : ℕ, K = L → ∀ p ∈ Negs K, probe K f p = 0)
    {a b c} (ha : a ∈ ON) (hb : b ∈ ON) (hc : c ∈ ON) (neg : DD a b c ≤ 0) : f a b c = 0 := by
  have key {a b c} (ha : a ∈ ON) (hb : b ∈ ON) (hc : c ∈ ON) (neg : DD a b c ≤ 0) (ne : f a b c ≠ 0) : 0 < c0 + 3 * eo a := by
    refine (Fx.energies _ (mem_OS.1 ha).1 _ (mem_OS.1 ha).2.2).2.2.2.resolve_left fun e => ?_
    --> e : a.1.1 + a.2 = 0  ⊢ False
    obtain rfl : a = ((0, 0), 0) := by have := (mem_OS.1 ha).2.1; /-> this : a.1.2 ≤ 2 * a.1.1 -/ ext <;> dsimp only <;> omega
    wlog le : b.1.1 < c.1.1 ∨ b.1.1 = c.1.1 ∧ b.2 ≤ c.2 generalizing b c
    --> this : ∀ {b c : Orb}, b ∈ ON → c ∈ ON → DD ((0, 0), 0) b c ≤ 0 → f ((0, 0), 0) b c ≠ 0 → b.1.1 < c.1.1 ∨ b.1.1 = c.1.1 ∧ b.2 ≤ c.2 → False
    --> le : ¬(b.1.1 < c.1.1 ∨ b.1.1 = c.1.1 ∧ b.2 ≤ c.2)
    · exact this (b := c) (c := b) hc hb (by unfold DD at *; linarith) (by rwa [(A _ b c).2, neg_ne_zero]) (by omega)
    --> le : b.1.1 < c.1.1 ∨ b.1.1 = c.1.1 ∧ b.2 ≤ c.2
    obtain ⟨⟨l, i⟩, m⟩ := b; obtain ⟨⟨k, j⟩, n⟩ := c
    --> m l i : ℕ;  hb : ((l, i), m) ∈ ON;  n k j : ℕ;  hc : ((k, j), n) ∈ ON
    --> neg : DD ((0, 0), 0) ((l, i), m) ((k, j), n) ≤ 0;  ne : f ((0, 0), 0) ((l, i), m) ((k, j), n) ≠ 0
    --> le : ((l, i), m).1.1 < ((k, j), n).1.1 ∨ ((l, i), m).1.1 = ((k, j), n).1.1 ∧ ((l, i), m).2 ≤ ((k, j), n).2
    have w := not_not.1 (_root_.mt (H _ ha _ hb _ hc).2 ne)
    --> w : mz ((0, 0), 0) + mz ((l, i), m) + mz ((k, j), n) = L
    simp only [mem_OS, mz] at hb hc w le
    --> le : l < k ∨ l = k ∧ m ≤ n;  w : ↑0 - ↑0 + (↑l - ↑i) + (↑k - ↑j) = L
    --> hb : l < Lm ∧ i ≤ 2 * l ∧ m < nn l;  hc : k < Lm ∧ j ≤ 2 * k ∧ n < nn k
    have r (i) (x : i ≤ 2 * l) (j) (y : j ≤ 2 * k) := (H _ ha ((l, i), m) (mem_OS.2 ⟨hb.1, x, hb.2.2⟩) ((k, j), n) (mem_OS.2 ⟨hc.1, y, hc.2.2⟩)).1
    --> r : ∀ i ≤ 2 * l, ∀ j ≤ 2 * k, raise3 f ((0, 0), 0) ((l, i), m) ((k, j), n) = 0
    simp only [raise3, jp, next, jl_zero (le_refl (2 * 0)), zero_mul, zero_add] at r
    --> r : ∀ i ≤ 2 * l, ∀ j ≤ 2 * k, jl l i * f ((0, 0), 0) ((l, i + 1), m) ((k, j), n) + jl k j * f ((0, 0), 0) ((l, i), m) ((k, j + 1), n) = 0
    have c1 := chain (c := fun i j => f ((0, 0), 0) ((l, i), m) ((k, j), n)) r hb.2.1 hc.2.1 ne
    --> c1 : ∀ (u v : ℕ), u ≤ i → u + v = i + j → v ≤ 2 * k ∧ f ((0, 0), 0) ((l, u), m) ((k, v), n) ≠ 0
    have c2 := chain (c := fun j i => f ((0, 0), 0) ((l, i), m) ((k, j), n)) (fun j y i x => by linarith [r i x j y]) hc.2.1 hb.2.1 ne
    --> c2 : ∀ (u v : ℕ), u ≤ j → u + v = j + i → v ≤ 2 * l ∧ f ((0, 0), 0) ((l, v), m) ((k, u), n) ≠ 0
    obtain ⟨u, v⟩ := c1 0 (i + j) (by omega) (by omega)
    --> u : i + j ≤ 2 * k;  v : f ((0, 0), 0) ((l, 0), m) ((k, i + j), n) ≠ 0
    have u' := (c2 0 (i + j) (by omega) (by omega)).1
    --> u' : i + j ≤ 2 * l
    have d : l + k - (l + k - (i + j)) = i + j := by omega
    refine v (d ▸ z (l + k - (i + j)) (by omega) ⟨(l, k), m, n⟩ ?_)
    --> ⊢ ⟨(l, k), (m, n)⟩ ∈ Negs (l + k - (i + j))
    simp only [Negs, mem_sigma, mem_filter, mem_product, mem_range]
    --> ⊢ ((l < Lm ∧ k < Lm) ∧ l ≤ k ∧ k ≤ l + k - (i + j) + l ∧ l + k - (i + j) ≤ l + k) ∧ (m < nn l ∧ n < nn k) ∧ 0 < l + m ∧ (l < k ∨ m < n + (l + k - (i + j)) % 2) ∧ c0 + en 0 0 + en l m + en k n ≤ 0
    refine ⟨by omega, by omega, Nat.pos_of_ne_zero fun e => v ?_, ?_, neg⟩
    --> e : l + m = 0  ⊢ f ((0, 0), 0) ((l, 0), m) ((k, i + j), n) = 0
    · obtain ⟨rfl, rfl⟩ : l = 0 ∧ m = 0 := by omega
      --> ⊢ f ((0, 0), 0) ((0, 0), 0) ((k, i + j), n) = 0
      linarith [(A ((0, 0), 0) ((0, 0), 0) ((k, i + j), n)).1]
    --> ⊢ l < k ∨ m < n + (l + k - (i + j)) % 2
    · by_contra e
      --> e : ¬(l < k ∨ m < n + (l + k - (i + j)) % 2)  ⊢ False
      obtain ⟨rfl, rfl, _⟩ : l = k ∧ m = n ∧ (i + j) % 2 = 0 := by omega
      have : f ((0, 0), 0) ((l, (i + j) / 2), m) ((l, (i + j) / 2), m) = 0 := by linarith [(A ((0, 0), 0) ((l, (i + j) / 2), m) ((l, (i + j) / 2), m)).2]
      rcases le_total i j with h | h
      --> h : i ≤ j
      exacts [(c2 _ _ (by omega) (by omega)).2 this, (c1 _ _ (by omega) (by omega)).2 this]
  by_contra ne
  --> ne : ¬f a b c = 0  ⊢ False
  have := key ha hb hc neg ne
  --> this : 0 < c0 + 3 * eo a
  have := key hb ha hc (by unfold DD at *; linarith) (by rwa [(A a b c).1, neg_ne_zero])
  --> this : 0 < c0 + 3 * eo b
  have := key hc ha hb (by unfold DD at *; linarith) (by rwa [(A a c b).1, (A a b c).2, neg_neg])
  --> this : 0 < c0 + 3 * eo c
  unfold DD at neg; /-> neg : c0 + eo a + eo b + eo c ≤ 0 -/ linarith

lemma trial_form {L} (hL : L < 2 * Lm) (u : ℕ → ℝ) :
    ∑ c ∈ ON, Gh 0 (∑ y ∈ range (nk L), u y • piece (k0 L + y) c) (∑ y ∈ range (nk L), u y • piece (k0 L + y) c) +
      Rs (fun a b c => ∑ y ∈ range (nk L), u y * piece (k0 L + y) c a b) (fun a b c => ∑ y ∈ range (nk L), u y * piece (k0 L + y) c a b) ≤
    ∑ y ∈ range (nk L), u y * ∑ w ∈ range (nk L), u w * matrix L y w := by
  obtain ⟨n, K, P⟩ := Fx.sectors L hL
  --> n : k0 L + nk L ≤ npiece;  K : ∑ y ∈ range (nk L), 1 / pk (k0 L + y) ≤ 1
  --> P : ∀ y < nk L, pL (k0 L + y) = L ∧ gL (pg (k0 L + y)) + pl (k0 L + y) = L + pd (k0 L + y) ∧ ∀ s < y / 32 + 1, owner (row (k0 L + y) + s) = k0 L + y
  obtain ⟨M, hM⟩ : ∃ M : ℕ → ℕ → ℝ, ∀ y w, M y w = ∑ c ∈ ON, Gh 0 (piece (k0 L + y) c) (piece (k0 L + w) c) +
    Rs (fun a b c => piece (k0 L + y) c a b) (fun a b c => piece (k0 L + w) c a b) := ⟨_, fun _ _ => rfl⟩
  have Rsym (f g) : Rs f g = Rs g f := mul_left_cancel₀ (by norm_num : (6 : ℝ) ≠ 0) (by rw [Rs_eq, Rs_eq]; /-> f g : V3  ⊢ (S3 fun a b c => asum f a b c * asum g a b c / DD a b c) = S3 fun a b c => asum g a b c * asum f a b c / DD a b c -/ simp only [mul_comm])
  have Rlin (f : ℕ → V3) (g) : Rs (fun a b c => ∑ y ∈ range (nk L), u y * f y a b c) g = ∑ y ∈ range (nk L), u y * Rs g (f y) := by
    simp only [Rsym g]; /-> ⊢ Rs (fun a b c => ∑ y ∈ range (nk L), u y * f y a b c) g = ∑ x ∈ range (nk L), u x * Rs (f x) g -/ simp only [Rs, mul_div_assoc, sum_mul, sum_div, mul_assoc, S3_sum, S3_mul]
  refine le_of_eq_of_le (b := ∑ y ∈ range (nk L), u y * ∑ w ∈ range (nk L), u w * M y w) ?_ ?_
  --> ⊢ … = ∑ y ∈ range (nk L), u y * ∑ w ∈ range (nk L), u w * M y w
  · simp only [Rlin, hM, mul_add, sum_add_distrib]; refine congrArg₂ _ ?_ rfl
    --> ⊢ … = ∑ x ∈ range (nk L), u x * ∑ x_1 ∈ range (nk L), u x_1 * ∑ c ∈ ON, ((Gh 0) (piece (k0 L + x) c)) (piece (k0 L + x_1) c)
    simp only [map_smul, map_sum, LinearMap.smul_apply, LinearMap.sum_apply, smul_eq_mul, mul_sum]
    --> ⊢ ∑ x ∈ ON, ∑ x_1 ∈ range (nk L), ∑ i ∈ range (nk L), u x_1 * (u i * ((Gh 0) (piece (k0 L + i) x)) (piece (k0 L + x_1) x)) = ∑ x ∈ range (nk L), ∑ x_1 ∈ range (nk L), ∑ i ∈ ON, u x * (u x_1 * ((Gh 0) (piece (k0 L + x) i)) (piece (k0 L + x_1) i))
    rw [sum_rot]; under y _; rw [sum_comm]; under w _; under c _; /-> y : ℕ;  x✝² : y ∈ range (nk L);  w : ℕ;  x✝¹ : w ∈ range (nk L);  c : Orb;  x✝ : c ∈ ON  ⊢ u w * (u y * ((Gh 0) (piece (k0 L + y) c)) (piece (k0 L + w) c)) = u y * (u w * ((Gh 0) (piece (k0 L + y) c)) (piece (k0 L + w) c)) -/ ring
  --> ⊢ ∑ y ∈ range (nk L), u y * ∑ w ∈ range (nk L), u w * M y w ≤ …
  obtain ⟨s, hs⟩ : ∃ s : ℕ → ℝ, ∀ y, s y = √(slack (k0 L + y) / pk (k0 L + y)) := ⟨_, fun _ => rfl⟩
  have near {y w} (a : y < nk L) (b : w < nk L) : |M y w - strip (min y w % 32) (row (k0 L + max y w) + min y w / 32)| ≤ s y * s w := by
    wlog le : w ≤ y generalizing y w
    --> this : ∀ {y w : ℕ}, y < nk L → w < nk L → w ≤ y → |M y w - strip (min y w % 32) (row (k0 L + max y w) + min y w / 32)| ≤ s y * s w
    --> le : ¬w ≤ y
    · rw [min_comm, max_comm, mul_comm, show M y w = M w y by rw [hM, hM, Rsym]; /-> ⊢ (∑ c ∈ ON, ((Gh 0) (piece (k0 L + y) c)) (piece (k0 L + w) c) + Rs (fun a b c => piece (k0 L + w) c a b) fun a b c => piece (k0 L + y) c a b) = ∑ c ∈ ON, ((Gh 0) (piece (k0 L + w) c)) (piece (k0 L + y) c) + Rs (fun a b c => piece (k0 L + w) c a b) fun a b c => piece (k0 L + y) c a b -/ simp only [Gh_symm 0 (piece (k0 L + y) _)]]
      --> ⊢ |M w y - strip (min w y % 32) (row (k0 L + max w y) + min w y / 32)| ≤ s w * s y
      exact this b a (by omega)
    --> le : w ≤ y
    obtain ⟨p1, p2, p3⟩ := P y a
    --> p1 : pL (k0 L + y) = L;  p2 : gL (pg (k0 L + y)) + pl (k0 L + y) = L + pd (k0 L + y)
    --> p3 : ∀ s < y / 32 + 1, owner (row (k0 L + y) + s) = k0 L + y
    rw [min_eq_right le, max_eq_left le, strip]
    --> ⊢ |M y w - if k0 (pL (owner (row (k0 L + y) + w / 32))) + (32 * (row (k0 L + y) + w / 32 - row (owner (row (k0 L + y) + w / 32))) + w % 32) ≤ owner (row (k0 L + y) + w / 32) then entry (owner (row (k0 L + y) + w / 32)) (k0 (pL (owner (row (k0 L + y) + w / 32))) + (32 * (row (k0 L + y) + w / 32 - row (owner (row (k0 L + y) + w / 32))) + w % 32)) else 0| ≤ s y * s w
    simp only [p3 (w / 32) (by omega), p1, Nat.add_sub_cancel_left, Nat.div_add_mod]
    --> ⊢ |M y w - if k0 L + w ≤ k0 L + y then entry (k0 L + y) (k0 L + w) else 0| ≤ s y * s w
    rw [if_pos (by omega), entry, hM, Rs_piece (by omega) (by omega), add_sub_add_right_eq_sub, hs, hs]
    --> ⊢ |∑ c ∈ ON, ((Gh 0) (piece (k0 L + y) c)) (piece (k0 L + w) c) - if pg (k0 L + y) = pg (k0 L + w) ∧ pl (k0 L + y) = pl (k0 L + w) then repulsion (k0 L + y) (k0 L + w) else 0| ≤ √(slack (k0 L + y) / pk (k0 L + y)) * √(slack (k0 L + w) / pk (k0 L + w))
    exact G_piece (by omega) (by omega) p2 (P w b).2.1
  have kp (y) (m : y ∈ range (nk L)) : 0 < pk (k0 L + y) := (Fx.pieces _ (by rw [mem_range] at m; omega)).2.2.2.2.2.2.2.2.1
  have sp (y) (m : y ∈ range (nk L)) : 0 ≤ slack (k0 L + y) := by have := kp y m; unfold slack pnorm; /-> this : 0 < pk (k0 L + y)  ⊢ 0 ≤ pk (k0 L + y) * ((2 * ↑(gna (pg (k0 L + y))) * ∑ k ∈ range (2 * pl (k0 L + y) + 1), ptop (k0 L + y) k ^ 2) * ∑ k ∈ range (nn (pl (k0 L + y))), (∑ i ∈ range (pn (k0 L + y)), tol (pg (k0 L + y)) (pf (k0 L + y) + i) * |coef (pv (k0 L + y) + i) k|) ^ 2) -/ positivity
  have cs : (∑ y ∈ range (nk L), |u y| * s y) ^ 2 ≤ ∑ y ∈ range (nk L), u y * (u y * slack (k0 L + y)) := by
    have p (y) (m : y ∈ range (nk L)) : 0 ≤ u y * (u y * slack (k0 L + y)) := by rw [← mul_assoc]; /-> ⊢ 0 ≤ u y * u y * slack (k0 L + y) -/ exact mul_nonneg (mul_self_nonneg _) (sp y m)
    refine (sum_sq_le_sum_mul_sum_of_sq_eq_mul _ (fun y m => (one_div_pos.2 (kp y m)).le) p fun y m => ?_).trans (mul_le_of_le_one_left (sum_nonneg p) K)
    --> y : ℕ;  m : y ∈ range (nk L)
    --> ⊢ (|u y| * s y) ^ 2 = 1 / pk (k0 L + y) * (u y * (u y * slack (k0 L + y)))
    rw [mul_pow, sq_abs, hs, Real.sq_sqrt (div_nonneg (sp y m) (kp y m).le)]; /-> ⊢ u y ^ 2 * (slack (k0 L + y) / pk (k0 L + y)) = 1 / pk (k0 L + y) * (u y * (u y * slack (k0 L + y))) -/ ring
  rw [← sub_nonpos] at cs ⊢; refine le_trans ?_ cs
  --> cs : (∑ y ∈ range (nk L), |u y| * s y) ^ 2 - ∑ y ∈ range (nk L), u y * (u y * slack (k0 L + y)) ≤ 0
  --> ⊢ … - … ≤ (∑ y ∈ range (nk L), |u y| * s y) ^ 2 - ∑ y ∈ range (nk L), u y * (u y * slack (k0 L + y))
  rw [sq, sum_mul_sum, ← sum_sub_distrib, ← sum_sub_distrib]; refine sum_le_sum fun y a => ?_
  --> y : ℕ;  a : y ∈ range (nk L)
  --> ⊢ … - … ≤ ∑ j ∈ range (nk L), |u y| * s y * (|u j| * s j) - u y * (u y * slack (k0 L + y))
  rw [← sum_ite_eq_of_mem _ y (fun w => u y * (u w * slack (k0 L + y))) a]
  --> ⊢ … ≤ … - ∑ x ∈ range (nk L), if y = x then u y * (u x * slack (k0 L + y)) else 0
  simp only [mul_sum, ← sum_sub_distrib]; refine sum_le_sum fun w b => ?_
  --> w : ℕ;  b : w ∈ range (nk L)
  --> ⊢ u y * (u w * M y w) - u y * (u w * matrix L y w) ≤ |u y| * s y * (|u w| * s w) - if y = w then u y * (u w * slack (k0 L + y)) else 0
  have := mul_le_mul_of_nonneg_left (near (mem_range.1 a) (mem_range.1 b)) (abs_nonneg (u y * u w))
  --> this : |u y * u w| * |M y w - strip (min y w % 32) (row (k0 L + max y w) + min y w / 32)| ≤ |u y * u w| * (s y * s w)
  rw [← abs_mul] at this; replace this := le_of_abs_le this
  --> this : u y * u w * (M y w - strip (min y w % 32) (row (k0 L + max y w) + min y w / 32)) ≤ |u y * u w| * (s y * s w)
  rw [abs_mul] at this; rw [matrix]; /-> this : u y * u w * (M y w - strip (min y w % 32) (row (k0 L + max y w) + min y w / 32)) ≤ |u y| * |u w| * (s y * s w)  ⊢ u y * (u w * M y w) - u y * (u w * (strip (min y w % 32) (row (k0 L + max y w) + min y w / 32) + if y = w then slack (k0 L + y) else 0)) ≤ … -/ split_ifs <;> linarith

lemma exists_trials {L} (hL : L < 2 * Lm) : ∃ φ : ℕ → V3, (∀ t, HW L (φ t)) ∧ (∀ t, ∀ a ∈ ON, ∀ b ∈ ON, ∀ c, ¬(a ∈ OR ∧ b ∈ OR) → φ t a b c = 0) ∧
    ∀ (x : ℕ → ℝ) (f : V3), (f = fun a b c => ∑ t ∈ range (nt L), x t * φ t a b c) →
      ∑ c ∈ ON, Gh 0 (f · · c) (f · · c) + Rs f f ≤ -(1 / 10 ^ 18 * ∑ t ∈ range (nt L), x t ^ 2) := by
  obtain ⟨n, -, P⟩ := Fx.sectors L hL
  --> n : k0 L + nk L ≤ npiece
  --> P : ∀ y < nk L, pL (k0 L + y) = L ∧ gL (pg (k0 L + y)) + pl (k0 L + y) = L + pd (k0 L + y) ∧ ∀ s < y / 32 + 1, owner (row (k0 L + y) + s) = k0 L + y
  obtain ⟨X, hX⟩ : ∃ X : ℕ → ℕ → ℝ, ∀ t ∈ range (nt L), ∀ F : ℕ → ℝ,
      ∑ y ∈ range (nk L), X t y * F y = ∑ e ∈ range (xn (t0 L + t)), xc (xo (t0 L + t) + e) * F (xi (xo (t0 L + t) + e)) := by
    refine ⟨fun t y => ∑ e ∈ range (xn (t0 L + t)), if xi (xo (t0 L + t) + e) = y then xc (xo (t0 L + t) + e) else 0, fun t m F => ?_⟩
    --> t : ℕ;  m : t ∈ range (nt L);  F : ℕ → ℝ
    --> ⊢ ∑ y ∈ range (nk L), (fun t y => ∑ e ∈ range (xn (t0 L + t)), if xi (xo (t0 L + t) + e) = y then xc (xo (t0 L + t) + e) else 0) t y * F y = …
    simp only [sum_mul]; rw [sum_comm]; under e k
    --> e : ℕ;  k : e ∈ range (xn (t0 L + t))
    --> ⊢ ∑ x ∈ range (nk L), (if xi (xo (t0 L + t) + e) = x then xc (xo (t0 L + t) + e) else 0) * F x = …
    simp [(Fx.trials L hL t (mem_range.1 m)).2 e (mem_range.1 k)]
  have comb (x F : ℕ → ℝ) : ∑ y ∈ range (nk L), (∑ t ∈ range (nt L), x t * X t y) * F y = ∑ t ∈ range (nt L), x t * ∑ y ∈ range (nk L), X t y * F y := by
    simp only [sum_mul, mul_sum, mul_assoc]; /-> ⊢ ∑ x_1 ∈ range (nk L), ∑ x_2 ∈ range (nt L), x x_2 * (X x_2 x_1 * F x_1) = ∑ x_1 ∈ range (nt L), ∑ i ∈ range (nk L), x x_1 * (X x_1 i * F i) -/ exact sum_comm
  refine ⟨fun t a b c => ∑ y ∈ range (nk L), X t y * piece (k0 L + y) c a b, fun t => ?_,
    fun t a p b q c k => sum_eq_zero fun y m => by rw [piece_supp (by rw [mem_range] at m; omega) p q k, mul_zero], ?_⟩
  --> t : ℕ  ⊢ HW (↑L) ((fun t a b c => ∑ y ∈ range (nk L), X t y * piece (k0 L + y) c a b) t)
  · simpa using HW.comb (L := L) (f := fun _ _ _ => 0) (by simp [HW, raise3]) 0 (nk L) (X t) fun y m => piece_hw (by omega) (P y m).2.1
  --> ⊢ ∀ (x : ℕ → ℝ) (f : V3), (f = fun a b c => ∑ t ∈ range (nt L), x t * (fun t a b c => ∑ y ∈ range (nk L), X t y * piece (k0 L + y) c a b) t a b c) → …
  rintro x _ rfl
  --> x : ℕ → ℝ  ⊢ (long)
  refine le_of_eq_of_le ?_ ((trial_form hL fun y => ∑ t ∈ range (nt L), x t * X t y).trans ?_)
  · simp only [← comb]; refine congrArg₂ _ ?_ rfl; under c _
    --> c : Orb;  x✝ : c ∈ ON
    --> ⊢ (((Gh 0) fun x1 x2 => ∑ y ∈ range (nk L), (∑ t ∈ range (nt L), x t * X t y) * piece (k0 L + y) c x1 x2) fun x1 x2 => ∑ y ∈ range (nk L), (∑ t ∈ range (nt L), x t * X t y) * piece (k0 L + y) c x1 x2) = ((Gh 0) (∑ y ∈ range (nk L), (∑ t ∈ range (nt L), x t * X t y) • piece (k0 L + y) c)) (∑ y ∈ range (nk L), (∑ t ∈ range (nt L), x t * X t y) • piece (k0 L + y) c)
    refine congrArg (fun f => Gh 0 f f) ?_; ext a b; /-> a b : Orb  ⊢ ∑ y ∈ range (nk L), (∑ t ∈ range (nt L), x t * X t y) * piece (k0 L + y) c a b = … a b -/ simp only [Finset.sum_apply, Pi.smul_apply, smul_eq_mul]
  --> ⊢ ∑ y ∈ range (nk L), (∑ t ∈ range (nt L), x t * X t y) * ∑ w ∈ range (nk L), (∑ t ∈ range (nt L), x t * X t w) * matrix L y w ≤ …
  rw [← sub_nonneg]; refine (Fx.negative L hL x).trans_eq ?_
  --> ⊢ ∑ i ∈ range (nt L), ∑ j ∈ range (nt L), x i * (fun s t => -∑ e ∈ range (xn (t0 L + s)), xc (xo (t0 L + s) + e) * mx (t0 L + t) (xi (xo (t0 L + s) + e)) - if s = t then 1 / ↑(10 ^ 18) else 0) i j * x j = … - ∑ y ∈ range (nk L), (∑ t ∈ range (nt L), x t * X t y) * ∑ w ∈ range (nk L), (∑ t ∈ range (nt L), x t * X t w) * matrix L y w
  rw [comb, mul_sum, ← sum_neg_distrib, ← sum_sub_distrib]; under s m
  --> s : ℕ;  m : s ∈ range (nt L)
  --> ⊢ ∑ j ∈ range (nt L), x s * … s j * x j = -(1 / 10 ^ 18 * x s ^ 2) - x s * ∑ y ∈ range (nk L), X s y * …
  simp only [mul_sub, sub_mul, sum_sub_distrib, mul_ite, ite_mul, mul_zero, zero_mul, sum_ite_eq, if_pos m, mul_neg, neg_mul, sum_neg_distrib]
  --> ⊢ -∑ x_1 ∈ range (nt L), (x s * ∑ e ∈ range (xn (t0 L + s)), xc (xo (t0 L + s) + e) * mx (t0 L + x_1) (xi (xo (t0 L + s) + e))) * x x_1 - x s * (1 / ↑(10 ^ 18)) * x s = …
  rw [neg_sub_comm]; refine congrArg₂ _ (by ring) ?_
  --> ⊢ ∑ x_1 ∈ range (nt L), (x s * ∑ e ∈ range (xn (t0 L + s)), xc (xo (t0 L + s) + e) * mx (t0 L + x_1) (xi (xo (t0 L + s) + e))) * x x_1 = x s * ∑ y ∈ range (nk L), X s y * ∑ w ∈ range (nk L), (∑ t ∈ range (nt L), x t * X t w) * matrix L y w
  rw [hX s m]; simp only [comb, mul_sum (range (nt L))]; rw [sum_comm, mul_sum]; under t k
  --> t : ℕ;  k : t ∈ range (nt L)
  --> ⊢ (x s * ∑ e ∈ range (xn (t0 L + s)), xc (xo (t0 L + s) + e) * mx (t0 L + t) (xi (xo (t0 L + s) + e))) * x t = x s * ∑ x_1 ∈ range (xn (t0 L + s)), xc (xo (t0 L + s) + x_1) * (x t * ∑ y ∈ range (nk L), X t y * matrix L (xi (xo (t0 L + s) + x_1)) y)
  rw [mul_assoc, sum_mul]; refine congrArg _ ?_; under e v
  --> e : ℕ;  v : e ∈ range (xn (t0 L + s))
  --> ⊢ … * x t = xc (xo (t0 L + s) + e) * (x t * ∑ y ∈ range (nk L), X t y * matrix L (xi (xo (t0 L + s) + e)) y)
  rw [hX t k, mx, (Fx.trials L hL t (mem_range.1 k)).1, if_pos ((Fx.trials L hL s (mem_range.1 m)).2 e (mem_range.1 v))]; /-> ⊢ (xc (xo (t0 L + s) + e) * ∑ e_1 ∈ range (xn (t0 L + t)), xc (xo (t0 L + t) + e_1) * matrix L (xi (xo (t0 L + s) + e)) (xi (xo (t0 L + t) + e_1))) * x t = xc (xo (t0 L + s) + e) * (x t * ∑ e_1 ∈ range (xn (t0 L + t)), xc (xo (t0 L + t) + e_1) * matrix L (xi (xo (t0 L + s) + e)) (xi (xo (t0 L + t) + e_1))) -/ ring

lemma sector (pos : ∀ f, 0 ≤ GF 0 f f) {L} (hL : L < 2 * Lm) : ∀ᶠ δ in 𝓝[>] 0, ∀ χ, Anti χ → HW L χ → ∃ φ, Repels (GG 0) δ χ φ := by
  obtain ⟨φ, hw, supp, neg⟩ := exists_trials hL
  --> φ : ℕ → V3;  hw : ∀ (t : ℕ), HW (↑L) (φ t)
  --> supp : ∀ (t : ℕ), ∀ a ∈ ON, ∀ b ∈ ON, ∀ (c : Orb), ¬(a ∈ OR ∧ b ∈ OR) → φ t a b c = 0
  --> neg : ∀ (x : ℕ → ℝ) (f : V3), (f = fun a b c => ∑ t ∈ range (nt L), x t * φ t a b c) → (∑ c ∈ ON, ((Gh 0) fun x1 x2 => f x1 x2 c) fun x1 x2 => f x1 x2 c) + Rs f f ≤ -(1 / 10 ^ 18 * ∑ t ∈ range (nt L), x t ^ 2)
  obtain ⟨C, hC⟩ : ∃ C, C = S3 fun a b c => ∑ t ∈ range (nt L), (φ t a b c - φ t b a c) ^ 2 := ⟨_, rfl⟩
  filter_upwards [self_mem_nhdsWithin, nhdsWithin_le_nhds (((continuous_mul_const C).tendsto' 0 0 (zero_mul C)).eventually_le_const
    (by norm_num : (0 : ℝ) < 1 / 10 ^ 18))] with δ (δ0 : 0 < δ) (δ1 : δ * C ≤ _) χ A H
  --> δ : ℝ;  δ0 : 0 < δ;  δ1 : δ * C ≤ 1 / 10 ^ 18;  χ : Orb → Orb → Orb → ℝ;  A : Anti χ;  H : HW (↑L) χ
  have main (s : ℝ) (x : ℕ → ℝ) (f : V3) (ef : f = fun a b c => ∑ t ∈ range (nt L), x t * φ t a b c)
      (e : ∀ p ∈ Negs L, s * probe L (fun a b c => DD a b c * χ a b c) p + ∑ t ∈ range (nt L), x t * probe L (asum (φ t)) p = 0) :
      0 ≤ s ^ 2 * S3 (fun a b c => DD a b c * χ a b c ^ 2) + 2 * s * (6 * S3 fun a b c => f a b c * χ a b c) + 6 * Rs f f := by
    have ea (a b c) : ∑ t ∈ range (nt L), x t * asum (φ t) a b c = asum f a b c := by
      simp only [asum, ef, mul_add, mul_sub, sum_add_distrib, sum_sub_distrib]
    have W := H.dd.comb s (nt L) x fun t _ => (hw t).asum
    --> W : HW ↑L fun a b c => s * (DD a b c * χ a b c) + ∑ i ∈ range (nt L), x i * asum (φ i) a b c
    simp only [probe, ea] at W e
    --> W : HW ↑L fun a b c => s * (DD a b c * χ a b c) + asum f a b c
    --> e : ∀ p ∈ Negs L, s * (DD ((0, 0), 0) ((p.fst.1, 0), p.snd.1) ((p.fst.2, p.fst.1 + p.fst.2 - L), p.snd.2) * χ ((0, 0), 0) ((p.fst.1, 0), p.snd.1) ((p.fst.2, p.fst.1 + p.fst.2 - L), p.snd.2)) + asum f ((0, 0), 0) ((p.fst.1, 0), p.snd.1) ((p.fst.2, p.fst.1 + p.fst.2 - L), p.snd.2) = 0
    rw [Rs_eq, ← S3_anti A, ← S3_mul, ← S3_mul, ← S3_add, ← S3_add]
    --> ⊢ 0 ≤ S3 fun a b c => s ^ 2 * (DD a b c * χ a b c ^ 2) + 2 * s * (χ a b c * asum f a b c) + asum f a b c * asum f a b c / DD a b c
    refine S3_nonneg fun a p b q c r => ?_
    --> a : Orb;  p : a ∈ ON;  b : Orb;  q : b ∈ ON;  c : Orb;  r : c ∈ ON
    --> ⊢ 0 ≤ s ^ 2 * (DD a b c * χ a b c ^ 2) + 2 * s * (χ a b c * asum f a b c) + asum f a b c * asum f a b c / DD a b c
    have v := vanish (fun a b c => by simp only [A a b c, asum_anti f a b c, DD]; constructor <;> ring) W
      (fun K k => by obtain rfl := Int.ofNat_inj.1 k; exact e) p q r
    --> v : DD a b c ≤ 0 → s * (DD a b c * χ a b c) + asum f a b c = 0
    beta_reduce at v
    by_cases z : DD a b c = 0
    --> z : DD a b c = 0
    · have := v z.le; rw [z] at this ⊢; simp at this; /-> this : asum f a b c = 0  ⊢ 0 ≤ s ^ 2 * (0 * χ a b c ^ 2) + 2 * s * (χ a b c * asum f a b c) + asum f a b c * asum f a b c / 0 -/ simp [this]
    --> z : ¬DD a b c = 0
    refine le_of_le_of_eq (b := (s * (DD a b c * χ a b c) + asum f a b c) ^ 2 / DD a b c) ?_ (by field_simp; /-> ⊢ (s * DD a b c * χ a b c + asum f a b c) ^ 2 = s * DD a b c * χ a b c * (s * DD a b c * χ a b c + asum f a b c * 2) + asum f a b c ^ 2 -/ ring)
    --> ⊢ 0 ≤ (s * (DD a b c * χ a b c) + asum f a b c) ^ 2 / DD a b c
    rcases le_total (DD a b c) 0 with k | k
    --> k : DD a b c ≤ 0
    · simp [v k]
    --> k : 0 ≤ DD a b c
    · positivity
  have G (f : V2) : 0 ≤ Gh 0 f f := by linarith [pos fun a b => f a b - f b a, GF_anti 0 f f]
  obtain ⟨s, x, ne, e⟩ := exists_kernel (Negs L) (nt L) (le_of_eq_of_le (by
    --> ⊢ #(Negs L) = ∑ l ∈ range Lm, ∑ k ∈ range Lm, if l ≤ k ∧ k ≤ L + l ∧ L ≤ l + k then below l k (L % 2) else 0
    rw [Negs, card_sigma, sum_filter, sum_product]; simp only [card_filter, sum_product, below]) (Fx.enough L hL))
    (probe L fun a b c => DD a b c * χ a b c) fun t => probe L (asum (φ t))
  --> s : ℝ;  x : ℕ → ℝ;  ne : s ≠ 0 ∨ ∃ i < nt L, x i ≠ 0
  --> e : ∀ a ∈ Negs L, s * probe L (fun a b c => DD a b c * χ a b c) a + ∑ i ∈ range (nt L), x i * probe L (asum (φ i)) a = 0
  have s0 : s ≠ 0 := by
    rintro rfl
    --> ne : 0 ≠ 0 ∨ ∃ i < nt L, x i ≠ 0;  e : ∀ a ∈ Negs L, 0 * … + … = 0  ⊢ False
    obtain ⟨t, m, k⟩ := ne.resolve_left (by simp)
    --> t : ℕ;  m : t < nt L;  k : x t ≠ 0
    have : 0 < ∑ t ∈ range (nt L), x t ^ 2 := sum_pos' (fun _ _ => sq_nonneg _) ⟨t, mem_range.2 m, by positivity⟩
    obtain ⟨f, ef⟩ : ∃ f : V3, f = fun a b c => ∑ t ∈ range (nt L), x t * φ t a b c := ⟨_, rfl⟩
    linarith [main 0 x f ef e, neg x f ef, sum_nonneg fun c (_ : c ∈ ON) => G (f · · c)]
  obtain ⟨f, ef⟩ : ∃ f : V3, f = fun a b c => ∑ t ∈ range (nt L), x t / s * φ t a b c := ⟨_, rfl⟩
  have m := main 1 _ f ef fun p k => by
    --> p : (_ : ℕ × ℕ) × ℕ × ℕ;  k : p ∈ Negs L
    --> ⊢ 1 * probe L (fun a b c => DD a b c * χ a b c) p + ∑ t ∈ range (nt L), x t / s * probe L (asum (φ t)) p = 0
    simp only [div_mul_eq_mul_div, ← sum_div]; rw [eq_neg_of_add_eq_zero_right (e p k)]; field_simp; /-> ⊢ probe L (fun a b c => DD a b c * χ a b c) p * (1 + -1) = 0 -/ ring
  --> m : 0 ≤ (1 ^ 2 * S3 fun a b c => DD a b c * χ a b c ^ 2) + 2 * 1 * (6 * S3 fun a b c => f a b c * χ a b c) + 6 * Rs f f
  obtain ⟨ψ, z, eψ⟩ : ∃ ψ : V3, (∀ c a b, ¬(a ∈ OR ∧ b ∈ OR) → ψ a b c = 0) ∧ ∀ a ∈ ON, ∀ b ∈ ON, ∀ c, ψ a b c = f a b c - f b a c :=
    ⟨fun a b c => if a ∈ OR ∧ b ∈ OR then f a b c - f b a c else 0, fun _ _ _ k => if_neg k, fun a p b q c =>
      ite_eq_left_iff.2 fun k => by simp [ef, supp _ a p b q c k, supp _ b q a p c (k ∘ And.symm)]⟩
  refine ⟨ψ, z, ?_⟩
  --> ⊢ 0 ≤ (S3 fun a b c => DD a b c * χ a b c ^ 2) + 3 * ((2 * S3 fun a b c => ψ a b c * χ a b c) - ∑ c ∈ ON, ip2 0 (fun x1 x2 => ψ x1 x2 c) (app 0 (GG 0) fun x1 x2 => ψ x1 x2 c) - δ * S3 fun a b c => ψ a b c * ψ a b c)
  have e1 : S3 (fun a b c => ψ a b c * χ a b c) = S3 (fun a b c => f a b c * χ a b c) + S3 fun a b c => f b a c * χ b a c := by
    rw [← S3_add]; /-> ⊢ (S3 fun a b c => ψ a b c * χ a b c) = S3 fun a b c => f a b c * χ a b c + f b a c * χ b a c -/ exact S3_congr fun a p b q c _ => by rw [eψ a p b q, (A a b c).1]; /-> a : Orb;  p : a ∈ ON;  b : Orb;  q : b ∈ ON;  c : Orb;  x✝ : c ∈ ON  ⊢ (f a b c - f b a c) * χ a b c = f a b c * χ a b c + f b a c * -χ a b c -/ ring
  rw [S3_swap fun a b c => f a b c * χ a b c] at e1
  --> e1 : (S3 fun a b c => ψ a b c * χ a b c) = (S3 fun a b c => f a b c * χ a b c) + S3 fun a b c => f a b c * χ a b c
  have e2 : ∑ c ∈ ON, ip2 0 (ψ · · c) (app 0 (GG 0) (ψ · · c)) = 2 * ∑ c ∈ ON, Gh 0 (f · · c) (f · · c) := by
    rw [mul_sum]; under c _; rw [← GF_anti]; under a p; under b q
    --> c : Orb;  x✝ : c ∈ ON;  a : Orb;  p : a ∈ OS (nr (zz 0));  b : Orb;  q : b ∈ OS (nr (zz 0))
    --> ⊢ (fun x1 x2 => ψ x1 x2 c) a b * app 0 (GG 0) (fun x1 x2 => ψ x1 x2 c) a b = (fun a b => f a b c - f b a c) a b * app (zz 0) (GG 0) (fun a b => f a b c - f b a c) a b
    refine congrArg₂ _ (eψ a (OR_sub p) b (OR_sub q) c) ?_; under a p; under b q
    --> p✝ : a✝ ∈ OS (nr (zz 0));  q✝ : b✝ ∈ OS (nr (zz 0))
    --> ⊢ GG 0 a✝ b✝ a b * (fun x1 x2 => ψ x1 x2 c) a b = GG 0 a✝ b✝ a b * (fun a b => f a b c - f b a c) a b
    exact congrArg _ (eψ a (OR_sub p) b (OR_sub q) c)
  have e3 : S3 (fun a b c => ψ a b c * ψ a b c) ≤ (∑ t ∈ range (nt L), (x t / s) ^ 2) * C := by
    rw [hC, ← S3_mul]; refine S3_mono fun a p b q c _ => le_of_eq_of_le ?_ (sum_mul_sq_le_sq_mul_sq _ _ _)
    --> a : Orb;  p : a ∈ ON;  b : Orb;  q : b ∈ ON;  c : Orb;  x✝ : c ∈ ON
    --> ⊢ ψ a b c * ψ a b c = (∑ i ∈ range (nt L), x i / s * (φ i a b c - φ i b a c)) ^ 2
    rw [← sq, eψ a p b q, ef]; /-> ⊢ ((fun a b c => ∑ t ∈ range (nt L), x t / s * φ t a b c) a b c - (fun a b c => ∑ t ∈ range (nt L), x t / s * φ t a b c) b a c) ^ 2 = … -/ simp only [mul_sub, sum_sub_distrib]
  rw [e1, e2]
  --> ⊢ 0 ≤ … + 3 * ((2 * ((S3 fun a b c => f a b c * χ a b c) + S3 fun a b c => f a b c * χ a b c) - 2 * ∑ c ∈ ON, ((Gh 0) fun x1 x2 => f x1 x2 c) fun x1 x2 => f x1 x2 c) - …)
  linarith [neg _ f ef, mul_le_mul_of_nonneg_left e3 δ0.le, mul_le_mul_of_nonneg_left δ1 (by positivity : 0 ≤ ∑ t ∈ range (nt L), (x t / s) ^ 2),
    (by positivity : 0 ≤ ∑ t ∈ range (nt L), (x t / s) ^ 2)]

/-- A matrix `W` below `1 / r₁₂`, with which the energy is not negative, for three or two electrons in the orbitals. -/
theorem finite_problem (pos : ∀ f, 0 ≤ GF 0 f f) : ∃ W, (∀ f, GF 0 (app 0 W f) (app 0 W f) ≤ ip2 0 (app 0 W f) f) ∧
    (∀ χ : V3, Anti χ → 0 ≤ ∑ c ∈ OR, (∑ a ∈ OR, ∑ b ∈ OR, DD a b c * χ a b c ^ 2 + 3 * ip2 0 (app 0 W (χ · · c)) (χ · · c))) ∧
    ∀ f : V2, (∀ a b, f b a = -f a b) → 0 ≤ ∑ a ∈ OR, ∑ b ∈ OR, (c0 + eo a + eo b) * f a b ^ 2 + ip2 0 (app 0 W f) f := by
  obtain ⟨δ, H, δ0⟩ := (((eventually_all_finset (range (2 * Lm))).2 fun L h => sector pos (mem_range.1 h)).and self_mem_nhdsWithin).exists
  --> δ : ℝ
  --> H : ∀ i ∈ range (2 * Lm), ∀ (χ : Orb → Orb → Orb → ℝ), Anti χ → HW (↑i) χ → ∃ φ, Repels (GG 0) δ χ φ
  --> δ0 : 0 < δ
  obtain ⟨W, le, P⟩ := reduction ⟨GG_symm 0, GG_comm 0, fun _ _ _ _ h => (GG_ne h).1, pos⟩ δ0 fun L χ A hw => by
    --> L : ℤ;  χ : Orb → Orb → Orb → ℝ;  A : Anti χ;  hw : HW L χ  ⊢ ∃ φ, Repels (GG 0) δ χ φ
    by_cases h : ∃ K : ℕ, K = L ∧ K < 2 * Lm
    --> h : ∃ K, ↑K = L ∧ K < 2 * Lm
    · obtain ⟨K, rfl, h⟩ := h; /-> K : ℕ;  h : K < 2 * Lm;  hw : HW (↑K) χ -/ exact H K (mem_range.2 h) χ A hw
    --> h : ¬∃ K, ↑K = L ∧ K < 2 * Lm
    refine ⟨fun _ _ _ => 0, fun _ _ _ _ => rfl, add_nonneg (S3_nonneg fun a p b q c r => ?_) (by simp [S3, ip2])⟩
    --> a : Orb;  p : a ∈ ON;  b : Orb;  q : b ∈ ON;  c : Orb;  r : c ∈ ON  ⊢ 0 ≤ DD a b c * χ a b c ^ 2
    rcases le_total (DD a b c) 0 with k | k
    --> k : DD a b c ≤ 0
    · rw [vanish A hw (fun K e p m => (h ⟨K, e, by have := (mem_sigma.1 m).1; simp at this; omega⟩).elim) p q r k]; /-> ⊢ 0 ≤ DD a b c * 0 ^ 2 -/ simp
    --> k : 0 ≤ DD a b c
    · positivity
  --> W : Orb → Orb → V2
  --> le : ∀ (f : V2), ip2 0 (app 0 W f) (app 0 (GG 0) (app 0 W f)) ≤ ip2 0 (app 0 W f) f
  --> P : ∀ (χ : V3), Anti χ → (∀ (a b c : Orb), ¬(a ∈ ON ∧ b ∈ ON ∧ c ∈ ON) → χ a b c = 0) → 0 ≤ (S3 fun a b c => DD a b c * χ a b c ^ 2) + 3 * ∑ c ∈ ON, ip2 0 (app 0 W fun x1 x2 => χ x1 x2 c) fun x1 x2 => χ x1 x2 c
  have same {f g : V2} (e : ∀ a ∈ OR, ∀ b ∈ OR, f a b = g a b) : ip2 0 (app 0 W f) f = ip2 0 (app 0 W g) g := by
    under a p; under b q; refine congrArg₂ _ ?_ (e a p b q); under a p; under b q; /-> a✝ : Orb;  p✝ : a✝ ∈ OS (nr 0);  b✝ : Orb;  q✝ : b✝ ∈ OS (nr 0);  a : Orb;  p : a ∈ OS (nr 0);  b : Orb;  q : b ∈ OS (nr 0)  ⊢ W a✝ b✝ a b * f a b = W a✝ b✝ a b * g a b -/ rw [e a p b q]
  have cut (F : Orb → ℝ) : ∑ a ∈ ON, (if a ∈ OR then F a else 0) = ∑ a ∈ OR, F a := by rw [sum_ite_mem, inter_eq_right.2 OR_sub]
  refine ⟨W, le, fun χ A => ?_, fun f A => ?_⟩
  --> χ : V3;  A : Anti χ
  --> ⊢ 0 ≤ ∑ c ∈ OR, (∑ a ∈ OR, ∑ b ∈ OR, DD a b c * χ a b c ^ 2 + 3 * ip2 0 (app 0 W fun x1 x2 => χ x1 x2 c) fun x1 x2 => χ x1 x2 c)
  · refine (P (fun a b c => if a ∈ OR then if b ∈ OR then if c ∈ OR then χ a b c else 0 else 0 else 0)
      (fun a b c => by beta_reduce; /-> a b c : Orb  ⊢ ((if b ∈ OR then if a ∈ OR then if c ∈ OR then χ b a c else 0 else 0 else 0) = -if a ∈ OR then if b ∈ OR then if c ∈ OR then χ a b c else 0 else 0 else 0) ∧ (if a ∈ OR then if c ∈ OR then if b ∈ OR then χ a c b else 0 else 0 else 0) = -if a ∈ OR then if b ∈ OR then if c ∈ OR then χ a b c else 0 else 0 else 0 -/ split_ifs <;> simp [A a b c])
      (fun a b c k => by split_ifs with p q r <;> first | rfl | exact (k ⟨OR_sub p, OR_sub q, OR_sub r⟩).elim)).trans_eq ?_
    --> ⊢ ((S3 fun a b c => DD a b c * (if a ∈ OR then if b ∈ OR then if c ∈ OR then χ a b c else 0 else 0 else 0) ^ 2) + 3 * ∑ c ∈ ON, ip2 0 (app 0 W fun x1 x2 => if x1 ∈ OR then if x2 ∈ OR then if c ∈ OR then χ x1 x2 c else 0 else 0 else 0) fun x1 x2 => if x1 ∈ OR then if x2 ∈ OR then if c ∈ OR then χ x1 x2 c else 0 else 0 else 0) = …
    rw [sum_add_distrib, ← mul_sum, ← sum_rot]; refine congrArg₂ _ ?_ (congrArg _ ?_)
    --> ⊢ … = ∑ a ∈ OR, ∑ b ∈ OR, ∑ c ∈ OR, DD a b c * χ a b c ^ 2
    · simp only [S3, ite_pow, zero_pow two_ne_zero, mul_ite, mul_zero, sum_ite_irrel, sum_const_zero, cut]
    --> ⊢ (∑ c ∈ ON, …) = ∑ i ∈ OR, ip2 0 (app 0 W fun x1 x2 => χ x1 x2 i) fun x1 x2 => χ x1 x2 i
    rw [← cut]; under c _; split_ifs
    --> c : Orb;  x✝ : c ∈ ON;  h✝ : c ∈ OR
    --> ⊢ (ip2 0 (app 0 W fun x1 x2 => if x1 ∈ OR then if x2 ∈ OR then χ x1 x2 c else 0 else 0) fun x1 x2 => if x1 ∈ OR then if x2 ∈ OR then χ x1 x2 c else 0 else 0) = ip2 0 (app 0 W fun x1 x2 => χ x1 x2 c) fun x1 x2 => χ x1 x2 c
    · exact same fun a p b q => by simp [p, q]
    --> c : Orb;  x✝ : c ∈ ON;  h✝ : c ∉ OR
    --> ⊢ (ip2 0 (app 0 W fun x1 x2 => if x1 ∈ OR then if x2 ∈ OR then 0 else 0 else 0) fun x1 x2 => if x1 ∈ OR then if x2 ∈ OR then 0 else 0 else 0) = 0
    · simp [ip2]
  --> f : V2;  A : ∀ (a b : Orb), f b a = -f a b
  obtain ⟨d, d1, d2, d3⟩ : ∃ d ∈ ON, d ∉ OR ∧ eo d = 0 := ⟨((0, 0), nr 0 0), by simp [mem_OS, Fx.dummy], by simp [mem_OS], by
    --> ⊢ eo ((0, 0), nr 0 0) = 0
    simpa [eo] using (Fx.energies 0 Fx.dummy.1 _ Fx.dummy.2).2.1⟩
  let g : V2 := fun a b => if a ∈ OR then if b ∈ OR then f a b else 0 else 0
  have g1 (a b) : g b a = -g a b := by simp only [g, A a b]; /-> ⊢ (if b ∈ OR then if a ∈ OR then -f a b else 0 else 0) = -if a ∈ OR then if b ∈ OR then f a b else 0 else 0 -/ split_ifs <;> simp
  have g2 (a) : g a d = 0 ∧ g d a = 0 := by simp [g, d2]
  let h : V3 := fun a b c => if c = d then g a b else 0
  have z (a b c) (k : ¬(a ∈ ON ∧ b ∈ ON ∧ c ∈ ON)) : h a b c = 0 := by
    simp only [h, g]; /-> ⊢ (if c = d then if a ∈ OR then if b ∈ OR then f a b else 0 else 0 else 0) = 0 -/ split_ifs with r p q <;> first | rfl | exact (k ⟨OR_sub p, OR_sub q, r ▸ d1⟩).elim
  have Q := P (fun a b c => h a b c - h a c b + h b c a) (fun a b c => by
    --> a b c : Orb
    --> ⊢ (fun a b c => h a b c - h a c b + h b c a) b a c = -(fun a b c => h a b c - h a c b + h b c a) a b c ∧ (fun a b c => h a b c - h a c b + h b c a) a c b = -(fun a b c => h a b c - h a c b + h b c a) a b c
    simp only [h, g1 a b, g1 a c, g1 b c]; constructor <;> split_ifs <;> ring) fun a b c k => by
    --> a b c : Orb;  k : ¬(a ∈ ON ∧ b ∈ ON ∧ c ∈ ON)  ⊢ h a b c - h a c b + h b c a = 0
    rw [z a b c k, z a c b fun m => k ⟨m.1, m.2.symm⟩, z b c a fun m => k ⟨m.2.2, m.1, m.2.1⟩]; /-> ⊢ 0 - 0 + 0 = 0 -/ ring
  --> Q : 0 ≤ (S3 fun a b c => DD a b c * (h a b c - h a c b + h b c a) ^ 2) + 3 * ∑ c ∈ ON, ip2 0 (app 0 W fun x1 x2 => h x1 x2 c - h x1 c x2 + h x2 c x1) fun x1 x2 => h x1 x2 c - h x1 c x2 + h x2 c x1
  have e1 : S3 (fun a b c => DD a b c * (h a b c - h a c b + h b c a) ^ 2) = S3 (fun a b c => DD a b c * h a b c ^ 2) +
      S3 (fun a b c => DD a c b * h a c b ^ 2) + S3 fun a b c => DD b c a * h b c a ^ 2 := by
    rw [← S3_add, ← S3_add]; refine S3_congr fun a _ b _ c _ => ?_
    --> a : Orb;  x✝² : a ∈ ON;  b : Orb;  x✝¹ : b ∈ ON;  c : Orb;  x✝ : c ∈ ON
    --> ⊢ … = DD a b c * h a b c ^ 2 + DD a c b * h a c b ^ 2 + DD b c a * h b c a ^ 2
    by_cases p : a = d <;> by_cases q : b = d <;> by_cases r : c = d <;> simp only [h, DD, p, q, r, if_true, if_false, g2] <;> ring
  have e2 : S3 (fun a b c => DD a b c * h a b c ^ 2) = ∑ a ∈ OR, ∑ b ∈ OR, (c0 + eo a + eo b) * f a b ^ 2 := by
    simp only [S3, h, g, ite_pow, zero_pow two_ne_zero, mul_ite, mul_zero, sum_ite_eq', if_pos d1, sum_ite_irrel, sum_const_zero, cut, DD, d3, add_zero]
  rw [e1, S3_swap fun a b c => DD a c b * h a c b ^ 2, S3_swap' fun a b c => DD a b c * h a b c ^ 2, e2] at Q
  --> Q : 0 ≤ ∑ a ∈ OR, ∑ b ∈ OR, (c0 + eo a + eo b) * f a b ^ 2 + ∑ a ∈ OR, ∑ b ∈ OR, (c0 + eo a + eo b) * f a b ^ 2 + ∑ a ∈ OR, ∑ b ∈ OR, (c0 + eo a + eo b) * f a b ^ 2 + …
  have e3 (c) := same (f := fun a b => h a b c - h a c b + h b c a) (g := if c = d then f else 0) fun a p b q => by
    --> c a : Orb;  p : a ∈ OR;  b : Orb;  q : b ∈ OR
    --> ⊢ h a b c - h a c b + h b c a = (if c = d then f else 0) a b
    by_cases r : c = d <;> simp [h, g, p, q, r, ne_of_mem_of_not_mem p d2, ne_of_mem_of_not_mem q d2]
  --> e3 : ∀ (c : Orb), (ip2 0 (app 0 W fun a b => h a b c - h a c b + h b c a) fun a b => h a b c - h a c b + h b c a) = ip2 0 (app 0 W (if c = d then f else 0)) (if c = d then f else 0)
  simp only [e3] at Q
  --> Q : 0 ≤ … + 3 * ∑ x ∈ ON, ip2 0 (app 0 W (if x = d then f else 0)) (if x = d then f else 0)
  rw [sum_eq_single_of_mem d d1 fun c _ k => by simp [k, ip2], if_pos rfl] at Q
  --> Q : 0 ≤ … + 3 * ip2 0 (app 0 W f) f
  linarith

end

section
open MeasureTheory Finset ComplexConjugate

/-! ## Splitting a state by the number of electrons outside the orbitals -/

@[fun_prop] lemma ob_po_cont (z a) : Continuous (ob (po z) a) := ob_cont (po_cont z) a

@[fun_prop] lemma rp_cont {X : Type*} [TopologicalSpace X] {f g : X → ℂ} (a : Continuous f) (b : Continuous g) :
    Continuous fun x => rp (f x) (g x) := by unfold rp; fun_prop

lemma rp_self (z) : rp z z = ns z := by simp [rp, ns, sq]
lemma rp_eq (z w) : rp z w = (conj z * w).re := by simp [rp]

lemma ob_form {P} (c : ∀ l n, Continuous (P l n)) (M N) (f g : Orb → ℂ) :
    ∫ x, rp (∑ a ∈ OS N, f a * ob P a x) (∑ b ∈ OS N, g b * ob P b x) ∂μM M = ∑ a ∈ OS N, ∑ b ∈ OS N, blk (SP M P) a b * rp (f a) (g b) := by
  have := ob_cont c
  --> this : ∀ (a : Orb), Continuous (ob P a)
  simp only [rp_eq, map_sum, sum_mul_sum, map_mul, mul_mul_mul_comm (conj (f _))]; ilin
  --> ⊢ (∑ x ∈ OS N, ∑ x_1 ∈ OS N, (starRingEnd ℂ) (f x) * g x_1 * ∫ (a : Pol), (starRingEnd ℂ) (ob P x a) * ob P x_1 a ∂μM M).re = ∑ x ∈ OS N, ∑ x_1 ∈ OS N, blk (SP M P) x x_1 * ((starRingEnd ℂ) (f x) * g x_1).re
  simp only [Complex.re_sum]; under a x; under b y
  --> a : Orb;  x : a ∈ OS N;  b : Orb;  y : b ∈ OS N
  --> ⊢ ((starRingEnd ℂ) (f a) * g b * ∫ (a_1 : Pol), (starRingEnd ℂ) (ob P a a_1) * ob P b a_1 ∂μM M).re = blk (SP M P) a b * ((starRingEnd ℂ) (f a) * g b).re
  rw [ob_inner M P x y, Complex.re_mul_ofReal, mul_comm]

/-- The coefficient of an orbital. -/
def cfI (M : ℝ) (a : Orb) (f : Pol → ℂ) : ℂ := ∫ x, conj (ob (po 0) a x) * f x ∂μM M

@[fun_prop] lemma cfI_cont {X : Type*} [TopologicalSpace X] [FirstCountableTopology X] [LocallyCompactSpace X] (M a) {f : X → Pol → ℂ}
    (h : Continuous fun p : X × Pol => f p.1 p.2) : Continuous fun y => cfI M a (f y) := cint_cont (.mul (by fun_prop) h)

lemma cfI_neg (M a) (f : Pol → ℂ) : cfI M a (fun x => -f x) = -cfI M a f := by simp only [cfI, mul_neg, integral_neg]

lemma cswap {E : Type*} [NormedAddCommGroup E] [NormedSpace ℝ E] (M) {f : Pol → Pol → E} (h : Continuous fun p : Pol × Pol => f p.1 p.2) :
    ∫ x, ∫ y, f x y ∂μM M ∂μM M = ∫ y, ∫ x, f x y ∂μM M ∂μM M := integral_integral_swap (cint h)

lemma cfI_comm (M a b) {f : Pol → Pol → ℂ} (h : Continuous fun p : Pol × Pol => f p.1 p.2) :
    cfI M a (fun x => cfI M b (f x)) = cfI M b fun y => cfI M a fun x => f x y := by
  simp only [cfI, ← integral_const_mul]; rw [cswap M (by fun_prop)]; inside x; inside y; /-> x y : Pol  ⊢ (starRingEnd ℂ) (ob (po 0) a y) * ((starRingEnd ℂ) (ob (po 0) b x) * f y x) = (starRingEnd ℂ) (ob (po 0) b x) * ((starRingEnd ℂ) (ob (po 0) a y) * f y x) -/ ring

/-- The part of a function outside the orbitals. -/
def rest (M : ℝ) (u : Orb → C(Pol, ℂ)) (f : Pol → ℂ) (x : Pol) : ℂ := f x - ∑ b ∈ OR, u b x * cfI M b f

@[fun_prop] lemma rest_cont {X : Type*} [TopologicalSpace X] [FirstCountableTopology X] [LocallyCompactSpace X] (M u) {f : X → Pol → ℂ} {g : X → Pol}
    (h : Continuous fun p : X × Pol => f p.1 p.2) (k : Continuous g) : Continuous fun y => rest M u (f y) (g y) :=
  (h.comp (continuous_id.prodMk k)).sub (continuous_finsetSum _ fun b _ => ((u b).continuous.comp k).mul (cfI_cont M b h))

lemma cfI_rest (M u a) {f : Pol → Pol → ℂ} (h : Continuous fun p : Pol × Pol => f p.1 p.2) (y) :
    cfI M a (fun x => rest M u (f x) y) = rest M u (fun y => cfI M a fun x => f x y) y := by
  simp only [rest, ← cfI_comm M a _ h, cfI.eq_1 M a, mul_sub, mul_sum, mul_left_comm _ (u _ _)]
  --> ⊢ ∫ (x : Pol), (starRingEnd ℂ) (ob (po 0) a x) * f x y - ∑ x_1 ∈ OR, (u x_1) y * ((starRingEnd ℂ) (ob (po 0) a x) * cfI M x_1 (f x)) ∂μM M = ∫ (x : Pol), (starRingEnd ℂ) (ob (po 0) a x) * f x y ∂μM M - ∑ x ∈ OR, (u x) y * cfI M x fun y => ∫ (x : Pol), (starRingEnd ℂ) (ob (po 0) a x) * f x y ∂μM M
  have := fun b => cfI_cont M b h
  --> this : ∀ (b : Orb), Continuous fun y => cfI M b (f y)
  ilin; /-> ⊢ … - ∑ x ∈ OR, (u x) y * ∫ (a_1 : Pol), (starRingEnd ℂ) (ob (po 0) a a_1) * cfI M x (f a_1) ∂μM M = … - ∑ x ∈ OR, (u x) y * cfI M x fun y => ∫ (x : Pol), (starRingEnd ℂ) (ob (po 0) a x) * f x y ∂μM M -/ simp only [← cfI.eq_1 M a, cfI_comm M a _ h]

def Splits (M : ℝ) (u : Orb → C(Pol, ℂ)) : Prop :=
  ∀ f : Pol → ℂ, Continuous f → ∫ x, ns (rest M u f x) ∂μM M = ∫ x, ns (f x) ∂μM M - ∑ a ∈ OR, ns (cfI M a f)

section
variable {M : ℝ} {u : Orb → C(Pol, ℂ)} (S : Splits M u)
include S

lemma Splits.polar {f g : Pol → ℂ} (a : Continuous f) (b : Continuous g) :
    ∫ x, rp (rest M u f x) (rest M u g x) ∂μM M = ∫ x, rp (f x) (g x) ∂μM M - ∑ a ∈ OR, rp (cfI M a f) (cfI M a g) := by
  have e (z w) : rp z w = 2⁻¹ * (ns (z + w) - ns z - ns w) := by simp [rp, ns]; /-> ⊢ z.re * w.re + z.im * w.im = 2⁻¹ * ((z.re + w.re) ^ 2 + (z.im + w.im) ^ 2 - (z.re ^ 2 + z.im ^ 2) - (w.re ^ 2 + w.im ^ 2)) -/ ring
  have i (c) : cfI M c (fun x => f x + g x) = cfI M c f + cfI M c g := by simp only [cfI, mul_add]; /-> ⊢ ∫ (x : Pol), (starRingEnd ℂ) (ob (po 0) c x) * f x + (starRingEnd ℂ) (ob (po 0) c x) * g x ∂μM M = ∫ (x : Pol), (starRingEnd ℂ) (ob (po 0) c x) * f x ∂μM M + ∫ (x : Pol), (starRingEnd ℂ) (ob (po 0) c x) * g x ∂μM M -/ ilin
  have r (x) : rest M u (fun x => f x + g x) x = rest M u f x + rest M u g x := by simp only [rest, i, mul_add, sum_add_distrib]; /-> ⊢ f x + g x - (∑ x_1 ∈ OR, (u x_1) x * cfI M x_1 f + ∑ x_1 ∈ OR, (u x_1) x * cfI M x_1 g) = f x - ∑ x_1 ∈ OR, (u x_1) x * cfI M x_1 f + (g x - ∑ x_1 ∈ OR, (u x_1) x * cfI M x_1 g) -/ ring
  have := S (fun x => f x + g x) (by fun_prop)
  --> this : ∫ (x : Pol), ns (rest M u (fun x => f x + g x) x) ∂μM M = ∫ (x : Pol), ns (f x + g x) ∂μM M - ∑ a ∈ OR, ns (cfI M a fun x => f x + g x)
  simp only [i, r] at this
  --> this : ∫ (x : Pol), ns (rest M u f x + rest M u g x) ∂μM M = ∫ (x : Pol), ns (f x + g x) ∂μM M - ∑ x ∈ OR, ns (cfI M x f + cfI M x g)
  simp only [e]; ilin; simp only [this, S f a, S g b, ← mul_sum, sum_sub_distrib]; /-> ⊢ 2⁻¹ * (∫ (x : Pol), ns (f x + g x) ∂μM M - ∑ x ∈ OR, ns (cfI M x f + cfI M x g) - (∫ (x : Pol), ns (f x) ∂μM M - ∑ a ∈ OR, ns (cfI M a f)) - (∫ (x : Pol), ns (g x) ∂μM M - ∑ a ∈ OR, ns (cfI M a g))) = 2⁻¹ * (∫ (x : Pol), ns (f x + g x) ∂μM M - ∫ (x : Pol), ns (f x) ∂μM M - ∫ (x : Pol), ns (g x) ∂μM M) - 2⁻¹ * (∑ x ∈ OR, ns (cfI M x f + cfI M x g) - ∑ a ∈ OR, ns (cfI M a f) - ∑ a ∈ OR, ns (cfI M a g)) -/ ring

lemma Splits.two {F : Pol → Pol → ℂ} (c : Continuous fun p : Pol × Pol => F p.1 p.2) (A : ∀ x y, F x y = -F y x) :
    ∫ y, ∫ x, ns (rest M u (fun x => rest M u (F x) y) x) ∂μM M ∂μM M = ∫ x, ∫ y, ns (F x y) ∂μM M ∂μM M -
      2 * ∑ b ∈ OR, ∫ x, ns (cfI M b (F x)) ∂μM M + ∑ b ∈ OR, ∑ a ∈ OR, ns (cfI M a fun x => cfI M b (F x)) := by
  have e1 (y) := S (fun x => rest M u (F x) y) (by fun_prop)
  --> e1 : ∀ (y : Pol), ∫ (x : Pol), ns (rest M u (fun x => rest M u (F x) y) x) ∂μM M = ∫ (x : Pol), ns (rest M u (F x) y) ∂μM M - ∑ a ∈ OR, ns (cfI M a fun x => rest M u (F x) y)
  have e2 (x) := S (F x) (by fun_prop)
  --> e2 : ∀ (x : Pol), ∫ (x_1 : Pol), ns (rest M u (F x) x_1) ∂μM M = ∫ (x_1 : Pol), ns (F x x_1) ∂μM M - ∑ a ∈ OR, ns (cfI M a (F x))
  have e3 (a) := S (fun y => cfI M a fun x => F x y) (by fun_prop)
  --> e3 : ∀ (a : Orb), ∫ (x : Pol), ns (rest M u (fun y => cfI M a fun x => F x y) x) ∂μM M = ∫ (x : Pol), ns (cfI M a fun x_1 => F x_1 x) ∂μM M - ∑ a_1 ∈ OR, ns (cfI M a_1 fun y => cfI M a fun x => F x y)
  have e4 (a y) : (cfI M a fun x => F x y) = -cfI M a (F y) := by simp only [A _ y, cfI_neg]
  simp only [e1, cfI_rest M u _ c]; ilin
  --> ⊢ ∫ (x : Pol), ∫ (x_1 : Pol), ns (rest M u (F x_1) x) ∂μM M ∂μM M - ∑ i ∈ OR, ∫ (x : Pol), ns (rest M u (fun y => cfI M i fun x => F x y) x) ∂μM M = …
  rw [cswap M (by fun_prop)]; simp only [e2, e3]; ilin
  --> ⊢ ∫ (x : Pol), ∫ (x_1 : Pol), ns (F x x_1) ∂μM M ∂μM M - ∑ i ∈ OR, ∫ (x : Pol), ns (cfI M i (F x)) ∂μM M - ∑ x ∈ OR, (∫ (x_1 : Pol), ns (cfI M x fun x => F x x_1) ∂μM M - ∑ a ∈ OR, ns (cfI M a fun y => cfI M x fun x => F x y)) = ∫ (x : Pol), ∫ (x_1 : Pol), ns (F x x_1) ∂μM M ∂μM M - 2 * ∑ i ∈ OR, ∫ (x : Pol), ns (cfI M i (F x)) ∂μM M + …
  simp only [e4, cfI_neg, ns_neg, sum_sub_distrib]; /-> ⊢ … - (… - ∑ x ∈ OR, ∑ x_1 ∈ OR, ns (cfI M x_1 fun x_2 => cfI M x (F x_2))) = ∫ (x : Pol), ∫ (x_1 : Pol), ns (F x x_1) ∂μM M ∂μM M - 2 * ∑ i ∈ OR, ∫ (x : Pol), ns (cfI M i (F x)) ∂μM M + ∑ x ∈ OR, ∑ x_1 ∈ OR, ns (cfI M x_1 fun x_2 => cfI M x (F x_2)) -/ ring

lemma Splits.three {Ψ : Pol → Pol → Pol → ℂ} (c : Continuous fun p : Pol × Pol × Pol => Ψ p.1 p.2.1 p.2.2)
    (A : ∀ x y z, Ψ x y z = -Ψ y x z) (B : ∀ x y z, Ψ x y z = -Ψ x z y) :
    0 ≤ ∫ x, ∫ y, ∫ z, ns (Ψ x y z) ∂μM M ∂μM M ∂μM M - 3 * ∑ c ∈ OR, ∫ x, ∫ y, ns (cfI M c (Ψ x y)) ∂μM M ∂μM M
      + 3 * ∑ c ∈ OR, ∑ b ∈ OR, ∫ x, ns (cfI M b fun y => cfI M c (Ψ x y)) ∂μM M
      - ∑ c ∈ OR, ∑ b ∈ OR, ∑ a ∈ OR, ns (cfI M a fun x => cfI M b fun y => cfI M c (Ψ x y)) := by
  obtain ⟨K, hK⟩ : ∃ K : Pol → Pol → Pol → ℂ, ∀ x y z, K x y z = rest M u (fun y => rest M u (Ψ x y) z) y := ⟨_, fun _ _ _ => rfl⟩
  have cK : Continuous fun p : Pol × Pol × Pol => K p.1 p.2.1 p.2.2 := by simp only [hK]; /-> ⊢ Continuous fun p => rest M u (fun y => rest M u (Ψ p.1 y) p.2.2) p.2.1 -/ fun_prop
  have p : 0 ≤ ∫ z, ∫ y, ∫ x, ns (rest M u (K · y z) x) ∂μM M ∂μM M ∂μM M :=
    integral_nonneg fun _ => integral_nonneg fun _ => integral_nonneg fun _ => ns_nonneg _
  have e1 (y z) := S (K · y z) (by fun_prop)
  --> e1 : ∀ (y z : Pol), ∫ (x : Pol), ns (rest M u (fun x => K x y z) x) ∂μM M = ∫ (x : Pol), ns (K x y z) ∂μM M - ∑ a ∈ OR, ns (cfI M a fun x => K x y z)
  have e2 (z) := cswap M (f := fun y x => ns (K x y z)) (by fun_prop)
  --> e2 : ∀ (z : Pol), ∫ (x : Pol), ∫ (y : Pol), ns (K y x z) ∂μM M ∂μM M = ∫ (y : Pol), ∫ (x : Pol), ns (K y x z) ∂μM M ∂μM M
  have e3 (a y z) : cfI M a (K · y z) = rest M u (fun y => rest M u (fun z => cfI M a (Ψ y z)) z) y := by
    have this (y) := cfI_rest M u a (f := fun x => Ψ x y) (by fun_prop) z
    --> this : ∀ (y : Pol), (cfI M a fun x => rest M u (Ψ x y) z) = rest M u (fun y_1 => cfI M a fun x => Ψ x y y_1) z
    simp only [hK]; rw [cfI_rest M u a (by fun_prop)]; simp only [this, show ∀ y z, (fun x => Ψ x y z) = Ψ y z from
      fun y z => funext fun x => by rw [A, B, neg_neg]]
  have e4 (x) := S.two (F := Ψ x) (by fun_prop) (B x)
  --> e4 : ∀ (x : Pol), ∫ (y : Pol), ∫ (x_1 : Pol), ns (rest M u (fun x_2 => rest M u (Ψ x x_2) y) x_1) ∂μM M ∂μM M = ∫ (x_1 : Pol), ∫ (y : Pol), ns (Ψ x x_1 y) ∂μM M ∂μM M - 2 * ∑ b ∈ OR, ∫ (x_1 : Pol), ns (cfI M b (Ψ x x_1)) ∂μM M + ∑ b ∈ OR, ∑ a ∈ OR, ns (cfI M a fun x_1 => cfI M b (Ψ x x_1))
  have e5 (a) := S.two (F := fun y z => cfI M a (Ψ y z)) (by fun_prop) fun x y => by rw [← cfI_neg, ← funext (A x y)]
  --> e5 : ∀ (a : Orb), ∫ (y : Pol), ∫ (x : Pol), ns (rest M u (fun x => rest M u (fun z => cfI M a (Ψ x z)) y) x) ∂μM M ∂μM M = ∫ (x : Pol), ∫ (y : Pol), ns (cfI M a (Ψ x y)) ∂μM M ∂μM M - 2 * ∑ b ∈ OR, ∫ (x : Pol), ns (cfI M b fun z => cfI M a (Ψ x z)) ∂μM M + ∑ b ∈ OR, ∑ a_1 ∈ OR, ns (cfI M a_1 fun x => cfI M b fun z => cfI M a (Ψ x z))
  simp only [e1] at p; ilin at p
  --> p : 0 ≤ ∫ (x : Pol), ∫ (x_1 : Pol), ∫ (x_2 : Pol), ns (K x_2 x_1 x) ∂μM M ∂μM M ∂μM M - ∑ i ∈ OR, ∫ (x : Pol), ∫ (x_1 : Pol), ns (cfI M i fun x_2 => K x_2 x_1 x) ∂μM M ∂μM M
  simp only [e2, e3, e5] at p
  --> p : 0 ≤ ∫ (x : Pol), ∫ (y : Pol), ∫ (x_1 : Pol), ns (K y x_1 x) ∂μM M ∂μM M ∂μM M - ∑ x ∈ OR, (∫ (x_1 : Pol), ∫ (y : Pol), ns (cfI M x (Ψ x_1 y)) ∂μM M ∂μM M - 2 * ∑ b ∈ OR, ∫ (x_1 : Pol), ns (cfI M b fun z => cfI M x (Ψ x_1 z)) ∂μM M + ∑ b ∈ OR, ∑ a ∈ OR, ns (cfI M a fun x_1 => cfI M b fun z => cfI M x (Ψ x_1 z)))
  rw [cswap M (by fun_prop)] at p
  --> p : 0 ≤ ∫ (y : Pol), ∫ (x : Pol), ∫ (x_1 : Pol), ns (K y x_1 x) ∂μM M ∂μM M ∂μM M - …
  simp only [hK, e4] at p; ilin at p
  --> p : 0 ≤ ∫ (x : Pol), ∫ (x_1 : Pol), ∫ (y : Pol), ns (Ψ x x_1 y) ∂μM M ∂μM M ∂μM M - 2 * ∑ i ∈ OR, ∫ (x : Pol), ∫ (x_1 : Pol), ns (cfI M i (Ψ x x_1)) ∂μM M ∂μM M + ∑ x ∈ OR, ∑ i ∈ OR, ∫ (x_1 : Pol), ns (cfI M i fun x_2 => cfI M x (Ψ x_1 x_2)) ∂μM M - …
  simp only [sum_add_distrib, sum_sub_distrib, ← mul_sum] at p
  --> p : 0 ≤ … - (∑ x ∈ OR, … - 2 * ∑ i ∈ OR, ∑ b ∈ OR, ∫ (x : Pol), ns (cfI M b fun z => cfI M i (Ψ x z)) ∂μM M + ∑ x ∈ OR, …)
  linarith

end

def Wc (W : Orb → Orb → V2) (f : Orb → Orb → ℂ) : ℝ := ∑ a ∈ OR, ∑ b ∈ OR, ∑ c ∈ OR, ∑ d ∈ OR, W a b c d * rp (f a b) (f c d)

lemma Wc_eq (W f) : Wc W f = ip2 0 (app 0 W fun a b => (f a b).re) (fun a b => (f a b).re) + ip2 0 (app 0 W fun a b => (f a b).im) fun a b => (f a b).im := by
  simp only [Wc, ip2, app, sum_mul, ← sum_add_distrib, rp]; under a _; under b _; under c _; under d _; /-> a : Orb;  x✝³ : a ∈ OS (nr 0);  b : Orb;  x✝² : b ∈ OS (nr 0);  c : Orb;  x✝¹ : c ∈ OS (nr 0);  d : Orb;  x✝ : d ∈ OS (nr 0)  ⊢ W a b c d * ((f a b).re * (f c d).re + (f a b).im * (f c d).im) = W a b c d * (f c d).re * (f a b).re + W a b c d * (f c d).im * (f a b).im -/ ring

variable [Fx]

lemma sum_blk (N B) (F : Orb → Orb → ℝ) : ∑ a ∈ OS N, ∑ b ∈ OS N, blk B a b * F a b =
    ∑ l ∈ range Lm, ∑ j ∈ range (2 * l + 1), ∑ m ∈ range (N l), ∑ n ∈ range (N l), B l m n * F ((l, j), m) ((l, j), n) := by
  rw [sum_OS]; under l x; under j y; under m _
  --> l : ℕ;  x : l ∈ range Lm;  j : ℕ;  y : j ∈ range (2 * l + 1);  m : ℕ;  x✝ : m ∈ range (N l)
  --> ⊢ ∑ b ∈ OS N, blk B ((l, j), m) b * F ((l, j), m) b = ∑ n ∈ range (N l), B l m n * F ((l, j), m) ((l, j), n)
  rw [sum_wave (mem_range.1 x) _ fun a h => by simp [blk, Prod.ext_iff, h.symm], sum_eq_single_of_mem j y fun k _ h => by simp [blk, h.symm]]
  --> ⊢ ∑ n ∈ range (N l), blk B ((l, j), m) ((l, j), n) * F ((l, j), m) ((l, j), n) = …
  simp [blk]

open MatrixOrder Matrix in
lemma exists_half {α : Type*} (S : Finset α) (G : α → α → ℝ) (sym : ∀ a b, G a b = G b a)
    (le : ∀ x : α → ℝ, ∑ a ∈ S, ∑ b ∈ S, G a b * (x a * x b) ≤ ∑ a ∈ S, x a * x a) : ∃ C : α → α → ℝ, ∀ x y : α → ℝ, (∀ a, y a = ∑ b ∈ S, C a b * x b) →
      2 * ∑ a ∈ S, y a * x a - ∑ a ∈ S, ∑ b ∈ S, G a b * (y a * y b) = ∑ a ∈ S, x a * x a := by
  classical
  let H : Matrix S S ℝ := 1 - of fun a b : S => G a b
  have q (v : S → ℝ) : v ⬝ᵥ H *ᵥ v = v ⬝ᵥ v - ∑ a : S, ∑ b : S, G a b * (v a * v b) := by
    simp only [H, sub_mulVec, one_mulVec, dotProduct_sub]; /-> ⊢ v ⬝ᵥ v - v ⬝ᵥ (of fun a b => G ↑a ↑b) *ᵥ v = v ⬝ᵥ v - ∑ a, ∑ b, G ↑a ↑b * (v a * v b) -/ simp only [dotProduct, mulVec, of_apply, Finset.mul_sum, mul_left_comm]
  have p : H.PosSemidef := .of_dotProduct_mulVec_nonneg (isHermitian_one.sub (by ext a b; exact sym _ _)) fun v => by
    --> v : ↥S → ℝ  ⊢ 0 ≤ star v ⬝ᵥ H *ᵥ v
    have := le (ext0 S v)
    --> this : ∑ a ∈ S, ∑ b ∈ S, G a b * ((ext0 S) v a * (ext0 S) v b) ≤ ∑ a ∈ S, (ext0 S) v a * (ext0 S) v a
    simp only [← sum_coe_sort S, ext0_in] at this
    --> this : ∑ x, ∑ x_1, G ↑x ↑x_1 * (v x * v x_1) ≤ ∑ x, v x * v x
    rw [star_trivial, q]; /-> ⊢ 0 ≤ v ⬝ᵥ v - ∑ a, ∑ b, G ↑a ↑b * (v a * v b) -/ exact sub_nonneg.2 this
  obtain ⟨B, pB, e⟩ : ∃ B : Matrix S S ℝ, B.PosSemidef ∧ B * B = H := ⟨CFC.sqrt H, (CFC.sqrt_nonneg H).posSemidef, CFC.sqrt_mul_sqrt_self H p.nonneg⟩
  have u := (isUnit_iff_isUnit_det _).1 (PosDef.one.add_posSemidef pB).isUnit
  --> u : IsUnit (1 + B).det
  refine ⟨fun a c => ext0 S (fun a => ext0 S ((1 + B)⁻¹ a) c) a, fun x y h => ?_⟩
  --> x y : α → ℝ
  --> h : ∀ (a : α), y a = ∑ b ∈ S, (fun a c => (ext0 S) (fun a => (ext0 S) ((1 + B)⁻¹ a) c) a) a b * x b
  have hy : (fun a : S => y a) = (1 + B)⁻¹ *ᵥ fun a : S => x a := by ext a; simp only [h, ← sum_coe_sort S, ext0_in]; /-> a : ↥S  ⊢ ∑ x_1, (1 + B)⁻¹ a x_1 * x ↑x_1 = ((1 + B)⁻¹ *ᵥ fun a => x ↑a) a -/ rfl
  have hx : (fun a : S => x a) = (1 + B) *ᵥ fun a : S => y a := by rw [hy, mulVec_mulVec, mul_nonsing_inv _ u, one_mulVec]
  have := q fun a => y a
  --> this : ((fun a => y ↑a) ⬝ᵥ H *ᵥ fun a => y ↑a) = ((fun a => y ↑a) ⬝ᵥ fun a => y ↑a) - ∑ a, ∑ b, G ↑a ↑b * (y ↑a * y ↑b)
  simp only [← sum_coe_sort S]
  --> ⊢ 2 * ∑ i, y ↑i * x ↑i - ∑ i, ∑ i_1, G ↑i ↑i_1 * (y ↑i * y ↑i_1) = ∑ i, x ↑i * x ↑i
  change 2 * ((fun a : S => y a) ⬝ᵥ fun a : S => x a) - _ = (fun a : S => x a) ⬝ᵥ fun a : S => x a
  --> ⊢ (2 * (fun a => y ↑a) ⬝ᵥ fun a => x ↑a) - … = (fun a => x ↑a) ⬝ᵥ fun a => x ↑a
  rw [← e, ← mulVec_mulVec, dotProduct_mulVec, ← mulVec_transpose, show Bᵀ = B from pB.1] at this
  --> this : ((B *ᵥ fun a => y ↑a) ⬝ᵥ B *ᵥ fun a => y ↑a) = …
  rw [hx]; simp only [add_mulVec, one_mulVec, add_dotProduct, dotProduct_add, dotProduct_comm (B *ᵥ _) fun a : S => y a]
  --> ⊢ 2 * (((fun a => y ↑a) ⬝ᵥ fun a => y ↑a) + (fun a => y ↑a) ⬝ᵥ B *ᵥ fun a => y ↑a) - … = (((fun a => y ↑a) ⬝ᵥ fun a => y ↑a) + (fun a => y ↑a) ⬝ᵥ B *ᵥ fun a => y ↑a) + (((fun a => y ↑a) ⬝ᵥ B *ᵥ fun a => y ↑a) + (B *ᵥ fun a => y ↑a) ⬝ᵥ B *ᵥ fun a => y ↑a)
  linarith

lemma exists_splits {M} (h : rr 0 1 ≤ M) : ∃ u, Splits M u := by
  obtain ⟨C, e⟩ := exists_half OR (blk (smat 0)) (fun a b => by
      --> a b : Orb  ⊢ blk (smat 0) a b = blk (smat 0) b a
      unfold blk; by_cases k : a.1 = b.1
      --> k : a.1 = b.1
      --> ⊢ (if a.1 = b.1 then smat 0 a.1.1 a.2 b.2 else 0) = if b.1 = a.1 then smat 0 b.1.1 b.2 a.2 else 0
      · simp only [k, smat, mul_comm]
      --> k : ¬a.1 = b.1
      --> ⊢ (if a.1 = b.1 then smat 0 a.1.1 a.2 b.2 else 0) = if b.1 = a.1 then smat 0 b.1.1 b.2 a.2 else 0
      · rw [if_neg k, if_neg (Ne.symm k)]) fun x => by
    --> x : Orb → ℝ  ⊢ ∑ a ∈ OR, ∑ b ∈ OR, blk (smat 0) a b * (x a * x b) ≤ ∑ a ∈ OR, x a * x a
    rw [sum_blk, sum_OS]; refine sum_le_sum fun l m => sum_le_sum fun j _ => ?_
    --> l : ℕ;  m : l ∈ range Lm;  j : ℕ;  x✝ : j ∈ range (2 * l + 1)
    --> ⊢ ∑ m ∈ range (nr 0 l), ∑ n ∈ range (nr 0 l), smat 0 l m n * (x ((l, j), m) * x ((l, j), n)) ≤ ∑ n ∈ range (nr 0 l), x ((l, j), n) * x ((l, j), n)
    rw [← sub_nonneg, ← sum_sub_distrib]; refine (Fx.bessel l (mem_range.1 m) fun n => x ((l, j), n)).trans_eq ?_
    --> ⊢ ∑ i ∈ range (nr 0 l), ∑ j_1 ∈ range (nr 0 l), x ((l, j), i) * (fun m n => (if m = n then 1.0 else 0) - smat 0 l m n) i j_1 * x ((l, j), j_1) = ∑ x_1 ∈ range (nr 0 l), (x ((l, j), x_1) * x ((l, j), x_1) - ∑ n ∈ range (nr 0 l), smat 0 l x_1 n * (x ((l, j), x_1) * x ((l, j), n)))
    under n k
    --> n : ℕ;  k : n ∈ range (nr 0 l)
    --> ⊢ ∑ j_1 ∈ range (nr 0 l), x ((l, j), n) * … n j_1 * x ((l, j), j_1) = x ((l, j), n) * x ((l, j), n) - ∑ n_1 ∈ range (nr 0 l), smat 0 l n n_1 * (x ((l, j), n) * x ((l, j), n_1))
    rw [← sum_ite_eq_of_mem _ n (fun k => x ((l, j), n) * x ((l, j), k)) k, ← sum_sub_distrib]; under k _; /-> k : ℕ;  x✝ : k ∈ range (nr 0 l)  ⊢ x ((l, j), n) * … n k * x ((l, j), k) = (if n = k then x ((l, j), n) * x ((l, j), k) else 0) - smat 0 l n k * (x ((l, j), n) * x ((l, j), k)) -/ by_cases e : n = k <;> norm_num [e] <;> ring
  --> C : Orb → Orb → ℝ
  --> e : ∀ (x y : Orb → ℝ), (∀ (a : Orb), y a = ∑ b ∈ OR, C a b * x b) → 2 * ∑ a ∈ OR, y a * x a - ∑ a ∈ OR, ∑ b ∈ OR, blk (smat 0) a b * (y a * y b) = ∑ a ∈ OR, x a * x a
  refine ⟨fun b => ⟨fun x => ∑ a ∈ OR, C a b * ob (po 0) a x, by fun_prop⟩, fun f c => ?_⟩
  --> f : Pol → ℂ;  c : Continuous f
  --> ⊢ ∫ (x : Pol), ns (rest M (fun b => { toFun := fun x => ∑ a ∈ OR, ↑(C a b) * ob (po 0) a x, continuous_toFun := ⋯ }) f x) ∂μM M = ∫ (x : Pol), ns (f x) ∂μM M - ∑ a ∈ OR, ns (cfI M a f)
  have F := ob_form (po_cont 0) M (nr 0)
  --> F : ∀ (f g : Orb → ℂ), ∫ (x : Pol), rp (∑ a ∈ OS (nr 0), f a * ob (po 0) a x) (∑ b ∈ OS (nr 0), g b * ob (po 0) b x) ∂μM M = ∑ a ∈ OS (nr 0), ∑ b ∈ OS (nr 0), blk (SP M (po 0)) a b * rp (f a) (g b)
  rw [SP_po two_pos h] at F
  --> F : ∀ (f g : Orb → ℂ), … = ∑ a ∈ OS (nr 0), ∑ b ∈ OS (nr 0), blk (smat 0) a b * rp (f a) (g b)
  obtain ⟨y, hy⟩ : ∃ y : Orb → ℂ, ∀ a, y a = ∑ b ∈ OR, C a b * cfI M b f := ⟨_, fun _ => rfl⟩
  have r (x) : ∑ b ∈ OR, (∑ a ∈ OR, C a b * ob (po 0) a x) * cfI M b f = ∑ a ∈ OR, y a * ob (po 0) a x := by
    simp only [hy, sum_mul]; rw [sum_comm]; under a _; under b _; /-> a : Orb;  x✝¹ : a ∈ OR;  b : Orb;  x✝ : b ∈ OR  ⊢ ↑(C a b) * ob (po 0) a x * cfI M b f = ↑(C a b) * cfI M b f * ob (po 0) a x -/ ring
  simp only [rest, ContinuousMap.coe_mk, r, ns_sub, ← rp_self (Finset.sum _ _), map_sum, map_mul]
  --> ⊢ ∫ (x : Pol), ns (f x) - 2 * ((∑ x_1 ∈ OR, (starRingEnd ℂ) (y x_1) * (starRingEnd ℂ) (ob (po 0) x_1 x)) * f x).re + rp (∑ a ∈ OR, y a * ob (po 0) a x) (∑ a ∈ OR, y a * ob (po 0) a x) ∂μM M = …
  simp only [sum_mul, mul_assoc]; ilin
  --> ⊢ ∫ (x : Pol), ns (f x) ∂μM M - 2 * (∑ x ∈ OR, (starRingEnd ℂ) (y x) * ∫ (a : Pol), (starRingEnd ℂ) (ob (po 0) x a) * f a ∂μM M).re + ∫ (x : Pol), … ∂μM M = …
  simp only [F, ← cfI.eq_1, Complex.re_sum, ← rp_eq, ← rp_self (cfI _ _ _)]
  --> ⊢ ∫ (x : Pol), ns (f x) ∂μM M - 2 * ∑ x ∈ OR, rp (y x) (cfI M x f) + ∑ a ∈ OS (nr 0), ∑ b ∈ OS (nr 0), blk (smat 0) a b * rp (y a) (y b) = ∫ (x : Pol), ns (f x) ∂μM M - ∑ x ∈ OR, rp (cfI M x f) (cfI M x f)
  simp only [rp, mul_add, sum_add_distrib]
  --> ⊢ ∫ (x : Pol), ns (f x) ∂μM M - (2 * ∑ x ∈ OR, (y x).re * (cfI M x f).re + 2 * ∑ x ∈ OR, (y x).im * (cfI M x f).im) + (∑ x ∈ OS (nr 0), ∑ x_1 ∈ OS (nr 0), blk (smat 0) x x_1 * ((y x).re * (y x_1).re) + ∑ x ∈ OS (nr 0), ∑ x_1 ∈ OS (nr 0), blk (smat 0) x x_1 * ((y x).im * (y x_1).im)) = ∫ (x : Pol), ns (f x) ∂μM M - (∑ x ∈ OR, (cfI M x f).re * (cfI M x f).re + ∑ x ∈ OR, (cfI M x f).im * (cfI M x f).im)
  linarith [e (fun a => (cfI M a f).re) (fun a => (y a).re) (by simp [hy]), e (fun a => (cfI M a f).im) (fun a => (y a).im) (by simp [hy])]

lemma r12_form {M} (h : rr 0 1 ≤ M) (f : Orb → Orb → ℂ) :
    ∫ p, ns (∑ a ∈ OR, ∑ b ∈ OR, f a b * (ob (po 0) a p.1 * ob (po 0) b p.2)) * ‖pt p.1 - pt p.2‖ ∂(μM M).prod (μM M) =
      GF 0 (fun a b => (f a b).re) (fun a b => (f a b).re) + GF 0 (fun a b => (f a b).im) fun a b => (f a b).im := by
  have := pair_form two_pos M (nr 0) (po_tame two_pos) f
  --> this : ∫ (p : Pol × Pol), ns (∑ a ∈ OS (nr 0), ∑ b ∈ OS (nr 0), f a b * (ob (po 0) a p.1 * ob (po 0) b p.2)) * kk 0 p.1 p.2 ∂(μM M).prod (μM M) = ∑ a ∈ OS (nr 0), ∑ b ∈ OS (nr 0), ∑ c ∈ OS (nr 0), ∑ d ∈ OS (nr 0), GP 0 M (po 0) a b c d * rp (f a b) (f c d)
  simp only [kk, if_true] at this
  --> this : ∫ (p : Pol × Pol), … * ‖pt p.1 - pt p.2‖ ∂(μM M).prod (μM M) = …
  rw [this, GP_po two_pos h, ← Wc, Wc_eq]; /-> ⊢ ((ip2 0 (app 0 (GG 0) fun a b => (f a b).re) fun a b => (f a b).re) + ip2 0 (app 0 (GG 0) fun a b => (f a b).im) fun a b => (f a b).im) = … -/ exact congrArg₂ _ (ip2_comm _ _ _) (ip2_comm _ _ _)

lemma GF_pos (f : V2) : 0 ≤ GF 0 f f := by
  have := (integral_nonneg fun _ => mul_nonneg (ns_nonneg _) (norm_nonneg _)).trans_eq (r12_form le_rfl fun a b => f a b)
  --> this : 0 ≤ (GF 0 (fun a b => (↑(f a b)).re) fun a b => (↑(f a b)).re) + GF 0 (fun a b => (↑(f a b)).im) fun a b => (↑(f a b)).im
  simpa [show GF 0 (fun _ _ => 0) (fun _ _ => 0) = 0 by simp [GF, ip2]] using this

/-- The inequality `1 / r₁₂ ≥ W`. -/
lemma repulsion_ge {M W} (h : rr 0 1 ≤ M) (le : ∀ f, GF 0 (app 0 W f) (app 0 W f) ≤ ip2 0 (app 0 W f) f)
    {F : Pol → Pol → ℂ} (c : Continuous fun p : Pol × Pol => F p.1 p.2) (i : Integrable (fun p => ns (F p.1 p.2) * kk 1 p.1 p.2) ((μM M).prod (μM M))) :
    Wc W (fun a b => cfI M a fun x => cfI M b (F x)) ≤ ∫ p, ns (F p.1 p.2) * kk 1 p.1 p.2 ∂(μM M).prod (μM M) := by
  obtain ⟨f, hf⟩ : ∃ f : Orb → Orb → ℂ, ∀ a b, (cfI M a fun x => cfI M b (F x)) = f a b := ⟨_, fun _ _ => rfl⟩
  obtain ⟨g, g1, g2⟩ : ∃ g : Orb → Orb → ℂ, (∀ a b, (g a b).re = app 0 W (fun a b => (f a b).re) a b) ∧ ∀ a b, (g a b).im = app 0 W (fun a b => (f a b).im) a b :=
    ⟨fun a b => ⟨_, _⟩, fun _ _ => rfl, fun _ _ => rfl⟩
  obtain ⟨φ, hφ⟩ : ∃ φ : Pol × Pol → ℂ, ∀ p, ∑ a ∈ OR, ∑ b ∈ OR, g a b * (ob (po 0) a p.1 * ob (po 0) b p.2) = φ p := ⟨_, fun _ => rfl⟩
  have cφ : Continuous φ := by rw [← funext hφ]; /-> ⊢ Continuous fun x => ∑ a ∈ OR, ∑ b ∈ OR, g a b * (ob (po 0) a x.1 * ob (po 0) b x.2) -/ fun_prop
  have G := r12_form h g
  --> G : ∫ (p : Pol × Pol), ns (∑ a ∈ OR, ∑ b ∈ OR, g a b * (ob (po 0) a p.1 * ob (po 0) b p.2)) * ‖pt p.1 - pt p.2‖ ∂(μM M).prod (μM M) = (GF 0 (fun a b => (g a b).re) fun a b => (g a b).re) + GF 0 (fun a b => (g a b).im) fun a b => (g a b).im
  simp only [hφ, g1, g2] at G
  --> G : ∫ (p : Pol × Pol), ns (φ p) * ‖pt p.1 - pt p.2‖ ∂(μM M).prod (μM M) = (GF 0 (fun a b => app 0 W (fun a b => (f a b).re) a b) fun a b => app 0 W (fun a b => (f a b).re) a b) + GF 0 (fun a b => app 0 W (fun a b => (f a b).im) a b) fun a b => app 0 W (fun a b => (f a b).im) a b
  have X : ∫ p, conj (φ p) * F p.1 p.2 ∂(μM M).prod (μM M) = ∑ a ∈ OR, ∑ b ∈ OR, conj (g a b) * f a b := by
    simp only [← hφ, map_sum, map_mul, sum_mul, mul_assoc]; ilin; under a _; under b _
    --> a : Orb;  x✝¹ : a ∈ OR;  b : Orb;  x✝ : b ∈ OR
    --> ⊢ (starRingEnd ℂ) (g a b) * ∫ (a_1 : Pol × Pol), (starRingEnd ℂ) (ob (po 0) a a_1.1) * ((starRingEnd ℂ) (ob (po 0) b a_1.2) * F a_1.1 a_1.2) ∂(μM M).prod (μM M) = (starRingEnd ℂ) (g a b) * f a b
    rw [integral_prod _ (cint (by fun_prop)), ← hf]; /-> ⊢ (starRingEnd ℂ) (g a b) * ∫ (x : Pol), ∫ (y : Pol), (starRingEnd ℂ) (ob (po 0) a (x, y).1) * ((starRingEnd ℂ) (ob (po 0) b (x, y).2) * F (x, y).1 (x, y).2) ∂μM M ∂μM M = (starRingEnd ℂ) (g a b) * cfI M a fun x => cfI M b (F x) -/ simp only [integral_const_mul, cfI]
  refine le_trans ?_ (integral_mono_ae (f := fun p => 2 * (conj (φ p) * F p.1 p.2).re - ns (φ p) * ‖pt p.1 - pt p.2‖) (cint (by fun_prop)) i ?_)
  --> ⊢ … ≤ ∫ (x : Pol × Pol), 2 * ((starRingEnd ℂ) (φ x) * F x.1 x.2).re - ns (φ x) * ‖pt x.1 - pt x.2‖ ∂(μM M).prod (μM M)
  · ilin; simp only [X, G, hf, Wc_eq, Complex.re_sum, ← rp_eq, rp, g1, g2, sum_add_distrib]
    have a := le fun a b => (f a b).re; have b := le fun a b => (f a b).im
    --> a : GF 0 (app 0 W fun a b => (f a b).re) (app 0 W fun a b => (f a b).re) ≤ ip2 0 (app 0 W fun a b => (f a b).re) fun a b => (f a b).re
    --> b : GF 0 (app 0 W fun a b => (f a b).im) (app 0 W fun a b => (f a b).im) ≤ ip2 0 (app 0 W fun a b => (f a b).im) fun a b => (f a b).im
    --> ⊢ (long)
    simp only [ip2] at a b ⊢; /-> a : … ≤ ∑ x ∈ OS (nr 0), ∑ x_1 ∈ OS (nr 0), app 0 W (fun a b => (f a b).re) x x_1 * (f x x_1).re;  b : … ≤ ∑ x ∈ OS (nr 0), ∑ x_1 ∈ OS (nr 0), app 0 W (fun a b => (f a b).im) x x_1 * (f x x_1).im  ⊢ (long) -/ linarith
  --> ⊢ (fun p => 2 * ((starRingEnd ℂ) (φ p) * F p.1 p.2).re - ns (φ p) * ‖pt p.1 - pt p.2‖) ≤ᵐ[(μM M).prod (μM M)] fun p => ns (F p.1 p.2) * kk 1 p.1 p.2
  have : ∀ᵐ p ∂(μM M).prod (μM M), 0 < ‖pt p.1 - pt p.2‖ :=
    (Measure.ae_prod_iff_ae_ae (isOpen_lt continuous_const (by fun_prop)).measurableSet).2 ((ae_pol M).mono fun x a =>
      (Measure.quasiMeasurePreserving_fst.ae (ae_other M x.1)).mono fun y b => norm_pos_iff.2 fun e =>
        b.2 (by rw [← norm_pt a.1.le x.2, ← norm_pt b.1.1.le y.2]; /-> x : Pol;  a : x.1 ∈ Set.Ioc 0 M;  y : ℝ × ↑Sp;  b : y.1 ∈ Set.Ioc 0 M ∧ x.1 ≠ y.1;  e : pt (x, y).1 - pt (x, y).2 = 0  ⊢ ‖pt (x.1, x.2)‖ = ‖pt (y.1, y.2)‖ -/ exact congrArg _ (sub_eq_zero.1 e)))
  refine this.mono fun p d => ?_
  --> p : Pol × Pol;  d : 0 < ‖pt p.1 - pt p.2‖  ⊢ … p ≤ (fun p => ns (F p.1 p.2) * kk 1 p.1 p.2) p
  simp only [kk, one_ne_zero, if_false]
  --> ⊢ … ≤ ns (F p.1 p.2) * ‖pt p.1 - pt p.2‖⁻¹
  generalize ‖pt p.1 - pt p.2‖ = r at d
  --> r : ℝ;  d : 0 < r  ⊢ 2 * ((starRingEnd ℂ) (φ p) * F p.1 p.2).re - ns (φ p) * r ≤ ns (F p.1 p.2) * r⁻¹
  rw [le_mul_inv_iff₀ d]
  --> ⊢ (2 * ((starRingEnd ℂ) (φ p) * F p.1 p.2).re - ns (φ p) * r) * r ≤ ns (F p.1 p.2)
  have := ns_nonneg (F p.1 p.2 - r * φ p)
  --> this : 0 ≤ ns (F p.1 p.2 - ↑r * φ p)
  simp [ns] at this ⊢; /-> this : 0 ≤ ((F p.1 p.2).re - r * (φ p).re) ^ 2 + ((F p.1 p.2).im - r * (φ p).im) ^ 2  ⊢ (2 * ((φ p).re * (F p.1 p.2).re + (φ p).im * (F p.1 p.2).im) - ((φ p).re ^ 2 + (φ p).im ^ 2) * r) * r ≤ (F p.1 p.2).re ^ 2 + (F p.1 p.2).im ^ 2 -/ linarith

lemma three_body {M u W} (S : Splits M u)
    (F3 : ∀ χ : V3, Anti χ → 0 ≤ ∑ c ∈ OR, (∑ a ∈ OR, ∑ b ∈ OR, DD a b c * χ a b c ^ 2 + 3 * ip2 0 (app 0 W (χ · · c)) (χ · · c)))
    (F2 : ∀ f : V2, (∀ a b, f b a = -f a b) → 0 ≤ ∑ a ∈ OR, ∑ b ∈ OR, (c0 + eo a + eo b) * f a b ^ 2 + ip2 0 (app 0 W f) f)
    {Ψ : Pol → Pol → Pol → ℂ} (c : Continuous fun p : Pol × Pol × Pol => Ψ p.1 p.2.1 p.2.2)
    (A : ∀ x y z, Ψ x y z = -Ψ y x z) (B : ∀ x y z, Ψ x y z = -Ψ x z y) :
    0 ≤ c0 * ∫ x, ∫ y, ∫ z, ns (Ψ x y z) ∂μM M ∂μM M ∂μM M + 3 * ∑ c ∈ OR, eo c * ∫ x, ∫ y, ns (cfI M c (Ψ x y)) ∂μM M ∂μM M
      + 3 * ∫ x, Wc W (fun a b => cfI M a fun y => cfI M b (Ψ x y)) ∂μM M := by
  have A1 (c x y) : cfI M c (Ψ x y) = -cfI M c (Ψ y x) := by rw [← cfI_neg, ← funext (A x y)]
  have q0 := S.three c A B
  --> q0 : 0 ≤ ∫ (x : Pol), ∫ (y : Pol), ∫ (z : Pol), ns (Ψ x y z) ∂μM M ∂μM M ∂μM M - 3 * ∑ c ∈ OR, ∫ (x : Pol), ∫ (y : Pol), ns (cfI M c (Ψ x y)) ∂μM M ∂μM M + 3 * ∑ c ∈ OR, ∑ b ∈ OR, ∫ (x : Pol), ns (cfI M b fun y => cfI M c (Ψ x y)) ∂μM M - ∑ c ∈ OR, ∑ b ∈ OR, ∑ a ∈ OR, ns (cfI M a fun x => cfI M b fun y => cfI M c (Ψ x y))
  have q1 (a) := (integral_nonneg fun _ => integral_nonneg fun _ => ns_nonneg _).trans_eq (S.two (F := fun x y => cfI M a (Ψ x y)) (by fun_prop) (A1 a))
  --> q1 : ∀ (a : Orb), 0 ≤ ∫ (x : Pol), ∫ (y : Pol), ns (cfI M a (Ψ x y)) ∂μM M ∂μM M - 2 * ∑ b ∈ OR, ∫ (x : Pol), ns (cfI M b fun y => cfI M a (Ψ x y)) ∂μM M + ∑ b ∈ OR, ∑ a_1 ∈ OR, ns (cfI M a_1 fun x => cfI M b fun y => cfI M a (Ψ x y))
  obtain ⟨f, hf⟩ : ∃ f : Orb → Orb → Pol → ℂ, ∀ a b x, (cfI M a fun y => cfI M b (Ψ x y)) = f a b x := ⟨_, fun _ _ _ => rfl⟩
  have cf (a b) : Continuous (f a b) := by rw [← funext (hf a b)]; /-> ⊢ Continuous fun x => cfI M a fun y => cfI M b (Ψ x y) -/ fun_prop
  have A2 (a b) : f b a = fun x => -f a b x := by
    ext x; rw [← hf, ← hf, cfI_comm M b a (by fun_prop), ← cfI_neg]; /-> x : Pol  ⊢ (cfI M a fun y => cfI M b fun x_1 => Ψ x x_1 y) = cfI M a fun x_1 => -cfI M b (Ψ x x_1) -/ simp only [← cfI_neg, ← B]
  have A3 (a b c) : cfI M c (f a b) = -cfI M a (f c b) := by
    rw [← funext (hf a b), ← funext (hf c b), cfI_comm M c a (by fun_prop), ← cfI_neg]; /-> ⊢ (cfI M a fun y => cfI M c fun x => cfI M b (Ψ x y)) = cfI M a fun x => -cfI M c fun y => cfI M b (Ψ x y) -/ simp only [← cfI_neg M c, ← A1]
  have A4 (a b c) : cfI M c (f b a) = -cfI M c (f a b) := by rw [A2, cfI_neg]
  have A5 (a b c) : cfI M b (f a c) = -cfI M c (f a b) := by rw [A3, A4, A3 a b c]
  have p3 := add_nonneg (F3 (fun a b c => (cfI M c (f a b)).re) fun a b c => by simp only [A4 a b c, A5 a b c, Complex.neg_re, and_self])
    (F3 (fun a b c => (cfI M c (f a b)).im) fun a b c => by simp only [A4 a b c, A5 a b c, Complex.neg_im, and_self])
  --> p3 : 0 ≤ ∑ c ∈ OR, (∑ a ∈ OR, ∑ b ∈ OR, DD a b c * (cfI M c (f a b)).re ^ 2 + 3 * ip2 0 (app 0 W fun x1 x2 => (cfI M c (f x1 x2)).re) fun x1 x2 => (cfI M c (f x1 x2)).re) + ∑ c ∈ OR, (∑ a ∈ OR, ∑ b ∈ OR, DD a b c * (cfI M c (f a b)).im ^ 2 + 3 * ip2 0 (app 0 W fun x1 x2 => (cfI M c (f x1 x2)).im) fun x1 x2 => (cfI M c (f x1 x2)).im)
  replace p3 : 0 ≤ ∑ a ∈ OR, ∑ b ∈ OR, ∑ c ∈ OR, DD a b c * ns (cfI M c (f a b)) + 3 * ∑ c ∈ OR, Wc W fun a b => cfI M c (f a b) := by
    rw [sum_rot]; simp only [Wc_eq, ns, mul_add, sum_add_distrib, ← mul_sum] at p3 ⊢; linarith
  have p2 : 0 ≤ ∫ x, ∑ a ∈ OR, ∑ b ∈ OR, (c0 + eo a + eo b) * ns (rest M u (f a b) x) + Wc W (fun a b => rest M u (f a b) x) ∂μM M := by
    refine integral_nonneg fun x => ?_
    --> x : Pol
    --> ⊢ 0 x ≤ ∑ a ∈ OR, ∑ b ∈ OR, (c0 + eo a + eo b) * ns (rest M u (f a b) x) + Wc W fun a b => rest M u (f a b) x
    have e (a b) : rest M u (f b a) x = -rest M u (f a b) x := by simp only [rest, A2 a b, cfI_neg, mul_neg, sum_neg_distrib]; /-> ⊢ -f a b x - -∑ x_1 ∈ OR, (u x_1) x * cfI M x_1 (f a b) = -(f a b x - ∑ b_1 ∈ OR, (u b_1) x * cfI M b_1 (f a b)) -/ ring
    have a := F2 (fun a b => (rest M u (f a b) x).re) fun a b => by simp only [e a b, Complex.neg_re]
    --> a : 0 ≤ ∑ a ∈ OR, ∑ b ∈ OR, (c0 + eo a + eo b) * (rest M u (f a b) x).re ^ 2 + ip2 0 (app 0 W fun a b => (rest M u (f a b) x).re) fun a b => (rest M u (f a b) x).re
    have b := F2 (fun a b => (rest M u (f a b) x).im) fun a b => by simp only [e a b, Complex.neg_im]
    --> b : 0 ≤ ∑ a ∈ OR, ∑ b ∈ OR, (c0 + eo a + eo b) * (rest M u (f a b) x).im ^ 2 + ip2 0 (app 0 W fun a b => (rest M u (f a b) x).im) fun a b => (rest M u (f a b) x).im
    simp only [Wc_eq, ns, mul_add, sum_add_distrib, Pi.zero_apply]; /-> ⊢ 0 ≤ ∑ x_1 ∈ OR, ∑ x_2 ∈ OR, (c0 + eo x_1 + eo x_2) * (rest M u (f x_1 x_2) x).re ^ 2 + ∑ x_1 ∈ OR, ∑ x_2 ∈ OR, (c0 + eo x_1 + eo x_2) * (rest M u (f x_1 x_2) x).im ^ 2 + ((ip2 0 (app 0 W fun a b => (rest M u (f a b) x).re) fun a b => (rest M u (f a b) x).re) + ip2 0 (app 0 W fun a b => (rest M u (f a b) x).im) fun a b => (rest M u (f a b) x).im) -/ linarith
  have eW : ∫ x, Wc W (fun a b => rest M u (f a b) x) ∂μM M = ∫ x, Wc W (fun a b => f a b x) ∂μM M - ∑ c ∈ OR, Wc W fun a b => cfI M c (f a b) := by
    simp only [Wc]; ilin; simp only [S.polar (cf _ _) (cf _ _), mul_sub, sum_sub_distrib, mul_sum]
    refine congrArg _ ?_; symm; rw [← sum_rot]; under a _; under b _; /-> a : Orb;  x✝¹ : a ∈ OR;  b : Orb;  x✝ : b ∈ OR  ⊢ ∑ c ∈ OR, ∑ x ∈ OR, ∑ x_1 ∈ OR, W a b x x_1 * rp (cfI M c (f a b)) (cfI M c (f x x_1)) = ∑ x ∈ OR, ∑ x_1 ∈ OR, ∑ i ∈ OR, W a b x x_1 * rp (cfI M i (f a b)) (cfI M i (f x x_1)) -/ rw [← sum_rot]
  rw [cint_add (by fun_prop) (by unfold Wc; fun_prop), eW] at p2; ilin at p2
  --> p2 : 0 ≤ ∑ x ∈ OR, ∑ x_1 ∈ OR, (c0 + eo x + eo x_1) * ∫ (a : Pol), ns (rest M u (f x x_1) a) ∂μM M + (∫ (x : Pol), Wc W fun a b => f a b x ∂μM M - ∑ c ∈ OR, Wc W fun a b => cfI M c (f a b))
  simp only [S _ (cf _ _)] at p2
  --> p2 : 0 ≤ ∑ x ∈ OR, ∑ x_1 ∈ OR, (c0 + eo x + eo x_1) * (∫ (x_2 : Pol), ns (f x x_1 x_2) ∂μM M - ∑ a ∈ OR, ns (cfI M a (f x x_1))) + …
  have en0 (a) (m : a ∈ ON) : 0 ≤ c0 + eo a := (Fx.energies _ (mem_OS.1 m).1 _ (mem_OS.1 m).2.2).2.2.1
  have c00 : 0 ≤ c0 := by obtain ⟨-, a, b, -⟩ := Fx.energies 0 Fx.dummy.1 _ Fx.dummy.2; simp at a; /-> b : 0 ≤ c0 + en 0 (nr 0 0);  a : en 0 (nr 0 0) = 0 -/ linarith
  have p1 := sum_nonneg fun a (m : a ∈ OR) => mul_nonneg (en0 a (OR_sub m)) (q1 a)
  --> p1 : 0 ≤ ∑ i ∈ OR, (c0 + eo i) * (∫ (x : Pol), ∫ (y : Pol), ns (cfI M i (Ψ x y)) ∂μM M ∂μM M - 2 * ∑ b ∈ OR, ∫ (x : Pol), ns (cfI M b fun y => cfI M i (Ψ x y)) ∂μM M + ∑ b ∈ OR, ∑ a ∈ OR, ns (cfI M a fun x => cfI M b fun y => cfI M i (Ψ x y)))
  have p0 := mul_nonneg c00 q0
  --> p0 : 0 ≤ c0 * (∫ (x : Pol), ∫ (y : Pol), ∫ (z : Pol), ns (Ψ x y z) ∂μM M ∂μM M ∂μM M - 3 * ∑ c ∈ OR, ∫ (x : Pol), ∫ (y : Pol), ns (cfI M c (Ψ x y)) ∂μM M ∂μM M + 3 * ∑ c ∈ OR, ∑ b ∈ OR, ∫ (x : Pol), ns (cfI M b fun y => cfI M c (Ψ x y)) ∂μM M - ∑ c ∈ OR, ∑ b ∈ OR, ∑ a ∈ OR, ns (cfI M a fun x => cfI M b fun y => cfI M c (Ψ x y)))
  simp only [hf] at p0 p1 ⊢
  --> p0 : 0 ≤ c0 * (… + 3 * ∑ x ∈ OR, ∑ x_1 ∈ OR, ∫ (x_2 : Pol), ns (f x_1 x x_2) ∂μM M - ∑ x ∈ OR, ∑ x_1 ∈ OR, ∑ x_2 ∈ OR, ns (cfI M x_2 fun x_3 => f x_1 x x_3))
  --> p1 : 0 ≤ ∑ x ∈ OR, (c0 + eo x) * (∫ (x_1 : Pol), ∫ (y : Pol), ns (cfI M x (Ψ x_1 y)) ∂μM M ∂μM M - 2 * ∑ x_1 ∈ OR, ∫ (x_2 : Pol), ns (f x_1 x x_2) ∂μM M + ∑ x_1 ∈ OR, ∑ x_2 ∈ OR, ns (cfI M x_2 fun x_3 => f x_1 x x_3))
  --> ⊢ 0 ≤ … + 3 * ∫ (x : Pol), Wc W fun a b => f a b x ∂μM M
  obtain ⟨N2, h2⟩ : ∃ N : V2, ∀ a b, ∫ x, ns (f a b x) ∂μM M = N a b := ⟨_, fun _ _ => rfl⟩
  obtain ⟨N3, h3⟩ : ∃ N : V3, ∀ a b c, ns (cfI M c (f a b)) = N a b c := ⟨_, fun _ _ _ => rfl⟩
  have s2 (w : Orb → ℝ) : ∑ a ∈ OR, ∑ b ∈ OR, w a * N2 b a = ∑ a ∈ OR, ∑ b ∈ OR, w a * N2 a b := by
    under a _; under b _; /-> a : Orb;  x✝¹ : a ∈ OR;  b : Orb;  x✝ : b ∈ OR  ⊢ w a * N2 b a = w a * N2 a b -/ simp only [← h2, A2 a b, ns_neg]
  have s3 (w : Orb → ℝ) : ∑ a ∈ OR, ∑ b ∈ OR, ∑ c ∈ OR, w a * N3 b a c = ∑ a ∈ OR, ∑ b ∈ OR, ∑ c ∈ OR, w a * N3 a b c := by
    under a _; under b _; under c _; /-> a : Orb;  x✝² : a ∈ OR;  b : Orb;  x✝¹ : b ∈ OR;  c : Orb;  x✝ : c ∈ OR  ⊢ w a * N3 b a c = w a * N3 a b c -/ rw [← h3, ← h3, A4, ns_neg]
  have t2 : ∑ a ∈ OR, ∑ b ∈ OR, eo b * N2 a b = _ := sum_comm.trans (s2 eo)
  --> t2 : ∑ a ∈ OR, ∑ b ∈ OR, eo b * N2 a b = ∑ a ∈ OR, ∑ b ∈ OR, eo a * N2 a b
  have t3 : ∑ a ∈ OR, ∑ b ∈ OR, ∑ c ∈ OR, eo b * N3 a b c = _ := sum_comm.trans (s3 eo)
  --> t3 : ∑ a ∈ OR, ∑ b ∈ OR, ∑ c ∈ OR, eo b * N3 a b c = ∑ a ∈ OR, ∑ b ∈ OR, ∑ c ∈ OR, eo a * N3 a b c
  have t4 : ∑ a ∈ OR, ∑ b ∈ OR, ∑ c ∈ OR, eo c * N3 a b c = ∑ a ∈ OR, ∑ b ∈ OR, ∑ c ∈ OR, eo b * N3 a b c := by
    under a _; rw [sum_comm]; under b _; under c _; /-> a : Orb;  x✝² : a ∈ OR;  b : Orb;  x✝¹ : b ∈ OR;  c : Orb;  x✝ : c ∈ OR  ⊢ eo b * N3 a c b = eo b * N3 a b c -/ rw [← h3, ← h3, A5, ns_neg]
  simp only [h2, h3, DD, add_mul, mul_add, mul_sub, sum_add_distrib, sum_sub_distrib, mul_left_comm _ (2 : ℝ), ← mul_sum] at p0 p1 p2 p3 s2 s3 t2 t3 t4
  --> p0 : 0 ≤ c0 * … - c0 * (3 * …) + c0 * (3 * ∑ x ∈ OR, ∑ x_1 ∈ OR, N2 x_1 x) - c0 * ∑ x ∈ OR, ∑ x_1 ∈ OR, ∑ x_2 ∈ OR, N3 x_1 x x_2
  --> p1 : 0 ≤ c0 * ∑ i ∈ OR, ∫ (x : Pol), ∫ (y : Pol), ns (cfI M i (Ψ x y)) ∂μM M ∂μM M + ∑ x ∈ OR, eo x * … - (2 * (c0 * ∑ i ∈ OR, ∑ x ∈ OR, N2 x i) + 2 * ∑ i ∈ OR, eo i * ∑ x ∈ OR, N2 x i) + (c0 * ∑ i ∈ OR, ∑ x ∈ OR, ∑ x_1 ∈ OR, N3 x i x_1 + ∑ x ∈ OR, eo x * ∑ x_1 ∈ OR, ∑ x_2 ∈ OR, N3 x_1 x x_2)
  --> p2 : 0 ≤ c0 * ∑ i ∈ OR, ∑ i_1 ∈ OR, N2 i i_1 + ∑ x ∈ OR, eo x * ∑ i ∈ OR, N2 x i + ∑ x ∈ OR, ∑ x_1 ∈ OR, eo x_1 * N2 x x_1 - (c0 * ∑ i ∈ OR, ∑ i_1 ∈ OR, ∑ x ∈ OR, N3 i i_1 x + ∑ x ∈ OR, eo x * ∑ i ∈ OR, ∑ x_1 ∈ OR, N3 x i x_1 + ∑ x ∈ OR, ∑ x_1 ∈ OR, eo x_1 * ∑ x_2 ∈ OR, N3 x x_1 x_2) + …
  --> p3 : 0 ≤ c0 * ∑ i ∈ OR, ∑ i_1 ∈ OR, ∑ i_2 ∈ OR, N3 i i_1 i_2 + ∑ x ∈ OR, eo x * ∑ i ∈ OR, ∑ i_1 ∈ OR, N3 x i i_1 + ∑ x ∈ OR, ∑ x_1 ∈ OR, eo x_1 * ∑ i ∈ OR, N3 x x_1 i + ∑ x ∈ OR, ∑ x_1 ∈ OR, ∑ x_2 ∈ OR, eo x_2 * N3 x x_1 x_2 + …
  --> s2 : ∀ (w : Orb → ℝ), ∑ x ∈ OR, w x * ∑ i ∈ OR, N2 i x = ∑ x ∈ OR, w x * ∑ i ∈ OR, N2 x i
  --> s3 : ∀ (w : Orb → ℝ), ∑ x ∈ OR, w x * ∑ i ∈ OR, ∑ i_1 ∈ OR, N3 i x i_1 = ∑ x ∈ OR, w x * ∑ i ∈ OR, ∑ i_1 ∈ OR, N3 x i i_1
  --> t2 : ∑ a ∈ OR, ∑ b ∈ OR, eo b * N2 a b = ∑ x ∈ OR, eo x * ∑ i ∈ OR, N2 x i
  --> t3 : ∑ x ∈ OR, ∑ x_1 ∈ OR, eo x_1 * ∑ i ∈ OR, N3 x x_1 i = ∑ x ∈ OR, eo x * ∑ i ∈ OR, ∑ i_1 ∈ OR, N3 x i i_1
  --> t4 : ∑ a ∈ OR, ∑ b ∈ OR, ∑ c ∈ OR, eo c * N3 a b c = ∑ x ∈ OR, ∑ x_1 ∈ OR, eo x_1 * ∑ i ∈ OR, N3 x x_1 i
  have u2 := s2 fun _ => c0; have u3 := s3 fun _ => c0
  --> u2 : ∑ x ∈ OR, c0 * ∑ i ∈ OR, N2 i x = ∑ x ∈ OR, c0 * ∑ i ∈ OR, N2 x i
  --> u3 : ∑ x ∈ OR, c0 * ∑ i ∈ OR, ∑ i_1 ∈ OR, N3 i x i_1 = ∑ x ∈ OR, c0 * ∑ i ∈ OR, ∑ i_1 ∈ OR, N3 x i i_1
  simp only [← mul_sum] at u2 u3
  --> u2 : c0 * ∑ i ∈ OR, ∑ i_1 ∈ OR, N2 i_1 i = c0 * ∑ i ∈ OR, ∑ i_1 ∈ OR, N2 i i_1
  --> u3 : c0 * ∑ i ∈ OR, ∑ i_1 ∈ OR, ∑ i_2 ∈ OR, N3 i_1 i i_2 = c0 * ∑ i ∈ OR, ∑ i_1 ∈ OR, ∑ i_2 ∈ OR, N3 i i_1 i_2
  linarith [s2 eo, s3 eo]

end

section
open MeasureTheory Finset ComplexConjugate

/-! ## The energy of an antisymmetric function, in polar coordinates -/

def dens (x : Pol) : ℝ := area * x.1 ^ 2

@[fun_prop] lemma dens_cont : Continuous dens := by unfold dens; /-> ⊢ Continuous fun x => area * x.1 ^ 2 -/ fun_prop
lemma dens_nonneg (x) : 0 ≤ dens x := mul_nonneg area_pos.le (sq_nonneg _)

lemma lintegral_polar {F : Space → ENNReal} (m : Measurable F) :
    ∫⁻ x, F x = ∫⁻ r in Set.Ioi 0, ∫⁻ n, ENNReal.ofReal (dens (r, n)) * F (pt (r, n)) ∂σ := by
  have e := (volume : Measure Space).measurePreserving_homeomorphUnitSphereProd.lintegral_comp
    (f := fun p => F (pt (p.2.1, p.1))) (m.comp (by fun_prop))
  --> e : ∫⁻ (a : ↑{0}ᶜ), F (pt (↑((homeomorphUnitSphereProd Space) a).2, ((homeomorphUnitSphereProd Space) a).1)) ∂Measure.comap Subtype.val volume = ∫⁻ (b : ↑(Metric.sphere 0 1) × ↑(Set.Ioi 0)), F (pt (↑b.2, b.1)) ∂volume.toSphere.prod (Measure.volumeIoiPow (Module.finrank ℝ Space - 1))
  have i (x : ({0}ᶜ : Set Space)) : pt ((homeomorphUnitSphereProd Space x).2.1, (homeomorphUnitSphereProd Space x).1) = x := by
    simp [pt, smul_inv_smul₀ (norm_ne_zero_iff.2 x.2)]
  simp only [i] at e
  --> e : ∫⁻ (a : ↑{0}ᶜ), F ↑a ∂Measure.comap Subtype.val volume = …
  rw [lintegral_subtype_comap (measurableSet_singleton _).compl, restrict_compl_singleton] at e
  --> e : ∫⁻ (x : Space), F x = …
  have k : Measurable fun p : Sp × Set.Ioi (0 : ℝ) => F (pt (p.2.1, p.1)) := m.comp (by fun_prop)
  rw [e, lintegral_prod_symm' _ k, Measure.volumeIoiPow, lintegral_withDensity_eq_lintegral_mul _ (by fun_prop) k.lintegral_prod_left',
    ← lintegral_subtype_comap measurableSet_Ioi]
  --> ⊢ ∫⁻ (a : ↑(Set.Ioi 0)), ((fun r => ENNReal.ofReal (↑r ^ (Module.finrank ℝ Space - 1))) * fun y => ∫⁻ (x : ↑Sp), F (pt (↑(x, y).2, (x, y).1)) ∂volume.toSphere) a ∂Measure.comap Subtype.val volume = ∫⁻ (x : ↑(Set.Ioi 0)), ∫⁻ (n : ↑Sp), ENNReal.ofReal (dens (↑x, n)) * F (pt (↑x, n)) ∂σ ∂Measure.comap Subtype.val volume
  refine lintegral_congr fun r => ?_
  --> r : ↑(Set.Ioi 0)  ⊢ … r = ∫⁻ (n : ↑Sp), ENNReal.ofReal (dens (↑r, n)) * F (pt (↑r, n)) ∂σ
  simp only [Pi.mul_apply, dens]
  --> ⊢ … * ∫⁻ (x : ↑Sp), F (pt (↑r, x)) ∂volume.toSphere = ∫⁻ (n : ↑Sp), ENNReal.ofReal (area * ↑r ^ 2) * F (pt (↑r, n)) ∂σ
  rw [lintegral_const_mul' _ _ ENNReal.ofReal_ne_top, σ, lintegral_smul_measure, ENNReal.ofReal_mul area_pos.le, area, ofReal_measureReal,
    smul_eq_mul, mul_mul_mul_comm, ENNReal.mul_inv_cancel (NeZero.ne _) (measure_ne_top _ _), one_mul, finrank_euclideanSpace_fin]

lemma polar_measure (M) {s : Set Space} (h : MeasurableSet s) :
    (μM M).withDensity (fun x => ENNReal.ofReal (dens x)) (pt ⁻¹' s) = volume.restrict (Metric.closedBall 0 M) s := by
  have k := h.inter (measurableSet_closedBall (x := (0 : Space)) (ε := M))
  --> k : MeasurableSet (s ∩ Metric.closedBall 0 M)
  rw [Measure.restrict_apply h, ← lintegral_indicator_one k, lintegral_polar (measurable_one.indicator k),
    withDensity_apply _ (pt_cont.measurable h), ← lintegral_indicator (pt_cont.measurable h),
    lintegral_prod _ (Measurable.indicator (by fun_prop) (pt_cont.measurable h)).aemeasurable,
    ← lintegral_indicator measurableSet_Ioc, ← lintegral_indicator measurableSet_Ioi]
  --> ⊢ ∫⁻ (a : ℝ), (Set.Ioc 0 M).indicator (fun x => ∫⁻ (y : ↑Sp), (pt ⁻¹' s).indicator (fun a => ENNReal.ofReal (dens a)) (x, y) ∂σ) a ∂volume = ∫⁻ (a : ℝ), (Set.Ioi 0).indicator (fun r => ∫⁻ (n : ↑Sp), ENNReal.ofReal (dens (r, n)) * (s ∩ Metric.closedBall 0 M).indicator 1 (pt (r, n)) ∂σ) a
  refine lintegral_congr fun r => ?_
  --> r : ℝ  ⊢ (Set.Ioc 0 M).indicator … r = (Set.Ioi 0).indicator … r
  by_cases a : 0 < r
  --> a : 0 < r
  · by_cases b : r ≤ M <;> classical simp [Set.indicator_apply, a, b, norm_pt a.le]
  --> a : ¬0 < r
  · simp [a]

abbrev Conf := Fin 3 → Space
abbrev μ3 (M : ℝ) := (μM M).prod ((μM M).prod (μM M))

def pt3 (p : Pol × Pol × Pol) : Conf := ![pt p.1, pt p.2.1, pt p.2.2]

@[fun_prop] lemma pt3_cont : Continuous pt3 := by unfold pt3; /-> ⊢ Continuous fun p => ![pt p.1, pt p.2.1, pt p.2.2] -/ fun_prop

lemma transfer {M} (h : 0 ≤ M) {F : Conf → ℝ} (m : Measurable F) (z : ∀ x ∉ Metric.closedBall 0 M, F x = 0) {G : Pol × Pol × Pol → ℝ}
    (i : Integrable G (μ3 M)) (e : ∀ p, 0 < p.2.2.1 → G p = (p.1.1 * p.2.1.1 * p.2.2.1) ^ 2 * F (pt3 p)) :
    Integrable F ∧ ∫ x, F x = area ^ 3 * ∫ p, G p ∂μ3 M := by
  have d : Measurable fun x => ENNReal.ofReal (dens x) := by fun_prop
  have : SFinite ((μM M).withDensity fun x => ENNReal.ofReal (dens x)) := inferInstance
  let w (p : Pol × Pol × Pol) := ENNReal.ofReal (dens p.1) * (ENNReal.ofReal (dens p.2.1) * ENNReal.ofReal (dens p.2.2))
  have mw : Measurable w := by fun_prop
  have fw : ∀ᵐ p ∂μ3 M, w p < ⊤ := .of_forall fun p => by simp only [w]; /-> p : Pol × Pol × Pol  ⊢ ENNReal.ofReal (dens p.1) * (ENNReal.ofReal (dens p.2.1) * ENNReal.ofReal (dens p.2.2)) < ⊤ -/ finiteness
  have E : volume.restrict (Metric.closedBall (0 : Conf) M) = ((μ3 M).withDensity w).map pt3 := by
    rw [closedBall_pi _ h, volume_pi, Measure.restrict_pi_pi]
    --> ⊢ (Measure.pi fun i => volume.restrict (Metric.closedBall (0 i) M)) = Measure.map pt3 ((μ3 M).withDensity w)
    refine Measure.pi_eq fun s k => ?_
    --> s : Fin 3 → Set Space;  k : ∀ (i : Fin 3), MeasurableSet (s i)
    --> ⊢ (Measure.map pt3 ((μ3 M).withDensity w)) (Set.univ.pi s) = ∏ i, (volume.restrict (Metric.closedBall (0 i) M)) (s i)
    rw [Measure.map_apply pt3_cont.measurable (.univ_pi k), show pt3 ⁻¹' Set.univ.pi s = (pt ⁻¹' s 0) ×ˢ (pt ⁻¹' s 1) ×ˢ (pt ⁻¹' s 2) by
      ext p; /-> p : Pol × Pol × Pol  ⊢ p ∈ pt3 ⁻¹' Set.univ.pi s ↔ p ∈ (pt ⁻¹' s 0) ×ˢ (pt ⁻¹' s 1) ×ˢ (pt ⁻¹' s 2) -/ simp [pt3, Fin.forall_fin_succ],
      ← prod_withDensity d (g := fun p : Pol × Pol => ENNReal.ofReal (dens p.1) * ENNReal.ofReal (dens p.2)) (by fun_prop),
      ← prod_withDensity d d, Measure.prod_prod, Measure.prod_prod, Fin.prod_univ_three, mul_assoc]
    --> ⊢ ((μM M).withDensity fun x => ENNReal.ofReal (dens x)) (pt ⁻¹' s 0) * (((μM M).withDensity fun x => ENNReal.ofReal (dens x)) (pt ⁻¹' s 1) * ((μM M).withDensity fun x => ENNReal.ofReal (dens x)) (pt ⁻¹' s 2)) = (volume.restrict (Metric.closedBall (0 0) M)) (s 0) * ((volume.restrict (Metric.closedBall (0 1) M)) (s 1) * (volume.restrict (Metric.closedBall (0 2) M)) (s 2))
    simp only [polar_measure M (k _), Pi.zero_apply]
  have A : (fun p => area ^ 3 * G p) =ᵐ[μ3 M] fun p => (w p).toReal • F (pt3 p) :=
    (Measure.quasiMeasurePreserving_snd.ae (Measure.quasiMeasurePreserving_snd.ae (ae_pol M))).mono fun p k => by
      --> p : Pol × Pol × Pol;  k : p.2.2.1 ∈ Set.Ioc 0 M
      --> ⊢ (fun p => area ^ 3 * G p) p = (fun p => (w p).toReal • F (pt3 p)) p
      simp only [w, ENNReal.toReal_mul, ENNReal.toReal_ofReal (dens_nonneg _), e p k.1, smul_eq_mul]; unfold dens; /-> ⊢ area ^ 3 * ((p.1.1 * p.2.1.1 * p.2.2.1) ^ 2 * F (pt3 p)) = area * p.1.1 ^ 2 * (area * p.2.1.1 ^ 2 * (area * p.2.2.1 ^ 2)) * F (pt3 p) -/ ring
  constructor
  --> ⊢ Integrable F volume
  · refine IntegrableOn.integrable_of_forall_notMem_eq_zero ?_ z
    --> ⊢ IntegrableOn F (Metric.closedBall 0 M) volume
    rw [IntegrableOn, E, integrable_map_measure m.aestronglyMeasurable pt3_cont.aemeasurable, integrable_withDensity_iff_integrable_smul' mw fw]
    --> ⊢ Integrable (fun x => (w x).toReal • (F ∘ pt3) x) (μ3 M)
    exact (i.const_mul _).congr A
  --> ⊢ ∫ (x : Conf), F x = area ^ 3 * ∫ (p : Pol × Pol × Pol), G p ∂μ3 M
  · rw [← setIntegral_eq_integral_of_forall_compl_eq_zero z, E, integral_map pt3_cont.aemeasurable m.aestronglyMeasurable,
      integral_withDensity_eq_integral_toReal_smul mw fw, ← integral_congr_ae A, integral_const_mul]

def kin (f : Space → ℂ) (x : Space) : ℝ := ∑ k, ns (fderiv ℝ f x (ee k))

/-- The quadratic form of `h + κ`. -/
def Q1 (M κ : ℝ) (f : Space → ℂ) : ℝ := ∫ x, x.1 ^ 2 / 2 * kin f (pt x) + (κ * x.1 ^ 2 - charge * x.1) * ns (f (pt x)) ∂μM M

def one (κ : ℝ) (ψ : Conf → ℂ) (i : Fin 3) (x : Conf) : ℝ :=
  (∑ k, ns (fderiv ℝ ψ x (Pi.single i (ee k)))) / 2 + (κ - charge / ‖x i‖) * ns (ψ x)

def two (ψ : Conf → ℂ) (i j : Fin 3) (x : Conf) : ℝ := ns (ψ x) / ‖x i - x j‖

/-- The density of the quadratic form of `H + 3 κ`. -/
def energy (κ : ℝ) (ψ : Conf → ℂ) (x : Conf) : ℝ := one κ ψ 0 x + one κ ψ 1 x + one κ ψ 2 x + two ψ 1 0 x + two ψ 0 2 x + two ψ 1 2 x

def slice (ψ : Conf → ℂ) (x y : Pol) (w : Space) : ℂ := (x.1 * y.1 : ℝ) * ψ ![pt x, pt y, w]

lemma slice_der {ψ : Conf → ℂ} (d : Differentiable ℝ ψ) (x y w v) :
    fderiv ℝ (slice ψ x y) w v = (x.1 * y.1 : ℝ) * fderiv ℝ ψ ![pt x, pt y, w] (Pi.single 2 v) := by
  have e (w : Space) : ![pt x, pt y, 0] + ContinuousLinearMap.single ℝ (fun _ : Fin 3 => Space) 2 w = ![pt x, pt y, w] := by
    funext i; /-> i : Fin (Nat.succ 0).succ.succ  ⊢ (![pt x, pt y, 0] + (ContinuousLinearMap.single ℝ (fun x => Space) 2) w) i = ![pt x, pt y, w] i -/ fin_cases i <;> simp
  --> e : ∀ (w : Space), ![pt x, pt y, 0] + (ContinuousLinearMap.single ℝ (fun x => Space) 2) w = ![pt x, pt y, w]
  have := ((ContinuousLinearMap.single ℝ (fun _ : Fin 3 => Space) 2).hasFDerivAt (x := w)).const_add ![pt x, pt y, 0]
  --> this : HasFDerivAt (fun x_1 => ![pt x, pt y, 0] + (ContinuousLinearMap.single ℝ (fun x => Space) 2) x_1) (ContinuousLinearMap.single ℝ (fun x => Space) 2) w
  simp only [e] at this
  --> this : HasFDerivAt (fun x_1 => ![pt x, pt y, x_1]) (ContinuousLinearMap.single ℝ (fun x => Space) 2) w
  have : HasFDerivAt (slice ψ x y) _ w := ((d _).hasFDerivAt.comp w this).const_mul ((x.1 * y.1 : ℝ) : ℂ)
  --> this : HasFDerivAt (slice ψ x y) (↑(x.1 * y.1) • fderiv ℝ ψ ![pt x, pt y, w] ∘SL ContinuousLinearMap.single ℝ (fun x => Space) 2) w
  rw [this.fderiv]; /-> ⊢ (↑(x.1 * y.1) • fderiv ℝ ψ ![pt x, pt y, w] ∘SL ContinuousLinearMap.single ℝ (fun x => Space) 2) v = … -/ simp

theorem energy_eq {M} (h : 0 ≤ M) (κ) {ψ : Conf → ℂ} (s : ContDiff ℝ 1 ψ) (z : tsupport ψ ⊆ Metric.closedBall 0 M)
    (A : ∀ i j, i ≠ j → ∀ x, ψ (x ∘ Equiv.swap i j) = -ψ x) :
    Integrable (energy κ ψ) ∧ Continuous (fun p : Pol × Pol => Q1 M κ (slice ψ p.1 p.2)) ∧
    Integrable (fun p : Pol × Pol × Pol => ns (p.2.2.1 * slice ψ p.1 p.2.1 (pt p.2.2)) * kk 1 p.2.1 p.2.2) (μ3 M) ∧
    ∫ x, energy κ ψ x = 3 * area ^ 3 * (∫ x, ∫ y, Q1 M κ (slice ψ x y) ∂μM M ∂μM M +
      ∫ x, ∫ p, ns (p.2.1 * slice ψ x p.1 (pt p.2)) * kk 1 p.1 p.2 ∂(μM M).prod (μM M) ∂μM M) := by
  have d := s.differentiable one_ne_zero
  --> d : Differentiable ℝ ψ
  have c := s.continuous
  --> c : Continuous ψ
  have c' := s.continuous_fderiv one_ne_zero
  --> c' : Continuous (fderiv ℝ ψ)
  have z1 (x) (k : x ∉ Metric.closedBall 0 M) : ψ x = 0 ∧ fderiv ℝ ψ x = 0 :=
    ⟨image_eq_zero_of_notMem_tsupport fun m => k (z m), fderiv_of_notMem_tsupport ℝ fun m => k (z m)⟩
  obtain ⟨G, hG⟩ : ∃ G : Pol × Pol × Pol → ℝ, ∀ x y z, G (x, y, z) = z.1 ^ 2 / 2 * kin (slice ψ x y) (pt z) + (κ * z.1 ^ 2 - charge * z.1) * ns (slice ψ x y (pt z)) :=
    ⟨fun p => p.2.2.1 ^ 2 / 2 * kin (slice ψ p.1 p.2.1) (pt p.2.2) + (κ * p.2.2.1 ^ 2 - charge * p.2.2.1) * ns (slice ψ p.1 p.2.1 (pt p.2.2)), fun _ _ _ => rfl⟩
  have eG (p) : G p = (p.1.1 * p.2.1.1) ^ 2 * (p.2.2.1 ^ 2 / 2 * ∑ k, ns (fderiv ℝ ψ (pt3 p) (Pi.single 2 (ee k))) + (κ * p.2.2.1 ^ 2 - charge * p.2.2.1) * ns (ψ (pt3 p))) := by
    rw [hG]; simp only [kin, slice_der d, slice, ns_real, ← mul_sum, pt3]; /-> ⊢ p.2.2.1 ^ 2 / 2 * ((p.1.1 * p.2.1.1) ^ 2 * ∑ i, ns ((fderiv ℝ ψ ![pt p.1, pt p.2.1, pt p.2.2]) (Pi.single 2 (ee i)))) + … * ((p.1.1 * p.2.1.1) ^ 2 * ns (ψ ![pt p.1, pt p.2.1, pt p.2.2])) = (p.1.1 * p.2.1.1) ^ 2 * (p.2.2.1 ^ 2 / 2 * ∑ k, ns ((fderiv ℝ ψ ![pt p.1, pt p.2.1, pt p.2.2]) (Pi.single 2 (ee k))) + (κ * p.2.2.1 ^ 2 - charge * p.2.2.1) * ns (ψ ![pt p.1, pt p.2.1, pt p.2.2])) -/ ring
  have cG : Continuous G := by rw [funext eG]; /-> ⊢ Continuous fun x => (x.1.1 * x.2.1.1) ^ 2 * (x.2.2.1 ^ 2 / 2 * ∑ k, ns ((fderiv ℝ ψ (pt3 x)) (Pi.single 2 (ee k))) + (κ * x.2.2.1 ^ 2 - charge * x.2.2.1) * ns (ψ (pt3 x))) -/ fun_prop
  have o2 := transfer h (F := one κ ψ 2) (.add (Continuous.measurable (by fun_prop)) (.mul (by fun_prop) (ns_cont.comp c).measurable))
    (fun x k => by simp [one, z1 x k]) (cint cG) fun p k => by
    --> p : Pol × Pol × Pol;  k : 0 < p.2.2.1  ⊢ G p = (p.1.1 * p.2.1.1 * p.2.2.1) ^ 2 * one κ ψ 2 (pt3 p)
    rw [eG, one, show ‖pt3 p 2‖ = p.2.2.1 from norm_pt k.le _]; /-> ⊢ (p.1.1 * p.2.1.1) ^ 2 * (p.2.2.1 ^ 2 / 2 * ∑ k, ns ((fderiv ℝ ψ (pt3 p)) (Pi.single 2 (ee k))) + (κ * p.2.2.1 ^ 2 - charge * p.2.2.1) * ns (ψ (pt3 p))) = (p.1.1 * p.2.1.1 * p.2.2.1) ^ 2 * ((∑ k, ns ((fderiv ℝ ψ (pt3 p)) (Pi.single 2 (ee k)))) / 2 + (κ - charge / p.2.2.1) * ns (ψ (pt3 p))) -/ field_simp
  --> o2 : Integrable (one κ ψ 2) volume ∧ ∫ (x : Conf), one κ ψ 2 x = area ^ 3 * ∫ (p : Pol × Pol × Pol), G p ∂μ3 M
  have I : Integrable (fun p : Pol × Pol × Pol => ns (p.2.2.1 * slice ψ p.1 p.2.1 (pt p.2.2)) * kk 1 p.2.1 p.2.2) (μ3 M) := by
    refine (cint_mul (f := fun p : Pol × Pol × Pol => (p.1.1 * p.2.2.1) ^ 2 * p.2.1.1 * ns (ψ (pt3 p))) (by fun_prop)
      ((kk_int one_lt_two M).comp_snd (μM M))).congr (.of_forall fun p => ?_)
    --> p : Pol × Pol × Pol
    --> ⊢ (fun x => (x.1.1 * x.2.2.1) ^ 2 * x.2.1.1 * ns (ψ (pt3 x)) * (x.2.1.1 ^ 1 * kk 1 x.2.1 x.2.2)) p = … p
    simp only [slice, ns_real, pt3]; /-> ⊢ (p.1.1 * p.2.2.1) ^ 2 * p.2.1.1 * ns (ψ ![pt p.1, pt p.2.1, pt p.2.2]) * (p.2.1.1 ^ 1 * kk 1 p.2.1 p.2.2) = p.2.2.1 ^ 2 * ((p.1.1 * p.2.1.1) ^ 2 * ns (ψ ![pt p.1, pt p.2.1, pt p.2.2])) * kk 1 p.2.1 p.2.2 -/ ring
  have t2 := transfer h (F := two ψ 1 2) ((ns_cont.comp c).measurable.div (by fun_prop)) (fun x k => by simp [two, z1 x k]) I fun p _ => by
    --> p : Pol × Pol × Pol;  x✝ : 0 < p.2.2.1  ⊢ … = (p.1.1 * p.2.1.1 * p.2.2.1) ^ 2 * two ψ 1 2 (pt3 p)
    simp only [slice, ns_real]; simp [two, pt3, kk]; /-> ⊢ p.2.2.1 ^ 2 * ((p.1.1 * p.2.1.1) ^ 2 * ns (ψ ![pt p.1, pt p.2.1, pt p.2.2])) * ‖pt p.2.1 - pt p.2.2‖⁻¹ = (p.1.1 * p.2.1.1 * p.2.2.1) ^ 2 * (ns (ψ ![pt p.1, pt p.2.1, pt p.2.2]) / ‖pt p.2.1 - pt p.2.2‖) -/ ring
  --> t2 : Integrable (two ψ 1 2) volume ∧ ∫ (x : Conf), two ψ 1 2 x = area ^ 3 * ∫ (p : Pol × Pol × Pol), ns (↑p.2.2.1 * slice ψ p.1 p.2.1 (pt p.2.2)) * kk 1 p.2.1 p.2.2 ∂μ3 M
  have perm {F F' : Conf → ℝ} {v} (k : Integrable F ∧ ∫ x, F x = v) (i j : Fin 3) (e : ∀ x, F (x ∘ Equiv.swap i j) = F' x) : Integrable F' ∧ ∫ x, F' x = v := by
    have m := volume_preserving_arrowCongr' (Equiv.swap i j) (MeasurableEquiv.refl Space) (MeasurePreserving.id _)
    --> m : MeasurePreserving (⇑(MeasurableEquiv.arrowCongr' (Equiv.swap i j) (MeasurableEquiv.refl Space))) volume volume
    rw [← funext e]
    --> ⊢ Integrable (fun x => F (x ∘ ⇑(Equiv.swap i j))) volume ∧ ∫ (x : Conf), (fun x => F (x ∘ ⇑(Equiv.swap i j))) x = v
    exact ⟨m.integrable_comp_of_integrable k.1, (m.integral_comp' F).trans k.2⟩
  have os (i : Fin 3) (ne : i ≠ 2) := perm (F' := one κ ψ i) o2 i 2 fun x => by
    --> i : Fin 3;  ne : i ≠ 2;  x : Fin 3 → Space  ⊢ one κ ψ 2 (x ∘ ⇑(Equiv.swap i 2)) = one κ ψ i x
    let P : Conf →L[ℝ] Conf := .pi fun k => .proj (Equiv.swap i 2 k)
    have a : HasFDerivAt (fun x : Conf => ψ (x ∘ Equiv.swap i 2)) _ x := (d (x ∘ Equiv.swap i 2)).hasFDerivAt.comp x P.hasFDerivAt
    --> a : HasFDerivAt (fun x => ψ (x ∘ ⇑(Equiv.swap i 2))) (fderiv ℝ ψ (x ∘ ⇑(Equiv.swap i 2)) ∘SL P) x
    simp only [A i 2 ne] at a
    --> a : HasFDerivAt (fun x => -ψ x) (fderiv ℝ ψ (x ∘ ⇑(Equiv.swap i 2)) ∘SL P) x
    have b (v : Space) : P (Pi.single i v) = Pi.single 2 v := by
      funext k; /-> k : Fin 3  ⊢ P (Pi.single i v) k = Pi.single 2 v k -/ simp [P, Pi.single_apply, Equiv.swap_apply_eq_iff]
    have e (v : Space) := DFunLike.congr_fun (a.unique (d x).hasFDerivAt.neg) (Pi.single i v)
    --> e : ∀ (v : Space), (fderiv ℝ ψ (x ∘ ⇑(Equiv.swap i 2)) ∘SL P) (Pi.single i v) = (-fderiv ℝ ψ x) (Pi.single i v)
    simp only [ContinuousLinearMap.comp_apply, b] at e
    --> e : ∀ (v : Space), (fderiv ℝ ψ (x ∘ ⇑(Equiv.swap i 2))) (Pi.single 2 v) = (-fderiv ℝ ψ x) (Pi.single i v)
    simp [one, e, A i 2 ne]
  --> os : ∀ (i : Fin 3), i ≠ 2 → Integrable (one κ ψ i) volume ∧ ∫ (x : Conf), one κ ψ i x = area ^ 3 * ∫ (p : Pol × Pol × Pol), G p ∂μ3 M
  have t0 := perm (F' := two ψ 1 0) t2 0 2 fun x => by simp [two, A 0 2, Equiv.swap_apply_def]
  --> t0 : Integrable (two ψ 1 0) volume ∧ ∫ (x : Conf), two ψ 1 0 x = area ^ 3 * ∫ (p : Pol × Pol × Pol), ns (↑p.2.2.1 * slice ψ p.1 p.2.1 (pt p.2.2)) * kk 1 p.2.1 p.2.2 ∂μ3 M
  have t1 := perm (F' := two ψ 0 2) t2 0 1 fun x => by simp [two, A 0 1, Equiv.swap_apply_def]
  --> t1 : Integrable (two ψ 0 2) volume ∧ ∫ (x : Conf), two ψ 0 2 x = area ^ 3 * ∫ (p : Pol × Pol × Pol), ns (↑p.2.2.1 * slice ψ p.1 p.2.1 (pt p.2.2)) * kk 1 p.2.1 p.2.2 ∂μ3 M
  have add {F F' : Conf → ℝ} {v w} (a : Integrable F ∧ ∫ x, F x = v) (b : Integrable F' ∧ ∫ x, F' x = w) :
      Integrable (fun x => F x + F' x) ∧ ∫ x, F x + F' x = v + w := ⟨a.1.add b.1, by rw [integral_add a.1 b.1, a.2, b.2]⟩
  have T := add (add (add (add (add (os 0 (by decide)) (os 1 (by decide))) o2) t0) t1) t2
  simp only [Q1, ← hG]
  --> ⊢ Integrable (energy κ ψ) volume ∧ (Continuous fun p => ∫ (x : Pol), G (p.1, p.2, x) ∂μM M) ∧ … ∧ ∫ (x : Conf), energy κ ψ x = 3 * area ^ 3 * (∫ (x : Pol), ∫ (y : Pol), ∫ (x_1 : Pol), G (x, y, x_1) ∂μM M ∂μM M ∂μM M + …)
  refine ⟨T.1, by fun_prop, I, T.2.trans ?_⟩
  --> ⊢ area ^ 3 * ∫ (p : Pol × Pol × Pol), G p ∂μ3 M + area ^ 3 * ∫ (p : Pol × Pol × Pol), G p ∂μ3 M + area ^ 3 * ∫ (p : Pol × Pol × Pol), G p ∂μ3 M + area ^ 3 * ∫ (p : Pol × Pol × Pol), … ∂μ3 M + area ^ 3 * ∫ (p : Pol × Pol × Pol), ns (↑p.2.2.1 * slice ψ p.1 p.2.1 (pt p.2.2)) * kk 1 p.2.1 p.2.2 ∂μ3 M + area ^ 3 * ∫ (p : Pol × Pol × Pol), ns (↑p.2.2.1 * slice ψ p.1 p.2.1 (pt p.2.2)) * kk 1 p.2.1 p.2.2 ∂μ3 M = …
  have e (x) := integral_prod (μ := μM M) (ν := μM M) (fun p => G (x, p)) (cint (by fun_prop))
  --> e : ∀ (x : Pol), ∫ (z : Pol × Pol), G (x, z) ∂(μM M).prod (μM M) = ∫ (x_1 : Pol), ∫ (y : Pol), G (x, x_1, y) ∂μM M ∂μM M
  rw [integral_prod _ I, integral_prod _ (cint cG)]; simp only [e]; ring

lemma energy_real (hZ : charge = Z) (E : ℝ) {ψ : Conf → ℂ} (d : Differentiable ℝ ψ) (x) : energy (-E / 3) ψ x =
    (kinetic (fun x => (ψ x).re) x + (potential [(Z, !₂[0, 0, 0])] x - E) * (ψ x).re ^ 2) +
    (kinetic (fun x => (ψ x).im) x + (potential [(Z, !₂[0, 0, 0])] x - E) * (ψ x).im ^ 2) := by
  have a : HasFDerivAt (fun x => (ψ x).re) _ x := Complex.reCLM.hasFDerivAt.comp x (d x).hasFDerivAt
  --> a : HasFDerivAt (fun x => (ψ x).re) (Complex.reCLM ∘SL fderiv ℝ ψ x) x
  have b : HasFDerivAt (fun x => (ψ x).im) _ x := Complex.imCLM.hasFDerivAt.comp x (d x).hasFDerivAt
  --> b : HasFDerivAt (fun x => (ψ x).im) (Complex.imCLM ∘SL fderiv ℝ ψ x) x
  have z : (!₂[0, 0, 0] : Space) = 0 := by ext i; /-> i : Fin 3  ⊢ !₂[0, 0, 0].ofLp i = WithLp.ofLp 0 i -/ fin_cases i <;> simp
  rw [z]
  --> ⊢ energy (-E / 3) ψ x = kinetic (fun x => (ψ x).re) x + (potential [(Z, 0)] x - E) * (ψ x).re ^ 2 + (kinetic (fun x => (ψ x).im) x + (potential [(Z, 0)] x - E) * (ψ x).im ^ 2)
  simp [kinetic, potential, a.fderiv, b.fderiv, energy, one, two, ns, ee, Fin.sum_univ_three, hZ, norm_sub_rev (x 0), norm_sub_rev (x 1) (x 2),
    show Iio (0 : Fin 3) = ∅ by decide, show Iio (1 : Fin 3) = {0} by decide, show Iio (2 : Fin 3) = {0, 1} by decide]
  ring

/-! ## The kinetic energy in polar coordinates -/

lemma clm_dot (D : Space →L[ℝ] ℂ) (v : Space) : D v = dot (fun i => (v i : ℝ)) fun i => D (ee i) := by
  conv_lhs => rw [show v = v 0 • ee 0 + v 1 • ee 1 + v 2 • ee 2 by ext i; /-> i : Fin 3  ⊢ v.ofLp i = (v.ofLp 0 • ee 0 + v.ofLp 1 • ee 1 + v.ofLp 2 • ee 2).ofLp i -/ fin_cases i <;> simp [ee]]
  --> ⊢ D (v.ofLp 0 • ee 0 + v.ofLp 1 • ee 1 + v.ofLp 2 • ee 2) = dot (fun i => ↑(v.ofLp i)) fun i => D (ee i)
  simp [dot]

def radial (f : Space → ℂ) (r : ℝ) (n : Sp) : ℂ := fderiv ℝ f (pt (r, n)) n

lemma radial_der {f : Space → ℂ} (s : ContDiff ℝ 1 f) (r n) : HasDerivAt (fun r => f (pt (r, n))) (radial f r n) r := by
  have := ((s.differentiable one_ne_zero) _).hasFDerivAt.comp_hasDerivAt r ((hasDerivAt_id' r).smul_const n.1)
  --> this : HasDerivAt (f ∘ fun y => y • ↑n) ((fderiv ℝ f (r • ↑n)) (1 • ↑n)) r
  rwa [one_smul] at this

lemma radial_cont {f : Space → ℂ} (s : ContDiff ℝ 1 f) : Continuous fun p : Pol => radial f p.1 p.2 := by
  have := s.continuous_fderiv one_ne_zero; unfold radial; /-> this : Continuous (fderiv ℝ f)  ⊢ Continuous fun p => (fderiv ℝ f (pt (p.1, p.2))) ↑p.2 -/ fun_prop

lemma Q1_polar {f : Space → ℂ} (s : ContDiff ℝ 1 f) (M κ) : ∃ q : ℝ → ℝ, Continuous q ∧ Q1 M κ f = ∫ r, q r ∂ρM M ∧
    ∀ r, ∃ g, Grad (fun n => f (pt (r, n))) g ∧ q r = r ^ 2 / 2 * ∫ n, ns (radial f r n) ∂σ +
      1 / 2 * ∫ n, ∑ i, ns (cross (cv n) (g n) i) ∂σ + (κ * r ^ 2 - charge * r) * ∫ n, ns (f (pt (r, n))) ∂σ := by
  have c := s.continuous; have c' := s.continuous_fderiv one_ne_zero; have cr := radial_cont s
  --> c : Continuous f;  c' : Continuous (fderiv ℝ f);  cr : Continuous fun p => radial f p.1 p.2
  have ck : Continuous (kin f) := by unfold kin; /-> ⊢ Continuous fun x => ∑ k, ns ((fderiv ℝ f x) (ee k)) -/ fun_prop
  refine ⟨_, ?_, integral_prod _ (cint (by fun_prop)), fun r => ⟨fun n i => r * fderiv ℝ f (pt (r, n)) (ee i), ⟨by fun_prop, by fun_prop, fun γ v t h => ?_⟩, ?_⟩⟩
  --> ⊢ Continuous fun r => ∫ (y : ↑Sp), (r, y).1 ^ 2 / 2 * kin f (pt (r, y)) + (κ * (r, y).1 ^ 2 - charge * (r, y).1) * ns (f (pt (r, y))) ∂σ
  · fun_prop
  --> r : ℝ;  γ : ℝ → ↑Sp;  v : Space;  t : ℝ;  h : HasDerivAt (fun t => ↑(γ t)) v t
  --> ⊢ HasDerivAt (fun t => f (pt (r, γ t))) (dot (fun i => ↑(v.ofLp i)) fun i => ↑r * (fderiv ℝ f (pt (r, γ t))) (ee i)) t
  · refine (((s.differentiable one_ne_zero) _).hasFDerivAt.comp_hasDerivAt t (h.fun_const_smul r)).congr_deriv ?_
    --> ⊢ (fderiv ℝ f (r • ↑(γ t))) (r • v) = dot (fun i => ↑(v.ofLp i)) fun i => ↑r * (fderiv ℝ f (pt (r, γ t))) (ee i)
    rw [clm_dot]; simp [dot, pt]; /-> ⊢ ↑r * ↑(v.ofLp 0) * (fderiv ℝ f (r • ↑(γ t))) (ee 0) + ↑r * ↑(v.ofLp 1) * (fderiv ℝ f (r • ↑(γ t))) (ee 1) + ↑r * ↑(v.ofLp 2) * (fderiv ℝ f (r • ↑(γ t))) (ee 2) = ↑(v.ofLp 0) * (↑r * (fderiv ℝ f (r • ↑(γ t))) (ee 0)) + ↑(v.ofLp 1) * (↑r * (fderiv ℝ f (r • ↑(γ t))) (ee 1)) + ↑(v.ofLp 2) * (↑r * (fderiv ℝ f (r • ↑(γ t))) (ee 2)) -/ ring
  --> r : ℝ
  --> ⊢ ∫ (y : ↑Sp), (r, y).1 ^ 2 / 2 * kin f (pt (r, y)) + (κ * (r, y).1 ^ 2 - charge * (r, y).1) * ns (f (pt (r, y))) ∂σ = … + 1 / 2 * ∫ (n : ↑Sp), ∑ i, ns (cross (cv n) ((fun n i => ↑r * (fderiv ℝ f (pt (r, n))) (ee i)) n) i) ∂σ + …
  simp only [← integral_const_mul]; rw [← cint_add (by fun_prop) (by fun_prop), ← cint_add (by fun_prop) (by fun_prop)]
  --> ⊢ ∫ (y : ↑Sp), r ^ 2 / 2 * kin f (pt (r, y)) + (κ * r ^ 2 - charge * r) * ns (f (pt (r, y))) ∂σ = ∫ (x : ↑Sp), r ^ 2 / 2 * ns (radial f r x) + 1 / 2 * ∑ x_1, ns (cross (cv x) (fun i => ↑r * (fderiv ℝ f (pt (r, x))) (ee i)) x_1) + (κ * r ^ 2 - charge * r) * ns (f (pt (r, x))) ∂σ
  inside n
  --> n : ↑Sp
  --> ⊢ r ^ 2 / 2 * kin f (pt (r, n)) + (κ * r ^ 2 - charge * r) * ns (f (pt (r, n))) = r ^ 2 / 2 * ns (radial f r n) + 1 / 2 * ∑ x, ns (cross (cv n) (fun i => ↑r * (fderiv ℝ f (pt (r, n))) (ee i)) x) + (κ * r ^ 2 - charge * r) * ns (f (pt (r, n)))
  rw [radial, clm_dot, kin]; generalize fderiv ℝ f (pt (r, n)) = D
  --> D : Space →L[ℝ] ℂ
  --> ⊢ r ^ 2 / 2 * ∑ k, ns (D (ee k)) + … = r ^ 2 / 2 * ns (dot (fun i => ↑((↑n).ofLp i)) fun i => D (ee i)) + 1 / 2 * ∑ x, ns (cross (cv n) (fun i => ↑r * D (ee i)) x) + …
  have := sp_sq n
  --> this : (↑n).ofLp 0 ^ 2 + (↑n).ofLp 1 ^ 2 + (↑n).ofLp 2 ^ 2 = 1
  simp [Fin.sum_univ_three, cross, dot, cv, ns]
  linear_combination -r ^ 2 / 2 * ((D (ee 0)).re ^ 2 + (D (ee 0)).im ^ 2 + (D (ee 1)).re ^ 2 + (D (ee 1)).im ^ 2 + (D (ee 2)).re ^ 2 + (D (ee 2)).im ^ 2) * this

end

section
open MeasureTheory Finset ComplexConjugate

/-! ## The one-electron inequality, and the lower bound -/

lemma yc_der {f : Space → ℂ} (s : ContDiff ℝ 1 f) (a r) : HasDerivAt (fun r => yc (fun n => f (pt (r, n))) a) (yc (radial f r) a) r := by
  have c := s.continuous; have cr := radial_cont s
  --> c : Continuous f;  cr : Continuous fun p => radial f p.1 p.2
  obtain ⟨C, h⟩ := ((isCompact_closedBall r 1).prod isCompact_univ).exists_bound_of_continuousOn
    (f := fun p : Pol => conj (Y a.1 a.2 p.2) * radial f p.1 p.2) (Continuous.continuousOn (by fun_prop))
  --> C : ℝ
  --> h : ∀ x ∈ Metric.closedBall r 1 ×ˢ Set.univ, ‖(starRingEnd ℂ) (Y a.1 a.2 x.2) * radial f x.1 x.2‖ ≤ C
  exact (hasDerivAt_integral_of_dominated_loc_of_deriv_le (μ := σ) (F := fun r n => conj (Y a.1 a.2 n) * f (pt (r, n)))
    (F' := fun r n => conj (Y a.1 a.2 n) * radial f r n) (bound := fun _ => C) (Metric.closedBall_mem_nhds r one_pos)
    (.of_forall fun _ => Continuous.aestronglyMeasurable (by fun_prop)) (cint (by fun_prop)) (Continuous.aestronglyMeasurable (by fun_prop))
    (.of_forall fun n t k => h (t, n) ⟨k, trivial⟩) (integrable_const _) (.of_forall fun n t _ => (radial_der s t n).const_mul _)).2

variable [Fx]

lemma one_body {M} (h : rr 0 1 ≤ M) {f : Space → ℂ} (s : ContDiff ℝ 1 f) (z : ∀ n, f (pt (M, n)) = 0) :
    ∑ a ∈ OR, eo a * ns (cfI M a fun x => x.1 * f (pt x)) ≤ Q1 M eps f := by
  have cf := s.continuous; have cr := radial_cont s
  --> cf : Continuous f;  cr : Continuous fun p => radial f p.1 p.2
  obtain ⟨q, cq, e, Q⟩ := Q1_polar s M eps
  --> q : ℝ → ℝ;  cq : Continuous q;  e : Q1 M eps f = ∫ (r : ℝ), q r ∂ρM M
  --> Q : ∀ (r : ℝ), ∃ g, Grad (fun n => f (pt (r, n))) g ∧ q r = r ^ 2 / 2 * ∫ (n : ↑Sp), ns (radial f r n) ∂σ + 1 / 2 * ∫ (n : ↑Sp), ∑ i, ns (cross (cv n) (g n) i) ∂σ + (eps * r ^ 2 - charge * r) * ∫ (n : ↑Sp), ns (f (pt (r, n))) ∂σ
  obtain ⟨c, hc⟩ : ∃ c : ℕ × ℕ → ℝ → ℂ, ∀ a r, yc (fun n => f (pt (r, n))) a = c a r := ⟨_, fun _ _ => rfl⟩
  obtain ⟨d, hd⟩ : ∃ d : ℕ × ℕ → ℝ → ℂ, ∀ a r, yc (radial f r) a = d a r := ⟨_, fun _ _ => rfl⟩
  have cc (a) : Continuous (c a) := by rw [← funext (hc a)]; unfold yc; /-> ⊢ Continuous fun x => ∫ (n : ↑Sp), (starRingEnd ℂ) (Y a.1 a.2 n) * (fun n => f (pt (x, n))) n ∂σ -/ fun_prop
  have cd (a) : Continuous (d a) := by rw [← funext (hd a)]; unfold yc; /-> ⊢ Continuous fun x => ∫ (n : ↑Sp), (starRingEnd ℂ) (Y a.1 a.2 n) * radial f x n ∂σ -/ fun_prop
  have D := yc_der s
  --> D : ∀ (a : ℕ × ℕ) (r : ℝ), HasDerivAt (fun r => yc (fun n => f (pt (r, n))) a) (yc (radial f r) a) r
  simp only [hc, hd] at D
  --> D : ∀ (a : ℕ × ℕ) (r : ℝ), HasDerivAt (fun r => c a r) (d a r) r
  rw [e]
  --> ⊢ ∑ a ∈ OR, eo a * ns (cfI M a fun x => ↑x.1 * f (pt x)) ≤ ∫ (r : ℝ), q r ∂ρM M
  refine le_trans ?_ (cint_mono (f := fun r => ∑ a ∈ LM Lm, (r ^ 2 / 2 * ns (d a r) + (a.1 * (a.1 + 1) / 2 + (eps * r ^ 2 - charge * r)) * ns (c a r)))
    (by fun_prop) cq fun r => ?_)
  --> ⊢ … ≤ ∫ (x : ℝ), ∑ a ∈ LM Lm, (x ^ 2 / 2 * ns (d a x) + (↑a.1 * (↑a.1 + 1) / 2 + (eps * x ^ 2 - charge * x)) * ns (c a x)) ∂ρM M
  · rw [cint_sum (by intro; fun_prop), sum_LM, sum_OS]
    --> ⊢ ∑ l ∈ range Lm, ∑ j ∈ range (2 * l + 1), ∑ n ∈ range (nr 0 l), eo ((l, j), n) * ns (cfI M ((l, j), n) fun x => ↑x.1 * f (pt x)) ≤ ∑ l ∈ range Lm, ∑ j ∈ range (2 * l + 1), ∫ (x : ℝ), x ^ 2 / 2 * ns (d (l, j) x) + (↑(l, j).1 * (↑(l, j).1 + 1) / 2 + (eps * x ^ 2 - charge * x)) * ns (c (l, j) x) ∂ρM M
    refine sum_le_sum fun l m => sum_le_sum fun j _ => ?_
    --> l : ℕ;  m : l ∈ range Lm;  j : ℕ;  x✝ : j ∈ range (2 * l + 1)
    --> ⊢ ∑ n ∈ range (nr 0 l), eo ((l, j), n) * ns (cfI M ((l, j), n) fun x => ↑x.1 * f (pt x)) ≤ ∫ (x : ℝ), x ^ 2 / 2 * ns (d (l, j) x) + (↑(l, j).1 * (↑(l, j).1 + 1) / 2 + (eps * x ^ 2 - charge * x)) * ns (c (l, j) x) ∂ρM M
    have L (T : ℂ →L[ℝ] ℝ) := lehmann (mem_range.1 m) h (f := fun r => T (c (l, j) r)) (f' := fun r => T (d (l, j) r))
      (fun r => T.hasFDerivAt.comp_hasDerivAt r (D _ r)) (by fun_prop) (by simp [← hc, yc, z])
    --> L : ∀ (T : ℂ →L[ℝ] ℝ), ∑ n ∈ range (nr 0 l), en l n * (∫ (r : ℝ) in Set.Ioc 0 M, uh 0 l n r * r * T (c (l, j) r)) ^ 2 ≤ qf eps M l (fun r => T (c (l, j) r)) (fun r => T (d (l, j) r)) (fun r => T (c (l, j) r)) fun r => T (d (l, j) r)
    have E (T : ℂ →L[ℝ] ℝ) (n) : ∫ r, uh 0 l n r * r * T (c (l, j) r) ∂ρM M = T (cfI M ((l, j), n) fun x => x.1 * f (pt x)) := by
      rw [cfI, integral_prod _ (cint (by fun_prop)), ← T.integral_comp_comm (cint (by fun_prop))]; inside r
      --> r : ℝ
      --> ⊢ uh 0 l n r * r * T (c (l, j) r) = T (∫ (y : ↑Sp), (starRingEnd ℂ) (ob (po 0) ((l, j), n) (r, y)) * (↑(r, y).1 * f (pt (r, y))) ∂σ)
      rw [← smul_eq_mul, ← map_smul, ← hc, yc, ← integral_smul]; refine congrArg T ?_; inside w
      --> w : ↑Sp
      --> ⊢ (uh 0 l n r * r) • ((starRingEnd ℂ) (Y (l, j).1 (l, j).2 w) * f (pt (r, w))) = (starRingEnd ℂ) (ob (po 0) ((l, j), n) (r, w)) * (↑(r, w).1 * f (pt (r, w)))
      simp [ob, po, uh, orbp]; /-> ⊢ ↑(tt 0 (sroot 0 r)) ^ beta 0 * ↑(hup 0 l n (sroot 0 r)) * ↑r * ((starRingEnd ℂ) (Y l j w) * f (pt (r, w))) = ↑(tt 0 (sroot 0 r)) ^ beta 0 * ↑(hup 0 l n (sroot 0 r)) * (starRingEnd ℂ) (Y l j w) * (↑r * f (pt (r, w))) -/ ring
    simp only [E] at L
    --> L : ∀ (T : ℂ →L[ℝ] ℝ), ∑ x ∈ range (nr 0 l), en l x * T (cfI M ((l, j), x) fun x => ↑x.1 * f (pt x)) ^ 2 ≤ …
    refine le_of_eq_of_le ?_ ((add_le_add (L Complex.reCLM) (L Complex.imCLM)).trans_eq ?_)
    --> ⊢ … = ∑ x ∈ range (nr 0 l), en l x * Complex.reCLM (cfI M ((l, j), x) fun x => ↑x.1 * f (pt x)) ^ 2 + ∑ x ∈ range (nr 0 l), en l x * Complex.imCLM (cfI M ((l, j), x) fun x => ↑x.1 * f (pt x)) ^ 2
    · simp only [← sum_add_distrib, ← mul_add, ns, eo, Complex.reCLM_apply, Complex.imCLM_apply]
    --> ⊢ ((qf eps M l (fun r => Complex.reCLM (c (l, j) r)) (fun r => Complex.reCLM (d (l, j) r)) (fun r => Complex.reCLM (c (l, j) r)) fun r => Complex.reCLM (d (l, j) r)) + qf eps M l (fun r => Complex.imCLM (c (l, j) r)) (fun r => Complex.imCLM (d (l, j) r)) (fun r => Complex.imCLM (c (l, j) r)) fun r => Complex.imCLM (d (l, j) r)) = …
    · unfold qf qd; rw [← cint_add (by fun_prop) (by fun_prop)]; inside r; simp only [ns, Complex.reCLM_apply, Complex.imCLM_apply]; /-> r : ℝ  ⊢ (long) -/ ring
  --> r : ℝ
  --> ⊢ ∑ a ∈ LM Lm, (r ^ 2 / 2 * ns (d a r) + (↑a.1 * (↑a.1 + 1) / 2 + (eps * r ^ 2 - charge * r)) * ns (c a r)) ≤ q r
  obtain ⟨g, G, e⟩ := Q r
  --> g : ↑Sp → C3;  G : Grad (fun n => f (pt (r, n))) g
  --> e : q r = r ^ 2 / 2 * ∫ (n : ↑Sp), ns (radial f r n) ∂σ + 1 / 2 * ∫ (n : ↑Sp), ∑ i, ns (cross (cv n) (g n) i) ∂σ + (eps * r ^ 2 - charge * r) * ∫ (n : ↑Sp), ns (f (pt (r, n))) ∂σ
  have B := mul_le_mul_of_nonneg_left (Y_bessel Lm (f := radial f r) (by fun_prop)) (by positivity : 0 ≤ r ^ 2 / 2)
  --> B : r ^ 2 / 2 * ∑ a ∈ LM Lm, ns (yc (radial f r) a) ≤ r ^ 2 / 2 * ∫ (n : ↑Sp), ns (radial f r n) ∂σ
  have P := poincare G Lm (2 * (eps * r ^ 2 - charge * r)) (by
    --> ⊢ 0 ≤ ↑Lm * (↑Lm + 1) + 2 * (eps * r ^ 2 - charge * r)
    have p : (0 : ℝ) < Lm * (Lm + 1) := by have := Fx.dummy.1; /-> this : 0 < Lm -/ positivity
    refine le_of_mul_le_mul_left ?_ p
    --> ⊢ ↑Lm * (↑Lm + 1) * 0 ≤ ↑Lm * (↑Lm + 1) * (↑Lm * (↑Lm + 1) + 2 * (eps * r ^ 2 - charge * r))
    linarith [sq_nonneg (Lm * (Lm + 1) - charge * r), mul_le_mul_of_nonneg_left Fx.charge_ok.2 (sq_nonneg r)])
  --> P : ∑ a ∈ LM Lm, (↑a.1 * (↑a.1 + 1) + 2 * (eps * r ^ 2 - charge * r)) * ns (yc (fun n => f (pt (r, n))) a) ≤ ∫ (n : ↑Sp), ∑ i, ns (cross (cv n) (g n) i) ∂σ + 2 * (eps * r ^ 2 - charge * r) * ∫ (n : ↑Sp), ns (f (pt (r, n))) ∂σ
  have t (a : ℕ × ℕ) (v x : ℝ) : (a.1 * (a.1 + 1) + 2 * v) * x = 2 * ((a.1 * (a.1 + 1) / 2 + v) * x) := by ring
  simp only [hc, hd, t, ← mul_sum] at B P
  --> B : r ^ 2 / 2 * ∑ x ∈ LM Lm, ns (d x r) ≤ r ^ 2 / 2 * ∫ (n : ↑Sp), ns (radial f r n) ∂σ
  --> P : 2 * ∑ i ∈ LM Lm, (↑i.1 * (↑i.1 + 1) / 2 + (eps * r ^ 2 - charge * r)) * ns (c i r) ≤ …
  rw [e, sum_add_distrib, ← mul_sum]; /-> ⊢ r ^ 2 / 2 * ∑ i ∈ LM Lm, ns (d i r) + ∑ x ∈ LM Lm, (↑x.1 * (↑x.1 + 1) / 2 + (eps * r ^ 2 - charge * r)) * ns (c x r) ≤ r ^ 2 / 2 * ∫ (n : ↑Sp), ns (radial f r n) ∂σ + 1 / 2 * ∫ (n : ↑Sp), ∑ i, ns (cross (cv n) (g n) i) ∂σ + (eps * r ^ 2 - charge * r) * ∫ (n : ↑Sp), ns (f (pt (r, n))) ∂σ -/ linarith

theorem energy_nonneg {ψ : Conf → ℂ} (s : ContDiff ℝ 1 ψ) (k : HasCompactSupport ψ) (A : ∀ i j, i ≠ j → ∀ x, ψ (x ∘ Equiv.swap i j) = -ψ x) :
    Integrable (energy (-Elo / 3) ψ) ∧ 0 ≤ ∫ x, energy (-Elo / 3) ψ x := by
  obtain ⟨R, R0, z⟩ := k.isBounded.subset_closedBall_lt 0 0
  --> R : ℝ;  R0 : 0 < R;  z : tsupport ψ ⊆ Metric.closedBall 0 R
  obtain ⟨M, lt, S1⟩ := ((Filter.eventually_gt_atTop R).and (Filter.eventually_ge_atTop (rr 0 1))).exists
  --> M : ℝ;  lt : R < M;  S1 : rr 0 1 ≤ M
  obtain ⟨u, U⟩ := exists_splits S1
  --> u : Orb → C(Pol, ℂ);  U : Splits M u
  obtain ⟨i, cQ, I, e⟩ := energy_eq (R0.trans lt).le (-Elo / 3) s (z.trans (Metric.closedBall_subset_closedBall lt.le)) A
  --> i : Integrable (energy (-Elo / 3) ψ) volume
  --> cQ : Continuous fun p => Q1 M (-Elo / 3) (slice ψ p.1 p.2)
  --> I : Integrable (fun p => ns (↑p.2.2.1 * slice ψ p.1 p.2.1 (pt p.2.2)) * kk 1 p.2.1 p.2.2) (μ3 M)
  --> e : ∫ (x : Conf), energy (-Elo / 3) ψ x = 3 * area ^ 3 * (∫ (x : Pol), ∫ (y : Pol), Q1 M (-Elo / 3) (slice ψ x y) ∂μM M ∂μM M + ∫ (x : Pol), ∫ (p : Pol × Pol), ns (↑p.2.1 * slice ψ x p.1 (pt p.2)) * kk 1 p.1 p.2 ∂(μM M).prod (μM M) ∂μM M)
  rw [e]; refine ⟨i, mul_nonneg (by have := area_pos; positivity) ?_⟩
  --> ⊢ 0 ≤ ∫ (x : Pol), ∫ (y : Pol), Q1 M (-Elo / 3) (slice ψ x y) ∂μM M ∂μM M + ∫ (x : Pol), ∫ (p : Pol × Pol), ns (↑p.2.1 * slice ψ x p.1 (pt p.2)) * kk 1 p.1 p.2 ∂(μM M).prod (μM M) ∂μM M
  obtain ⟨W, le, F3, F2⟩ := finite_problem GF_pos
  --> W : Orb → Orb → V2;  le : ∀ (f : V2), GF 0 (app 0 W f) (app 0 W f) ≤ ip2 0 (app 0 W f) f
  --> F3 : ∀ (χ : V3), Anti χ → 0 ≤ ∑ c ∈ OR, (∑ a ∈ OR, ∑ b ∈ OR, DD a b c * χ a b c ^ 2 + 3 * ip2 0 (app 0 W fun x1 x2 => χ x1 x2 c) fun x1 x2 => χ x1 x2 c)
  --> F2 : ∀ (f : V2), (∀ (a b : Orb), f b a = -f a b) → 0 ≤ ∑ a ∈ OR, ∑ b ∈ OR, (c0 + eo a + eo b) * f a b ^ 2 + ip2 0 (app 0 W f) f
  obtain ⟨Ψ, hΨ⟩ : ∃ Ψ : Pol → Pol → Pol → ℂ, ∀ x y z, z.1 * slice ψ x y (pt z) = Ψ x y z := ⟨_, fun _ _ _ => rfl⟩
  have c : Continuous fun p : Pol × Pol × Pol => Ψ p.1 p.2.1 p.2.2 := by have := s.continuous; simp only [← hΨ, slice]; /-> this : Continuous ψ  ⊢ Continuous fun p => ↑p.2.2.1 * (↑(p.1.1 * p.2.1.1) * ψ ![pt p.1, pt p.2.1, pt p.2.2]) -/ fun_prop
  have T := three_body U F3 F2 c (fun x y z => by
    --> x y z : Pol  ⊢ Ψ x y z = -Ψ y x z
    simp only [← hΨ, slice]
    --> ⊢ ↑z.1 * (↑(x.1 * y.1) * ψ ![pt x, pt y, pt z]) = -(↑z.1 * (↑(y.1 * x.1) * ψ ![pt y, pt x, pt z]))
    rw [show ![pt x, pt y, pt z] = ![pt y, pt x, pt z] ∘ Equiv.swap 0 1 by funext i; fin_cases i <;> rfl, A 0 1 (by decide)]; push_cast; ring) fun x y z => by
    --> x y z : Pol  ⊢ Ψ x y z = -Ψ x z y
    simp only [← hΨ, slice]
    --> ⊢ ↑z.1 * (↑(x.1 * y.1) * ψ ![pt x, pt y, pt z]) = -(↑y.1 * (↑(x.1 * z.1) * ψ ![pt x, pt z, pt y]))
    rw [show ![pt x, pt y, pt z] = ![pt x, pt z, pt y] ∘ Equiv.swap 1 2 by funext i; fin_cases i <;> rfl, A 1 2 (by decide)]; push_cast; /-> ⊢ ↑z.1 * (↑x.1 * ↑y.1 * -ψ ![pt x, pt z, pt y]) = -(↑y.1 * (↑x.1 * ↑z.1 * ψ ![pt x, pt z, pt y])) -/ ring
  --> T : 0 ≤ c0 * ∫ (x : Pol), ∫ (y : Pol), ∫ (z : Pol), ns (Ψ x y z) ∂μM M ∂μM M ∂μM M + 3 * ∑ c ∈ OR, eo c * ∫ (x : Pol), ∫ (y : Pol), ns (cfI M c (Ψ x y)) ∂μM M ∂μM M + 3 * ∫ (x : Pol), Wc W fun a b => cfI M a fun y => cfI M b (Ψ x y) ∂μM M
  have one (x y) : ∑ a ∈ OR, eo a * ns (cfI M a (Ψ x y)) + c0 / 3 * ∫ z, ns (Ψ x y z) ∂μM M ≤ Q1 M (-Elo / 3) (slice ψ x y) := by
    have t : ContDiff ℝ 1 (slice ψ x y) := contDiff_const.mul (s.comp (contDiff_pi.2 fun i => by
      --> i : Fin (Nat.succ 2)  ⊢ ContDiff ℝ 1 fun x_1 => ![pt x, pt y, x_1] i
      fin_cases i; /-> i : Integrable (energy (-Elo / 3) ψ) volume  ⊢ ContDiff ℝ 1 fun x_1 => ![pt x, pt y, x_1] ((fun i => i) ⟨0, ⋯⟩) -/ exacts [contDiff_const (c := pt x), contDiff_const (c := pt y), contDiff_id]))
    have := one_body S1 t fun n => mul_eq_zero_of_right _ (image_eq_zero_of_notMem_tsupport fun m => lt.not_ge
      ((norm_pt (R0.trans lt).le n).symm.trans_le ((norm_le_pi_norm ![pt x, pt y, pt (M, n)] 2).trans (mem_closedBall_zero_iff.1 (z m)))))
    --> this : ∑ a ∈ OR, eo a * ns (cfI M a fun x_1 => ↑x_1.1 * slice ψ x y (pt x_1)) ≤ Q1 M eps (slice ψ x y)
    simp only [hΨ] at this
    --> this : ∑ x_1 ∈ OR, eo x_1 * ns (cfI M x_1 fun x_2 => Ψ x y x_2) ≤ Q1 M eps (slice ψ x y)
    refine (add_le_add this le_rfl).trans_eq ?_
    --> ⊢ Q1 M eps (slice ψ x y) + c0 / 3 * ∫ (z : Pol), ns (Ψ x y z) ∂μM M = Q1 M (-Elo / 3) (slice ψ x y)
    have := t.continuous; have := t.continuous_fderiv one_ne_zero
    --> this✝ : Continuous (slice ψ x y);  this : Continuous (fderiv ℝ (slice ψ x y))
    rw [Q1, Q1, ← integral_const_mul, ← cint_add (by unfold kin; fun_prop) (by fun_prop)]; inside w
    --> w : Pol
    --> ⊢ w.1 ^ 2 / 2 * kin (slice ψ x y) (pt w) + (eps * w.1 ^ 2 - charge * w.1) * ns (slice ψ x y (pt w)) + c0 / 3 * ns (Ψ x y w) = w.1 ^ 2 / 2 * kin (slice ψ x y) (pt w) + (-Elo / 3 * w.1 ^ 2 - charge * w.1) * ns (slice ψ x y (pt w))
    rw [← hΨ, ns_real, c0]; /-> ⊢ … + (-Elo - 3 * eps) / 3 * (w.1 ^ 2 * ns (slice ψ x y (pt w))) = … -/ ring
  obtain ⟨Q, hQ⟩ : ∃ Q : Pol → Pol → ℝ, ∀ x y, Q1 M (-Elo / 3) (slice ψ x y) = Q x y := ⟨_, fun _ _ => rfl⟩
  simp only [hQ] at one cQ ⊢
  --> one : ∀ (x y : Pol), ∑ a ∈ OR, eo a * ns (cfI M a (Ψ x y)) + c0 / 3 * ∫ (z : Pol), ns (Ψ x y z) ∂μM M ≤ Q x y
  --> cQ : Continuous fun p => Q p.1 p.2  ⊢ 0 ≤ ∫ (x : Pol), ∫ (y : Pol), Q x y ∂μM M ∂μM M + …
  replace one := cint_mono (μ := μM M) (f := fun x => ∫ y, ∑ a ∈ OR, eo a * ns (cfI M a (Ψ x y)) + c0 / 3 * ∫ z, ns (Ψ x y z) ∂μM M ∂μM M)
    (by fun_prop) (cint_cont (μ := μM M) (f := Q) cQ) fun x =>
      cint_mono (by fun_prop) (by fun_prop) (one x)
  --> one : ∫ (x : Pol), ∫ (y : Pol), … ∂μM M ∂μM M ≤ ∫ (x : Pol), ∫ (x_1 : Pol), Q x x_1 ∂μM M ∂μM M
  simp only [hΨ] at I ⊢
  --> I : Integrable (fun p => ns (Ψ p.1 p.2.1 p.2.2) * kk 1 p.2.1 p.2.2) (μ3 M)
  --> ⊢ 0 ≤ … + ∫ (x : Pol), ∫ (p : Pol × Pol), ns (Ψ x p.1 p.2) * kk 1 p.1 p.2 ∂(μM M).prod (μM M) ∂μM M
  have two := integral_mono_ae (f := fun x => Wc W fun a b => cfI M a fun y => cfI M b (Ψ x y)) (cint (by unfold Wc; fun_prop)) I.integral_prod_left
    (I.prod_right_ae.mono fun x i => repulsion_ge S1 le (F := Ψ x) (by fun_prop) i)
  --> two : ∫ (x : Pol), Wc W fun a b => cfI M a fun y => cfI M b (Ψ x y) ∂μM M ≤ ∫ (x : Pol), ∫ (y : Pol × Pol), ns (Ψ (x, y).1 (x, y).2.1 (x, y).2.2) * kk 1 (x, y).2.1 (x, y).2.2 ∂(μM M).prod (μM M) ∂μM M
  ilin at one
  --> one : ∑ x ∈ OR, eo x * ∫ (a : Pol), ∫ (a_1 : Pol), ns (cfI M x (Ψ a a_1)) ∂μM M ∂μM M + c0 / 3 * ∫ (a : Pol), ∫ (a_1 : Pol), ∫ (z : Pol), ns (Ψ a a_1 z) ∂μM M ∂μM M ∂μM M ≤ …
  dsimp only at two; /-> two : … ≤ ∫ (x : Pol), ∫ (y : Pol × Pol), ns (Ψ x y.1 y.2) * kk 1 y.1 y.2 ∂(μM M).prod (μM M) ∂μM M -/ linarith

omit [Fx] in
lemma real_energy (hZ : charge = Z) (E : ℝ) {ψ : Conf → ℝ} (s : ContDiff ℝ (⊤ : ℕ∞) ψ) (k : HasCompactSupport ψ)
    (A : ∀ i j, i ≠ j → ∀ x, ψ (x ∘ Equiv.swap i j) = -ψ x) :
    (∀ x, energy (-E / 3) (fun x => ψ x) x = kinetic ψ x + (potential [(Z, !₂[0, 0, 0])] x - E) * ψ x ^ 2) ∧
    Integrable (energy (-E / 3) fun x => ψ x) ∧
    ∫ x, energy (-E / 3) (fun x => ψ x) x = (∫ x, kinetic ψ x + potential [(Z, !₂[0, 0, 0])] x * ψ x ^ 2) - E * ∫ x, ψ x ^ 2 := by
  have t : ContDiff ℝ 1 fun x => (ψ x : ℂ) := Complex.ofRealCLM.contDiff.comp (s.of_le (by simp))
  have e (x) : energy (-E / 3) (fun x => ψ x) x = kinetic ψ x + (potential [(Z, !₂[0, 0, 0])] x - E) * ψ x ^ 2 := by
    rw [energy_real hZ E (t.differentiable one_ne_zero)]; /-> ⊢ kinetic (fun x => (↑(ψ x)).re) x + … * (↑(ψ x)).re ^ 2 + (kinetic (fun x => (↑(ψ x)).im) x + (potential [(Z, !₂[0, 0, 0])] x - E) * (↑(ψ x)).im ^ 2) = kinetic ψ x + (potential [(Z, !₂[0, 0, 0])] x - E) * ψ x ^ 2 -/ simp [kinetic]
  obtain ⟨R, R0, z⟩ := (k.comp_left Complex.ofReal_zero).isBounded.subset_closedBall_lt 0 0
  --> R : ℝ;  R0 : 0 < R;  z : tsupport (Complex.ofReal ∘ ψ) ⊆ Metric.closedBall 0 R
  have i := (energy_eq R0.le (-E / 3) (ψ := fun x => ψ x) t z fun i j n x => by simp [A i j n x]).1
  --> i : Integrable (energy (-E / 3) fun x => ↑(ψ x)) volume
  have j : Integrable fun x => ψ x ^ 2 := by
    have c := k.comp_left (g := fun t : ℝ => t ^ 2) (by simp)
    --> c : HasCompactSupport ((fun t => t ^ 2) ∘ ψ)
    exact (s.continuous.fun_pow 2).integrable_of_hasCompactSupport c
  refine ⟨e, i, ?_⟩
  --> ⊢ ∫ (x : Conf), energy (-E / 3) (fun x => ↑(ψ x)) x = (∫ (x : Fin 3 → Space), kinetic ψ x + potential [(Z, !₂[0, 0, 0])] x * ψ x ^ 2) - E * ∫ (x : Conf), ψ x ^ 2
  rw [eq_sub_iff_add_eq, ← integral_const_mul, ← integral_add i (j.const_mul E)]
  --> ⊢ ∫ (a : Conf), energy (-E / 3) (fun x => ↑(ψ x)) a + E * ψ a ^ 2 = ∫ (x : Fin 3 → Space), …
  simp only [e, sub_mul, add_assoc, sub_add_cancel]

theorem lower_bound (hZ : charge = Z) : Claim Elo := fun ψ s k A => by
  --> ⊢ Elo * ∫ (x : Fin 3 → Space), ψ x ^ 2 ≤ ∫ (x : Fin 3 → Space), kinetic ψ x + potential [(Z, !₂[0, 0, 0])] x * ψ x ^ 2
  replace A (i j : Fin 3) (n : i ≠ j) := A i j n (by simp)
  --> A : ∀ (i j : Fin 3), i ≠ j → ∀ (x : Fin 3 → Space), ψ (x ∘ ⇑(Equiv.swap i j)) = -ψ x
  rw [← sub_nonneg, ← (real_energy hZ Elo s k A).2.2]
  --> ⊢ 0 ≤ ∫ (x : Conf), energy (-Elo / 3) (fun x => ↑(ψ x)) x
  exact (energy_nonneg (ψ := fun x => ψ x) (Complex.ofRealCLM.contDiff.comp (s.of_le (by simp))) (k.comp_left Complex.ofReal_zero)
    fun i j n x => by simp [A i j n x]).2

end

section
open MeasureTheory Finset ComplexConjugate Filter Topology

/-! ## The upper bound: the energy of a function made of smooth orbitals -/

abbrev OU := OS (nr 1)

def Op (S H : ℕ → ℕ → ℕ → ℝ) (f : V3) : V3 := fun a b c => ∑ u ∈ OU, blk S a u * ∑ v ∈ OU, blk S b v * ∑ w ∈ OU, blk H c w * f u v w
def ip3 (f g : V3) : ℝ := ∑ a ∈ OU, ∑ b ∈ OU, ∑ c ∈ OU, f a b c * g a b c

def EN (C : V3) (G : Orb → Orb → V2) (S H : ℕ → ℕ → ℕ → ℝ) : ℝ :=
  ip3 C (Op S H C) + ∑ c ∈ OU, ∑ d ∈ OU, blk S c d * ip2 1 (C · · c) (app 1 G (C · · d))

def HP (M κ : ℝ) (u : ℕ → ℕ → ℝ → ℝ) (l m n : ℕ) : ℝ :=
  ∫ r, 1 / 2 * (r * deriv (u l m) r * (r * deriv (u l n) r)) + (l * (l + 1) / 2 + (κ * r ^ 2 - charge * r)) * (u l m r * u l n r) ∂ρM M

lemma exists_orbital (l j) {u : ℝ → ℝ} (s : ContDiff ℝ (⊤ : ℕ∞) u) (z : ∀ᶠ r in 𝓝 0, u r = 0) :
    ∃ O : Space → ℂ, ContDiff ℝ (⊤ : ℕ∞) O ∧ (∀ x, u ‖x‖ = 0 → O x = 0) ∧ ∀ r, 0 < r → ∀ n, O (pt (r, n)) = u r * Y l j n := by
  let V : Submodule ℂ (Sp → ℂ) :=
    { carrier := {f | ∃ F : Space → ℂ, ContDiff ℝ (⊤ : ℕ∞) F ∧ ∀ n : Sp, F n = f n}
      zero_mem' := ⟨fun _ => 0, contDiff_const, fun _ => rfl⟩
      add_mem' := fun ⟨_, a, e⟩ ⟨_, b, f⟩ => ⟨_, a.add b, fun n => congrArg₂ _ (e n) (f n)⟩
      smul_mem' := fun x _ ⟨_, a, e⟩ => ⟨_, a.const_smul x, fun n => congrArg _ (e n)⟩ }
  obtain ⟨F, c, e⟩ := Y_mem V l (fun t => ⟨fun x => dot (null t) (fun i => (x i : ℝ)) ^ l, by
    --> t : ℂ  ⊢ ContDiff ℝ ↑⊤ fun x => (dot (null t) fun i => ↑(x.ofLp i)) ^ l
    have k (i : Fin 3) : ContDiff ℝ (⊤ : ℕ∞) fun x : Space => null t i * (x i : ℝ) :=
      contDiff_const.mul (Complex.ofRealCLM.comp (EuclideanSpace.proj i)).contDiff
    exact (((k 0).add (k 1)).add (k 2)).pow l, fun _ => rfl⟩) j
  --> F : Space → ℂ;  c : ContDiff ℝ (↑⊤) F;  e : ∀ (n : ↑Sp), F ↑n = Y l j n
  refine ⟨fun x => u ‖x‖ • F (‖x‖⁻¹ • x), contDiff_iff_contDiffAt.2 fun x => ?_, fun x h => by simp [h], fun r h n => ?_⟩
  --> x : Space  ⊢ ContDiffAt ℝ (↑⊤) (fun x => u ‖x‖ • F (‖x‖⁻¹ • x)) x
  · by_cases h : x = 0
    --> h : x = 0
    · subst h
      --> ⊢ ContDiffAt ℝ (↑⊤) (fun x => u ‖x‖ • F (‖x‖⁻¹ • x)) 0
      exact (contDiffAt_const (c := 0)).congr_of_eventuallyEq ((tendsto_norm_zero.eventually z).mono fun x h => by simp [h])
    --> h : ¬x = 0
    have n : ContDiffAt ℝ (⊤ : ℕ∞) (fun x : Space => ‖x‖) x := contDiffAt_norm ℝ h
    exact (s.comp_contDiffAt x n).smul (c.comp_contDiffAt x ((n.inv (norm_ne_zero_iff.2 h)).smul contDiffAt_id))
  --> r : ℝ;  h : 0 < r;  n : ↑Sp  ⊢ (fun x => u ‖x‖ • F (‖x‖⁻¹ • x)) (pt (r, n)) = ↑(u r) * Y l j n
  · simp only [norm_pt h.le]; /-> ⊢ u r • F (r⁻¹ • pt (r, n)) = ↑(u r) * Y l j n -/ simp [pt, inv_smul_smul₀ h.ne', e]

lemma sphere_form (f : Orb → ℂ) (x y : ℕ → ℕ → ℝ) :
    (∫ n, conj (∑ a ∈ OU, f a * (x a.1.1 a.2 * Y a.1.1 a.1.2 n)) * ∑ b ∈ OU, f b * (y b.1.1 b.2 * Y b.1.1 b.1.2 n) ∂σ).re =
      ∑ a ∈ OU, ∑ b ∈ OU, (if a.1 = b.1 then rp (f a) (f b) else 0) * (x a.1.1 a.2 * y a.1.1 b.2) := by
  simp only [← mul_assoc (f _), map_sum, sum_mul_sum, map_mul _ _ (Y _ _ _), mul_mul_mul_comm _ (conj (Y _ _ _)), ← YY.eq_1]; ilin
  --> ⊢ (∑ x_1 ∈ OU, ∑ x_2 ∈ OU, (starRingEnd ℂ) (f x_1 * ↑(x x_1.1.1 x_1.2)) * (f x_2 * ↑(y x_2.1.1 x_2.2)) * ∫ (a : ↑Sp), YY x_1.1 x_2.1 a ∂σ).re = …
  simp only [Complex.re_sum]; under a p; under b q
  --> a : Orb;  p : a ∈ OU;  b : Orb;  q : b ∈ OU
  --> ⊢ ((starRingEnd ℂ) (f a * ↑(x a.1.1 a.2)) * (f b * ↑(y b.1.1 b.2)) * ∫ (a_1 : ↑Sp), YY a.1 b.1 a_1 ∂σ).re = …
  rw [Y_orth' p q]; split_ifs with h <;> simp [h, rp]; /-> h : a.1 = b.1  ⊢ (f a).re * x b.1.1 a.2 * ((f b).re * y b.1.1 b.2) + (f a).im * x b.1.1 a.2 * ((f b).im * y b.1.1 b.2) = ((f a).re * (f b).re + (f a).im * (f b).im) * (x b.1.1 a.2 * y b.1.1 b.2) -/ ring

lemma Q1_form {u : ℕ → ℕ → ℝ → ℝ} (s : ∀ l n, ContDiff ℝ (⊤ : ℕ∞) (u l n)) {F : Space → ℂ} (t : ContDiff ℝ 1 F) {f : Orb → ℂ}
    (e : ∀ r, 0 < r → ∀ n, F (pt (r, n)) = ∑ a ∈ OU, f a * (u a.1.1 a.2 r * Y a.1.1 a.1.2 n)) (M κ) :
    Q1 M κ F = ∑ a ∈ OU, ∑ b ∈ OU, blk (HP M κ u) a b * rp (f a) (f b) := by
  have c (l n) := (s l n).continuous; have c' (l n) := (s l n).continuous_deriv (by simp)
  --> c : ∀ (l n : ℕ), Continuous (u l n);  c' : ∀ (l n : ℕ), Continuous (deriv (u l n))
  obtain ⟨q, -, E, Q⟩ := Q1_polar t M κ
  --> q : ℝ → ℝ;  E : Q1 M κ F = ∫ (r : ℝ), q r ∂ρM M
  --> Q : ∀ (r : ℝ), ∃ g, Grad (fun n => F (pt (r, n))) g ∧ q r = r ^ 2 / 2 * ∫ (n : ↑Sp), ns (radial F r n) ∂σ + 1 / 2 * ∫ (n : ↑Sp), ∑ i, ns (cross (cv n) (g n) i) ∂σ + (κ * r ^ 2 - charge * r) * ∫ (n : ↑Sp), ns (F (pt (r, n))) ∂σ
  have b (a b : Orb) : blk (HP M κ u) a b * rp (f a) (f b) = (if a.1 = b.1 then rp (f a) (f b) else 0) * HP M κ u a.1.1 a.2 b.2 := by
    unfold blk; /-> ⊢ (if a.1 = b.1 then HP M κ u a.1.1 a.2 b.2 else 0) * rp (f a) (f b) = … -/ split_ifs <;> ring
  simp only [E, b, HP, ← integral_const_mul]
  --> ⊢ ∫ (r : ℝ), q r ∂ρM M = ∑ x ∈ OU, ∑ x_1 ∈ OU, ∫ (a : ℝ), (if x.1 = x_1.1 then rp (f x) (f x_1) else 0) * (1 / 2 * (a * deriv (u x.1.1 x.2) a * (a * deriv (u x.1.1 x_1.2) a)) + (↑x.1.1 * (↑x.1.1 + 1) / 2 + (κ * a ^ 2 - charge * a)) * (u x.1.1 x.2 a * u x.1.1 x_1.2 a)) ∂ρM M
  rw [← sum_product', ← cint_sum (by intro; /-> i✝ : Orb × Orb  ⊢ Continuous fun a => (if i✝.1.1 = i✝.2.1 then rp (f i✝.1) (f i✝.2) else 0) * (1 / 2 * (a * deriv (u i✝.1.1.1 i✝.1.2) a * (a * deriv (u i✝.1.1.1 i✝.2.2) a)) + (↑i✝.1.1.1 * (↑i✝.1.1.1 + 1) / 2 + (κ * a ^ 2 - charge * a)) * (u i✝.1.1.1 i✝.1.2 a * u i✝.1.1.1 i✝.2.2 a)) -/ fun_prop)]
  --> ⊢ ∫ (r : ℝ), q r ∂ρM M = ∫ (x : ℝ), ∑ i ∈ OU ×ˢ OU, (if i.1.1 = i.2.1 then rp (f i.1) (f i.2) else 0) * (1 / 2 * (x * deriv (u i.1.1.1 i.1.2) x * (x * deriv (u i.1.1.1 i.2.2) x)) + (↑i.1.1.1 * (↑i.1.1.1 + 1) / 2 + (κ * x ^ 2 - charge * x)) * (u i.1.1.1 i.1.2 x * u i.1.1.1 i.2.2 x)) ∂ρM M
  refine integral_congr_ae ((ae_pos M).mono fun r h => ?_)
  --> r : ℝ;  h : r ∈ Set.Ioc 0 M  ⊢ q r = (fun x => …) r
  obtain ⟨g, G, E⟩ := Q r
  --> g : ↑Sp → C3;  G : Grad (fun n => F (pt (r, n))) g
  --> E : q r = r ^ 2 / 2 * ∫ (n : ↑Sp), ns (radial F r n) ∂σ + 1 / 2 * ∫ (n : ↑Sp), ∑ i, ns (cross (cv n) (g n) i) ∂σ + (κ * r ^ 2 - charge * r) * ∫ (n : ↑Sp), ns (F (pt (r, n))) ∂σ
  have D (n) : radial F r n = ∑ a ∈ OU, f a * (deriv (u a.1.1 a.2) r * Y a.1.1 a.1.2 n) :=
    (radial_der t r n).unique ((HasDerivAt.fun_sum fun (a : Orb) _ =>
      ((((s a.1.1 a.2).differentiable (by simp) r).hasDerivAt.ofReal_comp).mul_const _).const_mul _).congr_of_eventuallyEq
      ((eventually_gt_nhds h.1).mono fun r k => e r k n))
  simp only [e r h.1, D] at G E
  --> G : Grad (fun n => ∑ a ∈ OU, f a * (↑(u a.1.1 a.2 r) * Y a.1.1 a.1.2 n)) g
  --> E : q r = r ^ 2 / 2 * ∫ (n : ↑Sp), ns (∑ a ∈ OU, f a * (↑(deriv (u a.1.1 a.2) r) * Y a.1.1 a.1.2 n)) ∂σ + … + (κ * r ^ 2 - charge * r) * ∫ (n : ↑Sp), ns (∑ a ∈ OU, f a * (↑(u a.1.1 a.2 r) * Y a.1.1 a.1.2 n)) ∂σ
  have L : ((fun n => ∑ a ∈ OU, f a * (u a.1.1 a.2 r * Y a.1.1 a.1.2 n)),
      fun n => ∑ a ∈ OU, f a * ((a.1.1 * (a.1.1 + 1) * u a.1.1 a.2 r : ℝ) * Y a.1.1 a.1.2 n)) ∈ Lap := by
    convert Lap.sum_mem (t := OU) fun a _ => Lap.smul_mem (f a * u a.1.1 a.2 r) (Y_lap a.1.1 a.1.2) using 1
    --> ⊢ … = ∑ i ∈ OU, (f i * ↑(u i.1.1 i.2 r)) • (Y i.1.1 i.1.2, (↑i.1.1 * (↑i.1.1 + 1)) • Y i.1.1 i.1.2)
    ext n <;> simp only [Prod.fst_sum, Prod.snd_sum, Finset.sum_apply] <;> under a _ <;> simp <;> ring
  have := G.2
  --> this : Continuous g
  simp only [ns_eq, ← Complex.re_sum] at E
  --> E : q r = r ^ 2 / 2 * ∫ (n : ↑Sp), ((starRingEnd ℂ) … * ∑ a ∈ OU, f a * (↑(deriv (u a.1.1 a.2) r) * Y a.1.1 a.1.2 n)).re ∂σ + 1 / 2 * ∫ (n : ↑Sp), (∑ i, (starRingEnd ℂ) (cross (cv n) (g n) i) * cross (cv n) (g n) i).re ∂σ + (κ * r ^ 2 - charge * r) * ∫ (n : ↑Sp), ((starRingEnd ℂ) … * ∑ a ∈ OU, f a * (↑(u a.1.1 a.2 r) * Y a.1.1 a.1.2 n)).re ∂σ
  rw [cint_re (by fun_prop), cint_re (by fun_prop), cint_re (by fun_prop), lap_weak L G G,
    sphere_form f (fun l n => deriv (u l n) r) (fun l n => deriv (u l n) r), sphere_form f (u · · r) (u · · r),
    sphere_form f (fun l n => l * (l + 1) * u l n r) (u · · r)] at E
  --> E : q r = r ^ 2 / 2 * ∑ a ∈ OU, ∑ b ∈ OU, (if a.1 = b.1 then rp (f a) (f b) else 0) * (deriv (u a.1.1 a.2) r * deriv (u a.1.1 b.2) r) + 1 / 2 * ∑ a ∈ OU, ∑ b ∈ OU, (if a.1 = b.1 then rp (f a) (f b) else 0) * (↑a.1.1 * (↑a.1.1 + 1) * u a.1.1 a.2 r * u a.1.1 b.2 r) + (κ * r ^ 2 - charge * r) * ∑ a ∈ OU, ∑ b ∈ OU, (if a.1 = b.1 then rp (f a) (f b) else 0) * (u a.1.1 a.2 r * u a.1.1 b.2 r)
  simp only [E, sum_product, mul_sum, ← sum_add_distrib]; under a _; under b _; /-> a : Orb;  x✝¹ : a ∈ OU;  b : Orb;  x✝ : b ∈ OU  ⊢ (long) -/ ring

lemma claim_complex (hZ : charge = Z) {E} (H : Claim E) {ψ : Conf → ℂ} (s : ContDiff ℝ (⊤ : ℕ∞) ψ) (k : HasCompactSupport ψ)
    (A : ∀ i j, i ≠ j → ∀ x, ψ (x ∘ Equiv.swap i j) = -ψ x) : 0 ≤ ∫ x, energy (-E / 3) ψ x := by
  have P (T : ℂ →L[ℝ] ℝ) : Integrable (fun x => kinetic (fun x => T (ψ x)) x + (potential [(Z, !₂[0, 0, 0])] x - E) * T (ψ x) ^ 2) ∧
      0 ≤ ∫ x, kinetic (fun x => T (ψ x)) x + (potential [(Z, !₂[0, 0, 0])] x - E) * T (ψ x) ^ 2 := by
    obtain ⟨a, b, c⟩ := real_energy hZ E (ψ := fun x => T (ψ x)) (T.contDiff.comp s) (k.comp_left T.map_zero) fun i j n x => by simp [A i j n x]
    --> a : ∀ (x : Conf), energy (-E / 3) (fun x => ↑(T (ψ x))) x = kinetic (fun x => T (ψ x)) x + (potential [(Z, !₂[0, 0, 0])] x - E) * T (ψ x) ^ 2
    --> b : Integrable (energy (-E / 3) fun x => ↑(T (ψ x))) volume
    --> c : ∫ (x : Conf), energy (-E / 3) (fun x => ↑(T (ψ x))) x = (∫ (x : Fin 3 → Space), kinetic (fun x => T (ψ x)) x + potential [(Z, !₂[0, 0, 0])] x * T (ψ x) ^ 2) - E * ∫ (x : Conf), T (ψ x) ^ 2
    simp only [← a]
    --> ⊢ Integrable (fun x => energy (-E / 3) (fun x => ↑(T (ψ x))) x) volume ∧ 0 ≤ ∫ (x : Fin 3 → Space), energy (-E / 3) (fun x => ↑(T (ψ x))) x
    exact ⟨b, c ▸ sub_nonneg.2 (H (fun x => T (ψ x)) (T.contDiff.comp s) (k.comp_left T.map_zero) fun i j n _ x => by simp [A i j n x])⟩
  simp only [energy_real hZ E (s.differentiable (by simp))]
  --> ⊢ 0 ≤ ∫ (x : Conf), kinetic (fun x => (ψ x).re) x + (potential [(Z, !₂[0, 0, 0])] x - E) * (ψ x).re ^ 2 + (kinetic (fun x => (ψ x).im) x + (potential [(Z, !₂[0, 0, 0])] x - E) * (ψ x).im ^ 2)
  exact (add_nonneg (P Complex.reCLM).2 (P Complex.imCLM).2).trans_eq (integral_add (P Complex.reCLM).1 (P Complex.imCLM).1).symm

lemma claim_smooth (hZ : charge = Z) {E} (H : Claim E) {M} (h : 0 ≤ M) {u : ℕ → ℕ → ℝ → ℝ} (s : ∀ l n, ContDiff ℝ (⊤ : ℕ∞) (u l n))
    (z0 : ∀ l n, ∀ᶠ r in 𝓝 0, u l n r = 0) (z1 : ∀ l n r, M < r → u l n r = 0) {C : V3} (A : Anti C) :
    0 ≤ EN C (GP 1 M fun l n r => u l n r * r) (SP M fun l n r => u l n r * r) (HP M (-E / 3) u) := by
  choose O sO zO eO using fun a : Orb => exists_orbital a.1.1 a.1.2 (s a.1.1 a.2) (z0 _ _)
  --> O : Orb → Space → ℂ;  sO : ∀ (a : Orb), ContDiff ℝ (↑⊤) (O a)
  --> zO : ∀ (a : Orb) (x : Space), u a.1.1 a.2 ‖x‖ = 0 → O a x = 0
  --> eO : ∀ (a : Orb) (r : ℝ), 0 < r → ∀ (n : ↑Sp), O a (pt (r, n)) = ↑(u a.1.1 a.2 r) * Y a.1.1 a.1.2 n
  generalize hP : (fun l n r => u l n r * r) = P
  --> P : ℕ → ℕ → ℝ → ℝ;  hP : (fun l n r => u l n r * r) = P
  --> ⊢ 0 ≤ EN C (GP 1 M P) (SP M P) (HP M (-E / 3) u)
  have tP (l n) : Tame 1 (P l n) := hP ▸ ⟨(s l n).continuous.mul continuous_id, _, (s l n).continuous, by simp⟩
  have cP := ob_cont fun l n => (tP l n).1
  --> cP : ∀ (a : Orb), Continuous (ob P a)
  have eP (a) (x : Pol) (k : 0 < x.1) : ob P a x = x.1 * O a (pt x) := by rw [eO a x.1 k x.2, ← hP, ob]; push_cast; /-> ⊢ ↑(u a.1.1 a.2 x.1) * ↑x.1 * Y a.1.1 a.1.2 x.2 = ↑x.1 * (↑(u a.1.1 a.2 x.1) * Y a.1.1 a.1.2 x.2) -/ ring
  obtain ⟨T, hT⟩ : ∃ T : Space → Space → Space → ℂ, ∀ x y z, T x y z = ∑ a ∈ OU, ∑ b ∈ OU, ∑ c ∈ OU, C a b c * O a x * O b y * O c z := ⟨_, fun _ _ _ => rfl⟩
  have T1 (x y z) : T y x z = -T x y z := by
    simp only [hT, ← sum_neg_distrib]; rw [sum_comm]; under a _; under b _; under c _; rw [(A a b c).1]; push_cast; /-> a : Orb;  x✝² : a ∈ OU;  b : Orb;  x✝¹ : b ∈ OU;  c : Orb;  x✝ : c ∈ OU  ⊢ -↑(C a b c) * O b y * O a x * O c z = -(↑(C a b c) * O a x * O b y * O c z) -/ ring
  have T2 (x y z) : T x z y = -T x y z := by
    simp only [hT, ← sum_neg_distrib]; under a _; rw [sum_comm]; under b _; under c _; rw [(A a b c).2]; push_cast; /-> a : Orb;  x✝² : a ∈ OU;  b : Orb;  x✝¹ : b ∈ OU;  c : Orb;  x✝ : c ∈ OU  ⊢ -↑(C a b c) * O a x * O c z * O b y = -(↑(C a b c) * O a x * O b y * O c z) -/ ring
  have T3 (x y z) : T z y x = -T x y z := by rw [T1, T2, T1, neg_neg]
  obtain ⟨ψ, hψ⟩ : ∃ ψ : Conf → ℂ, ψ = fun x => T (x 0) (x 1) (x 2) := ⟨_, rfl⟩
  have sψ : ContDiff ℝ (⊤ : ℕ∞) ψ := by simp only [hψ, hT]; /-> ⊢ ContDiff ℝ ↑⊤ fun x => ∑ a ∈ OU, ∑ b ∈ OU, ∑ c ∈ OU, ↑(C a b c) * O a (x 0) * O b (x 1) * O c (x 2) -/ fun_prop
  have zψ : tsupport ψ ⊆ Metric.closedBall 0 M := closure_minimal (fun x ne => mem_closedBall_zero_iff.2 ((pi_norm_le_iff_of_nonneg h).2 fun i =>
    not_lt.1 fun k => ne (by
      --> x : Conf;  ne : x ∈ Function.support ψ;  i : Fin 3;  k : M < ‖x i‖  ⊢ ψ x = 0
      have := fun a => zO a (x i) (z1 _ _ _ k)
      --> this : ∀ (a : Orb), O a (x i) = 0
      obtain rfl | rfl | rfl : i = 0 ∨ i = 1 ∨ i = 2 := by omega
      all_goals simp [hψ, hT, this]))) Metric.isClosed_closedBall
  have Aψ (i j : Fin 3) (n : i ≠ j) (x : Conf) : ψ (x ∘ Equiv.swap i j) = -ψ x := by
    rw [hψ]; fin_cases i <;> fin_cases j
    --> n : (fun i => i) ⟨0, ⋯⟩ ≠ (fun i => i) ⟨0, ⋯⟩
    --> ⊢ (fun x => T (x 0) (x 1) (x 2)) (x ∘ ⇑(Equiv.swap ((fun i => i) ⟨0, ⋯⟩) ((fun i => i) ⟨0, ⋯⟩))) = -(fun x => T (x 0) (x 1) (x 2)) x
    exacts [(n rfl).elim, T1 _ _ _, T3 _ _ _, T1 _ _ _, (n rfl).elim, T2 _ _ _, T3 _ _ _, T2 _ _ _, (n rfl).elim]
  have pos := claim_complex hZ H sψ ((isCompact_closedBall 0 M).of_isClosed_subset (isClosed_tsupport _) zψ) Aψ
  --> pos : 0 ≤ ∫ (x : Conf), energy (-E / 3) ψ x
  rw [(energy_eq h _ (sψ.of_le (by simp)) zψ Aψ).2.2.2] at pos
  --> pos : 0 ≤ 3 * area ^ 3 * (∫ (x : Pol), ∫ (y : Pol), Q1 M (-E / 3) (slice ψ x y) ∂μM M ∂μM M + ∫ (x : Pol), ∫ (p : Pol × Pol), ns (↑p.2.1 * slice ψ x p.1 (pt p.2)) * kk 1 p.1 p.2 ∂(μM M).prod (μM M) ∂μM M)
  have sl (x y : Pol) : slice ψ x y = fun w => (x.1 * y.1 : ℝ) * T (pt x) (pt y) w := by rw [hψ]; /-> ⊢ slice (fun x => T (x 0) (x 1) (x 2)) x y = fun w => ↑(x.1 * y.1) * T (pt x) (pt y) w -/ rfl
  have F := ob_form (fun l n => (tP l n).1) M (nr 1)
  --> F : ∀ (f g : Orb → ℂ), ∫ (x : Pol), rp (∑ a ∈ OS (nr 1), f a * ob P a x) (∑ b ∈ OS (nr 1), g b * ob P b x) ∂μM M = ∑ a ∈ OS (nr 1), ∑ b ∈ OS (nr 1), blk (SP M P) a b * rp (f a) (g b)
  refine (nonneg_of_mul_nonneg_right pos (by have := area_pos; positivity)).trans_eq (congrArg₂ _ ?_ ?_)
  --> ⊢ ∫ (x : Pol), ∫ (y : Pol), Q1 M (-E / 3) (slice ψ x y) ∂μM M ∂μM M = ip3 C (Op (SP M P) (HP M (-E / 3) u) C)
  · refine (integral_congr_ae ((ae_pol M).mono fun x p => integral_congr_ae ((ae_pol M).mono fun y q =>
      Q1_form s (F := slice ψ x y) (f := fun c => ∑ b ∈ OU, (∑ a ∈ OU, C a b c * ob P a x) * ob P b y)
        (.of_le (n := (⊤ : ℕ∞)) (by simp only [sl, hT]; fun_prop) (by simp)) (fun r k n => ?_) M (-E / 3)))).trans ?_
    --> x : Pol;  p : x.1 ∈ Set.Ioc 0 M;  y : Pol;  q : y.1 ∈ Set.Ioc 0 M;  r : ℝ;  k : 0 < r;  n : ↑Sp
    --> ⊢ slice ψ x y (pt (r, n)) = ∑ a ∈ OU, (∑ b ∈ OU, (∑ a_1 ∈ OU, ↑(C a_1 b a) * ob P a_1 x) * ob P b y) * (↑(u a.1.1 a.2 r) * Y a.1.1 a.1.2 n)
    · simp only [sl, hT, sum_mul, mul_sum, eP _ x p.1, eP _ y q.1, ← eO _ r k]
      --> ⊢ ∑ x_1 ∈ OU, ∑ x_2 ∈ OU, ∑ i ∈ OU, ↑(x.1 * y.1) * (↑(C x_1 x_2 i) * O x_1 (pt x) * O x_2 (pt y) * O i (pt (r, n))) = ∑ x_1 ∈ OU, ∑ x_2 ∈ OU, ∑ i ∈ OU, ↑(C i x_2 x_1) * (↑x.1 * O i (pt x)) * (↑y.1 * O x_2 (pt y)) * O x_1 (pt (r, n))
      rw [sum_rot]; under c _; rw [sum_comm]; under b _; under a _; push_cast; /-> c : Orb;  x✝² : c ∈ OU;  b : Orb;  x✝¹ : b ∈ OU;  a : Orb;  x✝ : a ∈ OU  ⊢ ↑x.1 * ↑y.1 * (↑(C a b c) * O a (pt x) * O b (pt y) * O c (pt (r, n))) = ↑(C a b c) * (↑x.1 * O a (pt x)) * (↑y.1 * O b (pt y)) * O c (pt (r, n)) -/ ring
    --> ⊢ ∫ (a : Pol), ∫ (a_1 : Pol), ∑ a_2 ∈ OU, ∑ b ∈ OU, blk (HP M (-E / 3) u) a_2 b * rp (∑ b ∈ OU, (∑ a_3 ∈ OU, ↑(C a_3 b a_2) * ob P a_3 a) * ob P b a_1) (∑ b_1 ∈ OU, (∑ a_3 ∈ OU, ↑(C a_3 b_1 b) * ob P a_3 a) * ob P b_1 a_1) ∂μM M ∂μM M = …
    ilin; simp only [F]; ilin; simp only [F, ip3, Op, mul_sum]
    --> ⊢ ∑ x ∈ OU, ∑ x_1 ∈ OU, ∑ x_2 ∈ OS (nr 1), ∑ x_3 ∈ OS (nr 1), ∑ x_4 ∈ OS (nr 1), ∑ i ∈ OS (nr 1), blk (HP M (-E / 3) u) x x_1 * (blk (SP M P) x_2 x_3 * (blk (SP M P) x_4 i * rp ↑(C x_4 x_2 x) ↑(C i x_3 x_1))) = ∑ x ∈ OU, ∑ x_1 ∈ OU, ∑ x_2 ∈ OU, ∑ x_3 ∈ OU, ∑ x_4 ∈ OU, ∑ i ∈ OU, C x x_1 x_2 * (blk (SP M P) x x_3 * (blk (SP M P) x_1 x_4 * (blk (HP M (-E / 3) u) x_2 i * C x_3 x_4 i)))
    symm; rw [sum_rot]; under c _
    --> c : Orb;  x✝ : c ∈ OU
    --> ⊢ ∑ a ∈ OU, ∑ b ∈ OU, ∑ x ∈ OU, ∑ x_1 ∈ OU, ∑ i ∈ OU, C a b c * (blk (SP M P) a x * (blk (SP M P) b x_1 * (blk (HP M (-E / 3) u) c i * C x x_1 i))) = ∑ x ∈ OU, ∑ x_1 ∈ OS (nr 1), ∑ x_2 ∈ OS (nr 1), ∑ x_3 ∈ OS (nr 1), ∑ i ∈ OS (nr 1), blk (HP M (-E / 3) u) c x * (blk (SP M P) x_1 x_2 * (blk (SP M P) x_3 i * rp ↑(C x_3 x_1 c) ↑(C i x_2 x)))
    conv_lhs => enter [2, a, 2, b]; rw [sum_rot]
    --> ⊢ ∑ a ∈ OU, ∑ b ∈ OU, ∑ c_1 ∈ OU, ∑ a_1 ∈ OU, ∑ b_1 ∈ OU, C a b c * (blk (SP M P) a a_1 * (blk (SP M P) b b_1 * (blk (HP M (-E / 3) u) c c_1 * C a_1 b_1 c_1))) = …
    rw [sum_rot]; under w _; rw [sum_comm]; under b _; rw [sum_rot]; under v _; under a _; under t _
    --> w : Orb;  x✝⁴ : w ∈ OU;  b : Orb;  x✝³ : b ∈ OS (nr 1);  v : Orb;  x✝² : v ∈ OS (nr 1);  a : Orb
    --> x✝¹ : a ∈ OS (nr 1);  t : Orb;  x✝ : t ∈ OS (nr 1)
    --> ⊢ C a b c * (blk (SP M P) a t * (blk (SP M P) b v * (blk (HP M (-E / 3) u) c w * C t v w))) = blk (HP M (-E / 3) u) c w * (blk (SP M P) b v * (blk (SP M P) a t * rp ↑(C a b c) ↑(C t v w)))
    simp [rp]; /-> ⊢ … = blk (HP M (-E / 3) u) c w * (blk (SP M P) b v * (blk (SP M P) a t * (C a b c * C t v w))) -/ ring
  --> ⊢ ∫ (x : Pol), ∫ (p : Pol × Pol), ns (↑p.2.1 * slice ψ x p.1 (pt p.2)) * kk 1 p.1 p.2 ∂(μM M).prod (μM M) ∂μM M = ∑ c ∈ OU, ∑ d ∈ OU, blk (SP M P) c d * ip2 1 (fun x1 x2 => C x1 x2 c) (app 1 (GP 1 M P) fun x1 x2 => C x1 x2 d)
  · refine (integral_congr_ae ((ae_pol M).mono fun x p => Eq.trans (integral_congr_ae ?_)
      (pair_form one_lt_two M (nr 1) tP fun a b => ∑ c ∈ OU, C a b c * ob P c x))).trans ?_
    --> x : Pol;  p : x.1 ∈ Set.Ioc 0 M
    --> ⊢ (fun p => …) =ᵐ[(μM M).prod (μM M)] fun a => ns (∑ a_1 ∈ OS (nr 1), ∑ b ∈ OS (nr 1), (∑ c ∈ OU, ↑(C a_1 b c) * ob P c x) * (ob P a_1 a.1 * ob P b a.2)) * kk 1 a.1 a.2
    · filter_upwards [Measure.quasiMeasurePreserving_fst.ae (ae_pol M), Measure.quasiMeasurePreserving_snd.ae (ae_pol M)] with y q r
      --> y : Pol × Pol;  q : y.1.1 ∈ Set.Ioc 0 M;  r : y.2.1 ∈ Set.Ioc 0 M
      --> ⊢ ns (↑y.2.1 * slice ψ x y.1 (pt y.2)) * kk 1 y.1 y.2 = ns (∑ a ∈ OS (nr 1), ∑ b ∈ OS (nr 1), (∑ c ∈ OU, ↑(C a b c) * ob P c x) * (ob P a y.1 * ob P b y.2)) * kk 1 y.1 y.2
      refine congrArg (ns · * _) ?_
      --> ⊢ ↑y.2.1 * slice ψ x y.1 (pt y.2) = ∑ a ∈ OS (nr 1), …
      simp only [sl]; rw [T1, T2, neg_neg]; simp only [hT, sum_mul, mul_sum, eP _ x p.1, eP _ _ q.1, eP _ _ r.1]
      --> ⊢ ∑ x_1 ∈ OU, ∑ x_2 ∈ OU, ∑ i ∈ OU, ↑y.2.1 * (↑(x.1 * y.1.1) * (↑(C x_1 x_2 i) * O x_1 (pt y.1) * O x_2 (pt y.2) * O i (pt x))) = ∑ x_1 ∈ OS (nr 1), ∑ x_2 ∈ OS (nr 1), ∑ i ∈ OU, ↑(C x_1 x_2 i) * (↑x.1 * O i (pt x)) * (↑y.1.1 * O x_1 (pt y.1) * (↑y.2.1 * O x_2 (pt y.2)))
      under a _; under b _; under c _; push_cast; /-> a : Orb;  x✝² : a ∈ OS (nr 1);  b : Orb;  x✝¹ : b ∈ OS (nr 1);  c : Orb;  x✝ : c ∈ OU  ⊢ ↑y.2.1 * (↑x.1 * ↑y.1.1 * (↑(C a b c) * O a (pt y.1) * O b (pt y.2) * O c (pt x))) = ↑(C a b c) * (↑x.1 * O c (pt x)) * (↑y.1.1 * O a (pt y.1) * (↑y.2.1 * O b (pt y.2))) -/ ring
    --> ⊢ ∫ (a : Pol), ∑ a_1 ∈ OS (nr 1), ∑ b ∈ OS (nr 1), ∑ c ∈ OS (nr 1), ∑ d ∈ OS (nr 1), GP 1 M P a_1 b c d * rp (∑ c ∈ OU, ↑(C a_1 b c) * ob P c a) (∑ c_1 ∈ OU, ↑(C c d c_1) * ob P c_1 a) ∂μM M = …
    ilin; simp only [F, ip2, app, mul_sum]
    --> ⊢ ∑ x ∈ OS (nr 1), ∑ x_1 ∈ OS (nr 1), ∑ x_2 ∈ OS (nr 1), ∑ x_3 ∈ OS (nr 1), ∑ x_4 ∈ OS (nr 1), ∑ i ∈ OS (nr 1), GP 1 M P x x_1 x_2 x_3 * (blk (SP M P) x_4 i * rp ↑(C x x_1 x_4) ↑(C x_2 x_3 i)) = ∑ x ∈ OU, ∑ x_1 ∈ OU, ∑ x_2 ∈ OS (nr 1), ∑ x_3 ∈ OS (nr 1), ∑ x_4 ∈ OS (nr 1), ∑ i ∈ OS (nr 1), blk (SP M P) x x_1 * (C x_2 x_3 x * (GP 1 M P x_2 x_3 x_4 i * C x_4 i x_1))
    symm; rw [sum_rot]; under a _; rw [sum_rot]; under b _; rw [sum_rot]; under v _; rw [sum_rot]; under w _; under c _; under d _
    --> a : Orb;  x✝⁵ : a ∈ OS (nr 1);  b : Orb;  x✝⁴ : b ∈ OS (nr 1);  v : Orb;  x✝³ : v ∈ OS (nr 1)
    --> w : Orb;  x✝² : w ∈ OS (nr 1);  c : Orb;  x✝¹ : c ∈ OS (nr 1);  d : Orb;  x✝ : d ∈ OS (nr 1)
    --> ⊢ blk (SP M P) c d * (C a b c * (GP 1 M P a b v w * C v w d)) = GP 1 M P a b v w * (blk (SP M P) c d * rp ↑(C a b c) ↑(C v w d))
    simp [rp]; /-> ⊢ … = GP 1 M P a b v w * (blk (SP M P) c d * (C a b c * C v w d)) -/ ring

/-! ## Cutting off the radial functions smoothly -/

structure Conv (M : ℝ) (f : ℕ → ℝ → ℝ) (g : ℝ → ℝ) : Prop where
  cont : ∀ N, Continuous (f N)
  bdd : ∃ C, ∀ N, ∀ r ∈ Set.Ioo 0 M, ‖f N r‖ ≤ C
  ev : ∀ r ∈ Set.Ioo 0 M, ∀ᶠ N in atTop, f N r = g r

lemma ae_open (M) : ∀ᵐ r ∂ρM M, r ∈ Set.Ioo 0 M := (ae_other M M).mono fun _ h => ⟨h.1.1, h.1.2.lt_of_ne' h.2⟩

namespace Conv
variable {M : ℝ} {f f' : ℕ → ℝ → ℝ} {g g' : ℝ → ℝ}

lemma const (M) (g : ℝ → ℝ) (c : Continuous g := by fun_prop) : Conv M (fun _ => g) g :=
  let ⟨C, h⟩ := (isCompact_Icc (a := 0) (b := M)).exists_bound_of_continuousOn c.continuousOn
  ⟨fun _ => c, ⟨C, fun _ r k => h r ⟨k.1.le, k.2.le⟩⟩, fun _ _ => .of_forall fun _ => rfl⟩

lemma add : Conv M f g → Conv M f' g' → Conv M (fun N r => f N r + f' N r) fun r => g r + g' r
  | ⟨a, ⟨_, b⟩, c⟩, ⟨d, ⟨_, e⟩, f⟩ => ⟨fun N => (a N).add (d N), ⟨_, fun N r k => norm_add_le_of_le (b N r k) (e N r k)⟩,
    fun r k => ((c r k).and (f r k)).mono fun _ h => congrArg₂ _ h.1 h.2⟩

lemma mul : Conv M f g → Conv M f' g' → Conv M (fun N r => f N r * f' N r) fun r => g r * g' r
  | ⟨a, ⟨_, b⟩, c⟩, ⟨d, ⟨_, e⟩, f⟩ => ⟨fun N => (a N).mul (d N), ⟨_, fun N r k => norm_mul_le_of_le (b N r k) (e N r k)⟩,
    fun r k => ((c r k).and (f r k)).mono fun _ h => congrArg₂ _ h.1 h.2⟩

lemma congr (h : Conv M f g) (c : ∀ N, Continuous (f' N)) (e : ∀ r ∈ Set.Ioo 0 M, (∀ N, f' N r = f N r) ∧ g' r = g r) : Conv M f' g' :=
  ⟨c, h.bdd.imp fun _ b N r k => (e r k).1 N ▸ b N r k, fun r k => by simpa only [e r k] using h.ev r k⟩

lemma int (h : Conv M f g) : Tendsto (fun N => ∫ r, f N r ∂ρM M) atTop (𝓝 (∫ r, g r ∂ρM M)) :=
  let ⟨C, b⟩ := h.bdd
  tendsto_integral_of_dominated_convergence (fun _ => C) (fun N => (h.cont N).aestronglyMeasurable) (integrable_const _)
    (fun N => (ae_open M).mono (b N)) ((ae_open M).mono fun r k => tendsto_nhds_of_eventually_eq (h.ev r k))

lemma kk (a : Conv M f g) (b : Conv M f' g') (k) :
    Tendsto (fun N => KK 1 k M (fun r => f N r * r) (f' N)) atTop (𝓝 (KK 1 k M (fun r => g r * r) g')) := by
  obtain ⟨A, hA⟩ := a.bdd; obtain ⟨B, hB⟩ := b.bdd; obtain ⟨C, hC⟩ := gk_bound one_lt_two k M
  --> A : ℝ;  hA : ∀ (N : ℕ), ∀ r ∈ Set.Ioo 0 M, ‖f N r‖ ≤ A;  B : ℝ
  --> hB : ∀ (N : ℕ), ∀ r ∈ Set.Ioo 0 M, ‖f' N r‖ ≤ B;  C : ℝ
  --> hC : ∀ r ∈ Set.Ioc 0 M, ∀ s ∈ Set.Ioc 0 M, ‖r ^ 1 * gk 1 k r s‖ ≤ C
  have o : ∀ᵐ p ∂(ρM M).prod (ρM M), p.1 ∈ Set.Ioo 0 M ∧ p.2 ∈ Set.Ioo 0 M :=
    (Measure.quasiMeasurePreserving_fst.ae (ae_open M)).and (Measure.quasiMeasurePreserving_snd.ae (ae_open M))
  have := a.cont; have := b.cont
  --> this✝ : ∀ (N : ℕ), Continuous (f N);  this : ∀ (N : ℕ), Continuous (f' N)
  refine tendsto_integral_of_dominated_convergence (fun _ => A * B * C)
    (fun N => (Measurable.mul (Continuous.measurable (by fun_prop)) (gk_meas 1 k)).aestronglyMeasurable) (integrable_const _)
    (fun N => o.mono fun p h => ?_) (o.mono fun p h => tendsto_nhds_of_eventually_eq (((a.ev _ h.1).and (b.ev _ h.2)).mono fun N e => by simp only [e]))
  --> N : ℕ;  p : ℝ × ℝ;  h : p.1 ∈ Set.Ioo 0 M ∧ p.2 ∈ Set.Ioo 0 M
  --> ⊢ ‖(fun r => f N r * r) p.1 * f' N p.2 * gk 1 k p.1 p.2‖ ≤ A * B * C
  refine le_of_eq_of_le (congrArg norm ?_) (norm_mul_le_of_le (norm_mul_le_of_le (hA N _ h.1) (hB N _ h.2)) (hC _ ⟨h.1.1, h.1.2.le⟩ _ ⟨h.2.1, h.2.2.le⟩))
  --> ⊢ (fun r => f N r * r) p.1 * f' N p.2 * gk 1 k p.1 p.2 = f N p.1 * f' N p.2 * (p.1 ^ 1 * gk 1 k p.1 p.2)
  ring

lemma scale {F w : ℝ → ℝ} {x : ℝ} (c : Continuous F) (e : ∀ t, 2 < t → F t = x) (cw : Continuous w) (p : ∀ r ∈ Set.Ioo 0 M, 0 < w r) :
    Conv M (fun N r => F (N * w r)) fun _ => x := by
  obtain ⟨C, h⟩ := (isCompact_Icc (a := 0) (b := 2)).exists_bound_of_continuousOn c.continuousOn
  --> C : ℝ;  h : ∀ x ∈ Set.Icc 0 2, ‖F x‖ ≤ C
  refine ⟨fun _ => by fun_prop, ⟨max C ‖x‖, fun N r k => ?_⟩,
    fun r k => ((tendsto_natCast_atTop_atTop.atTop_mul_const (p r k)).eventually_gt_atTop 2).mono fun _ => e _⟩
  --> N : ℕ;  r : ℝ;  k : r ∈ Set.Ioo 0 M  ⊢ ‖F (↑N * w r)‖ ≤ max C ‖x‖
  rcases le_or_gt (N * w r) 2 with m | m
  --> m : ↑N * w r ≤ 2
  · exact le_max_of_le_left (h _ ⟨mul_nonneg N.cast_nonneg (p r k).le, m⟩)
  --> m : 2 < ↑N * w r
  · rw [e _ m]; /-> ⊢ ‖x‖ ≤ max C ‖x‖ -/ exact le_max_right _ _

end Conv

variable [Fx]

lemma exists_cutoff (l n) : ∃ u : ℕ → ℝ → ℝ, (∀ N, ContDiff ℝ (⊤ : ℕ∞) (u N)) ∧ (∀ N, ∀ᶠ r in 𝓝 0, u N r = 0) ∧ (∀ N r, rr 1 1 < r → u N r = 0) ∧
    Conv (rr 1 1) u (uf 1 l n) ∧ Conv (rr 1 1) (fun N r => r * deriv (u N) r) fun r => r * uf' 1 l n r := by
  obtain ⟨-, S, I⟩ := sroot_spec one_lt_two
  --> S : ∀ (r : ℝ), rr 1 1 ≤ r → sroot 1 r = 1
  --> I : ∀ r ∈ Set.Ioo 0 (rr 1 1), sroot 1 r ∈ Set.Ioo 0 1 ∧ rr 1 (sroot 1 r) = r ∧ HasDerivAt (sroot 1) (dr 1 (sroot 1 r))⁻¹ r ∧ ContDiffAt ℝ (↑⊤) (sroot 1) r
  obtain ⟨θ, sθ, θ0, θ1⟩ : ∃ θ : ℝ → ℝ, ContDiff ℝ (⊤ : ℕ∞) θ ∧ (∀ t < 1, θ t = 0) ∧ ∀ t, 2 < t → θ t = 1 :=
    ⟨fun t => Real.smoothTransition (t - 1), Real.smoothTransition.contDiff.comp (by fun_prop),
      fun t h => Real.smoothTransition.zero_of_nonpos (by linarith), fun t h => Real.smoothTransition.one_of_one_le (by linarith)⟩
  obtain ⟨v, cv, ev⟩ : ∃ v : ℝ → ℝ, Continuous v ∧ ∀ s ∈ Set.Ioo (0 : ℝ) 1, us 1 l n s = (1 - s) * v s * dr 1 s := by
    obtain ⟨P, -, e⟩ := (degs 1 l n).1
    --> P : Polynomial ℝ;  e : ∀ (s : ℝ), QQ N0 1 l n s = Polynomial.eval s P
    obtain ⟨Q, rfl⟩ := Polynomial.dvd_iff_isRoot.2 ((e 1).symm.trans (QQ_one one_lt_two l n).1)
    --> Q : Polynomial ℝ
    --> e : ∀ (s : ℝ), QQ N0 1 l n s = Polynomial.eval s ((Polynomial.X - Polynomial.C 1) * Q)
    refine ⟨fun s => -tt 1 s ^ beta 1 * tt 1 s ^ delta 1 * tt 1 s ^ (delta 1 + 1) * mm 1 s ^ 3 * Q.eval s / rad 1, by fun_prop, fun s h => ?_⟩
    --> s : ℝ;  h : s ∈ Set.Ioo 0 1
    --> ⊢ us 1 l n s = (1 - s) * (fun s => -tt 1 s ^ beta 1 * tt 1 s ^ delta 1 * tt 1 s ^ (delta 1 + 1) * mm 1 s ^ 3 * Polynomial.eval s Q / rad 1) s * dr 1 s
    have := rad_pos one_lt_two; have := tt_pos one_lt_two h.2.le
    --> this✝ : 0 < rad 1;  this : 0 < tt 1 s
    simp only [us, e, dr, Polynomial.eval_mul, Polynomial.eval_sub, Polynomial.eval_X, Polynomial.eval_C]; field_simp; /-> ⊢ mm 1 s ^ 4 * (s - 1) * Polynomial.eval s Q = -(mm 1 s ^ 4 * Polynomial.eval s Q * (1 - s)) -/ ring
  have dθ (t) := (sθ.differentiable (by simp) t).hasDerivAt
  --> dθ : ∀ (t : ℝ), HasDerivAt θ (deriv θ t) t
  have c1 := sθ.continuous; have c2 := sθ.continuous_deriv (by simp)
  --> c1 : Continuous θ;  c2 : Continuous (deriv θ)
  let w (r : ℝ) := max r 0 * (1 - sroot 1 r)
  have cw : Continuous w := by fun_prop
  have z (N : ℕ) (r) (h : r ∉ Set.Ioo 0 (rr 1 1)) : ∀ᶠ r in 𝓝 r, uf 1 l n r * θ (N * w r) = 0 :=
    (((cw.const_mul (N : ℝ)).tendsto' r 0 (by
      --> N : ℕ;  r : ℝ;  h : r ∉ Set.Ioo 0 (rr 1 1)  ⊢ ↑N * w r = 0
      rcases le_or_gt r 0 with k | k
      --> k : r ≤ 0
      · simp [w, k]
      --> k : 0 < r
      · simp [w, S r (not_lt.1 fun m => h ⟨k, m⟩)])).eventually_lt_const one_pos).mono fun r h => mul_eq_zero_of_right _ (θ0 _ h)
  have near (N : ℕ) {r : ℝ} (h : 0 < r) : (fun r => uf 1 l n r * θ (N * w r)) =ᶠ[𝓝 r] fun r => uf 1 l n r * θ (N * (r * (1 - sroot 1 r))) :=
    (eventually_gt_nhds h).mono fun r h => by simp only [w, max_eq_left h.le]
  have s (N : ℕ) : ContDiff ℝ (⊤ : ℕ∞) fun r => uf 1 l n r * θ (N * w r) := contDiff_iff_contDiffAt.2 fun r => by
    --> N : ℕ;  r : ℝ  ⊢ ContDiffAt ℝ (↑⊤) (fun r => uf 1 l n r * θ (↑N * w r)) r
    by_cases h : r ∈ Set.Ioo 0 (rr 1 1)
    --> h : r ∈ Set.Ioo 0 (rr 1 1)
    · have a := (I r h).2.2.2
      --> a : ContDiffAt ℝ (↑⊤) (sroot 1) r
      have b : ContDiff ℝ (⊤ : ℕ∞) (us 1 l n) := .mul (by fun_prop) (degs 1 l n).1.smooth
      exact ((b.comp_contDiffAt r a).mul (sθ.comp_contDiffAt r (contDiffAt_const.mul (contDiffAt_id.mul (contDiffAt_const.sub a))))).congr_of_eventuallyEq (near N h.1)
    --> h : r ∉ Set.Ioo 0 (rr 1 1)
    · exact contDiffAt_const.congr_of_eventuallyEq (z N r h)
  have p (r) (k : r ∈ Set.Ioo 0 (rr 1 1)) : 0 < w r := mul_pos (lt_max_of_lt_left k.1) (sub_pos.2 (I r k).1.2)
  have A := Conv.scale c1 θ1 cw p
  --> A : Conv (rr 1 1) (fun N r => θ (↑N * w r)) fun x => 1
  have B := Conv.scale (F := fun t => t * deriv θ t) (x := 0) (by fun_prop) (fun t h => mul_eq_zero_of_right _
    ((hasDerivAt_const t 1).congr_of_eventuallyEq ((eventually_gt_nhds h).mono θ1)).deriv) cw p
  --> B : Conv (rr 1 1) (fun N r => ↑N * w r * deriv θ (↑N * w r)) fun x => 0
  refine ⟨_, s, fun N => z N 0 (by simp), fun N r h => (z N r fun k => h.not_gt k.2).self_of_nhds, by simpa only [mul_one] using (Conv.const _ (uf 1 l n)).mul A,
    (((Conv.const _ fun r => r * uf' 1 l n r).mul A).add ((Conv.const _ fun r => uf 1 l n r - r * v (sroot 1 r)).mul B)).congr
      (fun N => continuous_id.mul ((s N).continuous_deriv (by simp))) fun r k => ⟨fun N => ?_, by ring⟩⟩
  --> r : ℝ;  k : r ∈ Set.Ioo 0 (rr 1 1);  N : ℕ
  --> ⊢ r * deriv (fun r => uf 1 l n r * θ (↑N * w r)) r = r * uf' 1 l n r * θ (↑N * w r) + (uf 1 l n r - r * v (sroot 1 r)) * (↑N * w r * deriv θ (↑N * w r))
  obtain ⟨a, -, d, -⟩ := I r k
  --> a : sroot 1 r ∈ Set.Ioo 0 1;  d : HasDerivAt (sroot 1) (dr 1 (sroot 1 r))⁻¹ r
  have := dr_pos one_lt_two ⟨a.1.le, a.2.le⟩
  --> this : 0 < dr 1 (sroot 1 r)
  rw [(((uf_der one_lt_two l n r k.1).fun_mul ((dθ _).comp r (((hasDerivAt_id' r).fun_mul (d.const_sub 1)).const_mul (N : ℝ)))).congr_of_eventuallyEq (near N k.1)).deriv]
  --> ⊢ r * (uf' 1 l n r * (θ ∘ fun y => ↑N * (y * (1 - sroot 1 y))) r + uf 1 l n r * (deriv θ (↑N * (r * (1 - sroot 1 r))) * (↑N * (1 * (1 - sroot 1 r) + r * -(dr 1 (sroot 1 r))⁻¹)))) = …
  simp only [Function.comp, w, max_eq_left k.1.le, uf, ev _ a]; field_simp; /-> ⊢ r * (uf' 1 l n r * θ (r * ↑N * (1 - sroot 1 r)) + ↑N * (1 - sroot 1 r) * v (sroot 1 r) * deriv θ (r * ↑N * (1 - sroot 1 r)) * ((1 - sroot 1 r) * dr 1 (sroot 1 r) + -r)) = r * (uf' 1 l n r * θ (r * ↑N * (1 - sroot 1 r)) + ↑N * (1 - sroot 1 r) * v (sroot 1 r) * deriv θ (r * ↑N * (1 - sroot 1 r)) * ((1 - sroot 1 r) * dr 1 (sroot 1 r) - r)) -/ ring

lemma claim_limit (hZ : charge = Z) (H : Claim Eup) {C : V3} (A : Anti C) : 0 ≤ EN C (GG 1) (smat 1) third := by
  have R := rr_pos one_lt_two one_pos le_rfl
  --> R : 0 < rr 1 1
  choose u s z0 z1 U D using exists_cutoff
  --> u : ℕ → ℕ → ℕ → ℝ → ℝ;  s : ∀ (l n N : ℕ), ContDiff ℝ (↑⊤) (u l n N)
  --> z0 : ∀ (l n N : ℕ), ∀ᶠ (r : ℝ) in 𝓝 0, u l n N r = 0
  --> z1 : ∀ (l n N : ℕ) (r : ℝ), rr 1 1 < r → u l n N r = 0
  --> U : ∀ (l n : ℕ), Conv (rr 1 1) (u l n) (uf 1 l n)
  --> D : ∀ (l n : ℕ), Conv (rr 1 1) (fun N r => r * deriv (u l n N) r) fun r => r * uf' 1 l n r
  refine ge_of_tendsto' (x := atTop) ?_ fun N : ℕ => claim_smooth hZ H R.le (u := fun l n => u l n N) (s · · N) (z0 · · N) (z1 · · N) A
  --> ⊢ Tendsto (fun N => EN C (GP 1 (rr 1 1) fun l n r => u l n N r * r) (SP (rr 1 1) fun l n r => u l n N r * r) (HP (rr 1 1) (-Eup / 3) fun l n => u l n N)) atTop (𝓝 (EN C (GG 1) (smat 1) third))
  have P (l n) : Conv (rr 1 1) (fun N r => u l n N r * r) (po 1 l n) :=
    ((U l n).mul (.const _ fun r => r)).congr (fun N => (s l n N).continuous.mul continuous_id) fun r k => ⟨fun _ => rfl, po_one l n k.1⟩
  have eS := SP_po one_lt_two le_rfl; have eG := GP_po one_lt_two le_rfl
  --> eS : SP (rr 1 1) (po 1) = smat 1;  eG : GP 1 (rr 1 1) (po 1) = GG 1
  have B {F : ℕ → ℕ → ℕ → ℕ → ℝ} {G : ℕ → ℕ → ℕ → ℝ} (h : ∀ l m n, Tendsto (fun N => F N l m n) atTop (𝓝 (G l m n))) (a b) :
      Tendsto (fun N => blk (F N) a b) atTop (𝓝 (blk G a b)) := by
    unfold blk; split_ifs; /-> h✝ : a.1 = b.1  ⊢ Tendsto (fun N => F N a.1.1 a.2 b.2) atTop (𝓝 (G a.1.1 a.2 b.2)) -/ exacts [h _ _ _, tendsto_const_nhds]
  have tS := B (F := fun N => SP (rr 1 1) fun l n r => u l n N r * r) (G := smat 1) fun l m n => eS ▸ ((P l m).mul (P l n)).int
  --> tS : ∀ (a b : Orb), Tendsto (fun N => blk (SP (rr 1 1) fun l n r => u l n N r * r) a b) atTop (𝓝 (blk (smat 1) a b))
  have tH := B (F := fun N => HP (rr 1 1) (-Eup / 3) fun l n => u l n N) (G := third) fun l m n => by
    --> l m n : ℕ
    --> ⊢ Tendsto (fun N => HP (rr 1 1) (-Eup / 3) (fun l n => u l n N) l m n) atTop (𝓝 (third l m n))
    refine ((((Conv.const _ fun _ => 1 / 2).mul ((D l m).mul (D l n))).add
      ((Conv.const _ fun r => l * (l + 1) / 2 + (-Eup / 3 * r ^ 2 - charge * r)).mul ((U l m).mul (U l n)))).int).trans_eq (congrArg 𝓝 ?_)
    --> ⊢ ∫ (r : ℝ), 1 / 2 * (r * uf' 1 l m r * (r * uf' 1 l n r)) + (↑l * (↑l + 1) / 2 + (-Eup / 3 * r ^ 2 - charge * r)) * (uf 1 l m r * uf 1 l n r) ∂ρM (rr 1 1) = third l m n
    rw [third, ← eS, SP, ← qf_amat one_lt_two l m n le_rfl, qf, ← integral_const_mul, ← cint_sub (by unfold qd; fun_prop) (by fun_prop)]
    --> ⊢ … = ∫ (x : ℝ) in Set.Ioc 0 (rr 1 1), qd eps l x (uf 1 l m x) (uf' 1 l m x) (uf 1 l n x) (uf' 1 l n x) - (eps + Eup / 3) * (po 1 l m x * po 1 l n x)
    refine integral_congr_ae ((ae_pos _).mono fun s k => ?_)
    --> s : ℝ;  k : s ∈ Set.Ioc 0 (rr 1 1)  ⊢ (fun r => …) s = (fun x => …) s
    simp only [po_one _ _ k.1, qd]; /-> ⊢ 1 / 2 * (s * uf' 1 l m s * (s * uf' 1 l n s)) + (↑l * (↑l + 1) / 2 + (-Eup / 3 * s ^ 2 - charge * s)) * (uf 1 l m s * uf 1 l n s) = s ^ 2 / 2 * (uf' 1 l m s * uf' 1 l n s) + (↑l * (↑l + 1) / 2 + (eps * s ^ 2 - charge * s)) * (uf 1 l m s * uf 1 l n s) - (eps + Eup / 3) * (uf 1 l m s * s * (uf 1 l n s * s)) -/ ring
  --> tH : ∀ (a b : Orb), Tendsto (fun N => blk (HP (rr 1 1) (-Eup / 3) fun l n => u l n N) a b) atTop (𝓝 (blk third a b))
  have tG (a b c d) : Tendsto (fun N => GP 1 (rr 1 1) (fun l n r => u l n N r * r) a b c d) atTop (𝓝 (GG 1 a b c d)) := by
    rw [← eG]; refine tendsto_finsetSum _ fun k _ => .const_mul _ ?_
    --> k : ℕ;  x✝ : k ∈ range (2 * Lm)
    --> ⊢ Tendsto (fun N => KK 1 k (rr 1 1) (fun r => (fun l n r => u l n N r * r) a.1.1 a.2 r * (fun l n r => u l n N r * r) c.1.1 c.2 r) fun r => (fun l n r => u l n N r * r) b.1.1 b.2 r * (fun l n r => u l n N r * r) d.1.1 d.2 r) atTop (𝓝 (KK 1 k (rr 1 1) (fun r => po 1 a.1.1 a.2 r * po 1 c.1.1 c.2 r) fun r => po 1 b.1.1 b.2 r * po 1 d.1.1 d.2 r))
    have := ((P a.1.1 a.2).mul (U c.1.1 c.2)).kk ((P b.1.1 b.2).mul (P d.1.1 d.2)) k
    --> this : Tendsto (fun N => KK 1 k (rr 1 1) (fun r => u a.1.1 a.2 N r * r * u c.1.1 c.2 N r * r) fun r => u b.1.1 b.2 N r * r * (u d.1.1 d.2 N r * r)) atTop (𝓝 (KK 1 k (rr 1 1) (fun r => po 1 a.1.1 a.2 r * uf 1 c.1.1 c.2 r * r) fun r => po 1 b.1.1 b.2 r * po 1 d.1.1 d.2 r))
    simp only [mul_assoc] at this ⊢
    --> this : Tendsto (fun N => KK 1 k (rr 1 1) (fun r => u a.1.1 a.2 N r * (r * (u c.1.1 c.2 N r * r))) fun r => u b.1.1 b.2 N r * (r * (u d.1.1 d.2 N r * r))) atTop (𝓝 (KK 1 k (rr 1 1) (fun r => po 1 a.1.1 a.2 r * (uf 1 c.1.1 c.2 r * r)) …))
    --> ⊢ Tendsto (fun N => KK 1 k (rr 1 1) (fun r => u a.1.1 a.2 N r * (r * (u c.1.1 c.2 N r * r))) fun r => u b.1.1 b.2 N r * (r * (u d.1.1 d.2 N r * r))) atTop …
    exact this.trans_eq (congrArg 𝓝 (integral_congr_ae ((ae_square _).mono fun p h => by simp only [po_one c.1.1 c.2 h.1.1])))
  exact .add (tendsto_finsetSum _ fun _ _ => tendsto_finsetSum _ fun _ _ => tendsto_finsetSum _ fun _ _ => .const_mul _ <|
    tendsto_finsetSum _ fun _ _ => (tS _ _).mul <| tendsto_finsetSum _ fun _ _ => (tS _ _).mul <| tendsto_finsetSum _ fun _ _ => (tH _ _).mul_const _)
    (tendsto_finsetSum _ fun _ _ => tendsto_finsetSum _ fun _ _ => (tS _ _).mul <| tendsto_finsetSum _ fun _ _ => tendsto_finsetSum _ fun _ _ =>
      .const_mul _ <| tendsto_finsetSum _ fun _ _ => tendsto_finsetSum _ fun _ _ => (tG _ _ _ _).mul_const _)

/-! ## The trial function of the data -/

def chanf (x : ℕ) : V3 := E3 (la x) (lb x) (lc x) (ang x) (ut x)
def halfC : V3 := fun a b c => ∑ x ∈ range (3 * nup), chanf x a b c

lemma halfC_anti : Anti fun a b c => halfC a b c - halfC b a c := by
  unfold halfC
  --> ⊢ Anti fun a b c => ∑ x ∈ range (3 * nup), chanf x a b c - ∑ x ∈ range (3 * nup), chanf x b a c
  induction nup with
  --> ⊢ Anti fun a b c => ∑ x ∈ range (3 * 0), chanf x a b c - ∑ x ∈ range (3 * 0), chanf x b a c
  | zero => simp [Anti]
  | succ k ih =>
    --> k : ℕ;  ih : Anti fun a b c => ∑ x ∈ range (3 * k), chanf x a b c - ∑ x ∈ range (3 * k), chanf x b a c
    --> ⊢ Anti fun a b c => ∑ x ∈ range (3 * (k + 1)), chanf x a b c - ∑ x ∈ range (3 * (k + 1)), chanf x b a c
    have e1 (a b c) : chanf (3 * k + 1) a b c = -chanf (3 * k) a c b := by
      simp [chanf, E3, la, lb, lc, ang, ut, Nat.mul_add_div, and_comm, neg_ite]
    have e2 (a b c) : chanf (3 * k + 2) a b c = chanf (3 * k) c a b := by
      simp [chanf, E3, la, lb, lc, ang, ut, Nat.mul_add_div, and_comm, and_left_comm]
    intro a b c
    --> a b c : Orb
    --> ⊢ (fun a b c => …) b a c = -(fun a b c => ∑ x ∈ range (3 * (k + 1)), chanf x a b c - ∑ x ∈ range (3 * (k + 1)), chanf x b a c) a b c ∧ (fun a b c => ∑ x ∈ range (3 * (k + 1)), chanf x a b c - ∑ x ∈ range (3 * (k + 1)), chanf x b a c) a c b = -(fun a b c => ∑ x ∈ range (3 * (k + 1)), chanf x a b c - ∑ x ∈ range (3 * (k + 1)), chanf x b a c) a b c
    have ⟨p, q⟩ := ih a b c
    --> p : (fun a b c => ∑ x ∈ range (3 * k), chanf x a b c - ∑ x ∈ range (3 * k), chanf x b a c) b a c = -(fun a b c => ∑ x ∈ range (3 * k), chanf x a b c - ∑ x ∈ range (3 * k), chanf x b a c) a b c
    --> q : (fun a b c => ∑ x ∈ range (3 * k), chanf x a b c - ∑ x ∈ range (3 * k), chanf x b a c) a c b = -(fun a b c => ∑ x ∈ range (3 * k), chanf x a b c - ∑ x ∈ range (3 * k), chanf x b a c) a b c
    simp only [Nat.mul_succ, sum_range_succ, e1, e2] at p q ⊢
    --> p : ∑ x ∈ range (3 * k), chanf x b a c - ∑ x ∈ range (3 * k), chanf x a b c = -(∑ x ∈ range (3 * k), chanf x a b c - ∑ x ∈ range (3 * k), chanf x b a c)
    --> q : ∑ x ∈ range (3 * k), chanf x a c b - ∑ x ∈ range (3 * k), chanf x c a b = -(∑ x ∈ range (3 * k), chanf x a b c - ∑ x ∈ range (3 * k), chanf x b a c)
    --> ⊢ (long)
    constructor <;> linarith

lemma ip3_E3 {l1 l2 l3} (h : l1 < Lm ∧ l2 < Lm ∧ l3 < Lm) (A T k1 k2 k3 B U) : ip3 (E3 l1 l2 l3 A T) (E3 k1 k2 k3 B U) =
    if l1 = k1 ∧ l2 = k2 ∧ l3 = k3 then (∑ i ∈ range (2 * l1 + 1), ∑ j ∈ range (2 * l2 + 1), ∑ k ∈ range (2 * l3 + 1), A i j k * B i j k) *
      ∑ i ∈ range (nr 1 l1), ∑ j ∈ range (nr 1 l2), ∑ k ∈ range (nr 1 l3), T i j k * U i j k else 0 := by
  rw [ip3, sum_wave h.1 _ fun a h => by simp [E3, h]]
  --> ⊢ ∑ j ∈ range (2 * l1 + 1), ∑ n ∈ range (nr 1 l1), ∑ b ∈ OU, ∑ c ∈ OU, E3 l1 l2 l3 A T ((l1, j), n) b c * E3 k1 k2 k3 B U ((l1, j), n) b c = …
  conv_lhs => enter [2, i, 2, m]; rw [sum_wave h.2.1 _ fun a h => by simp [E3, h]]; enter [2, j, 2, n]; rw [sum_wave h.2.2 _ fun a h => by simp [E3, h]]
  --> ⊢ ∑ i ∈ range (2 * l1 + 1), ∑ m ∈ range (nr 1 l1), ∑ j ∈ range (2 * l2 + 1), ∑ n ∈ range (nr 1 l2), ∑ j_1 ∈ range (2 * l3 + 1), ∑ n_1 ∈ range (nr 1 l3), E3 l1 l2 l3 A T ((l1, i), m) ((l2, j), n) ((l3, j_1), n_1) * E3 k1 k2 k3 B U ((l1, i), m) ((l2, j), n) ((l3, j_1), n_1) = …
  split_ifs with e
  --> e : l1 = k1 ∧ l2 = k2 ∧ l3 = k3  ⊢ (long)
  · simp only [E3, if_pos e, and_self, if_true]
    --> ⊢ ∑ x ∈ range (2 * l1 + 1), ∑ x_1 ∈ range (nr 1 l1), ∑ x_2 ∈ range (2 * l2 + 1), ∑ x_3 ∈ range (nr 1 l2), ∑ x_4 ∈ range (2 * l3 + 1), ∑ x_5 ∈ range (nr 1 l3), A x x_2 x_4 * T x_1 x_3 x_5 * (B x x_2 x_4 * U x_1 x_3 x_5) = …
    rw [sum_mul_sum]; under i _; under m _; rw [sum_mul_sum]; under j _; under n _; rw [sum_mul_sum]; under k _; under p _; /-> i : ℕ;  x✝⁵ : i ∈ range (2 * l1 + 1);  m : ℕ;  x✝⁴ : m ∈ range (nr 1 l1);  j : ℕ;  x✝³ : j ∈ range (2 * l2 + 1);  n : ℕ;  x✝² : n ∈ range (nr 1 l2);  k : ℕ;  x✝¹ : k ∈ range (2 * l3 + 1);  p : ℕ;  x✝ : p ∈ range (nr 1 l3)  ⊢ A i j k * T m n p * (B i j k * U m n p) = A i j k * B i j k * (T m n p * U m n p) -/ ring
  --> e : ¬(l1 = k1 ∧ l2 = k2 ∧ l3 = k3)
  --> ⊢ ∑ i ∈ range (2 * l1 + 1), ∑ m ∈ range (nr 1 l1), ∑ j ∈ range (2 * l2 + 1), ∑ n ∈ range (nr 1 l2), ∑ j_1 ∈ range (2 * l3 + 1), ∑ n_1 ∈ range (nr 1 l3), E3 l1 l2 l3 A T ((l1, i), m) ((l2, j), n) ((l3, j_1), n_1) * E3 k1 k2 k3 B U ((l1, i), m) ((l2, j), n) ((l3, j_1), n_1) = 0
  · simp only [E3, if_neg e]; /-> ⊢ ∑ x ∈ range (2 * l1 + 1), ∑ x_1 ∈ range (nr 1 l1), ∑ x_2 ∈ range (2 * l2 + 1), ∑ x_3 ∈ range (nr 1 l2), ∑ x_4 ∈ range (2 * l3 + 1), ∑ x_5 ∈ range (nr 1 l3), (if True ∧ True ∧ True then A x x_2 x_4 * T x_1 x_3 x_5 else 0) * 0 = 0 -/ simp

lemma single_eq (w) : single w = ∑ x ∈ range (3 * nup),
    (ip3 (chanf x) (Op (smat 1) third (chanf w)) - ip3 (chanf x) fun a b c => Op (smat 1) third (chanf w) b a c) := by
  unfold single
  extract_lets -merge u0 u1 u2 u3 direct exchange
  --> u0 u1 u2 u3 : ℕ → ℕ → ℕ → ℝ;  direct exchange : ℕ → ℝ
  --> ⊢ ∑ x ∈ range (3 * nup), (direct x - exchange x) = …
  have s {a} (h : a ∈ OU) (B) (F : Orb → ℝ) : ∑ b ∈ OU, blk B a b * F b = ∑ n ∈ range (nr 1 a.1.1), B a.1.1 a.2 n * F (a.1, n) := by
    rw [sum_wave (mem_OS.1 h).1 _ fun a h => by simp [blk, Prod.ext_iff, h.symm],
      sum_eq_single_of_mem a.1.2 (mem_range_succ_iff.2 (mem_OS.1 h).2.1) fun k _ h => by simp [blk, Prod.ext_iff, h.symm]]
    --> ⊢ ∑ n ∈ range (nr 1 a.1.1), blk B a ((a.1.1, a.1.2), n) * F ((a.1.1, a.1.2), n) = …
    simp [blk]
  have e {a b c} (p : a ∈ OU) (q : b ∈ OU) (r : c ∈ OU) : Op (smat 1) third (chanf w) a b c = E3 (la w) (lb w) (lc w) (ang w) u3 a b c := by
    simp only [Op, s p, s q, s r, chanf, E3]
    --> ⊢ (∑ x ∈ range (nr 1 a.1.1), smat 1 a.1.1 a.2 x * ∑ x_1 ∈ range (nr 1 b.1.1), smat 1 b.1.1 b.2 x_1 * ∑ x_2 ∈ range (nr 1 c.1.1), third c.1.1 c.2 x_2 * if a.1.1 = la w ∧ b.1.1 = lb w ∧ c.1.1 = lc w then ang w a.1.2 b.1.2 c.1.2 * ut w x x_1 x_2 else 0) = if a.1.1 = la w ∧ b.1.1 = lb w ∧ c.1.1 = lc w then ang w a.1.2 b.1.2 c.1.2 * u3 a.2 b.2 c.2 else 0
    split_ifs with h
    --> h : a.1.1 = la w ∧ b.1.1 = lb w ∧ c.1.1 = lc w
    --> ⊢ ∑ x ∈ range (nr 1 a.1.1), smat 1 a.1.1 a.2 x * ∑ x_1 ∈ range (nr 1 b.1.1), smat 1 b.1.1 b.2 x_1 * ∑ x_2 ∈ range (nr 1 c.1.1), third c.1.1 c.2 x_2 * (ang w a.1.2 b.1.2 c.1.2 * ut w x x_1 x_2) = …
    · simp only [u3, u2, u1, u0, h, mul_left_comm _ (ang _ _ _ _), ← mul_sum]
    --> h : ¬(a.1.1 = la w ∧ b.1.1 = lb w ∧ c.1.1 = lc w)
    --> ⊢ ∑ x ∈ range (nr 1 a.1.1), smat 1 a.1.1 a.2 x * ∑ x ∈ range (nr 1 b.1.1), smat 1 b.1.1 b.2 x * ∑ x ∈ range (nr 1 c.1.1), third c.1.1 c.2 x * 0 = 0
    · simp
  under x m
  --> x : ℕ;  m : x ∈ range (3 * nup)  ⊢ direct x - exchange x = … - …
  have h := chan_lt (x := x) (by have := Fx.up_groups.2.1; rw [mem_range] at m; /-> m : x < 3 * nup;  this : nup ≤ nchan  ⊢ x < 3 * nchan -/ omega)
  --> h : la x < Lm ∧ lb x < Lm ∧ lc x < Lm
  refine congrArg₂ _ ((ip3_E3 h (ang x) (ut x) (la w) (lb w) (lc w) (ang w) u3).symm.trans ?_)
    ((ip3_E3 h (ang x) (ut x) (lb w) (la w) (lc w) (fun i j k => ang w j i k) fun i j k => u3 j i k).symm.trans ?_) <;>
    (under a p; under b q; under c r; refine congrArg _ ?_)
  --> a : Orb;  p : a ∈ OU;  b : Orb;  q : b ∈ OU;  c : Orb;  r : c ∈ OU
  --> ⊢ E3 (la w) (lb w) (lc w) (ang w) u3 a b c = Op (smat 1) third (chanf w) a b c
  · rw [e p q r]
  --> a : Orb;  p : a ∈ OU;  b : Orb;  q : b ∈ OU;  c : Orb;  r : c ∈ OU
  --> ⊢ E3 (lb w) (la w) (lc w) (fun i j k => ang w j i k) (fun i j k => u3 j i k) a b c = (fun a b c => Op (smat 1) third (chanf w) b a c) a b c
  · simp only [e q p r, E3, and_left_comm]

lemma halfC_group {g m i a b} (h : g < Lm) (k : i < nr 1 g) (p : a ∈ OU) (q : b ∈ OU) : halfC a b ((g, m), i) = (∑ α ∈ range (gna g), FG g i α m) a b := by
  obtain ⟨-, l, n⟩ := Fx.up_groups.2.2 g h
  --> l : gl g = g;  n : gni g = nr 1 g
  trans ∑ x ∈ range (3 * nup), ((∑ α ∈ range (gna g), if chan g α = x then 1 else 0 : ℕ) : ℝ) * chanf x a b ((g, m), i)
  --> ⊢ halfC a b ((g, m), i) = ∑ x ∈ range (3 * nup), ↑(∑ α ∈ range (gna g), if chan g α = x then 1 else 0) * chanf x a b ((g, m), i)
  · under x r; rw [Fx.up_chans g h x (mem_range.1 r)]
    --> x : ℕ;  r : x ∈ range (3 * nup)
    --> ⊢ chanf x a b ((g, m), i) = ↑(if lc x = g then 1 else 0) * chanf x a b ((g, m), i)
    split_ifs with e
    --> e : lc x = g  ⊢ chanf x a b ((g, m), i) = ↑1 * chanf x a b ((g, m), i)
    · simp
    --> e : ¬lc x = g  ⊢ chanf x a b ((g, m), i) = ↑0 * chanf x a b ((g, m), i)
    · simp [chanf, E3, Ne.symm e]
  --> ⊢ ∑ x ∈ range (3 * nup), ↑(∑ α ∈ range (gna g), if chan g α = x then 1 else 0) * chanf x a b ((g, m), i) = …
  simp only [Nat.cast_sum, sum_mul, Finset.sum_apply]; rw [sum_comm]; under α r
  --> α : ℕ;  r : α ∈ range (gna g)
  --> ⊢ ∑ x ∈ range (3 * nup), ↑(if chan g α = x then 1 else 0) * chanf x a b ((g, m), i) = FG g i α m a b
  obtain ⟨lt, e⟩ := Fx.up_arrays g h α (mem_range.1 r)
  --> lt : chan g α < 3 * nup
  --> e : ∀ k < gni g, ∀ i < nr 1 (la (chan g α)), ∀ j < nr 1 (lb (chan g α)), fco (arr g k α) i j = ut (chan g α) i j k
  rw [sum_eq_single_of_mem _ (mem_range.2 lt) fun x _ ne => by simp [ne.symm], if_pos rfl, Nat.cast_one, one_mul]
  --> ⊢ chanf (chan g α) a b ((g, m), i) = FG g i α m a b
  simp only [chanf, E3, FG, E2, ((Fx.groups g (h.trans_le Fx.up_groups.1)).2 α (mem_range.1 r)).2.1, l, and_true]
  --> ⊢ (if a.1.1 = la (chan g α) ∧ b.1.1 = lb (chan g α) then ang (chan g α) a.1.2 b.1.2 m * ut (chan g α) a.2 b.2 i else 0) = if a.1.1 = la (chan g α) ∧ b.1.1 = lb (chan g α) then ang (chan g α) a.1.2 b.1.2 m * fco (arr g i α) a.2 b.2 else 0
  split_ifs with s
  --> s : a.1.1 = la (chan g α) ∧ b.1.1 = lb (chan g α)
  --> ⊢ ang (chan g α) a.1.2 b.1.2 m * ut (chan g α) a.2 b.2 i = ang (chan g α) a.1.2 b.1.2 m * fco (arr g i α) a.2 b.2
  · rw [e i (n ▸ k) a.2 (s.1 ▸ (mem_OS.1 p).2.2) b.2 (s.2 ▸ (mem_OS.1 q).2.2)]
  --> s : ¬(a.1.1 = la (chan g α) ∧ b.1.1 = lb (chan g α))  ⊢ 0 = 0
  · rfl

lemma Gh_le (s : ℝ) (f g : V2) : 2 * (s * Gh 1 f g) ≤ |s| * Gh 1 f f + |s| * Gh 1 g g := by
  have p (f : V2) : 0 ≤ GF 1 f f := by
    refine ((integral_nonneg fun _ => mul_nonneg (ns_nonneg _) (kk_nonneg _ _ _)).trans_eq
      (pair_form one_lt_two (rr 1 1) (nr 1) (po_tame one_lt_two) fun a b => f a b)).trans_eq ?_
    --> ⊢ ∑ a ∈ OS (nr 1), ∑ b ∈ OS (nr 1), ∑ c ∈ OS (nr 1), ∑ d ∈ OS (nr 1), GP 1 (rr 1 1) (po 1) a b c d * rp ↑(f a b) ↑(f c d) = GF 1 f f
    simp only [GP_po one_lt_two le_rfl, GF, ip2, app, mul_sum]; under a _; under b _; under c _; under d _; simp [rp]; /-> a : Orb;  x✝³ : a ∈ OS (nr (zz 1));  b : Orb;  x✝² : b ∈ OS (nr (zz 1));  c : Orb;  x✝¹ : c ∈ OS (nr (zz 1));  d : Orb;  x✝ : d ∈ OS (nr (zz 1))  ⊢ GG 1 a b c d * (f a b * f c d) = f a b * (GG 1 a b c d * f c d) -/ ring
  have q (f : V2) : 0 ≤ Gh 1 f f := by linarith [p fun a b => f a b - f b a, GF_anti 1 f f]
  have a := mul_nonneg (abs_nonneg s) (q (f + g)); have b := mul_nonneg (abs_nonneg s) (q (f - g))
  --> a : 0 ≤ |s| * ((Gh 1) (f + g)) (f + g);  b : 0 ≤ |s| * ((Gh 1) (f - g)) (f - g)
  simp only [map_add, map_sub, LinearMap.add_apply, LinearMap.sub_apply, Gh_symm 1 g f] at a b
  --> a : 0 ≤ |s| * (((Gh 1) f) f + ((Gh 1) f) g + (((Gh 1) f) g + ((Gh 1) g) g))
  --> b : 0 ≤ |s| * (((Gh 1) f) f - ((Gh 1) f) g - (((Gh 1) f) g - ((Gh 1) g) g))
  rcases abs_choice s with e | e <;> rw [e] at a b ⊢ <;> linarith

theorem upper_bound (hZ : charge = Z) : ¬Claim Eup := fun H => by
  --> ⊢ False
  refine (claim_limit hZ H halfC_anti).not_gt (lt_of_le_of_lt ?_ (mul_neg_of_pos_of_neg two_pos Fx.up_total))
  --> ⊢ EN (fun a b c => halfC a b c - halfC b a c) (GG 1) (smat 1) third ≤ 2 * (total Lm + ∑ w ∈ range (3 * nup), single w)
  rw [add_comm, mul_add, EN]; refine add_le_add (le_of_eq ?_) ?_
  --> ⊢ ip3 … (Op (smat 1) third fun a b c => halfC a b c - halfC b a c) = 2 * ∑ w ∈ range (3 * nup), single w
  · obtain ⟨K, hK⟩ : ∃ K : ℕ → V3, ∀ w, Op (smat 1) third (chanf w) = K w := ⟨_, fun _ => rfl⟩
    have o (a b c) : Op (smat 1) third halfC a b c = ∑ w ∈ range (3 * nup), K w a b c := by
      simp only [← hK, Op, halfC, mul_sum (range _), sum_comm (s := OU) (t := range _)]
    have e (a b c) : Op (smat 1) third (fun a b c => halfC a b c - halfC b a c) a b c = ∑ w ∈ range (3 * nup), (K w a b c - K w b a c) := by
      rw [sum_sub_distrib, ← o, ← o]; simp only [Op, mul_sub, sum_sub_distrib, mul_sum]
      refine congrArg _ ?_; rw [sum_comm]; under u _; under v _; under w _; /-> u : Orb;  x✝² : u ∈ OU;  v : Orb;  x✝¹ : v ∈ OU;  w : Orb;  x✝ : w ∈ OU  ⊢ blk (smat 1) a v * (blk (smat 1) b u * (blk third c w * halfC u v w)) = blk (smat 1) b u * (blk (smat 1) a v * (blk third c w * halfC u v w)) -/ ring
    simp only [ip3, e, mul_sum (range _), sum_comm (s := OU) (t := range _)]; under w _
    --> w : ℕ;  x✝ : w ∈ range (3 * nup)
    --> ⊢ ∑ x ∈ OU, ∑ x_1 ∈ OU, ∑ x_2 ∈ OU, (halfC x x_1 x_2 - halfC x_1 x x_2) * (K w x x_1 x_2 - K w x_1 x x_2) = 2 * single w
    have l (f) : ∑ x ∈ range (3 * nup), ip3 (chanf x) f = ip3 halfC f := by simp only [ip3, halfC, sum_mul, sum_comm (s := OU) (t := range _)]
    have s (f : V3) : ip3 (fun a b c => halfC b a c) f = ip3 halfC fun a b c => f b a c := sum_comm
    have s1 := s (K w); have s2 := s fun a b c => K w b a c
    --> s1 : ip3 (fun a b c => halfC b a c) (K w) = ip3 halfC fun a b c => K w b a c
    --> s2 : (ip3 (fun a b c => halfC b a c) fun a b c => K w b a c) = ip3 halfC fun a b c => K w a b c
    rw [single_eq, sum_sub_distrib, l, l, hK]
    --> ⊢ … = 2 * (ip3 halfC (K w) - ip3 halfC fun a b c => K w b a c)
    simp only [ip3, mul_sub, sub_mul, sum_sub_distrib] at s1 s2 ⊢; linarith
  --> ⊢ ∑ c ∈ OU, ∑ d ∈ OU, blk (smat 1) c d * ip2 1 (fun x1 x2 => halfC x1 x2 c - halfC x2 x1 c) (app 1 (GG 1) fun x1 x2 => halfC x1 x2 d - halfC x2 x1 d) ≤ 2 * total Lm
  rw [sum_blk, total_eq, mul_sum]; refine sum_le_sum fun g h => ?_
  --> g : ℕ;  h : g ∈ range Lm
  --> ⊢ ∑ j ∈ range (2 * g + 1), ∑ m ∈ range (nr 1 g), ∑ n ∈ range (nr 1 g), smat 1 g m n * ip2 1 (fun x1 x2 => halfC x1 x2 ((g, j), m) - halfC x2 x1 ((g, j), m)) (app 1 (GG 1) fun x1 x2 => halfC x1 x2 ((g, j), n) - halfC x2 x1 ((g, j), n)) ≤ 2 * group g
  rw [mem_range] at h
  --> h : g < Lm
  obtain ⟨y, l, n⟩ := Fx.up_groups.2.2 g h
  --> y : gy g = 1;  l : gl g = g;  n : gni g = nr 1 g
  obtain ⟨G, hG⟩ : ∃ G : ℕ → ℕ → ℝ, ∀ i j, G i j = ∑ a ∈ range (gna g), (HH g a i j + HH g a j i) := ⟨_, fun _ _ => rfl⟩
  refine le_of_eq_of_le (b := 2 * ∑ i ∈ range (nr 1 g), ∑ j ∈ range (nr 1 g), smat 1 g i j * G i j) ?_ ?_
  --> ⊢ … = 2 * ∑ i ∈ range (nr 1 g), ∑ j ∈ range (nr 1 g), smat 1 g i j * G i j
  · simp only [hG, ← sum_HH, y, l, mul_sum]; rw [← sum_rot]; under i p; under j q; under m _
    --> i : ℕ;  p : i ∈ range (nr 1 g);  j : ℕ;  q : j ∈ range (nr 1 g);  m : ℕ;  x✝ : m ∈ range (2 * g + 1)
    --> ⊢ smat 1 g i j * ip2 1 (fun x1 x2 => halfC x1 x2 ((g, m), i) - halfC x2 x1 ((g, m), i)) (app 1 (GG 1) fun x1 x2 => halfC x1 x2 ((g, m), j) - halfC x2 x1 ((g, m), j)) = 2 * (smat 1 g i j * ((Gh 1) (∑ a ∈ range (gna g), FG g i a m)) (∑ b ∈ range (gna g), FG g j b m))
    rw [mul_left_comm, ← GF_anti]; refine congrArg _ ?_; under a u; under b v
    --> a : Orb;  u : a ∈ OS (nr (zz 1));  b : Orb;  v : b ∈ OS (nr (zz 1))
    --> ⊢ … a b * app 1 (GG 1) (fun x1 x2 => …) a b = (fun a b => (∑ a ∈ range (gna g), FG g i a m) a b - (∑ a ∈ range (gna g), FG g i a m) b a) a b * app (zz 1) (GG 1) (fun a b => (∑ b ∈ range (gna g), FG g j b m) a b - (∑ b ∈ range (gna g), FG g j b m) b a) a b
    refine congrArg₂ _ (by simp only [halfC_group h (mem_range.1 p) u v, halfC_group h (mem_range.1 p) v u]) ?_; under a u; under b v
    --> u✝ : a✝ ∈ OS (nr (zz 1));  v✝ : b✝ ∈ OS (nr (zz 1))
    --> ⊢ GG 1 a✝ b✝ a b * … a b = GG 1 a✝ b✝ a b * … a b
    simp only [halfC_group h (mem_range.1 q) u v, halfC_group h (mem_range.1 q) v u]
  --> ⊢ 2 * ∑ i ∈ range (nr 1 g), ∑ j ∈ range (nr 1 g), smat 1 g i j * G i j ≤ 2 * group g
  have e : group g = ∑ i ∈ range (nr 1 g), ∑ j ∈ range (nr 1 g), |smat 1 g i j| * G i i := by
    rw [group_eq (h.trans_le Fx.up_groups.1), n, sum_comm]; under i p
    --> i : ℕ;  p : i ∈ range (nr 1 g)
    --> ⊢ ∑ x ∈ range (gna g), ∑ i_1 ∈ range (nr 1 g), used g x i_1 i (HH g x i_1 i) = …
    rw [← sum_mul, hG, mul_sum]; under a _
    --> a : ℕ;  x✝ : a ∈ range (gna g)
    --> ⊢ ∑ i_1 ∈ range (nr 1 g), used g a i_1 i (HH g a i_1 i) = (∑ i_1 ∈ range (nr 1 g), |smat 1 g i i_1|) * (HH g a i i + HH g a i i)
    rw [sum_eq_single_of_mem i p fun j _ k => by simp [used, kind, y, k]]; simp [used, use, y, l, n]; /-> ⊢ 2 * HH g a i i * ∑ x ∈ range (nr 1 g), |smat 1 g i x| = (∑ x ∈ range (nr 1 g), |smat 1 g i x|) * (HH g a i i + HH g a i i) -/ ring
  have b (i j) : 2 * (smat 1 g i j * G i j) ≤ |smat 1 g i j| * G i i + |smat 1 g j i| * G j j := by
    rw [show smat 1 g j i = smat 1 g i j by simp only [smat, mul_comm]]
    --> ⊢ 2 * (smat 1 g i j * G i j) ≤ |smat 1 g i j| * G i i + |smat 1 g i j| * G j j
    simp only [hG, ← sum_HH, y]; simp only [mul_sum, ← sum_add_distrib]; /-> ⊢ ∑ i_1 ∈ range (2 * gl g + 1), 2 * (smat 1 g i j * ((Gh 1) (∑ a ∈ range (gna g), FG g i a i_1)) (∑ b ∈ range (gna g), FG g j b i_1)) ≤ ∑ x ∈ range (2 * gl g + 1), (|smat 1 g i j| * ((Gh 1) (∑ a ∈ range (gna g), FG g i a x)) (∑ a ∈ range (gna g), FG g i a x) + |smat 1 g i j| * ((Gh 1) (∑ a ∈ range (gna g), FG g j a x)) (∑ a ∈ range (gna g), FG g j a x)) -/ exact sum_le_sum fun m _ => Gh_le _ _ _
  have := sum_le_sum fun i (_ : i ∈ range (nr 1 g)) => sum_le_sum fun j (_ : j ∈ range (nr 1 g)) => b i j
  --> this : ∑ i ∈ range (nr 1 g), ∑ i_1 ∈ range (nr 1 g), 2 * (smat 1 g i i_1 * G i i_1) ≤ ∑ i ∈ range (nr 1 g), ∑ i_1 ∈ range (nr 1 g), (|smat 1 g i i_1| * G i i + |smat 1 g i_1 i| * G i_1 i_1)
  simp only [sum_add_distrib, ← mul_sum] at this
  --> this : 2 * ∑ i ∈ range (nr 1 g), ∑ i_1 ∈ range (nr 1 g), smat 1 g i i_1 * G i i_1 ≤ ∑ x ∈ range (nr 1 g), ∑ x_1 ∈ range (nr 1 g), |smat 1 g x x_1| * G x x + ∑ x ∈ range (nr 1 g), ∑ x_1 ∈ range (nr 1 g), |smat 1 g x_1 x| * G x_1 x_1
  rw [sum_comm (f := fun i j => |smat 1 g j i| * G j j)] at this; /-> this : … ≤ … + ∑ y ∈ range (nr 1 g), ∑ x ∈ range (nr 1 g), |smat 1 g y x| * G y y -/ linarith

end

end
end Numerics

theorem main : Facts → Claim (-2.178078049727) ∧ ¬Claim (-2.178078042981) := fun h => by
  --> ⊢ Claim (-2.178078049727) ∧ ¬Claim (-2.178078042981)
  have := Numerics.Fx.of h
  --> this : Numerics.Fx
  have hZ : Numerics.charge = Z := by norm_num [Numerics.charge, Z]
  have lower : Numerics.Elo = -2.178078049727 := by norm_num [Numerics.Elo]
  have upper : Numerics.Eup = -2.178078042981 := by norm_num [Numerics.Eup]
  rw [← lower, ← upper]
  --> ⊢ Claim Numerics.Elo ∧ ¬Claim Numerics.Eup
  exact ⟨Numerics.lower_bound hZ, Numerics.upper_bound hZ⟩
```
